# The correlation energy of a large bosonic atom: bounds proved in Lean

## Problem

I want a rigorous lower bound on the correlation energy of a very large neutral atom whose electrons are bosons. With N of them around a nucleus of charge Z = N, the lowest energy of a state with all of them in one orbital is about -0.244 Z³ hartree. The true ground state lies lower by only a multiple of Z², which is as much as a single particle's energy. I want one proof that, for every large enough N, the ground-state energy is at least that lowest energy of a pure condensate plus bound × Z². The bosons have the electron's mass and charge. The Hamiltonian is the nonrelativistic Coulomb one, with a fixed point nucleus. Lewin, Nam, Serfaty and Solovej proved that the best possible bound is given by Bogoliubov's theory. Its known value, from my own calculation in that theory, is -0.0216937 hartree.

## Result

The exact value is between -0.02169365245973732899518108192 and -0.02169365245973732899518105097. The bounds differ by 1.4e-24 of the size of the lower one. The known value quoted above is only approximate.

## The claim in Lean 4

```lean
import Mathlib

open MeasureTheory

abbrev Space := EuclideanSpace ℝ (Fin 3)

/-- The Coulomb energy of electrons at `x`, among nuclei given as (charge, position). -/
noncomputable def potential {N : ℕ} (nuclei : List (ℝ × Space)) (x : Fin N → Space) : ℝ :=
  ∑ i, ((∑ j ∈ Finset.Iio i, 1 / ‖x i - x j‖) - (nuclei.map fun n => n.1 / ‖x i - n.2‖).sum)

noncomputable def kinetic {N : ℕ} (ψ : (Fin N → Space) → ℝ) (x : Fin N → Space) : ℝ :=
  ∑ i, ∑ k, fderiv ℝ ψ x (Pi.single i (EuclideanSpace.single k 1)) ^ 2 / 2

/-- `ψ` is a normalised state of `N` bosons. -/
def IsState (N : ℕ) (ψ : (Fin N → Space) → ℝ) : Prop :=
  ContDiff ℝ (⊤ : ℕ∞) ψ ∧ HasCompactSupport ψ ∧
    (∀ i j : Fin N, ∀ x, ψ (x ∘ Equiv.swap i j) = ψ x) ∧ ∫ x, ψ x ^ 2 = 1

noncomputable def energy {N : ℕ} (nuclei : List (ℝ × Space)) (ψ : (Fin N → Space) → ℝ) : ℝ :=
  ∫ x, (kinetic ψ x + potential nuclei x * ψ x ^ 2)

/-- All the bosons are in the same orbital. -/
def IsCondensate {N : ℕ} (φ : (Fin N → Space) → ℝ) : Prop :=
  ∃ u : Space → ℝ, ∀ x, φ x = ∏ i, u (x i)

/-- The number of bosons for each unit of nuclear charge. -/
noncomputable def filling : ℝ := 1

/-- For every large enough number of bosons, every state's energy is at least
that of some condensate plus `bound * Z ^ 2`. -/
def Claim (bound : ℝ) : Prop :=
  ∀ᶠ N : ℕ in Filter.atTop,
    let Z : ℝ := N / filling
    ∀ ψ, IsState N ψ → ∃ φ, IsState N φ ∧ IsCondensate φ ∧
      energy [(Z, !₂[0, 0, 0])] φ + bound * Z ^ 2 ≤ energy [(Z, !₂[0, 0, 0])] ψ
```

## Numerical facts

These assertions were checked in ball arithmetic. The proof assumes them, as the proposition `Facts` about exact real numbers, with their definitions in the namespace `Numerics`. A body of `...` stands for an array in the certificate.

```python
# Written by solver/emit.py. solver/README.md explains the argument.
# Lengths are in units of the radius of a large ball, and the one-body operator is -Laplacian - zz/r.
bits = 2112

def size(i: Nat) -> Nat: ...
def scalar(i: Nat, t: Nat) -> Real: ...
def orbital(i: Nat, t: Nat) -> Real: ...
def screening(i: Nat, t: Nat) -> Real: ...
def grid(i: Nat) -> Real: ...
def slope(c: Nat, side: Nat, i: Nat) -> Real: ...
def rows(l: Nat) -> Nat: ...
def cols(l: Nat) -> Nat: ...
def kernel(l: Nat, c: Nat, i: Nat, k: Nat, t: Nat) -> Real: ...
def family(f: Nat, i: Nat, k: Nat, t: Nat) -> Real: ...
def shortOrbital(i: Nat, t: Nat) -> Real: ...
def shortSize(l: Nat) -> Nat: ...
def shortScreening(l: Nat, i: Nat, t: Nat) -> Real: ...
def shape(s: Nat, i: Nat) -> Nat: ...
def sketch(s: Nat, f: Nat, i: Nat, k: Nat, t: Nat) -> Real: ...
def knot(j: Nat) -> Nat: ...

limbs = size(0)
nU = size(1)
nP = size(2)
cells = size(3)
node = size(4)
L1 = size(5)
L2 = size(6)
L3 = size(7)
fM = size(8)
fn = size(9)
fm = size(10)
nS = size(13)
LN = size(14)
JJ = size(18)
knots = size(19)
steps = size(20)
nV = nP + 2
zz = scalar(0, 0)
gg = (1 / 1) * zz
gap = scalar(1, 0)
mu = sum(scalar(2, t) for t in range(limbs))
beta = 2 + 1 / 9007199254740992

def hf(i: Nat) -> Real:
    return i / 2

# The approximate Hartree orbital is sum U(i) r^(1+i/2) / r, and its potential is close to sum Phi(i) r^(i/2).
@table(nU)
def U0(i: Nat) -> Real:
    return sum(orbital(i, t) for t in range(limbs))
@table(nP)
def Phi(i: Nat) -> Real:
    return sum(screening(i, t) for t in range(limbs))
common = sum(scalar(3, t) for t in range(limbs))  # A common denominator keeps the next sum exact.
mass = sum(U0(i) * U0(j) * (common / (3 + hf(i + j))) for i in range(nU) for j in range(nU)) / common
@table(nU)
def U(i: Nat) -> Real:
    return U0(i) / sqrt(mass)
@table(nU + nU)
def rho(p: Nat) -> Real:
    return sum(U(i) * U(p - i) if i <= p and p - i < nU else 0 for i in range(nU))
@table(nU + nU + 4)
def dPhi(p: Nat) -> Real:
    return (Phi(p) if p < nP else 0) - (sum(rho(j) / (2 + hf(j)) for j in range(nU + nU)) if p == 0 else 0) + (rho(p - 4) / ((2 + hf(p - 4)) * (3 + hf(p - 4))) if 4 <= p and p - 4 < nU + nU else 0)
eta = show(abs(dPhi(0)) + sqrt(sum((real(i) + 1) * dPhi(i + 1) * ((real(j) + 1) * dPhi(j + 1)) / (real(i + j) + 1) for i in range(nU + nU + 3) for j in range(nU + nU + 3))))
@table(nV)
def V(j: Nat) -> Real:
    return -zz if j == 0 else (0 if j == 1 else gg * Phi(j - 2) - (mu if j == 2 else 0))
def U2(p: Nat) -> Real:
    return (1 + hf(p + 2)) * hf(p + 2) * U(p + 2) if p + 2 < nU else 0
@table(nV + nU)
def hU(p: Nat) -> Real:
    return sum(V(i) * U(p - i) if i <= p and p - i < nU else 0 for i in range(nV)) - U2(p)
resid = show(sqrt(sum(hU(i) * hU(j) / (1 + hf(i + j)) for i in range(nV + nU) for j in range(nV + nU)))) + gg * eta
DD = show(sum(scalar(4, t) for t in range(limbs)))
@table(nU + 2)
def PU(p: Nat) -> Real:
    return U2(p) + zz * (U(p) if p < nU else 0) + (mu - gg * DD / 2) * (U(p - 2) if 2 <= p and p - 2 < nU else 0)
dist = show(8 * resid / gap)
theta = gg * (4 * zz) * dist
kappa = show(12 * theta)
assert 0 < common and abs(DD - sum(Phi(i) * rho(j) / (3 + hf(i + j)) for i in range(nP) for j in range(nU + nU))) <= 4 * zz * dist
assert 0 < zz and 0 < gg and 0 < mass and 2 <= nU and 1 <= nP and nP <= nU + nU and 0 < resid and 100 * resid <= gap and eta <= 4 * zz * dist and 2 * resid <= theta and 2 * gap * dist ** 2 <= theta and 100 * theta <= gap
assert U0(1) == 0 and sum(U0(i) for i in range(nU)) == 0 and sum(U0(i) * hf(i) for i in range(nU)) == 0

# The spectral gap: piecewise linear subsolutions of Riccati's equation, for l = 0 with one node and for l = 1.
@table(cells)
def floor(i: Nat) -> Real:
    return -zz / grid(i) + gg * (sum(Phi(j) * sqrt(grid(i + 1)) ** j for j in range(nP)) - 2 * eta) - mu - gap
assert 0 < grid(0) and 4 * zz * grid(0) <= 1 and grid(cells) == 1 and mu + gap + gg * eta <= 0 and mu + gap + gg * eta + zz - gg <= 0
assert all(grid(i) < grid(i + 1) and grid(i + 1) <= 1 for i in range(cells))
assert all(-1 / (2 * grid(0)) <= slope(c, 1, 0) and slope(c, 1, cells) <= 0 for c in range(2))
assert all((slope(c, 1, i) <= slope(c, 0, i) or (c == 0 and i == node)) and max(slope(c, 0, i) ** 2, slope(c, 1, i + 1) ** 2) <= floor(i) + 2 * real(c) / grid(i + 1) ** 2 + (slope(c, 1, i + 1) - slope(c, 0, i)) / (grid(i + 1) - grid(i)) for c in range(2) for i in range(cells))

def nu(l: Nat) -> Real:
    return 2 * real(l) + 1
def ww(i: Nat, k: Nat) -> Real:
    return beta - 1 + hf(k) - hf(i)
def kinS(v: Real, i: Nat) -> Real:
    return -hf(i) * (v + hf(i))
def kinL(v: Real, i: Nat, k: Nat) -> Real:
    return ww(i, k) * (v - ww(i, k))

# The bounds for one partial wave, from the norms of G, of its residual, and of S + 2GS - G.
def upper(centre: Real, nG: Real, nR: Real, nD: Real) -> Real:
    return centre + nR / (1 - 2 * nG) * nD + 4 * kappa * (nG / (1 - 2 * nG)) ** 2
def lower(l: Nat, centre: Real, nG: Real, nR: Real, nD: Real) -> Real:
    return centre - nR / (1 - 2 * nG) * nD - 4 * kappa * nG ** 2 - (nR / (1 - 2 * nG)) ** 2 / (4 * (4 / 5 * gap + real(l * (l + 1) - 2) - 4 * kappa))

@table(L1, 2, size(11), size(12))
def GS(l: Nat, c: Nat, i: Nat, k: Nat) -> Real:
    return sum(kernel(l, c, i, k, t) for t in range(limbs))
@table(fM, fn, fm)
def FG(f: Nat, i: Nat, k: Nat) -> Real:
    return sum(family(f, i, k, t) for t in range(limbs))
assert all(2 <= rows(l) and all(GS(l, 0, 1, k) == 0 and sum(GS(l, 0, i, k) * (nu(l) + hf(i) - ww(i, k)) for i in range(rows(l))) == 0 for k in range(cols(l))) and all(sum(GS(l, 0, i, k) for k in range(cols(l))) == 0 and sum(GS(l, 0, i, k) * hf(k) for k in range(cols(l))) == 0 for i in range(rows(l))) for l in range(L1))
assert 2 <= fn and all(FG(f, 1, k) == 0 for f in range(fM) for k in range(fm)) and all(sum(FG(f, i, k) for k in range(fm)) == 0 and sum(FG(f, i, k) * hf(k) for k in range(fm)) == 0 for f in range(fM) for i in range(fn))
assert all((sum(FG(f, i, k) * (hf(i) - ww(i, k)) for i in range(fn)) if f < fM else 0) + (0 if f == 0 else sum(FG(f - 1, i, k) for i in range(fn))) == 0 for f in range(fM + 1) for k in range(fm))

# Residuals need only half of the digits, so they use a shorter orbital and shorter potentials.
@table(nS)
def US(i: Nat) -> Real:
    return sum(shortOrbital(i, t) for t in range(limbs))
@table(L1 + 1, nP)
def PhiS(l: Nat, i: Nat) -> Real:
    return sum(shortScreening(l, i, t) for t in range(limbs))
@table(L1 + 1, nV)
def VS(l: Nat, j: Nat) -> Real:
    return -zz if j == 0 else (0 if j == 1 else gg * PhiS(l, j - 2) - (mu if j == 2 else 0))
@table(L1 + 1, nP + 1)
def dS(l: Nat, i: Nat) -> Real:
    return (Phi(i) if i < nP else 0) - (PhiS(l, i) if i < shortSize(l) else 0)
@table(L1 + 1)
def errV(l: Nat) -> Real:
    return gg * (abs(dS(l, 0)) + sqrt(sum((real(i) + 1) * dS(l, i + 1) * ((real(j) + 1) * dS(l, j + 1)) / (real(i + j) + 1) for i in range(nP) for j in range(nP))))
assert all(1 <= shortSize(l) and shortSize(l) <= nP for l in range(L1 + 1))
@table(nU, (nU) + (nU))
def UU(i: Nat, k: Nat) -> Real:
    return U(i) * U(k - i) if i <= k and k - i < nU else 0
@table(nS, (nS) + (nS))
def UUS(i: Nat, k: Nat) -> Real:
    return US(i) * US(k - i) if i <= k and k - i < nS else 0
@table(nU, (nU) + (nU + 2))
def XA(i: Nat, k: Nat) -> Real:
    return U(i) * PU(k - i) if i <= k and k - i < nU + 2 else 0
@table(nU + 2, (nU + 2) + (nU))
def XB(i: Nat, k: Nat) -> Real:
    return PU(i) * U(k - i) if i <= k and k - i < nU else 0

# Partial waves from L1 on share one G, which is a polynomial in 1/(2l + 1).
@table(fM, fn + nV, fm + nV + 1)
def WS_1(f: Nat, i: Nat, k: Nat) -> Real:
    return ((kinS(real(0), i - 0 + 2) * FG(f, i - 0 + 2, k - 0) if 0 <= k and k - 0 < fm else 0) if 0 <= i and i - 0 < (fn - 2) else 0) + sum(V(j) * ((FG(f, i - j, k - (j + 2)) if (j + 2) <= k and k - (j + 2) < fm else 0) if j <= i and i - j < fn else 0) for j in range(nV))
@table(fM, fn + 2, fm + nV + 1)
def WL_2(f: Nat, i: Nat, k: Nat) -> Real:
    return ((kinL(real(0), i - 2, k - 0) * FG(f, i - 2, k - 0) if 0 <= k and k - 0 < fm else 0) if 2 <= i and i - 2 < fn else 0) + sum(V(j) * ((FG(f, i - 2, k - (j + 2)) if (j + 2) <= k and k - (j + 2) < fm else 0) if 2 <= i and i - 2 < fn else 0) for j in range(nV))
@table(fM, fn + nV, fm + nV + 1)
def WW_3(f: Nat, i: Nat, k: Nat) -> Real:
    return WS_1(f, i, k) + ((WL_2(f, i - 0, k - 0) if 0 <= k and k - 0 < (fm + nV + 1) else 0) if 0 <= i and i - 0 < (fn + 2) else 0)
@table(fM, fn + (shortSize(L1) + 2), fm + (shortSize(L1) + 2) + 1)
def WS_4(f: Nat, i: Nat, k: Nat) -> Real:
    return ((kinS(real(0), i - 0 + 2) * FG(f, i - 0 + 2, k - 0) if 0 <= k and k - 0 < fm else 0) if 0 <= i and i - 0 < (fn - 2) else 0) + sum(VS(L1, j) * ((FG(f, i - j, k - (j + 2)) if (j + 2) <= k and k - (j + 2) < fm else 0) if j <= i and i - j < fn else 0) for j in range((shortSize(L1) + 2)))
@table(fM, fn + 2, fm + (shortSize(L1) + 2) + 1)
def WL_5(f: Nat, i: Nat, k: Nat) -> Real:
    return ((kinL(real(0), i - 2, k - 0) * FG(f, i - 2, k - 0) if 0 <= k and k - 0 < fm else 0) if 2 <= i and i - 2 < fn else 0) + sum(VS(L1, j) * ((FG(f, i - 2, k - (j + 2)) if (j + 2) <= k and k - (j + 2) < fm else 0) if 2 <= i and i - 2 < fn else 0) for j in range((shortSize(L1) + 2)))
@table(fM, fn + (shortSize(L1) + 2), fm + (shortSize(L1) + 2) + 1)
def WW_6(f: Nat, i: Nat, k: Nat) -> Real:
    return WS_4(f, i, k) + ((WL_5(f, i - 0, k - 0) if 0 <= k and k - 0 < (fm + (shortSize(L1) + 2) + 1) else 0) if 0 <= i and i - 0 < (fn + 2) else 0)
@table(fM + 1, (fn + nV), (fm + nV + 1))
def FL(f: Nat, i: Nat, k: Nat) -> Real:
    return (WW_3(f, i, k) if f < fM else 0) + (0 if f == 0 else ((-hf(i - 0 + 2) * FG(f - 1, i - 0 + 2, k - 0) if 0 <= k and k - 0 < fm else 0) if 0 <= i and i - 0 < (fn - 2) else 0) + ((ww(i - 2, k - 0) * FG(f - 1, i - 2, k - 0) if 0 <= k and k - 0 < fm else 0) if 2 <= i and i - 2 < fn else 0))
@table(fM + 1, (fn + (shortSize(L1) + 2)), (fm + (shortSize(L1) + 2) + 1))
def FLs(f: Nat, i: Nat, k: Nat) -> Real:
    return (WW_6(f, i, k) if f < fM else 0) + (0 if f == 0 else ((-hf(i - 0 + 2) * FG(f - 1, i - 0 + 2, k - 0) if 0 <= k and k - 0 < fm else 0) if 0 <= i and i - 0 < (fn - 2) else 0) + ((ww(i - 2, k - 0) * FG(f - 1, i - 2, k - 0) if 0 <= k and k - 0 < fm else 0) if 2 <= i and i - 2 < fn else 0))
@table(fM + 1, (fn + (shortSize(L1) + 2)), (fm + (shortSize(L1) + 2) + 1))
def FWa(f: Nat, i: Nat, k: Nat) -> Real:
    return (WS_4(f, i, k) if f < fM else 0) + (0 if f == 0 else ((-hf(i - 0 + 2) * FG(f - 1, i - 0 + 2, k - 0) if 0 <= k and k - 0 < fm else 0) if 0 <= i and i - 0 < (fn - 2) else 0))
@table(fM + 1, (fn + 2), (fm + (shortSize(L1) + 2) + 1))
def FWb(f: Nat, i: Nat, k: Nat) -> Real:
    return (WL_5(f, i, k) if f < fM else 0) + (0 if f == 0 else ((ww(i - 2, k - 0) * FG(f - 1, i - 2, k - 0) if 0 <= k and k - 0 < fm else 0) if 2 <= i and i - 2 < fn else 0))
@table(1, (nU), ((nU) + (nU)))
def FK(f: Nat, i: Nat, k: Nat) -> Real:
    return -gg * UU(i, k)
@table(1, (nS), ((nS) + (nS)))
def FKs(f: Nat, i: Nat, k: Nat) -> Real:
    return -gg * UUS(i, k)
@table(((nS) + (nS)) + ((nS) + (nS)))
def H_Ks_Ks(p: Nat) -> Real:
    return real(1) + real(1) + hf(p) + 2
@table(1, (nS), ((nS) + (nS)))
def T_Ks_Ks(f: Nat, i: Nat, k: Nat) -> Real:
    return sum(FKs(f, i, j) / H_Ks_Ks(j + k) for j in range(((nS) + (nS))))
@table((nS) + (nS), 1 + 1)
def Gram_Ks_Ks(p: Nat, d: Nat) -> Real:
    return sum(sum(sum(T_Ks_Ks(f, i, k) * FKs(d - f, p - i, k) for k in range(((nS) + (nS)))) if f <= d and d - f < 1 else 0 for f in range(1)) if i <= p and p - i < (nS) else 0 for i in range((nS)))
def ip_Ks_Ks(l: Nat) -> Real:
    @table(1 + 1)
    def pw_7(d: Nat) -> Real:
        return nu(l) ** d
    base = real(l) + (real(1)) + (real(l) + (real(1))) + 1
    return sum(sum(pw_7(d) * Gram_Ks_Ks(p, d) for d in range(1 + 1)) / (base + hf(p)) for p in range((nS) + (nS))) / nu(l) ** (1 + 1)

@table(((nS) + (nS)) + ((nU) + (nU)))
def H_Ks_K(p: Nat) -> Real:
    return real(1) + real(1) + hf(p) + 2
@table(1, (nS), ((nU) + (nU)))
def T_Ks_K(f: Nat, i: Nat, k: Nat) -> Real:
    return sum(FKs(f, i, j) / H_Ks_K(j + k) for j in range(((nS) + (nS))))
@table((nS) + (nU), 1 + 1)
def Gram_Ks_K(p: Nat, d: Nat) -> Real:
    return sum(sum(sum(T_Ks_K(f, i, k) * FK(d - f, p - i, k) for k in range(((nU) + (nU)))) if f <= d and d - f < 1 else 0 for f in range(1)) if i <= p and p - i < (nU) else 0 for i in range((nS)))
def ip_Ks_K(l: Nat) -> Real:
    @table(1 + 1)
    def pw_8(d: Nat) -> Real:
        return nu(l) ** d
    base = real(l) + (real(1)) + (real(l) + (real(1))) + 1
    return sum(sum(pw_8(d) * Gram_Ks_K(p, d) for d in range(1 + 1)) / (base + hf(p)) for p in range((nS) + (nU))) / nu(l) ** (1 + 1)

@table(((nU) + (nU)) + ((nU) + (nU)))
def H_K_K(p: Nat) -> Real:
    return real(1) + real(1) + hf(p) + 2
@table(1, (nU), ((nU) + (nU)))
def T_K_K(f: Nat, i: Nat, k: Nat) -> Real:
    return sum(FK(f, i, j) / H_K_K(j + k) for j in range(((nU) + (nU))))
@table((nU) + (nU), 1 + 1)
def Gram_K_K(p: Nat, d: Nat) -> Real:
    return sum(sum(sum(T_K_K(f, i, k) * FK(d - f, p - i, k) for k in range(((nU) + (nU)))) if f <= d and d - f < 1 else 0 for f in range(1)) if i <= p and p - i < (nU) else 0 for i in range((nU)))
def ip_K_K(l: Nat) -> Real:
    @table(1 + 1)
    def pw_9(d: Nat) -> Real:
        return nu(l) ** d
    base = real(l) + (real(1)) + (real(l) + (real(1))) + 1
    return sum(sum(pw_9(d) * Gram_K_K(p, d) for d in range(1 + 1)) / (base + hf(p)) for p in range((nU) + (nU))) / nu(l) ** (1 + 1)

@table(L3)
def errK(l: Nat) -> Real:
    return sqrt(2 * (ip_Ks_Ks(l) - 2 * ip_Ks_K(l) + ip_K_K(l)))
@table(fm + fm)
def H_G_G(p: Nat) -> Real:
    return beta + beta + hf(p) + 2
@table(fM, fn, fm)
def T_G_G(f: Nat, i: Nat, k: Nat) -> Real:
    return sum(FG(f, i, j) / H_G_G(j + k) for j in range(fm))
@table(fn + fn, fM + fM)
def Gram_G_G(p: Nat, d: Nat) -> Real:
    return sum(sum(sum(T_G_G(f, i, k) * FG(d - f, p - i, k) for k in range(fm)) if f <= d and d - f < fM else 0 for f in range(fM)) if i <= p and p - i < fn else 0 for i in range(fn))
def ip_G_G(l: Nat) -> Real:
    @table(fM + fM)
    def pw_10(d: Nat) -> Real:
        return nu(l) ** d
    base = real(l) + real(1) + (real(l) + real(1)) + 1
    return sum(sum(pw_10(d) * Gram_G_G(p, d) for d in range(fM + fM)) / (base + hf(p)) for p in range(fn + fn)) / nu(l) ** ((fM + 1) + (fM + 1))

@table(L3)
def famG(l: Nat) -> Real:
    return sqrt(2 * ip_G_G(l))
@table(fm + (fm + nV + 1))
def H_G_L(p: Nat) -> Real:
    return beta + (beta - 2) + hf(p) + 2
@table(fM, fn, (fm + nV + 1))
def T_G_L(f: Nat, i: Nat, k: Nat) -> Real:
    return sum(FG(f, i, j) / H_G_L(j + k) for j in range(fm))
@table(fn + (fn + nV), fM + (fM + 1))
def Gram_G_L(p: Nat, d: Nat) -> Real:
    return sum(sum(sum(T_G_L(f, i, k) * FL(d - f, p - i, k) for k in range((fm + nV + 1))) if f <= d and d - f < (fM + 1) else 0 for f in range(fM)) if i <= p and p - i < (fn + nV) else 0 for i in range(fn))
def ip_G_L(l: Nat) -> Real:
    @table(fM + (fM + 1))
    def pw_11(d: Nat) -> Real:
        return nu(l) ** d
    base = real(l) + real(1) + (real(l) + (real(1) - 1)) + 1
    return sum(sum(pw_11(d) * Gram_G_L(p, d) for d in range(fM + (fM + 1))) / (base + hf(p)) for p in range(fn + (fn + nV))) / nu(l) ** ((fM + 1) + (fM + 1))

@table(L3)
def famE(l: Nat) -> Real:
    return ip_G_L(l)
@table(fm + ((nU) + (nU)))
def H_G_K(p: Nat) -> Real:
    return beta + real(1) + hf(p) + 2
@table(fM, fn, ((nU) + (nU)))
def T_G_K(f: Nat, i: Nat, k: Nat) -> Real:
    return sum(FG(f, i, j) / H_G_K(j + k) for j in range(fm))
@table(fn + (nU), fM + 1)
def Gram_G_K(p: Nat, d: Nat) -> Real:
    return sum(sum(sum(T_G_K(f, i, k) * FK(d - f, p - i, k) for k in range(((nU) + (nU)))) if f <= d and d - f < 1 else 0 for f in range(fM)) if i <= p and p - i < (nU) else 0 for i in range(fn))
def ip_G_K(l: Nat) -> Real:
    @table(fM + 1)
    def pw_12(d: Nat) -> Real:
        return nu(l) ** d
    base = real(l) + real(1) + (real(l) + (real(1))) + 1
    return sum(sum(pw_12(d) * Gram_G_K(p, d) for d in range(fM + 1)) / (base + hf(p)) for p in range(fn + (nU))) / nu(l) ** ((fM + 1) + 1)

@table(L3)
def famC(l: Nat) -> Real:
    return 2 * ip_G_K(l) + famE(l)

# The quadratic term of these waves is small, so sketches of G and hG are enough for it.
@table(shape(0, 0), shape(0, 2), shape(0, 3))
def FS0(f: Nat, i: Nat, k: Nat) -> Real:
    return sum(sketch(0, f, i, k, t) for t in range(limbs))
@table((fm + (shortSize(L1) + 2) + 1) + (fm + (shortSize(L1) + 2) + 1))
def H_Wa_Wa(p: Nat) -> Real:
    return (beta - 2) + (beta - 2) + hf(p) + 2
@table((fM + 1), (fn + (shortSize(L1) + 2)), (fm + (shortSize(L1) + 2) + 1))
def T_Wa_Wa(f: Nat, i: Nat, k: Nat) -> Real:
    return sum(FWa(f, i, j) / H_Wa_Wa(j + k) for j in range((fm + (shortSize(L1) + 2) + 1)))
@table((fn + (shortSize(L1) + 2)) + (fn + (shortSize(L1) + 2)), (fM + 1) + (fM + 1))
def Gram_Wa_Wa(p: Nat, d: Nat) -> Real:
    return sum(sum(sum(T_Wa_Wa(f, i, k) * FWa(d - f, p - i, k) for k in range((fm + (shortSize(L1) + 2) + 1))) if f <= d and d - f < (fM + 1) else 0 for f in range((fM + 1))) if i <= p and p - i < (fn + (shortSize(L1) + 2)) else 0 for i in range((fn + (shortSize(L1) + 2))))
def ip_Wa_Wa(l: Nat) -> Real:
    @table((fM + 1) + (fM + 1))
    def pw_13(d: Nat) -> Real:
        return nu(l) ** d
    base = real(l) + (real(1) - 1) + (real(l) + (real(1) - 1)) + 1
    return sum(sum(pw_13(d) * Gram_Wa_Wa(p, d) for d in range((fM + 1) + (fM + 1))) / (base + hf(p)) for p in range((fn + (shortSize(L1) + 2)) + (fn + (shortSize(L1) + 2)))) / nu(l) ** ((fM + 1) + (fM + 1))

@table((fm + (shortSize(L1) + 2) + 1) + (fm + (shortSize(L1) + 2) + 1))
def H_Wb_Wb(p: Nat) -> Real:
    return (beta - 2) + (beta - 2) + hf(p) + 2
@table((fM + 1), (fn + 2), (fm + (shortSize(L1) + 2) + 1))
def T_Wb_Wb(f: Nat, i: Nat, k: Nat) -> Real:
    return sum(FWb(f, i, j) / H_Wb_Wb(j + k) for j in range((fm + (shortSize(L1) + 2) + 1)))
@table((fn + 2) + (fn + 2), (fM + 1) + (fM + 1))
def Gram_Wb_Wb(p: Nat, d: Nat) -> Real:
    return sum(sum(sum(T_Wb_Wb(f, i, k) * FWb(d - f, p - i, k) for k in range((fm + (shortSize(L1) + 2) + 1))) if f <= d and d - f < (fM + 1) else 0 for f in range((fM + 1))) if i <= p and p - i < (fn + 2) else 0 for i in range((fn + 2)))
def ip_Wb_Wb(l: Nat) -> Real:
    @table((fM + 1) + (fM + 1))
    def pw_14(d: Nat) -> Real:
        return nu(l) ** d
    base = real(l) + (real(1) - 1) + (real(l) + (real(1) - 1)) + 1
    return sum(sum(pw_14(d) * Gram_Wb_Wb(p, d) for d in range((fM + 1) + (fM + 1))) / (base + hf(p)) for p in range((fn + 2) + (fn + 2))) / nu(l) ** ((fM + 1) + (fM + 1))

def dG0(l: Nat) -> Real:
    return sqrt(2 * (ip_G_G(l) - 2 * ip_G_G(l) + ip_G_G(l))) * sqrt(ip_Wa_Wa(l) + ip_Wb_Wb(l))
def slack0(l: Nat) -> Real:
    return 2 * (dG0(l) + famG(l) * (sqrt((ip_Wa_Wa(l) - 2 * ip_Wa_Wa(l) + ip_Wa_Wa(l)) + (ip_Wb_Wb(l) - 2 * ip_Wb_Wb(l) + ip_Wb_Wb(l))) + errV(L1) * famG(l)))
def wobble0(l: Nat) -> Real:
    return famG(l) * slack0(l) + 2 * dG0(l) * sqrt(2 * ip_G_G(l))
def cubic0(l: Nat) -> Real:
    @table(fn, fm)
    def at_15(i: Nat, k: Nat) -> Real:
        return sum(nu(l) ** f * FG(f, i, k) for f in range(fM)) / nu(l) ** (fM + 1)
    @table((fn) + (fn))
    def ra_16(p: Nat) -> Real:
        return ((real(l) + real(1)) + (real(l) + real(1)) + 1 + hf(p)) / 2
    @table((fn) + (fm) + (fn))
    def rb_17(p: Nat) -> Real:
        return ((real(l) + real(1)) + (beta) + 1 - (real(l) + real(1)) + (hf(p) - hf((fn)))) / 2
    @table((fn) + (fm) + (fn) + (fm))
    def rc_18(p: Nat) -> Real:
        return ((beta) + (beta) + 1 - (real(l) + real(1)) - (real(l) + real(1)) + (hf(p) - hf((fn) + (fn)))) / 2
    @table((fn), (fm))
    def ta_19(j: Nat, k: Nat) -> Real:
        return sum(at_15(i, k) / ra_16(i + j) - at_15(i, k) / rb_17(k + ((fn) - i) + j) for i in range((fn)))
    @table((fm) + (fn), (fm))
    def tb_20(d: Nat, k: Nat) -> Real:
        return sum(at_15(j, k) / rb_17(d + j) for j in range((fn))) - sum(at_15(j, k) / rc_18(d + k + ((fn) - j)) for j in range((fn)))
    @table((fm) + (fn), (fn))
    def tc_21(d: Nat, j: Nat) -> Real:
        return sum(at_15(j, k) / rc_18(d + k + ((fn) - j)) for k in range((fm)))
    @table((fn), (fn) + (fn))
    def pc_22(i: Nat, k: Nat) -> Real:
        return sum(at_15(i, j) * tc_21(j + ((fn) - i), k - i) for j in range((fm))) if i <= k and k - i < (fn) else 0
    @table((fn), (fm) + (fm))
    def pb_23(i: Nat, k: Nat) -> Real:
        return sum(at_15(i, j) * tb_20(j + ((fn) - i), k - j) if j <= k and k - j < (fm) else 0 for j in range((fm)))
    @table((fm) + (fn), (fm) + (fm))
    def pa_24(i: Nat, k: Nat) -> Real:
        return sum(((ta_19(i - j, j) * at_15(i - j, k - j) if j <= k and k - j < (fm) else 0) if j <= i and i - j < (fn) else 0) for j in range((fm)))
    @table((fn + (shortSize(L1) + 2)), (fm + (shortSize(L1) + 2) + 1))
    def at_25(i: Nat, k: Nat) -> Real:
        return sum(nu(l) ** f * FWa(f, i, k) for f in range((fM + 1))) / nu(l) ** (fM + 1)
    @table(((fn + (shortSize(L1) + 2))) + ((fn)))
    def hs_26(p: Nat) -> Real:
        return (real(l) + (real(1) - 1)) + ((real(l) + real(1))) + hf(p) + 1
    @table(((fm + (shortSize(L1) + 2) + 1)) + ((fn) + (fn)))
    def hy_27(p: Nat) -> Real:
        return ((beta - 2)) + ((real(l) + real(1)) + (real(l) + real(1))) + hf(p) + 2
    ip_28 = sum(sum(at_25(i, j) / hy_27(j + k) for j in range(((fm + (shortSize(L1) + 2) + 1)))) * sum(pc_22(j, k) / hs_26(i + j) for j in range(((fn)))) for i in range(((fn + (shortSize(L1) + 2)))) for k in range(((fn) + (fn))))
    @table(((fn + (shortSize(L1) + 2))) + ((fn)))
    def hs_29(p: Nat) -> Real:
        return (real(l) + (real(1) - 1)) + ((real(l) + real(1))) + hf(p) + 1
    @table(((fm + (shortSize(L1) + 2) + 1)) + ((fm) + (fm)))
    def hy_30(p: Nat) -> Real:
        return ((beta - 2)) + ((beta) + (beta) + 1) + hf(p) + 2
    ip_31 = sum(sum(at_25(i, j) / hy_30(j + k) for j in range(((fm + (shortSize(L1) + 2) + 1)))) * sum(pb_23(j, k) / hs_29(i + j) for j in range(((fn)))) for i in range(((fn + (shortSize(L1) + 2)))) for k in range(((fm) + (fm))))
    @table(((fn + (shortSize(L1) + 2))) + ((fm) + (fn)))
    def hs_32(p: Nat) -> Real:
        return (real(l) + (real(1) - 1)) + ((real(l) + real(1)) + (beta) + 1) + hf(p) + 1
    @table(((fm + (shortSize(L1) + 2) + 1)) + ((fm) + (fm)))
    def hy_33(p: Nat) -> Real:
        return ((beta - 2)) + ((beta) + (beta) + 1) + hf(p) + 2
    ip_34 = sum(sum(at_25(i, j) / hy_33(j + k) for j in range(((fm + (shortSize(L1) + 2) + 1)))) * sum(pa_24(j, k) / hs_32(i + j) for j in range(((fm) + (fn)))) for i in range(((fn + (shortSize(L1) + 2)))) for k in range(((fm) + (fm))))
    @table((fn + 2), (fm + (shortSize(L1) + 2) + 1))
    def at_35(i: Nat, k: Nat) -> Real:
        return sum(nu(l) ** f * FWb(f, i, k) for f in range((fM + 1))) / nu(l) ** (fM + 1)
    @table(((fn + 2)) + ((fn)))
    def hs_36(p: Nat) -> Real:
        return (real(l) + (real(1) - 1)) + ((real(l) + real(1))) + hf(p) + 1
    @table(((fm + (shortSize(L1) + 2) + 1)) + ((fn) + (fn)))
    def hy_37(p: Nat) -> Real:
        return ((beta - 2)) + ((real(l) + real(1)) + (real(l) + real(1))) + hf(p) + 2
    ip_38 = sum(sum(at_35(i, j) / hy_37(j + k) for j in range(((fm + (shortSize(L1) + 2) + 1)))) * sum(pc_22(j, k) / hs_36(i + j) for j in range(((fn)))) for i in range(((fn + 2))) for k in range(((fn) + (fn))))
    @table(((fn + 2)) + ((fn)))
    def hs_39(p: Nat) -> Real:
        return (real(l) + (real(1) - 1)) + ((real(l) + real(1))) + hf(p) + 1
    @table(((fm + (shortSize(L1) + 2) + 1)) + ((fm) + (fm)))
    def hy_40(p: Nat) -> Real:
        return ((beta - 2)) + ((beta) + (beta) + 1) + hf(p) + 2
    ip_41 = sum(sum(at_35(i, j) / hy_40(j + k) for j in range(((fm + (shortSize(L1) + 2) + 1)))) * sum(pb_23(j, k) / hs_39(i + j) for j in range(((fn)))) for i in range(((fn + 2))) for k in range(((fm) + (fm))))
    @table(((fn + 2)) + ((fm) + (fn)))
    def hs_42(p: Nat) -> Real:
        return (real(l) + (real(1) - 1)) + ((real(l) + real(1)) + (beta) + 1) + hf(p) + 1
    @table(((fm + (shortSize(L1) + 2) + 1)) + ((fm) + (fm)))
    def hy_43(p: Nat) -> Real:
        return ((beta - 2)) + ((beta) + (beta) + 1) + hf(p) + 2
    ip_44 = sum(sum(at_35(i, j) / hy_43(j + k) for j in range(((fm + (shortSize(L1) + 2) + 1)))) * sum(pa_24(j, k) / hs_42(i + j) for j in range(((fm) + (fn)))) for i in range(((fn + 2))) for k in range(((fm) + (fm))))
    return (ip_28 + (ip_31 + (ip_34 + real(0)))) + (ip_38 + (ip_41 + (ip_44 + real(0))))

@table(shape(1, 0), shape(1, 2), shape(1, 3))
def FS1(f: Nat, i: Nat, k: Nat) -> Real:
    return sum(sketch(1, f, i, k, t) for t in range(limbs))
@table(shape(2, 0), shape(2, 2), shape(2, 3))
def FS2(f: Nat, i: Nat, k: Nat) -> Real:
    return sum(sketch(2, f, i, k, t) for t in range(limbs))
@table(shape(3, 0), shape(3, 2), shape(3, 3))
def FS3(f: Nat, i: Nat, k: Nat) -> Real:
    return sum(sketch(3, f, i, k, t) for t in range(limbs))
@table(shape(1, 3) + shape(1, 3))
def H_S1_S1(p: Nat) -> Real:
    return beta + beta + hf(p) + 2
@table(shape(1, 0), shape(1, 2), shape(1, 3))
def T_S1_S1(f: Nat, i: Nat, k: Nat) -> Real:
    return sum(FS1(f, i, j) / H_S1_S1(j + k) for j in range(shape(1, 3)))
@table(shape(1, 2) + shape(1, 2), shape(1, 0) + shape(1, 0))
def Gram_S1_S1(p: Nat, d: Nat) -> Real:
    return sum(sum(sum(T_S1_S1(f, i, k) * FS1(d - f, p - i, k) for k in range(shape(1, 3))) if f <= d and d - f < shape(1, 0) else 0 for f in range(shape(1, 0))) if i <= p and p - i < shape(1, 2) else 0 for i in range(shape(1, 2)))
def ip_S1_S1(l: Nat) -> Real:
    @table(shape(1, 0) + shape(1, 0))
    def pw_45(d: Nat) -> Real:
        return nu(l) ** d
    base = real(l) + real(1) + (real(l) + real(1)) + 1
    return sum(sum(pw_45(d) * Gram_S1_S1(p, d) for d in range(shape(1, 0) + shape(1, 0))) / (base + hf(p)) for p in range(shape(1, 2) + shape(1, 2))) / nu(l) ** (shape(1, 1) + shape(1, 1))

@table(shape(1, 3) + fm)
def H_S1_G(p: Nat) -> Real:
    return beta + beta + hf(p) + 2
@table(shape(1, 0), shape(1, 2), fm)
def T_S1_G(f: Nat, i: Nat, k: Nat) -> Real:
    return sum(FS1(f, i, j) / H_S1_G(j + k) for j in range(shape(1, 3)))
@table(shape(1, 2) + fn, shape(1, 0) + fM)
def Gram_S1_G(p: Nat, d: Nat) -> Real:
    return sum(sum(sum(T_S1_G(f, i, k) * FG(d - f, p - i, k) for k in range(fm)) if f <= d and d - f < fM else 0 for f in range(shape(1, 0))) if i <= p and p - i < fn else 0 for i in range(shape(1, 2)))
def ip_S1_G(l: Nat) -> Real:
    @table(shape(1, 0) + fM)
    def pw_46(d: Nat) -> Real:
        return nu(l) ** d
    base = real(l) + real(1) + (real(l) + real(1)) + 1
    return sum(sum(pw_46(d) * Gram_S1_G(p, d) for d in range(shape(1, 0) + fM)) / (base + hf(p)) for p in range(shape(1, 2) + fn)) / nu(l) ** (shape(1, 1) + (fM + 1))

@table(shape(2, 3) + shape(2, 3))
def H_S2_S2(p: Nat) -> Real:
    return (beta - 2) + (beta - 2) + hf(p) + 2
# Left out here: 29 repetitive lines, which define T_S2_S2, Gram_S2_S2, ip_S2_S2, H_S3_S3, T_S3_S3, Gram_S3_S3, ip_S3_S3.

def dG1(l: Nat) -> Real:
    return sqrt(2 * (ip_S1_S1(l) - 2 * ip_S1_G(l) + ip_G_G(l))) * sqrt(ip_S2_S2(l) + ip_S3_S3(l))
@table(shape(2, 3) + (fm + (shortSize(L1) + 2) + 1))
def H_S2_Wa(p: Nat) -> Real:
    return (beta - 2) + (beta - 2) + hf(p) + 2
@table(shape(2, 0), shape(2, 2), (fm + (shortSize(L1) + 2) + 1))
def T_S2_Wa(f: Nat, i: Nat, k: Nat) -> Real:
    return sum(FS2(f, i, j) / H_S2_Wa(j + k) for j in range(shape(2, 3)))
@table(shape(2, 2) + (fn + (shortSize(L1) + 2)), shape(2, 0) + (fM + 1))
def Gram_S2_Wa(p: Nat, d: Nat) -> Real:
    return sum(sum(sum(T_S2_Wa(f, i, k) * FWa(d - f, p - i, k) for k in range((fm + (shortSize(L1) + 2) + 1))) if f <= d and d - f < (fM + 1) else 0 for f in range(shape(2, 0))) if i <= p and p - i < (fn + (shortSize(L1) + 2)) else 0 for i in range(shape(2, 2)))
def ip_S2_Wa(l: Nat) -> Real:
    @table(shape(2, 0) + (fM + 1))
    def pw_49(d: Nat) -> Real:
        return nu(l) ** d
    base = real(l) + (real(1) - 1) + (real(l) + (real(1) - 1)) + 1
    return sum(sum(pw_49(d) * Gram_S2_Wa(p, d) for d in range(shape(2, 0) + (fM + 1))) / (base + hf(p)) for p in range(shape(2, 2) + (fn + (shortSize(L1) + 2)))) / nu(l) ** (shape(2, 1) + (fM + 1))

@table(shape(3, 3) + (fm + (shortSize(L1) + 2) + 1))
def H_S3_Wb(p: Nat) -> Real:
    return (beta - 2) + (beta - 2) + hf(p) + 2
@table(shape(3, 0), shape(3, 2), (fm + (shortSize(L1) + 2) + 1))
def T_S3_Wb(f: Nat, i: Nat, k: Nat) -> Real:
    return sum(FS3(f, i, j) / H_S3_Wb(j + k) for j in range(shape(3, 3)))
@table(shape(3, 2) + (fn + 2), shape(3, 0) + (fM + 1))
def Gram_S3_Wb(p: Nat, d: Nat) -> Real:
    return sum(sum(sum(T_S3_Wb(f, i, k) * FWb(d - f, p - i, k) for k in range((fm + (shortSize(L1) + 2) + 1))) if f <= d and d - f < (fM + 1) else 0 for f in range(shape(3, 0))) if i <= p and p - i < (fn + 2) else 0 for i in range(shape(3, 2)))
def ip_S3_Wb(l: Nat) -> Real:
    @table(shape(3, 0) + (fM + 1))
    def pw_50(d: Nat) -> Real:
        return nu(l) ** d
    base = real(l) + (real(1) - 1) + (real(l) + (real(1) - 1)) + 1
    return sum(sum(pw_50(d) * Gram_S3_Wb(p, d) for d in range(shape(3, 0) + (fM + 1))) / (base + hf(p)) for p in range(shape(3, 2) + (fn + 2))) / nu(l) ** (shape(3, 1) + (fM + 1))

def slack1(l: Nat) -> Real:
    return 2 * (dG1(l) + famG(l) * (sqrt((ip_S2_S2(l) - 2 * ip_S2_Wa(l) + ip_Wa_Wa(l)) + (ip_S3_S3(l) - 2 * ip_S3_Wb(l) + ip_Wb_Wb(l))) + errV(L1) * famG(l)))
def wobble1(l: Nat) -> Real:
    return famG(l) * slack1(l) + 2 * dG1(l) * sqrt(2 * ip_S1_S1(l))
def cubic1(l: Nat) -> Real:
    @table(shape(1, 2), shape(1, 3))
    def at_51(i: Nat, k: Nat) -> Real:
        return sum(nu(l) ** f * FS1(f, i, k) for f in range(shape(1, 0))) / nu(l) ** shape(1, 1)
    @table((shape(1, 2)) + (shape(1, 2)))
    def ra_52(p: Nat) -> Real:
        return ((real(l) + real(1)) + (real(l) + real(1)) + 1 + hf(p)) / 2
    @table((shape(1, 2)) + (shape(1, 3)) + (shape(1, 2)))
    def rb_53(p: Nat) -> Real:
        return ((real(l) + real(1)) + (beta) + 1 - (real(l) + real(1)) + (hf(p) - hf((shape(1, 2))))) / 2
    @table((shape(1, 2)) + (shape(1, 3)) + (shape(1, 2)) + (shape(1, 3)))
    def rc_54(p: Nat) -> Real:
        return ((beta) + (beta) + 1 - (real(l) + real(1)) - (real(l) + real(1)) + (hf(p) - hf((shape(1, 2)) + (shape(1, 2))))) / 2
    @table((shape(1, 2)), (shape(1, 3)))
    def ta_55(j: Nat, k: Nat) -> Real:
        return sum(at_51(i, k) / ra_52(i + j) - at_51(i, k) / rb_53(k + ((shape(1, 2)) - i) + j) for i in range((shape(1, 2))))
    @table((shape(1, 3)) + (shape(1, 2)), (shape(1, 3)))
    def tb_56(d: Nat, k: Nat) -> Real:
        return sum(at_51(j, k) / rb_53(d + j) for j in range((shape(1, 2)))) - sum(at_51(j, k) / rc_54(d + k + ((shape(1, 2)) - j)) for j in range((shape(1, 2))))
    @table((shape(1, 3)) + (shape(1, 2)), (shape(1, 2)))
    def tc_57(d: Nat, j: Nat) -> Real:
        return sum(at_51(j, k) / rc_54(d + k + ((shape(1, 2)) - j)) for k in range((shape(1, 3))))
    @table((shape(1, 2)), (shape(1, 2)) + (shape(1, 2)))
    def pc_58(i: Nat, k: Nat) -> Real:
        return sum(at_51(i, j) * tc_57(j + ((shape(1, 2)) - i), k - i) for j in range((shape(1, 3)))) if i <= k and k - i < (shape(1, 2)) else 0
    @table((shape(1, 2)), (shape(1, 3)) + (shape(1, 3)))
    def pb_59(i: Nat, k: Nat) -> Real:
        return sum(at_51(i, j) * tb_56(j + ((shape(1, 2)) - i), k - j) if j <= k and k - j < (shape(1, 3)) else 0 for j in range((shape(1, 3))))
    @table((shape(1, 3)) + (shape(1, 2)), (shape(1, 3)) + (shape(1, 3)))
    def pa_60(i: Nat, k: Nat) -> Real:
        return sum(((ta_55(i - j, j) * at_51(i - j, k - j) if j <= k and k - j < (shape(1, 3)) else 0) if j <= i and i - j < (shape(1, 2)) else 0) for j in range((shape(1, 3))))
    @table(shape(2, 2), shape(2, 3))
    def at_61(i: Nat, k: Nat) -> Real:
        return sum(nu(l) ** f * FS2(f, i, k) for f in range(shape(2, 0))) / nu(l) ** shape(2, 1)
    @table((shape(2, 2)) + ((shape(1, 2))))
    def hs_62(p: Nat) -> Real:
        return (real(l) + (real(1) - 1)) + ((real(l) + real(1))) + hf(p) + 1
    @table((shape(2, 3)) + ((shape(1, 2)) + (shape(1, 2))))
    def hy_63(p: Nat) -> Real:
        return ((beta - 2)) + ((real(l) + real(1)) + (real(l) + real(1))) + hf(p) + 2
    ip_64 = sum(sum(at_61(i, j) / hy_63(j + k) for j in range((shape(2, 3)))) * sum(pc_58(j, k) / hs_62(i + j) for j in range(((shape(1, 2))))) for i in range((shape(2, 2))) for k in range(((shape(1, 2)) + (shape(1, 2)))))
    @table((shape(2, 2)) + ((shape(1, 2))))
    def hs_65(p: Nat) -> Real:
        return (real(l) + (real(1) - 1)) + ((real(l) + real(1))) + hf(p) + 1
    @table((shape(2, 3)) + ((shape(1, 3)) + (shape(1, 3))))
    def hy_66(p: Nat) -> Real:
        return ((beta - 2)) + ((beta) + (beta) + 1) + hf(p) + 2
    ip_67 = sum(sum(at_61(i, j) / hy_66(j + k) for j in range((shape(2, 3)))) * sum(pb_59(j, k) / hs_65(i + j) for j in range(((shape(1, 2))))) for i in range((shape(2, 2))) for k in range(((shape(1, 3)) + (shape(1, 3)))))
    @table((shape(2, 2)) + ((shape(1, 3)) + (shape(1, 2))))
    def hs_68(p: Nat) -> Real:
        return (real(l) + (real(1) - 1)) + ((real(l) + real(1)) + (beta) + 1) + hf(p) + 1
    @table((shape(2, 3)) + ((shape(1, 3)) + (shape(1, 3))))
    def hy_69(p: Nat) -> Real:
        return ((beta - 2)) + ((beta) + (beta) + 1) + hf(p) + 2
    ip_70 = sum(sum(at_61(i, j) / hy_69(j + k) for j in range((shape(2, 3)))) * sum(pa_60(j, k) / hs_68(i + j) for j in range(((shape(1, 3)) + (shape(1, 2))))) for i in range((shape(2, 2))) for k in range(((shape(1, 3)) + (shape(1, 3)))))
    @table(shape(3, 2), shape(3, 3))
    def at_71(i: Nat, k: Nat) -> Real:
        return sum(nu(l) ** f * FS3(f, i, k) for f in range(shape(3, 0))) / nu(l) ** shape(3, 1)
    @table((shape(3, 2)) + ((shape(1, 2))))
    def hs_72(p: Nat) -> Real:
        return (real(l) + (real(1) - 1)) + ((real(l) + real(1))) + hf(p) + 1
    @table((shape(3, 3)) + ((shape(1, 2)) + (shape(1, 2))))
    def hy_73(p: Nat) -> Real:
        return ((beta - 2)) + ((real(l) + real(1)) + (real(l) + real(1))) + hf(p) + 2
    ip_74 = sum(sum(at_71(i, j) / hy_73(j + k) for j in range((shape(3, 3)))) * sum(pc_58(j, k) / hs_72(i + j) for j in range(((shape(1, 2))))) for i in range((shape(3, 2))) for k in range(((shape(1, 2)) + (shape(1, 2)))))
    @table((shape(3, 2)) + ((shape(1, 2))))
    def hs_75(p: Nat) -> Real:
        return (real(l) + (real(1) - 1)) + ((real(l) + real(1))) + hf(p) + 1
    @table((shape(3, 3)) + ((shape(1, 3)) + (shape(1, 3))))
    def hy_76(p: Nat) -> Real:
        return ((beta - 2)) + ((beta) + (beta) + 1) + hf(p) + 2
    ip_77 = sum(sum(at_71(i, j) / hy_76(j + k) for j in range((shape(3, 3)))) * sum(pb_59(j, k) / hs_75(i + j) for j in range(((shape(1, 2))))) for i in range((shape(3, 2))) for k in range(((shape(1, 3)) + (shape(1, 3)))))
    @table((shape(3, 2)) + ((shape(1, 3)) + (shape(1, 2))))
    def hs_78(p: Nat) -> Real:
        return (real(l) + (real(1) - 1)) + ((real(l) + real(1)) + (beta) + 1) + hf(p) + 1
    @table((shape(3, 3)) + ((shape(1, 3)) + (shape(1, 3))))
    def hy_79(p: Nat) -> Real:
        return ((beta - 2)) + ((beta) + (beta) + 1) + hf(p) + 2
    ip_80 = sum(sum(at_71(i, j) / hy_79(j + k) for j in range((shape(3, 3)))) * sum(pa_60(j, k) / hs_78(i + j) for j in range(((shape(1, 3)) + (shape(1, 2))))) for i in range((shape(3, 2))) for k in range(((shape(1, 3)) + (shape(1, 3)))))
    return (ip_64 + (ip_67 + (ip_70 + real(0)))) + (ip_74 + (ip_77 + (ip_80 + real(0))))

# Left out here: 493 repetitive lines, which define FS4, FS5, FS6, H_S4_S4, T_S4_S4, Gram_S4_S4, ip_S4_S4, H_S4_G, T_S4_G, Gram_S4_G, ip_S4_G, H_S5_S5 and more.

def misfit(l: Nat) -> Real:
    @table(shape(0, 2), shape(0, 3))
    def at_159(i: Nat, k: Nat) -> Real:
        return sum(nu(l) ** f * FS0(f, i, k) for f in range(shape(0, 0))) / nu(l) ** shape(0, 1)
    @table(shape(10, 2), shape(10, 3))
    def at_160(i: Nat, k: Nat) -> Real:
        return sum(nu(l) ** f * FS10(f, i, k) for f in range(shape(10, 0))) / nu(l) ** shape(10, 1)
    @table(shape(11, 2), shape(11, 3))
    def at_161(i: Nat, k: Nat) -> Real:
        return sum(nu(l) ** f * FS11(f, i, k) for f in range(shape(11, 0))) / nu(l) ** shape(11, 1)
    @table(shape(12, 2), shape(12, 3))
    def at_162(i: Nat, k: Nat) -> Real:
        return sum(nu(l) ** f * FS12(f, i, k) for f in range(shape(12, 0))) / nu(l) ** shape(12, 1)
    @table((shape(10, 2)) + (shape(11, 2)))
    def ra_163(p: Nat) -> Real:
        return ((real(l) + real(1)) + (real(l) + (real(1) - 1)) + 1 + hf(p)) / 2
    @table((shape(10, 2)) + (shape(10, 3)) + (shape(11, 2)))
    def rb_164(p: Nat) -> Real:
        return ((real(l) + (real(1) - 1)) + (beta) + 1 - (real(l) + real(1)) + (hf(p) - hf((shape(10, 2))))) / 2
    @table((shape(10, 2)) + (shape(10, 3)) + (shape(12, 2)) + (shape(11, 3)))
    def rc_165(p: Nat) -> Real:
        return ((beta) + ((beta - 2)) + 1 - (real(l) + real(1)) - (real(l) + (real(1) - 1)) + (hf(p) - hf((shape(10, 2)) + (shape(12, 2))))) / 2
    @table((shape(11, 2)), (shape(10, 3)))
    def ta_166(j: Nat, k: Nat) -> Real:
        return sum(at_160(i, k) / ra_163(i + j) - at_160(i, k) / rb_164(k + ((shape(10, 2)) - i) + j) for i in range((shape(10, 2))))
    @table((shape(10, 3)) + (shape(10, 2)), (shape(11, 3)))
    def tb_167(d: Nat, k: Nat) -> Real:
        return sum(at_161(j, k) / rb_164(d + j) for j in range((shape(11, 2)))) - sum(at_162(j, k) / rc_165(d + k + ((shape(12, 2)) - j)) for j in range((shape(12, 2))))
    @table((shape(10, 3)) + (shape(10, 2)), (shape(12, 2)))
    def tc_168(d: Nat, j: Nat) -> Real:
        return sum(at_162(j, k) / rc_165(d + k + ((shape(12, 2)) - j)) for k in range((shape(11, 3))))
    @table((shape(10, 2)), (shape(10, 2)) + (shape(12, 2)))
    def pc_169(i: Nat, k: Nat) -> Real:
        return sum(at_160(i, j) * tc_168(j + ((shape(10, 2)) - i), k - i) for j in range((shape(10, 3)))) if i <= k and k - i < (shape(12, 2)) else 0
    @table((shape(10, 2)), (shape(10, 3)) + (shape(11, 3)))
    def pb_170(i: Nat, k: Nat) -> Real:
        return sum(at_160(i, j) * tb_167(j + ((shape(10, 2)) - i), k - j) if j <= k and k - j < (shape(11, 3)) else 0 for j in range((shape(10, 3))))
    @table((shape(10, 3)) + (shape(11, 2)), (shape(10, 3)) + (shape(11, 3)))
    def pa_171(i: Nat, k: Nat) -> Real:
        return sum(((ta_166(i - j, j) * at_161(i - j, k - j) if j <= k and k - j < (shape(11, 3)) else 0) if j <= i and i - j < (shape(11, 2)) else 0) for j in range((shape(10, 3))))
    @table((shape(0, 2)) + (shape(0, 2)))
    def hs_172(p: Nat) -> Real:
        return (real(l) + (real(1) - 1)) + (real(l) + (real(1) - 1)) + hf(p) + 1
    @table((shape(0, 3)) + (shape(0, 3)))
    def hy_173(p: Nat) -> Real:
        return ((beta - 2)) + ((beta - 2)) + hf(p) + 2
    ip_174 = sum(sum(at_159(i, j) / hy_173(j + k) for j in range((shape(0, 3)))) * sum(at_159(j, k) / hs_172(i + j) for j in range((shape(0, 2)))) for i in range((shape(0, 2))) for k in range((shape(0, 3))))
    @table((shape(0, 2)) + ((shape(10, 2))))
    def hs_175(p: Nat) -> Real:
        return (real(l) + (real(1) - 1)) + ((real(l) + real(1))) + hf(p) + 1
    @table((shape(0, 3)) + ((shape(10, 2)) + (shape(12, 2))))
    def hy_176(p: Nat) -> Real:
        return ((beta - 2)) + ((real(l) + real(1)) + (real(l) + (real(1) - 1))) + hf(p) + 2
    ip_177 = sum(sum(at_159(i, j) / hy_176(j + k) for j in range((shape(0, 3)))) * sum(pc_169(j, k) / hs_175(i + j) for j in range(((shape(10, 2))))) for i in range((shape(0, 2))) for k in range(((shape(10, 2)) + (shape(12, 2)))))
    @table((shape(0, 2)) + ((shape(10, 2))))
    def hs_178(p: Nat) -> Real:
        return (real(l) + (real(1) - 1)) + ((real(l) + real(1))) + hf(p) + 1
    @table((shape(0, 3)) + ((shape(10, 3)) + (shape(11, 3))))
    def hy_179(p: Nat) -> Real:
        return ((beta - 2)) + ((beta) + ((beta - 2)) + 1) + hf(p) + 2
    ip_180 = sum(sum(at_159(i, j) / hy_179(j + k) for j in range((shape(0, 3)))) * sum(pb_170(j, k) / hs_178(i + j) for j in range(((shape(10, 2))))) for i in range((shape(0, 2))) for k in range(((shape(10, 3)) + (shape(11, 3)))))
    @table((shape(0, 2)) + ((shape(10, 3)) + (shape(11, 2))))
    def hs_181(p: Nat) -> Real:
        return (real(l) + (real(1) - 1)) + ((real(l) + (real(1) - 1)) + (beta) + 1) + hf(p) + 1
    @table((shape(0, 3)) + ((shape(10, 3)) + (shape(11, 3))))
    def hy_182(p: Nat) -> Real:
        return ((beta - 2)) + ((beta) + ((beta - 2)) + 1) + hf(p) + 2
    ip_183 = sum(sum(at_159(i, j) / hy_182(j + k) for j in range((shape(0, 3)))) * sum(pa_171(j, k) / hs_181(i + j) for j in range(((shape(10, 3)) + (shape(11, 2))))) for i in range((shape(0, 2))) for k in range(((shape(10, 3)) + (shape(11, 3)))))
    @table(((shape(10, 2))) + ((shape(10, 2))))
    def hs_184(p: Nat) -> Real:
        return ((real(l) + real(1))) + ((real(l) + real(1))) + hf(p) + 1
    @table(((shape(10, 2)) + (shape(12, 2))) + ((shape(10, 2)) + (shape(12, 2))))
    def hy_185(p: Nat) -> Real:
        return ((real(l) + real(1)) + (real(l) + (real(1) - 1))) + ((real(l) + real(1)) + (real(l) + (real(1) - 1))) + hf(p) + 2
    ip_186 = sum(sum(pc_169(i, j) / hy_185(j + k) for j in range(((shape(10, 2)) + (shape(12, 2))))) * sum(pc_169(j, k) / hs_184(i + j) for j in range(((shape(10, 2))))) for i in range(((shape(10, 2)))) for k in range(((shape(10, 2)) + (shape(12, 2)))))
    @table(((shape(10, 2))) + ((shape(10, 2))))
    def hs_187(p: Nat) -> Real:
        return ((real(l) + real(1))) + ((real(l) + real(1))) + hf(p) + 1
    @table(((shape(10, 2)) + (shape(12, 2))) + ((shape(10, 3)) + (shape(11, 3))))
    def hy_188(p: Nat) -> Real:
        return ((real(l) + real(1)) + (real(l) + (real(1) - 1))) + ((beta) + ((beta - 2)) + 1) + hf(p) + 2
    ip_189 = sum(sum(pc_169(i, j) / hy_188(j + k) for j in range(((shape(10, 2)) + (shape(12, 2))))) * sum(pb_170(j, k) / hs_187(i + j) for j in range(((shape(10, 2))))) for i in range(((shape(10, 2)))) for k in range(((shape(10, 3)) + (shape(11, 3)))))
    @table(((shape(10, 2))) + ((shape(10, 3)) + (shape(11, 2))))
    def hs_190(p: Nat) -> Real:
        return ((real(l) + real(1))) + ((real(l) + (real(1) - 1)) + (beta) + 1) + hf(p) + 1
    @table(((shape(10, 2)) + (shape(12, 2))) + ((shape(10, 3)) + (shape(11, 3))))
    def hy_191(p: Nat) -> Real:
        return ((real(l) + real(1)) + (real(l) + (real(1) - 1))) + ((beta) + ((beta - 2)) + 1) + hf(p) + 2
    ip_192 = sum(sum(pc_169(i, j) / hy_191(j + k) for j in range(((shape(10, 2)) + (shape(12, 2))))) * sum(pa_171(j, k) / hs_190(i + j) for j in range(((shape(10, 3)) + (shape(11, 2))))) for i in range(((shape(10, 2)))) for k in range(((shape(10, 3)) + (shape(11, 3)))))
    @table(((shape(10, 2))) + ((shape(10, 2))))
    def hs_193(p: Nat) -> Real:
        return ((real(l) + real(1))) + ((real(l) + real(1))) + hf(p) + 1
    @table(((shape(10, 3)) + (shape(11, 3))) + ((shape(10, 3)) + (shape(11, 3))))
    def hy_194(p: Nat) -> Real:
        return ((beta) + ((beta - 2)) + 1) + ((beta) + ((beta - 2)) + 1) + hf(p) + 2
    ip_195 = sum(sum(pb_170(i, j) / hy_194(j + k) for j in range(((shape(10, 3)) + (shape(11, 3))))) * sum(pb_170(j, k) / hs_193(i + j) for j in range(((shape(10, 2))))) for i in range(((shape(10, 2)))) for k in range(((shape(10, 3)) + (shape(11, 3)))))
    @table(((shape(10, 2))) + ((shape(10, 3)) + (shape(11, 2))))
    def hs_196(p: Nat) -> Real:
        return ((real(l) + real(1))) + ((real(l) + (real(1) - 1)) + (beta) + 1) + hf(p) + 1
    @table(((shape(10, 3)) + (shape(11, 3))) + ((shape(10, 3)) + (shape(11, 3))))
    def hy_197(p: Nat) -> Real:
        return ((beta) + ((beta - 2)) + 1) + ((beta) + ((beta - 2)) + 1) + hf(p) + 2
    ip_198 = sum(sum(pb_170(i, j) / hy_197(j + k) for j in range(((shape(10, 3)) + (shape(11, 3))))) * sum(pa_171(j, k) / hs_196(i + j) for j in range(((shape(10, 3)) + (shape(11, 2))))) for i in range(((shape(10, 2)))) for k in range(((shape(10, 3)) + (shape(11, 3)))))
    @table(((shape(10, 3)) + (shape(11, 2))) + ((shape(10, 3)) + (shape(11, 2))))
    def hs_199(p: Nat) -> Real:
        return ((real(l) + (real(1) - 1)) + (beta) + 1) + ((real(l) + (real(1) - 1)) + (beta) + 1) + hf(p) + 1
    @table(((shape(10, 3)) + (shape(11, 3))) + ((shape(10, 3)) + (shape(11, 3))))
    def hy_200(p: Nat) -> Real:
        return ((beta) + ((beta - 2)) + 1) + ((beta) + ((beta - 2)) + 1) + hf(p) + 2
    ip_201 = sum(sum(pa_171(i, j) / hy_200(j + k) for j in range(((shape(10, 3)) + (shape(11, 3))))) * sum(pa_171(j, k) / hs_199(i + j) for j in range(((shape(10, 3)) + (shape(11, 2))))) for i in range(((shape(10, 3)) + (shape(11, 2)))) for k in range(((shape(10, 3)) + (shape(11, 3)))))
    return sqrt(2 * (ip_174 + 2 * (ip_177 + (ip_180 + (ip_183 + real(0)))) + (ip_186 + 2 * (ip_189 + (ip_192 + real(0))) + (ip_195 + 2 * (ip_198 + real(0)) + (ip_201 + 2 * real(0) + real(0))))))

@table(shape(0, 3) + shape(0, 3))
def H_S0_S0(p: Nat) -> Real:
    return (beta - 2) + (beta - 2) + hf(p) + 2
@table(shape(0, 0), shape(0, 2), shape(0, 3))
def T_S0_S0(f: Nat, i: Nat, k: Nat) -> Real:
    return sum(FS0(f, i, j) / H_S0_S0(j + k) for j in range(shape(0, 3)))
@table(shape(0, 2) + shape(0, 2), shape(0, 0) + shape(0, 0))
def Gram_S0_S0(p: Nat, d: Nat) -> Real:
    return sum(sum(sum(T_S0_S0(f, i, k) * FS0(d - f, p - i, k) for k in range(shape(0, 3))) if f <= d and d - f < shape(0, 0) else 0 for f in range(shape(0, 0))) if i <= p and p - i < shape(0, 2) else 0 for i in range(shape(0, 2)))
def ip_S0_S0(l: Nat) -> Real:
    @table(shape(0, 0) + shape(0, 0))
    def pw_202(d: Nat) -> Real:
        return nu(l) ** d
    base = real(l) + (real(1) - 1) + (real(l) + (real(1) - 1)) + 1
    return sum(sum(pw_202(d) * Gram_S0_S0(p, d) for d in range(shape(0, 0) + shape(0, 0))) / (base + hf(p)) for p in range(shape(0, 2) + shape(0, 2))) / nu(l) ** (shape(0, 1) + shape(0, 1))

@table(shape(0, 3) + ((nS) + (nS)))
def H_S0_Ks(p: Nat) -> Real:
    return (beta - 2) + real(1) + hf(p) + 2
@table(shape(0, 0), shape(0, 2), ((nS) + (nS)))
def T_S0_Ks(f: Nat, i: Nat, k: Nat) -> Real:
    return sum(FS0(f, i, j) / H_S0_Ks(j + k) for j in range(shape(0, 3)))
@table(shape(0, 2) + (nS), shape(0, 0) + 1)
def Gram_S0_Ks(p: Nat, d: Nat) -> Real:
    return sum(sum(sum(T_S0_Ks(f, i, k) * FKs(d - f, p - i, k) for k in range(((nS) + (nS)))) if f <= d and d - f < 1 else 0 for f in range(shape(0, 0))) if i <= p and p - i < (nS) else 0 for i in range(shape(0, 2)))
def ip_S0_Ks(l: Nat) -> Real:
    @table(shape(0, 0) + 1)
    def pw_203(d: Nat) -> Real:
        return nu(l) ** d
    base = real(l) + (real(1) - 1) + (real(l) + (real(1))) + 1
    return sum(sum(pw_203(d) * Gram_S0_Ks(p, d) for d in range(shape(0, 0) + 1)) / (base + hf(p)) for p in range(shape(0, 2) + (nS))) / nu(l) ** (shape(0, 1) + 1)

@table(shape(0, 3) + (fm + (shortSize(L1) + 2) + 1))
def H_S0_Ls(p: Nat) -> Real:
    return (beta - 2) + (beta - 2) + hf(p) + 2
@table(shape(0, 0), shape(0, 2), (fm + (shortSize(L1) + 2) + 1))
def T_S0_Ls(f: Nat, i: Nat, k: Nat) -> Real:
    return sum(FS0(f, i, j) / H_S0_Ls(j + k) for j in range(shape(0, 3)))
@table(shape(0, 2) + (fn + (shortSize(L1) + 2)), shape(0, 0) + (fM + 1))
def Gram_S0_Ls(p: Nat, d: Nat) -> Real:
    return sum(sum(sum(T_S0_Ls(f, i, k) * FLs(d - f, p - i, k) for k in range((fm + (shortSize(L1) + 2) + 1))) if f <= d and d - f < (fM + 1) else 0 for f in range(shape(0, 0))) if i <= p and p - i < (fn + (shortSize(L1) + 2)) else 0 for i in range(shape(0, 2)))
def ip_S0_Ls(l: Nat) -> Real:
    @table(shape(0, 0) + (fM + 1))
    def pw_204(d: Nat) -> Real:
        return nu(l) ** d
    base = real(l) + (real(1) - 1) + (real(l) + (real(1) - 1)) + 1
    return sum(sum(pw_204(d) * Gram_S0_Ls(p, d) for d in range(shape(0, 0) + (fM + 1))) / (base + hf(p)) for p in range(shape(0, 2) + (fn + (shortSize(L1) + 2)))) / nu(l) ** (shape(0, 1) + (fM + 1))

@table(((nS) + (nS)) + (fm + (shortSize(L1) + 2) + 1))
def H_Ks_Ls(p: Nat) -> Real:
    return real(1) + (beta - 2) + hf(p) + 2
@table(1, (nS), (fm + (shortSize(L1) + 2) + 1))
def T_Ks_Ls(f: Nat, i: Nat, k: Nat) -> Real:
    return sum(FKs(f, i, j) / H_Ks_Ls(j + k) for j in range(((nS) + (nS))))
@table((nS) + (fn + (shortSize(L1) + 2)), 1 + (fM + 1))
def Gram_Ks_Ls(p: Nat, d: Nat) -> Real:
    return sum(sum(sum(T_Ks_Ls(f, i, k) * FLs(d - f, p - i, k) for k in range((fm + (shortSize(L1) + 2) + 1))) if f <= d and d - f < (fM + 1) else 0 for f in range(1)) if i <= p and p - i < (fn + (shortSize(L1) + 2)) else 0 for i in range((nS)))
def ip_Ks_Ls(l: Nat) -> Real:
    @table(1 + (fM + 1))
    def pw_205(d: Nat) -> Real:
        return nu(l) ** d
    base = real(l) + (real(1)) + (real(l) + (real(1) - 1)) + 1
    return sum(sum(pw_205(d) * Gram_Ks_Ls(p, d) for d in range(1 + (fM + 1))) / (base + hf(p)) for p in range((nS) + (fn + (shortSize(L1) + 2)))) / nu(l) ** (1 + (fM + 1))

@table((fm + (shortSize(L1) + 2) + 1) + (fm + (shortSize(L1) + 2) + 1))
def H_Ls_Ls(p: Nat) -> Real:
    return (beta - 2) + (beta - 2) + hf(p) + 2
@table((fM + 1), (fn + (shortSize(L1) + 2)), (fm + (shortSize(L1) + 2) + 1))
def T_Ls_Ls(f: Nat, i: Nat, k: Nat) -> Real:
    return sum(FLs(f, i, j) / H_Ls_Ls(j + k) for j in range((fm + (shortSize(L1) + 2) + 1)))
@table((fn + (shortSize(L1) + 2)) + (fn + (shortSize(L1) + 2)), (fM + 1) + (fM + 1))
def Gram_Ls_Ls(p: Nat, d: Nat) -> Real:
    return sum(sum(sum(T_Ls_Ls(f, i, k) * FLs(d - f, p - i, k) for k in range((fm + (shortSize(L1) + 2) + 1))) if f <= d and d - f < (fM + 1) else 0 for f in range((fM + 1))) if i <= p and p - i < (fn + (shortSize(L1) + 2)) else 0 for i in range((fn + (shortSize(L1) + 2))))
def ip_Ls_Ls(l: Nat) -> Real:
    @table((fM + 1) + (fM + 1))
    def pw_206(d: Nat) -> Real:
        return nu(l) ** d
    base = real(l) + (real(1) - 1) + (real(l) + (real(1) - 1)) + 1
    return sum(sum(pw_206(d) * Gram_Ls_Ls(p, d) for d in range((fM + 1) + (fM + 1))) / (base + hf(p)) for p in range((fn + (shortSize(L1) + 2)) + (fn + (shortSize(L1) + 2)))) / nu(l) ** ((fM + 1) + (fM + 1))

@table(L3)
def famR(l: Nat) -> Real:
    return 2 * (errV(L1) * famG(l)) + errK(l) + (sqrt(2 * (ip_S0_S0(l) - 2 * (ip_S0_Ks(l) + ip_S0_Ls(l)) + (ip_Ks_Ks(l) + 2 * ip_Ks_Ls(l) + ip_Ls_Ls(l)))) + (misfit(l) + sqrt(2) * slack4(l)) if l < LN else sqrt(2 * (ip_Ks_Ks(l) + 2 * ip_Ks_Ls(l) + ip_Ls_Ls(l))) + 2 * famE(l)) if L1 <= l else 0
@table(L3)
def third(l: Nat) -> Real:
    return ((cubic0(l) if l < size(15) else cubic1(l) if l < size(16) else cubic2(l) if l < size(17) else cubic3(l)) if l < L2 else 0) if L1 <= l else 0
@table(L3)
def wobble(l: Nat) -> Real:
    return ((wobble0(l) if l < size(15) else wobble1(l) if l < size(16) else wobble2(l) if l < size(17) else wobble3(l)) if l < L2 else 2 * famE(l) * famG(l)) if L1 <= l else 0

# Partial waves below L1, each with its own G and S.
@table(L1)
def normG(l: Nat) -> Real:
    @table(rows(l) + rows(l))
    def hs_207(p: Nat) -> Real:
        return (real(l) + 1) + (real(l) + 1) + hf(p) + 1
    @table(cols(l) + cols(l))
    def hy_208(p: Nat) -> Real:
        return beta + beta + hf(p) + 2
    ip_209 = sum(sum(GS(l, 0, i, j) / hy_208(j + k) for j in range(cols(l))) * sum(GS(l, 0, j, k) / hs_207(i + j) for j in range(rows(l))) for i in range(rows(l)) for k in range(cols(l)))
    return sqrt(2 * ip_209)

def normD(l: Nat) -> Real:
    @table(rows(l), cols(l))
    def SG_210(i: Nat, k: Nat) -> Real:
        return GS(l, 1, i, k) - GS(l, 0, i, k)
    @table(rows(l) + rows(l))
    def ra_211(p: Nat) -> Real:
        return ((real(l) + 1) + (real(l) + 1) + 1 + hf(p)) / 2
    @table(rows(l) + cols(l) + rows(l))
    def rb_212(p: Nat) -> Real:
        return ((real(l) + 1) + beta + 1 - (real(l) + 1) + (hf(p) - hf(rows(l)))) / 2
    @table(rows(l) + cols(l) + rows(l) + cols(l))
    def rc_213(p: Nat) -> Real:
        return (beta + beta + 1 - (real(l) + 1) - (real(l) + 1) + (hf(p) - hf(rows(l) + rows(l)))) / 2
    @table(rows(l), cols(l))
    def ta_214(j: Nat, k: Nat) -> Real:
        return sum(GS(l, 0, i, k) / ra_211(i + j) - GS(l, 0, i, k) / rb_212(k + (rows(l) - i) + j) for i in range(rows(l)))
    @table(cols(l) + rows(l), cols(l))
    def tb_215(d: Nat, k: Nat) -> Real:
        return sum(GS(l, 1, j, k) / rb_212(d + j) for j in range(rows(l))) - sum(GS(l, 1, j, k) / rc_213(d + k + (rows(l) - j)) for j in range(rows(l)))
    @table(cols(l) + rows(l), rows(l))
    def tc_216(d: Nat, j: Nat) -> Real:
        return sum(GS(l, 1, j, k) / rc_213(d + k + (rows(l) - j)) for k in range(cols(l)))
    @table(rows(l), rows(l) + rows(l))
    def pc_217(i: Nat, k: Nat) -> Real:
        return sum(GS(l, 0, i, j) * tc_216(j + (rows(l) - i), k - i) for j in range(cols(l))) if i <= k and k - i < rows(l) else 0
    @table(rows(l), cols(l) + cols(l))
    def pb_218(i: Nat, k: Nat) -> Real:
        return sum(GS(l, 0, i, j) * tb_215(j + (rows(l) - i), k - j) if j <= k and k - j < cols(l) else 0 for j in range(cols(l)))
    @table(cols(l) + rows(l), cols(l) + cols(l))
    def pa_219(i: Nat, k: Nat) -> Real:
        return sum(((ta_214(i - j, j) * GS(l, 1, i - j, k - j) if j <= k and k - j < cols(l) else 0) if j <= i and i - j < rows(l) else 0) for j in range(cols(l)))
    @table((rows(l)) + (rows(l)))
    def hs_220(p: Nat) -> Real:
        return ((real(l) + 1)) + ((real(l) + 1)) + hf(p) + 1
    @table((cols(l)) + (cols(l)))
    def hy_221(p: Nat) -> Real:
        return (beta) + (beta) + hf(p) + 2
    ip_222 = sum(sum(SG_210(i, j) / hy_221(j + k) for j in range((cols(l)))) * sum(SG_210(j, k) / hs_220(i + j) for j in range((rows(l)))) for i in range((rows(l))) for k in range((cols(l))))
    @table((rows(l)) + (rows(l)))
    def hs_223(p: Nat) -> Real:
        return ((real(l) + 1)) + ((real(l) + 1)) + hf(p) + 1
    @table((cols(l)) + (rows(l) + rows(l)))
    def hy_224(p: Nat) -> Real:
        return (beta) + ((real(l) + 1) + (real(l) + 1)) + hf(p) + 2
    ip_225 = sum(sum(SG_210(i, j) / hy_224(j + k) for j in range((cols(l)))) * sum(pc_217(j, k) / hs_223(i + j) for j in range((rows(l)))) for i in range((rows(l))) for k in range((rows(l) + rows(l))))
    @table((rows(l)) + (rows(l)))
    def hs_226(p: Nat) -> Real:
        return ((real(l) + 1)) + ((real(l) + 1)) + hf(p) + 1
    @table((cols(l)) + (cols(l) + cols(l)))
    def hy_227(p: Nat) -> Real:
        return (beta) + (beta + beta + 1) + hf(p) + 2
    ip_228 = sum(sum(SG_210(i, j) / hy_227(j + k) for j in range((cols(l)))) * sum(pb_218(j, k) / hs_226(i + j) for j in range((rows(l)))) for i in range((rows(l))) for k in range((cols(l) + cols(l))))
    @table((rows(l)) + (cols(l) + rows(l)))
    def hs_229(p: Nat) -> Real:
        return ((real(l) + 1)) + ((real(l) + 1) + beta + 1) + hf(p) + 1
    @table((cols(l)) + (cols(l) + cols(l)))
    def hy_230(p: Nat) -> Real:
        return (beta) + (beta + beta + 1) + hf(p) + 2
    ip_231 = sum(sum(SG_210(i, j) / hy_230(j + k) for j in range((cols(l)))) * sum(pa_219(j, k) / hs_229(i + j) for j in range((cols(l) + rows(l)))) for i in range((rows(l))) for k in range((cols(l) + cols(l))))
    @table((rows(l)) + (rows(l)))
    def hs_232(p: Nat) -> Real:
        return ((real(l) + 1)) + ((real(l) + 1)) + hf(p) + 1
    @table((rows(l) + rows(l)) + (rows(l) + rows(l)))
    def hy_233(p: Nat) -> Real:
        return ((real(l) + 1) + (real(l) + 1)) + ((real(l) + 1) + (real(l) + 1)) + hf(p) + 2
    ip_234 = sum(sum(pc_217(i, j) / hy_233(j + k) for j in range((rows(l) + rows(l)))) * sum(pc_217(j, k) / hs_232(i + j) for j in range((rows(l)))) for i in range((rows(l))) for k in range((rows(l) + rows(l))))
    @table((rows(l)) + (rows(l)))
    def hs_235(p: Nat) -> Real:
        return ((real(l) + 1)) + ((real(l) + 1)) + hf(p) + 1
    @table((rows(l) + rows(l)) + (cols(l) + cols(l)))
    def hy_236(p: Nat) -> Real:
        return ((real(l) + 1) + (real(l) + 1)) + (beta + beta + 1) + hf(p) + 2
    ip_237 = sum(sum(pc_217(i, j) / hy_236(j + k) for j in range((rows(l) + rows(l)))) * sum(pb_218(j, k) / hs_235(i + j) for j in range((rows(l)))) for i in range((rows(l))) for k in range((cols(l) + cols(l))))
    @table((rows(l)) + (cols(l) + rows(l)))
    def hs_238(p: Nat) -> Real:
        return ((real(l) + 1)) + ((real(l) + 1) + beta + 1) + hf(p) + 1
    @table((rows(l) + rows(l)) + (cols(l) + cols(l)))
    def hy_239(p: Nat) -> Real:
        return ((real(l) + 1) + (real(l) + 1)) + (beta + beta + 1) + hf(p) + 2
    ip_240 = sum(sum(pc_217(i, j) / hy_239(j + k) for j in range((rows(l) + rows(l)))) * sum(pa_219(j, k) / hs_238(i + j) for j in range((cols(l) + rows(l)))) for i in range((rows(l))) for k in range((cols(l) + cols(l))))
    @table((rows(l)) + (rows(l)))
    def hs_241(p: Nat) -> Real:
        return ((real(l) + 1)) + ((real(l) + 1)) + hf(p) + 1
    @table((cols(l) + cols(l)) + (cols(l) + cols(l)))
    def hy_242(p: Nat) -> Real:
        return (beta + beta + 1) + (beta + beta + 1) + hf(p) + 2
    ip_243 = sum(sum(pb_218(i, j) / hy_242(j + k) for j in range((cols(l) + cols(l)))) * sum(pb_218(j, k) / hs_241(i + j) for j in range((rows(l)))) for i in range((rows(l))) for k in range((cols(l) + cols(l))))
    @table((rows(l)) + (cols(l) + rows(l)))
    def hs_244(p: Nat) -> Real:
        return ((real(l) + 1)) + ((real(l) + 1) + beta + 1) + hf(p) + 1
    @table((cols(l) + cols(l)) + (cols(l) + cols(l)))
    def hy_245(p: Nat) -> Real:
        return (beta + beta + 1) + (beta + beta + 1) + hf(p) + 2
    ip_246 = sum(sum(pb_218(i, j) / hy_245(j + k) for j in range((cols(l) + cols(l)))) * sum(pa_219(j, k) / hs_244(i + j) for j in range((cols(l) + rows(l)))) for i in range((rows(l))) for k in range((cols(l) + cols(l))))
    @table((cols(l) + rows(l)) + (cols(l) + rows(l)))
    def hs_247(p: Nat) -> Real:
        return ((real(l) + 1) + beta + 1) + ((real(l) + 1) + beta + 1) + hf(p) + 1
    @table((cols(l) + cols(l)) + (cols(l) + cols(l)))
    def hy_248(p: Nat) -> Real:
        return (beta + beta + 1) + (beta + beta + 1) + hf(p) + 2
    ip_249 = sum(sum(pa_219(i, j) / hy_248(j + k) for j in range((cols(l) + cols(l)))) * sum(pa_219(j, k) / hs_247(i + j) for j in range((cols(l) + rows(l)))) for i in range((cols(l) + rows(l))) for k in range((cols(l) + cols(l))))
    @table(rows(l) + rows(l))
    def ra_250(p: Nat) -> Real:
        return ((real(l) + 1) + (real(l) + 1) + 1 + hf(p)) / 2
    @table(rows(l) + cols(l) + rows(l))
    def rb_251(p: Nat) -> Real:
        return ((real(l) + 1) + beta + 1 - (real(l) + 1) + (hf(p) - hf(rows(l)))) / 2
    @table(rows(l) + cols(l) + rows(l) + cols(l))
    def rc_252(p: Nat) -> Real:
        return (beta + beta + 1 - (real(l) + 1) - (real(l) + 1) + (hf(p) - hf(rows(l) + rows(l)))) / 2
    @table(rows(l), cols(l))
    def ta_253(j: Nat, k: Nat) -> Real:
        return sum(GS(l, 1, i, k) / ra_250(i + j) - GS(l, 1, i, k) / rb_251(k + (rows(l) - i) + j) for i in range(rows(l)))
    @table(cols(l) + rows(l), cols(l))
    def tb_254(d: Nat, k: Nat) -> Real:
        return sum(GS(l, 0, j, k) / rb_251(d + j) for j in range(rows(l))) - sum(GS(l, 0, j, k) / rc_252(d + k + (rows(l) - j)) for j in range(rows(l)))
    @table(cols(l) + rows(l), rows(l))
    def tc_255(d: Nat, j: Nat) -> Real:
        return sum(GS(l, 0, j, k) / rc_252(d + k + (rows(l) - j)) for k in range(cols(l)))
    @table(rows(l), rows(l) + rows(l))
    def pc_256(i: Nat, k: Nat) -> Real:
        return sum(GS(l, 1, i, j) * tc_255(j + (rows(l) - i), k - i) for j in range(cols(l))) if i <= k and k - i < rows(l) else 0
    @table(rows(l), cols(l) + cols(l))
    def pb_257(i: Nat, k: Nat) -> Real:
        return sum(GS(l, 1, i, j) * tb_254(j + (rows(l) - i), k - j) if j <= k and k - j < cols(l) else 0 for j in range(cols(l)))
    @table(cols(l) + rows(l), cols(l) + cols(l))
    def pa_258(i: Nat, k: Nat) -> Real:
        return sum(((ta_253(i - j, j) * GS(l, 0, i - j, k - j) if j <= k and k - j < cols(l) else 0) if j <= i and i - j < rows(l) else 0) for j in range(cols(l)))
    @table((rows(l)) + (rows(l)))
    def hs_259(p: Nat) -> Real:
        return ((real(l) + 1)) + ((real(l) + 1)) + hf(p) + 1
    @table((cols(l)) + (cols(l)))
    def hy_260(p: Nat) -> Real:
        return (beta) + (beta) + hf(p) + 2
    ip_261 = sum(sum(SG_210(i, j) / hy_260(j + k) for j in range((cols(l)))) * sum(SG_210(j, k) / hs_259(i + j) for j in range((rows(l)))) for i in range((rows(l))) for k in range((cols(l))))
    @table((rows(l)) + (rows(l)))
    def hs_262(p: Nat) -> Real:
        return ((real(l) + 1)) + ((real(l) + 1)) + hf(p) + 1
    @table((cols(l)) + (rows(l) + rows(l)))
    def hy_263(p: Nat) -> Real:
        return (beta) + ((real(l) + 1) + (real(l) + 1)) + hf(p) + 2
    ip_264 = sum(sum(SG_210(i, j) / hy_263(j + k) for j in range((cols(l)))) * sum(pc_256(j, k) / hs_262(i + j) for j in range((rows(l)))) for i in range((rows(l))) for k in range((rows(l) + rows(l))))
    @table((rows(l)) + (rows(l)))
    def hs_265(p: Nat) -> Real:
        return ((real(l) + 1)) + ((real(l) + 1)) + hf(p) + 1
    @table((cols(l)) + (cols(l) + cols(l)))
    def hy_266(p: Nat) -> Real:
        return (beta) + (beta + beta + 1) + hf(p) + 2
    ip_267 = sum(sum(SG_210(i, j) / hy_266(j + k) for j in range((cols(l)))) * sum(pb_257(j, k) / hs_265(i + j) for j in range((rows(l)))) for i in range((rows(l))) for k in range((cols(l) + cols(l))))
    @table((rows(l)) + (cols(l) + rows(l)))
    def hs_268(p: Nat) -> Real:
        return ((real(l) + 1)) + ((real(l) + 1) + beta + 1) + hf(p) + 1
    @table((cols(l)) + (cols(l) + cols(l)))
    def hy_269(p: Nat) -> Real:
        return (beta) + (beta + beta + 1) + hf(p) + 2
    ip_270 = sum(sum(SG_210(i, j) / hy_269(j + k) for j in range((cols(l)))) * sum(pa_258(j, k) / hs_268(i + j) for j in range((cols(l) + rows(l)))) for i in range((rows(l))) for k in range((cols(l) + cols(l))))
    @table((rows(l)) + (rows(l)))
    def hs_271(p: Nat) -> Real:
        return ((real(l) + 1)) + ((real(l) + 1)) + hf(p) + 1
    @table((rows(l) + rows(l)) + (rows(l) + rows(l)))
    def hy_272(p: Nat) -> Real:
        return ((real(l) + 1) + (real(l) + 1)) + ((real(l) + 1) + (real(l) + 1)) + hf(p) + 2
    ip_273 = sum(sum(pc_256(i, j) / hy_272(j + k) for j in range((rows(l) + rows(l)))) * sum(pc_256(j, k) / hs_271(i + j) for j in range((rows(l)))) for i in range((rows(l))) for k in range((rows(l) + rows(l))))
    @table((rows(l)) + (rows(l)))
    def hs_274(p: Nat) -> Real:
        return ((real(l) + 1)) + ((real(l) + 1)) + hf(p) + 1
    @table((rows(l) + rows(l)) + (cols(l) + cols(l)))
    def hy_275(p: Nat) -> Real:
        return ((real(l) + 1) + (real(l) + 1)) + (beta + beta + 1) + hf(p) + 2
    ip_276 = sum(sum(pc_256(i, j) / hy_275(j + k) for j in range((rows(l) + rows(l)))) * sum(pb_257(j, k) / hs_274(i + j) for j in range((rows(l)))) for i in range((rows(l))) for k in range((cols(l) + cols(l))))
    @table((rows(l)) + (cols(l) + rows(l)))
    def hs_277(p: Nat) -> Real:
        return ((real(l) + 1)) + ((real(l) + 1) + beta + 1) + hf(p) + 1
    @table((rows(l) + rows(l)) + (cols(l) + cols(l)))
    def hy_278(p: Nat) -> Real:
        return ((real(l) + 1) + (real(l) + 1)) + (beta + beta + 1) + hf(p) + 2
    ip_279 = sum(sum(pc_256(i, j) / hy_278(j + k) for j in range((rows(l) + rows(l)))) * sum(pa_258(j, k) / hs_277(i + j) for j in range((cols(l) + rows(l)))) for i in range((rows(l))) for k in range((cols(l) + cols(l))))
    @table((rows(l)) + (rows(l)))
    def hs_280(p: Nat) -> Real:
        return ((real(l) + 1)) + ((real(l) + 1)) + hf(p) + 1
    @table((cols(l) + cols(l)) + (cols(l) + cols(l)))
    def hy_281(p: Nat) -> Real:
        return (beta + beta + 1) + (beta + beta + 1) + hf(p) + 2
    ip_282 = sum(sum(pb_257(i, j) / hy_281(j + k) for j in range((cols(l) + cols(l)))) * sum(pb_257(j, k) / hs_280(i + j) for j in range((rows(l)))) for i in range((rows(l))) for k in range((cols(l) + cols(l))))
    @table((rows(l)) + (cols(l) + rows(l)))
    def hs_283(p: Nat) -> Real:
        return ((real(l) + 1)) + ((real(l) + 1) + beta + 1) + hf(p) + 1
    @table((cols(l) + cols(l)) + (cols(l) + cols(l)))
    def hy_284(p: Nat) -> Real:
        return (beta + beta + 1) + (beta + beta + 1) + hf(p) + 2
    ip_285 = sum(sum(pb_257(i, j) / hy_284(j + k) for j in range((cols(l) + cols(l)))) * sum(pa_258(j, k) / hs_283(i + j) for j in range((cols(l) + rows(l)))) for i in range((rows(l))) for k in range((cols(l) + cols(l))))
    @table((cols(l) + rows(l)) + (cols(l) + rows(l)))
    def hs_286(p: Nat) -> Real:
        return ((real(l) + 1) + beta + 1) + ((real(l) + 1) + beta + 1) + hf(p) + 1
    @table((cols(l) + cols(l)) + (cols(l) + cols(l)))
    def hy_287(p: Nat) -> Real:
        return (beta + beta + 1) + (beta + beta + 1) + hf(p) + 2
    ip_288 = sum(sum(pa_258(i, j) / hy_287(j + k) for j in range((cols(l) + cols(l)))) * sum(pa_258(j, k) / hs_286(i + j) for j in range((cols(l) + rows(l)))) for i in range((cols(l) + rows(l))) for k in range((cols(l) + cols(l))))
    return sqrt((ip_222 + 2 * (ip_225 + (ip_228 + (ip_231 + real(0)))) + (ip_234 + 2 * (ip_237 + (ip_240 + real(0))) + (ip_243 + 2 * (ip_246 + real(0)) + (ip_249 + 2 * real(0) + real(0))))) + (ip_261 + 2 * (ip_264 + (ip_267 + (ip_270 + real(0)))) + (ip_273 + 2 * (ip_276 + (ip_279 + real(0))) + (ip_282 + 2 * (ip_285 + real(0)) + (ip_288 + 2 * real(0) + real(0))))))

def middle(l: Nat) -> Real:
    @table(rows(l) + nV, cols(l) + nV + 1)
    def WS_289(i: Nat, k: Nat) -> Real:
        return ((kinS(nu(l), i - 0 + 2) * GS(l, 0, i - 0 + 2, k - 0) if 0 <= k and k - 0 < cols(l) else 0) if 0 <= i and i - 0 < (rows(l) - 2) else 0) + sum(V(j) * ((GS(l, 0, i - j, k - (j + 2)) if (j + 2) <= k and k - (j + 2) < cols(l) else 0) if j <= i and i - j < rows(l) else 0) for j in range(nV))
    @table(rows(l) + 2, cols(l) + nV + 1)
    def WL_290(i: Nat, k: Nat) -> Real:
        return ((kinL(nu(l), i - 2, k - 0) * GS(l, 0, i - 2, k - 0) if 0 <= k and k - 0 < cols(l) else 0) if 2 <= i and i - 2 < rows(l) else 0) + sum(V(j) * ((GS(l, 0, i - 2, k - (j + 2)) if (j + 2) <= k and k - (j + 2) < cols(l) else 0) if 2 <= i and i - 2 < rows(l) else 0) for j in range(nV))
    @table(rows(l) + nV, cols(l) + nV + 1)
    def WW_291(i: Nat, k: Nat) -> Real:
        return WS_289(i, k) + ((WL_290(i - 0, k - 0) if 0 <= k and k - 0 < (cols(l) + nV + 1) else 0) if 0 <= i and i - 0 < (rows(l) + 2) else 0)
    @table((nU), ((nU) + (nU)))
    def KK_292(i: Nat, k: Nat) -> Real:
        return -(gg / nu(l)) * UU(i, k)
    @table(rows(l) + (rows(l) + nV))
    def ra_293(p: Nat) -> Real:
        return ((real(l) + 1) + ((real(l) + 1) - 1) + 1 + hf(p)) / 2
    @table(rows(l) + cols(l) + (rows(l) + nV))
    def rb_294(p: Nat) -> Real:
        return (((real(l) + 1) - 1) + beta + 1 - (real(l) + 1) + (hf(p) - hf(rows(l)))) / 2
    @table(rows(l) + cols(l) + (rows(l) + 2) + (cols(l) + nV + 1))
    def rc_295(p: Nat) -> Real:
        return (beta + (beta - 2) + 1 - (real(l) + 1) - ((real(l) + 1) - 1) + (hf(p) - hf(rows(l) + (rows(l) + 2)))) / 2
    @table((rows(l) + nV), cols(l))
    def ta_296(j: Nat, k: Nat) -> Real:
        return sum(GS(l, 0, i, k) / ra_293(i + j) - GS(l, 0, i, k) / rb_294(k + (rows(l) - i) + j) for i in range(rows(l)))
    @table(cols(l) + rows(l), (cols(l) + nV + 1))
    def tb_297(d: Nat, k: Nat) -> Real:
        return sum(WS_289(j, k) / rb_294(d + j) for j in range((rows(l) + nV))) - sum(WL_290(j, k) / rc_295(d + k + ((rows(l) + 2) - j)) for j in range((rows(l) + 2)))
    @table(cols(l) + rows(l), (rows(l) + 2))
    def tc_298(d: Nat, j: Nat) -> Real:
        return sum(WL_290(j, k) / rc_295(d + k + ((rows(l) + 2) - j)) for k in range((cols(l) + nV + 1)))
    @table(rows(l), rows(l) + (rows(l) + 2))
    def pc_299(i: Nat, k: Nat) -> Real:
        return sum(GS(l, 0, i, j) * tc_298(j + (rows(l) - i), k - i) for j in range(cols(l))) if i <= k and k - i < (rows(l) + 2) else 0
    @table(rows(l), cols(l) + (cols(l) + nV + 1))
    def pb_300(i: Nat, k: Nat) -> Real:
        return sum(GS(l, 0, i, j) * tb_297(j + (rows(l) - i), k - j) if j <= k and k - j < (cols(l) + nV + 1) else 0 for j in range(cols(l)))
    @table(cols(l) + (rows(l) + nV), cols(l) + (cols(l) + nV + 1))
    def pa_301(i: Nat, k: Nat) -> Real:
        return sum(((ta_296(i - j, j) * WS_289(i - j, k - j) if j <= k and k - j < (cols(l) + nV + 1) else 0) if j <= i and i - j < (rows(l) + nV) else 0) for j in range(cols(l)))
    @table(rows(l) + (rows(l)))
    def hs_302(p: Nat) -> Real:
        return (real(l) + 1) + ((real(l) + 1)) + hf(p) + 1
    @table(cols(l) + (rows(l) + (rows(l) + 2)))
    def hy_303(p: Nat) -> Real:
        return beta + ((real(l) + 1) + ((real(l) + 1) - 1)) + hf(p) + 2
    ip_304 = sum(sum(GS(l, 1, i, j) / hy_303(j + k) for j in range(cols(l))) * sum(pc_299(j, k) / hs_302(i + j) for j in range((rows(l)))) for i in range(rows(l)) for k in range((rows(l) + (rows(l) + 2))))
    @table(rows(l) + (rows(l)))
    def hs_305(p: Nat) -> Real:
        return (real(l) + 1) + ((real(l) + 1)) + hf(p) + 1
    @table(cols(l) + (cols(l) + (cols(l) + nV + 1)))
    def hy_306(p: Nat) -> Real:
        return beta + (beta + (beta - 2) + 1) + hf(p) + 2
    ip_307 = sum(sum(GS(l, 1, i, j) / hy_306(j + k) for j in range(cols(l))) * sum(pb_300(j, k) / hs_305(i + j) for j in range((rows(l)))) for i in range(rows(l)) for k in range((cols(l) + (cols(l) + nV + 1))))
    @table(rows(l) + (cols(l) + (rows(l) + nV)))
    def hs_308(p: Nat) -> Real:
        return (real(l) + 1) + (((real(l) + 1) - 1) + beta + 1) + hf(p) + 1
    @table(cols(l) + (cols(l) + (cols(l) + nV + 1)))
    def hy_309(p: Nat) -> Real:
        return beta + (beta + (beta - 2) + 1) + hf(p) + 2
    ip_310 = sum(sum(GS(l, 1, i, j) / hy_309(j + k) for j in range(cols(l))) * sum(pa_301(j, k) / hs_308(i + j) for j in range((cols(l) + (rows(l) + nV)))) for i in range(rows(l)) for k in range((cols(l) + (cols(l) + nV + 1))))
    @table(rows(l) + ((nU) if l == 0 else 0))
    def hs_311(p: Nat) -> Real:
        return (real(l) + 1) + (real(1)) + hf(p) + 1
    @table(cols(l) + ((nU) + (nU + 2)))
    def hy_312(p: Nat) -> Real:
        return beta + (real(1)) + hf(p) + 2
    ip_313 = sum(sum(GS(l, 1, i, j) / hy_312(j + k) for j in range(cols(l))) * sum(XA(j, k) / hs_311(i + j) for j in range(((nU) if l == 0 else 0))) for i in range(rows(l)) for k in range(((nU) + (nU + 2))))
    @table(rows(l) + ((nU + 2) if l == 0 else 0))
    def hs_314(p: Nat) -> Real:
        return (real(l) + 1) + (real(0)) + hf(p) + 1
    @table(cols(l) + ((nU + 2) + (nU)))
    def hy_315(p: Nat) -> Real:
        return beta + (real(1)) + hf(p) + 2
    ip_316 = sum(sum(GS(l, 1, i, j) / hy_315(j + k) for j in range(cols(l))) * sum(XB(j, k) / hs_314(i + j) for j in range(((nU + 2) if l == 0 else 0))) for i in range(rows(l)) for k in range(((nU + 2) + (nU))))
    @table(rows(l) + ((nU)))
    def hs_317(p: Nat) -> Real:
        return (real(l) + 1) + (real(l) + 1) + hf(p) + 1
    @table(cols(l) + (((nU) + (nU))))
    def hy_318(p: Nat) -> Real:
        return beta + (real(1)) + hf(p) + 2
    ip_319 = sum(sum(GS(l, 1, i, j) / hy_318(j + k) for j in range(cols(l))) * sum(KK_292(j, k) / hs_317(i + j) for j in range(((nU)))) for i in range(rows(l)) for k in range((((nU) + (nU)))))
    @table(rows(l) + (rows(l) + nV))
    def hs_320(p: Nat) -> Real:
        return (real(l) + 1) + ((real(l) + 1) - 1) + hf(p) + 1
    @table(cols(l) + (cols(l) + nV + 1))
    def hy_321(p: Nat) -> Real:
        return beta + (beta - 2) + hf(p) + 2
    ip_322 = sum(sum(GS(l, 1, i, j) / hy_321(j + k) for j in range(cols(l))) * sum(WW_291(j, k) / hs_320(i + j) for j in range((rows(l) + nV))) for i in range(rows(l)) for k in range((cols(l) + nV + 1)))
    @table(rows(l) + (rows(l) + nV))
    def hs_323(p: Nat) -> Real:
        return (real(l) + 1) + ((real(l) + 1) - 1) + hf(p) + 1
    @table(cols(l) + (cols(l) + nV + 1))
    def hy_324(p: Nat) -> Real:
        return beta + (beta - 2) + hf(p) + 2
    ip_325 = sum(sum(GS(l, 0, i, j) / hy_324(j + k) for j in range(cols(l))) * sum(WW_291(j, k) / hs_323(i + j) for j in range((rows(l) + nV))) for i in range(rows(l)) for k in range((cols(l) + nV + 1)))
    return 2 * (ip_304 + (ip_307 + (ip_310 + (ip_313 + (ip_316 + (ip_319 + (ip_322 + real(0)))))))) - ip_325

def normR(l: Nat) -> Real:
    @table(rows(l) + (shortSize(l) + 2), cols(l) + (shortSize(l) + 2) + 1)
    def WS_326(i: Nat, k: Nat) -> Real:
        return ((kinS(nu(l), i - 0 + 2) * GS(l, 0, i - 0 + 2, k - 0) if 0 <= k and k - 0 < cols(l) else 0) if 0 <= i and i - 0 < (rows(l) - 2) else 0) + sum(VS(l, j) * ((GS(l, 0, i - j, k - (j + 2)) if (j + 2) <= k and k - (j + 2) < cols(l) else 0) if j <= i and i - j < rows(l) else 0) for j in range((shortSize(l) + 2)))
    @table(rows(l) + 2, cols(l) + (shortSize(l) + 2) + 1)
    def WL_327(i: Nat, k: Nat) -> Real:
        return ((kinL(nu(l), i - 2, k - 0) * GS(l, 0, i - 2, k - 0) if 0 <= k and k - 0 < cols(l) else 0) if 2 <= i and i - 2 < rows(l) else 0) + sum(VS(l, j) * ((GS(l, 0, i - 2, k - (j + 2)) if (j + 2) <= k and k - (j + 2) < cols(l) else 0) if 2 <= i and i - 2 < rows(l) else 0) for j in range((shortSize(l) + 2)))
    @table(rows(l) + (shortSize(l) + 2), cols(l) + (shortSize(l) + 2) + 1)
    def WW_328(i: Nat, k: Nat) -> Real:
        return WS_326(i, k) + ((WL_327(i - 0, k - 0) if 0 <= k and k - 0 < (cols(l) + (shortSize(l) + 2) + 1) else 0) if 0 <= i and i - 0 < (rows(l) + 2) else 0)
    @table((nS), ((nS) + (nS)))
    def KK_329(i: Nat, k: Nat) -> Real:
        return -(gg / nu(l)) * UUS(i, k)
    @table(rows(l) + (rows(l) + (shortSize(l) + 2)))
    def ra_330(p: Nat) -> Real:
        return ((real(l) + 1) + ((real(l) + 1) - 1) + 1 + hf(p)) / 2
    @table(rows(l) + cols(l) + (rows(l) + (shortSize(l) + 2)))
    def rb_331(p: Nat) -> Real:
        return (((real(l) + 1) - 1) + beta + 1 - (real(l) + 1) + (hf(p) - hf(rows(l)))) / 2
    @table(rows(l) + cols(l) + (rows(l) + 2) + (cols(l) + (shortSize(l) + 2) + 1))
    def rc_332(p: Nat) -> Real:
        return (beta + (beta - 2) + 1 - (real(l) + 1) - ((real(l) + 1) - 1) + (hf(p) - hf(rows(l) + (rows(l) + 2)))) / 2
    @table((rows(l) + (shortSize(l) + 2)), cols(l))
    def ta_333(j: Nat, k: Nat) -> Real:
        return sum(GS(l, 0, i, k) / ra_330(i + j) - GS(l, 0, i, k) / rb_331(k + (rows(l) - i) + j) for i in range(rows(l)))
    @table(cols(l) + rows(l), (cols(l) + (shortSize(l) + 2) + 1))
    def tb_334(d: Nat, k: Nat) -> Real:
        return sum(WS_326(j, k) / rb_331(d + j) for j in range((rows(l) + (shortSize(l) + 2)))) - sum(WL_327(j, k) / rc_332(d + k + ((rows(l) + 2) - j)) for j in range((rows(l) + 2)))
    @table(cols(l) + rows(l), (rows(l) + 2))
    def tc_335(d: Nat, j: Nat) -> Real:
        return sum(WL_327(j, k) / rc_332(d + k + ((rows(l) + 2) - j)) for k in range((cols(l) + (shortSize(l) + 2) + 1)))
    @table(rows(l), rows(l) + (rows(l) + 2))
    def pc_336(i: Nat, k: Nat) -> Real:
        return sum(GS(l, 0, i, j) * tc_335(j + (rows(l) - i), k - i) for j in range(cols(l))) if i <= k and k - i < (rows(l) + 2) else 0
    @table(rows(l), cols(l) + (cols(l) + (shortSize(l) + 2) + 1))
    def pb_337(i: Nat, k: Nat) -> Real:
        return sum(GS(l, 0, i, j) * tb_334(j + (rows(l) - i), k - j) if j <= k and k - j < (cols(l) + (shortSize(l) + 2) + 1) else 0 for j in range(cols(l)))
    @table(cols(l) + (rows(l) + (shortSize(l) + 2)), cols(l) + (cols(l) + (shortSize(l) + 2) + 1))
    def pa_338(i: Nat, k: Nat) -> Real:
        return sum(((ta_333(i - j, j) * WS_326(i - j, k - j) if j <= k and k - j < (cols(l) + (shortSize(l) + 2) + 1) else 0) if j <= i and i - j < (rows(l) + (shortSize(l) + 2)) else 0) for j in range(cols(l)))
    @table((rows(l)) + (rows(l)))
    def hs_339(p: Nat) -> Real:
        return ((real(l) + 1)) + ((real(l) + 1)) + hf(p) + 1
    @table((rows(l) + (rows(l) + 2)) + (rows(l) + (rows(l) + 2)))
    def hy_340(p: Nat) -> Real:
        return ((real(l) + 1) + ((real(l) + 1) - 1)) + ((real(l) + 1) + ((real(l) + 1) - 1)) + hf(p) + 2
    ip_341 = sum(sum(pc_336(i, j) / hy_340(j + k) for j in range((rows(l) + (rows(l) + 2)))) * sum(pc_336(j, k) / hs_339(i + j) for j in range((rows(l)))) for i in range((rows(l))) for k in range((rows(l) + (rows(l) + 2))))
    @table((rows(l)) + (rows(l)))
    def hs_342(p: Nat) -> Real:
        return ((real(l) + 1)) + ((real(l) + 1)) + hf(p) + 1
    @table((rows(l) + (rows(l) + 2)) + (cols(l) + (cols(l) + (shortSize(l) + 2) + 1)))
    def hy_343(p: Nat) -> Real:
        return ((real(l) + 1) + ((real(l) + 1) - 1)) + (beta + (beta - 2) + 1) + hf(p) + 2
    ip_344 = sum(sum(pc_336(i, j) / hy_343(j + k) for j in range((rows(l) + (rows(l) + 2)))) * sum(pb_337(j, k) / hs_342(i + j) for j in range((rows(l)))) for i in range((rows(l))) for k in range((cols(l) + (cols(l) + (shortSize(l) + 2) + 1))))
    @table((rows(l)) + (cols(l) + (rows(l) + (shortSize(l) + 2))))
    def hs_345(p: Nat) -> Real:
        return ((real(l) + 1)) + (((real(l) + 1) - 1) + beta + 1) + hf(p) + 1
    @table((rows(l) + (rows(l) + 2)) + (cols(l) + (cols(l) + (shortSize(l) + 2) + 1)))
    def hy_346(p: Nat) -> Real:
        return ((real(l) + 1) + ((real(l) + 1) - 1)) + (beta + (beta - 2) + 1) + hf(p) + 2
    ip_347 = sum(sum(pc_336(i, j) / hy_346(j + k) for j in range((rows(l) + (rows(l) + 2)))) * sum(pa_338(j, k) / hs_345(i + j) for j in range((cols(l) + (rows(l) + (shortSize(l) + 2))))) for i in range((rows(l))) for k in range((cols(l) + (cols(l) + (shortSize(l) + 2) + 1))))
    @table((rows(l)) + ((nU) if l == 0 else 0))
    def hs_348(p: Nat) -> Real:
        return ((real(l) + 1)) + (real(1)) + hf(p) + 1
    @table((rows(l) + (rows(l) + 2)) + ((nU) + (nU + 2)))
    def hy_349(p: Nat) -> Real:
        return ((real(l) + 1) + ((real(l) + 1) - 1)) + (real(1)) + hf(p) + 2
    ip_350 = sum(sum(pc_336(i, j) / hy_349(j + k) for j in range((rows(l) + (rows(l) + 2)))) * sum(XA(j, k) / hs_348(i + j) for j in range(((nU) if l == 0 else 0))) for i in range((rows(l))) for k in range(((nU) + (nU + 2))))
    @table((rows(l)) + ((nU + 2) if l == 0 else 0))
    def hs_351(p: Nat) -> Real:
        return ((real(l) + 1)) + (real(0)) + hf(p) + 1
    @table((rows(l) + (rows(l) + 2)) + ((nU + 2) + (nU)))
    def hy_352(p: Nat) -> Real:
        return ((real(l) + 1) + ((real(l) + 1) - 1)) + (real(1)) + hf(p) + 2
    ip_353 = sum(sum(pc_336(i, j) / hy_352(j + k) for j in range((rows(l) + (rows(l) + 2)))) * sum(XB(j, k) / hs_351(i + j) for j in range(((nU + 2) if l == 0 else 0))) for i in range((rows(l))) for k in range(((nU + 2) + (nU))))
    @table((rows(l)) + ((nS)))
    def hs_354(p: Nat) -> Real:
        return ((real(l) + 1)) + (real(l) + 1) + hf(p) + 1
    @table((rows(l) + (rows(l) + 2)) + (((nS) + (nS))))
    def hy_355(p: Nat) -> Real:
        return ((real(l) + 1) + ((real(l) + 1) - 1)) + (real(1)) + hf(p) + 2
    ip_356 = sum(sum(pc_336(i, j) / hy_355(j + k) for j in range((rows(l) + (rows(l) + 2)))) * sum(KK_329(j, k) / hs_354(i + j) for j in range(((nS)))) for i in range((rows(l))) for k in range((((nS) + (nS)))))
    @table((rows(l)) + (rows(l) + (shortSize(l) + 2)))
    def hs_357(p: Nat) -> Real:
        return ((real(l) + 1)) + ((real(l) + 1) - 1) + hf(p) + 1
    @table((rows(l) + (rows(l) + 2)) + (cols(l) + (shortSize(l) + 2) + 1))
    def hy_358(p: Nat) -> Real:
        return ((real(l) + 1) + ((real(l) + 1) - 1)) + (beta - 2) + hf(p) + 2
    ip_359 = sum(sum(pc_336(i, j) / hy_358(j + k) for j in range((rows(l) + (rows(l) + 2)))) * sum(WW_328(j, k) / hs_357(i + j) for j in range((rows(l) + (shortSize(l) + 2)))) for i in range((rows(l))) for k in range((cols(l) + (shortSize(l) + 2) + 1)))
    @table((rows(l)) + (rows(l)))
    def hs_360(p: Nat) -> Real:
        return ((real(l) + 1)) + ((real(l) + 1)) + hf(p) + 1
    @table((cols(l) + (cols(l) + (shortSize(l) + 2) + 1)) + (cols(l) + (cols(l) + (shortSize(l) + 2) + 1)))
    def hy_361(p: Nat) -> Real:
        return (beta + (beta - 2) + 1) + (beta + (beta - 2) + 1) + hf(p) + 2
    ip_362 = sum(sum(pb_337(i, j) / hy_361(j + k) for j in range((cols(l) + (cols(l) + (shortSize(l) + 2) + 1)))) * sum(pb_337(j, k) / hs_360(i + j) for j in range((rows(l)))) for i in range((rows(l))) for k in range((cols(l) + (cols(l) + (shortSize(l) + 2) + 1))))
    @table((rows(l)) + (cols(l) + (rows(l) + (shortSize(l) + 2))))
    def hs_363(p: Nat) -> Real:
        return ((real(l) + 1)) + (((real(l) + 1) - 1) + beta + 1) + hf(p) + 1
    @table((cols(l) + (cols(l) + (shortSize(l) + 2) + 1)) + (cols(l) + (cols(l) + (shortSize(l) + 2) + 1)))
    def hy_364(p: Nat) -> Real:
        return (beta + (beta - 2) + 1) + (beta + (beta - 2) + 1) + hf(p) + 2
    ip_365 = sum(sum(pb_337(i, j) / hy_364(j + k) for j in range((cols(l) + (cols(l) + (shortSize(l) + 2) + 1)))) * sum(pa_338(j, k) / hs_363(i + j) for j in range((cols(l) + (rows(l) + (shortSize(l) + 2))))) for i in range((rows(l))) for k in range((cols(l) + (cols(l) + (shortSize(l) + 2) + 1))))
    @table((rows(l)) + ((nU) if l == 0 else 0))
    def hs_366(p: Nat) -> Real:
        return ((real(l) + 1)) + (real(1)) + hf(p) + 1
    @table((cols(l) + (cols(l) + (shortSize(l) + 2) + 1)) + ((nU) + (nU + 2)))
    def hy_367(p: Nat) -> Real:
        return (beta + (beta - 2) + 1) + (real(1)) + hf(p) + 2
    ip_368 = sum(sum(pb_337(i, j) / hy_367(j + k) for j in range((cols(l) + (cols(l) + (shortSize(l) + 2) + 1)))) * sum(XA(j, k) / hs_366(i + j) for j in range(((nU) if l == 0 else 0))) for i in range((rows(l))) for k in range(((nU) + (nU + 2))))
    @table((rows(l)) + ((nU + 2) if l == 0 else 0))
    def hs_369(p: Nat) -> Real:
        return ((real(l) + 1)) + (real(0)) + hf(p) + 1
    @table((cols(l) + (cols(l) + (shortSize(l) + 2) + 1)) + ((nU + 2) + (nU)))
    def hy_370(p: Nat) -> Real:
        return (beta + (beta - 2) + 1) + (real(1)) + hf(p) + 2
    ip_371 = sum(sum(pb_337(i, j) / hy_370(j + k) for j in range((cols(l) + (cols(l) + (shortSize(l) + 2) + 1)))) * sum(XB(j, k) / hs_369(i + j) for j in range(((nU + 2) if l == 0 else 0))) for i in range((rows(l))) for k in range(((nU + 2) + (nU))))
    @table((rows(l)) + ((nS)))
    def hs_372(p: Nat) -> Real:
        return ((real(l) + 1)) + (real(l) + 1) + hf(p) + 1
    @table((cols(l) + (cols(l) + (shortSize(l) + 2) + 1)) + (((nS) + (nS))))
    def hy_373(p: Nat) -> Real:
        return (beta + (beta - 2) + 1) + (real(1)) + hf(p) + 2
    ip_374 = sum(sum(pb_337(i, j) / hy_373(j + k) for j in range((cols(l) + (cols(l) + (shortSize(l) + 2) + 1)))) * sum(KK_329(j, k) / hs_372(i + j) for j in range(((nS)))) for i in range((rows(l))) for k in range((((nS) + (nS)))))
    @table((rows(l)) + (rows(l) + (shortSize(l) + 2)))
    def hs_375(p: Nat) -> Real:
        return ((real(l) + 1)) + ((real(l) + 1) - 1) + hf(p) + 1
    @table((cols(l) + (cols(l) + (shortSize(l) + 2) + 1)) + (cols(l) + (shortSize(l) + 2) + 1))
    def hy_376(p: Nat) -> Real:
        return (beta + (beta - 2) + 1) + (beta - 2) + hf(p) + 2
    ip_377 = sum(sum(pb_337(i, j) / hy_376(j + k) for j in range((cols(l) + (cols(l) + (shortSize(l) + 2) + 1)))) * sum(WW_328(j, k) / hs_375(i + j) for j in range((rows(l) + (shortSize(l) + 2)))) for i in range((rows(l))) for k in range((cols(l) + (shortSize(l) + 2) + 1)))
    @table((cols(l) + (rows(l) + (shortSize(l) + 2))) + (cols(l) + (rows(l) + (shortSize(l) + 2))))
    def hs_378(p: Nat) -> Real:
        return (((real(l) + 1) - 1) + beta + 1) + (((real(l) + 1) - 1) + beta + 1) + hf(p) + 1
    @table((cols(l) + (cols(l) + (shortSize(l) + 2) + 1)) + (cols(l) + (cols(l) + (shortSize(l) + 2) + 1)))
    def hy_379(p: Nat) -> Real:
        return (beta + (beta - 2) + 1) + (beta + (beta - 2) + 1) + hf(p) + 2
    ip_380 = sum(sum(pa_338(i, j) / hy_379(j + k) for j in range((cols(l) + (cols(l) + (shortSize(l) + 2) + 1)))) * sum(pa_338(j, k) / hs_378(i + j) for j in range((cols(l) + (rows(l) + (shortSize(l) + 2))))) for i in range((cols(l) + (rows(l) + (shortSize(l) + 2)))) for k in range((cols(l) + (cols(l) + (shortSize(l) + 2) + 1))))
    @table((cols(l) + (rows(l) + (shortSize(l) + 2))) + ((nU) if l == 0 else 0))
    def hs_381(p: Nat) -> Real:
        return (((real(l) + 1) - 1) + beta + 1) + (real(1)) + hf(p) + 1
    @table((cols(l) + (cols(l) + (shortSize(l) + 2) + 1)) + ((nU) + (nU + 2)))
    def hy_382(p: Nat) -> Real:
        return (beta + (beta - 2) + 1) + (real(1)) + hf(p) + 2
    ip_383 = sum(sum(pa_338(i, j) / hy_382(j + k) for j in range((cols(l) + (cols(l) + (shortSize(l) + 2) + 1)))) * sum(XA(j, k) / hs_381(i + j) for j in range(((nU) if l == 0 else 0))) for i in range((cols(l) + (rows(l) + (shortSize(l) + 2)))) for k in range(((nU) + (nU + 2))))
    @table((cols(l) + (rows(l) + (shortSize(l) + 2))) + ((nU + 2) if l == 0 else 0))
    def hs_384(p: Nat) -> Real:
        return (((real(l) + 1) - 1) + beta + 1) + (real(0)) + hf(p) + 1
    @table((cols(l) + (cols(l) + (shortSize(l) + 2) + 1)) + ((nU + 2) + (nU)))
    def hy_385(p: Nat) -> Real:
        return (beta + (beta - 2) + 1) + (real(1)) + hf(p) + 2
    ip_386 = sum(sum(pa_338(i, j) / hy_385(j + k) for j in range((cols(l) + (cols(l) + (shortSize(l) + 2) + 1)))) * sum(XB(j, k) / hs_384(i + j) for j in range(((nU + 2) if l == 0 else 0))) for i in range((cols(l) + (rows(l) + (shortSize(l) + 2)))) for k in range(((nU + 2) + (nU))))
    @table((cols(l) + (rows(l) + (shortSize(l) + 2))) + ((nS)))
    def hs_387(p: Nat) -> Real:
        return (((real(l) + 1) - 1) + beta + 1) + (real(l) + 1) + hf(p) + 1
    @table((cols(l) + (cols(l) + (shortSize(l) + 2) + 1)) + (((nS) + (nS))))
    def hy_388(p: Nat) -> Real:
        return (beta + (beta - 2) + 1) + (real(1)) + hf(p) + 2
    ip_389 = sum(sum(pa_338(i, j) / hy_388(j + k) for j in range((cols(l) + (cols(l) + (shortSize(l) + 2) + 1)))) * sum(KK_329(j, k) / hs_387(i + j) for j in range(((nS)))) for i in range((cols(l) + (rows(l) + (shortSize(l) + 2)))) for k in range((((nS) + (nS)))))
    @table((cols(l) + (rows(l) + (shortSize(l) + 2))) + (rows(l) + (shortSize(l) + 2)))
    def hs_390(p: Nat) -> Real:
        return (((real(l) + 1) - 1) + beta + 1) + ((real(l) + 1) - 1) + hf(p) + 1
    @table((cols(l) + (cols(l) + (shortSize(l) + 2) + 1)) + (cols(l) + (shortSize(l) + 2) + 1))
    def hy_391(p: Nat) -> Real:
        return (beta + (beta - 2) + 1) + (beta - 2) + hf(p) + 2
    ip_392 = sum(sum(pa_338(i, j) / hy_391(j + k) for j in range((cols(l) + (cols(l) + (shortSize(l) + 2) + 1)))) * sum(WW_328(j, k) / hs_390(i + j) for j in range((rows(l) + (shortSize(l) + 2)))) for i in range((cols(l) + (rows(l) + (shortSize(l) + 2)))) for k in range((cols(l) + (shortSize(l) + 2) + 1)))
    @table(((nU) if l == 0 else 0) + ((nU) if l == 0 else 0))
    def hs_393(p: Nat) -> Real:
        return (real(1)) + (real(1)) + hf(p) + 1
    @table(((nU) + (nU + 2)) + ((nU) + (nU + 2)))
    def hy_394(p: Nat) -> Real:
        return (real(1)) + (real(1)) + hf(p) + 2
    ip_395 = sum(sum(XA(i, j) / hy_394(j + k) for j in range(((nU) + (nU + 2)))) * sum(XA(j, k) / hs_393(i + j) for j in range(((nU) if l == 0 else 0))) for i in range(((nU) if l == 0 else 0)) for k in range(((nU) + (nU + 2))))
    @table(((nU) if l == 0 else 0) + ((nU + 2) if l == 0 else 0))
    def hs_396(p: Nat) -> Real:
        return (real(1)) + (real(0)) + hf(p) + 1
    @table(((nU) + (nU + 2)) + ((nU + 2) + (nU)))
    def hy_397(p: Nat) -> Real:
        return (real(1)) + (real(1)) + hf(p) + 2
    ip_398 = sum(sum(XA(i, j) / hy_397(j + k) for j in range(((nU) + (nU + 2)))) * sum(XB(j, k) / hs_396(i + j) for j in range(((nU + 2) if l == 0 else 0))) for i in range(((nU) if l == 0 else 0)) for k in range(((nU + 2) + (nU))))
    @table(((nU) if l == 0 else 0) + ((nS)))
    def hs_399(p: Nat) -> Real:
        return (real(1)) + (real(l) + 1) + hf(p) + 1
    @table(((nU) + (nU + 2)) + (((nS) + (nS))))
    def hy_400(p: Nat) -> Real:
        return (real(1)) + (real(1)) + hf(p) + 2
    ip_401 = sum(sum(XA(i, j) / hy_400(j + k) for j in range(((nU) + (nU + 2)))) * sum(KK_329(j, k) / hs_399(i + j) for j in range(((nS)))) for i in range(((nU) if l == 0 else 0)) for k in range((((nS) + (nS)))))
    @table(((nU) if l == 0 else 0) + (rows(l) + (shortSize(l) + 2)))
    def hs_402(p: Nat) -> Real:
        return (real(1)) + ((real(l) + 1) - 1) + hf(p) + 1
    @table(((nU) + (nU + 2)) + (cols(l) + (shortSize(l) + 2) + 1))
    def hy_403(p: Nat) -> Real:
        return (real(1)) + (beta - 2) + hf(p) + 2
    ip_404 = sum(sum(XA(i, j) / hy_403(j + k) for j in range(((nU) + (nU + 2)))) * sum(WW_328(j, k) / hs_402(i + j) for j in range((rows(l) + (shortSize(l) + 2)))) for i in range(((nU) if l == 0 else 0)) for k in range((cols(l) + (shortSize(l) + 2) + 1)))
    @table(((nU + 2) if l == 0 else 0) + ((nU + 2) if l == 0 else 0))
    def hs_405(p: Nat) -> Real:
        return (real(0)) + (real(0)) + hf(p) + 1
    @table(((nU + 2) + (nU)) + ((nU + 2) + (nU)))
    def hy_406(p: Nat) -> Real:
        return (real(1)) + (real(1)) + hf(p) + 2
    ip_407 = sum(sum(XB(i, j) / hy_406(j + k) for j in range(((nU + 2) + (nU)))) * sum(XB(j, k) / hs_405(i + j) for j in range(((nU + 2) if l == 0 else 0))) for i in range(((nU + 2) if l == 0 else 0)) for k in range(((nU + 2) + (nU))))
    @table(((nU + 2) if l == 0 else 0) + ((nS)))
    def hs_408(p: Nat) -> Real:
        return (real(0)) + (real(l) + 1) + hf(p) + 1
    @table(((nU + 2) + (nU)) + (((nS) + (nS))))
    def hy_409(p: Nat) -> Real:
        return (real(1)) + (real(1)) + hf(p) + 2
    ip_410 = sum(sum(XB(i, j) / hy_409(j + k) for j in range(((nU + 2) + (nU)))) * sum(KK_329(j, k) / hs_408(i + j) for j in range(((nS)))) for i in range(((nU + 2) if l == 0 else 0)) for k in range((((nS) + (nS)))))
    @table(((nU + 2) if l == 0 else 0) + (rows(l) + (shortSize(l) + 2)))
    def hs_411(p: Nat) -> Real:
        return (real(0)) + ((real(l) + 1) - 1) + hf(p) + 1
    @table(((nU + 2) + (nU)) + (cols(l) + (shortSize(l) + 2) + 1))
    def hy_412(p: Nat) -> Real:
        return (real(1)) + (beta - 2) + hf(p) + 2
    ip_413 = sum(sum(XB(i, j) / hy_412(j + k) for j in range(((nU + 2) + (nU)))) * sum(WW_328(j, k) / hs_411(i + j) for j in range((rows(l) + (shortSize(l) + 2)))) for i in range(((nU + 2) if l == 0 else 0)) for k in range((cols(l) + (shortSize(l) + 2) + 1)))
    @table(((nS)) + ((nS)))
    def hs_414(p: Nat) -> Real:
        return (real(l) + 1) + (real(l) + 1) + hf(p) + 1
    @table((((nS) + (nS))) + (((nS) + (nS))))
    def hy_415(p: Nat) -> Real:
        return (real(1)) + (real(1)) + hf(p) + 2
    ip_416 = sum(sum(KK_329(i, j) / hy_415(j + k) for j in range((((nS) + (nS))))) * sum(KK_329(j, k) / hs_414(i + j) for j in range(((nS)))) for i in range(((nS))) for k in range((((nS) + (nS)))))
    @table(((nS)) + (rows(l) + (shortSize(l) + 2)))
    def hs_417(p: Nat) -> Real:
        return (real(l) + 1) + ((real(l) + 1) - 1) + hf(p) + 1
    @table((((nS) + (nS))) + (cols(l) + (shortSize(l) + 2) + 1))
    def hy_418(p: Nat) -> Real:
        return (real(1)) + (beta - 2) + hf(p) + 2
    ip_419 = sum(sum(KK_329(i, j) / hy_418(j + k) for j in range((((nS) + (nS))))) * sum(WW_328(j, k) / hs_417(i + j) for j in range((rows(l) + (shortSize(l) + 2)))) for i in range(((nS))) for k in range((cols(l) + (shortSize(l) + 2) + 1)))
    @table((rows(l) + (shortSize(l) + 2)) + (rows(l) + (shortSize(l) + 2)))
    def hs_420(p: Nat) -> Real:
        return ((real(l) + 1) - 1) + ((real(l) + 1) - 1) + hf(p) + 1
    @table((cols(l) + (shortSize(l) + 2) + 1) + (cols(l) + (shortSize(l) + 2) + 1))
    def hy_421(p: Nat) -> Real:
        return (beta - 2) + (beta - 2) + hf(p) + 2
    ip_422 = sum(sum(WW_328(i, j) / hy_421(j + k) for j in range((cols(l) + (shortSize(l) + 2) + 1))) * sum(WW_328(j, k) / hs_420(i + j) for j in range((rows(l) + (shortSize(l) + 2)))) for i in range((rows(l) + (shortSize(l) + 2))) for k in range((cols(l) + (shortSize(l) + 2) + 1)))
    return sqrt(2 * (ip_341 + 2 * (ip_344 + (ip_347 + (ip_350 + (ip_353 + (ip_356 + (ip_359 + real(0))))))) + (ip_362 + 2 * (ip_365 + (ip_368 + (ip_371 + (ip_374 + (ip_377 + real(0)))))) + (ip_380 + 2 * (ip_383 + (ip_386 + (ip_389 + (ip_392 + real(0))))) + (ip_395 + 2 * (ip_398 + (ip_401 + (ip_404 + real(0)))) + (ip_407 + 2 * (ip_410 + (ip_413 + real(0))) + (ip_416 + 2 * (ip_419 + real(0)) + (ip_422 + 2 * real(0) + real(0))))))))) + (3 * (errV(l) * normG(l)) + errK(l))

# Left out here: 51 repetitive lines, which define overlap.

def tailNorm(l: Nat) -> Real:
    @table((nU) + (nU))
    def hs_441(p: Nat) -> Real:
        return (real(l) + 1) + (real(l) + 1) + hf(p) + 1
    @table(((nU) + (nU)) + ((nU) + (nU)))
    def hy_442(p: Nat) -> Real:
        return (real(2)) + (real(2)) + hf(p) + 2
    ip_443 = sum(sum(UU(i, j) / hy_442(j + k) for j in range(((nU) + (nU)))) * sum(UU(j, k) / hs_441(i + j) for j in range((nU))) for i in range((nU)) for k in range(((nU) + (nU))))
    return 2 * ip_443

@table(L1, 3)
def owned(l: Nat, c: Nat) -> Real:
    return normR(l) if c == 0 else middle(l) if c == 1 else normD(l)
leak = overlap(0)

def low(l: Nat) -> Real:
    return lower(l, owned(l, 1), normG(l), owned(l, 0), owned(l, 2)) - (3 * gap * leak if l == 0 else 0) if l < L1 else lower(l, famC(l) + third(l) - wobble(l), famG(l), famR(l), 2 * famG(l) ** 2)
def high(l: Nat) -> Real:
    return upper(owned(l, 1), normG(l), owned(l, 0), owned(l, 2)) if l < L1 else upper(famC(l) + third(l) + wobble(l), famG(l), famR(l), 2 * famG(l) ** 2)
assert 1 <= L1 and 2 <= L3 and shape(12, 3) == shape(11, 3) and all(2 * (normG(l) if l < L1 else famG(l)) < 1 for l in range(L3))

# From L3 to L4 the same bounds are summed by way of their series in 1/(2l + 1).
terms = JJ + 2 * fM + 9
@table(fn + fn, JJ)
def Pow_G_G(p: Nat, j: Nat) -> Real:
    return (-(real(1) + real(1) + hf(p))) ** j
@table(terms)
def ser_G_G(k: Nat) -> Real:
    return sum(sum(Gram_G_G(p, d) * Pow_G_G(p, k - ((fM + 1) + (fM + 1) - d + 1)) for p in range(fn + fn)) if ((fM + 1) + (fM + 1) - d + 1) <= k and k - ((fM + 1) + (fM + 1) - d + 1) < JJ else 0 for d in range(fM + fM))
rem_G_G = sum(abs(Gram_G_G(p, d)) * (real(1) + real(1) + hf(p)) ** JJ for p in range(fn + fn) for d in range(fM + fM))
@table(fn + (fn + nV), JJ)
def Pow_G_L(p: Nat, j: Nat) -> Real:
    return (-(real(1) + (real(1) - 1) + hf(p))) ** j
@table(terms)
def ser_G_L(k: Nat) -> Real:
    return sum(sum(Gram_G_L(p, d) * Pow_G_L(p, k - ((fM + 1) + (fM + 1) - d + 1)) for p in range(fn + (fn + nV))) if ((fM + 1) + (fM + 1) - d + 1) <= k and k - ((fM + 1) + (fM + 1) - d + 1) < JJ else 0 for d in range(fM + (fM + 1)))
rem_G_L = sum(abs(Gram_G_L(p, d)) * (real(1) + (real(1) - 1) + hf(p)) ** JJ for p in range(fn + (fn + nV)) for d in range(fM + (fM + 1)))
@table(fn + (nU), JJ)
def Pow_G_K(p: Nat, j: Nat) -> Real:
    return (-(real(1) + (real(1)) + hf(p))) ** j
@table(terms)
def ser_G_K(k: Nat) -> Real:
    return sum(sum(Gram_G_K(p, d) * Pow_G_K(p, k - ((fM + 1) + 1 - d + 1)) for p in range(fn + (nU))) if ((fM + 1) + 1 - d + 1) <= k and k - ((fM + 1) + 1 - d + 1) < JJ else 0 for d in range(fM + 1))
rem_G_K = sum(abs(Gram_G_K(p, d)) * (real(1) + (real(1)) + hf(p)) ** JJ for p in range(fn + (nU)) for d in range(fM + 1))
@table((nS) + (nS), JJ)
def Pow_Ks_Ks(p: Nat, j: Nat) -> Real:
    return (-((real(1)) + (real(1)) + hf(p))) ** j
@table(terms)
def ser_Ks_Ks(k: Nat) -> Real:
    return sum(sum(Gram_Ks_Ks(p, d) * Pow_Ks_Ks(p, k - (1 + 1 - d + 1)) for p in range((nS) + (nS))) if (1 + 1 - d + 1) <= k and k - (1 + 1 - d + 1) < JJ else 0 for d in range(1 + 1))
rem_Ks_Ks = sum(abs(Gram_Ks_Ks(p, d)) * ((real(1)) + (real(1)) + hf(p)) ** JJ for p in range((nS) + (nS)) for d in range(1 + 1))
@table((nS) + (fn + (shortSize(L1) + 2)), JJ)
def Pow_Ks_Ls(p: Nat, j: Nat) -> Real:
    return (-((real(1)) + (real(1) - 1) + hf(p))) ** j
@table(terms)
def ser_Ks_Ls(k: Nat) -> Real:
    return sum(sum(Gram_Ks_Ls(p, d) * Pow_Ks_Ls(p, k - (1 + (fM + 1) - d + 1)) for p in range((nS) + (fn + (shortSize(L1) + 2)))) if (1 + (fM + 1) - d + 1) <= k and k - (1 + (fM + 1) - d + 1) < JJ else 0 for d in range(1 + (fM + 1)))
rem_Ks_Ls = sum(abs(Gram_Ks_Ls(p, d)) * ((real(1)) + (real(1) - 1) + hf(p)) ** JJ for p in range((nS) + (fn + (shortSize(L1) + 2))) for d in range(1 + (fM + 1)))
@table((fn + (shortSize(L1) + 2)) + (fn + (shortSize(L1) + 2)), JJ)
def Pow_Ls_Ls(p: Nat, j: Nat) -> Real:
    return (-((real(1) - 1) + (real(1) - 1) + hf(p))) ** j
@table(terms)
def ser_Ls_Ls(k: Nat) -> Real:
    return sum(sum(Gram_Ls_Ls(p, d) * Pow_Ls_Ls(p, k - ((fM + 1) + (fM + 1) - d + 1)) for p in range((fn + (shortSize(L1) + 2)) + (fn + (shortSize(L1) + 2)))) if ((fM + 1) + (fM + 1) - d + 1) <= k and k - ((fM + 1) + (fM + 1) - d + 1) < JJ else 0 for d in range((fM + 1) + (fM + 1)))
rem_Ls_Ls = sum(abs(Gram_Ls_Ls(p, d)) * ((real(1) - 1) + (real(1) - 1) + hf(p)) ** JJ for p in range((fn + (shortSize(L1) + 2)) + (fn + (shortSize(L1) + 2))) for d in range((fM + 1) + (fM + 1)))
@table((nS) + (nU), JJ)
def Pow_Ks_K(p: Nat, j: Nat) -> Real:
    return (-((real(1)) + (real(1)) + hf(p))) ** j
@table(terms)
def ser_Ks_K(k: Nat) -> Real:
    return sum(sum(Gram_Ks_K(p, d) * Pow_Ks_K(p, k - (1 + 1 - d + 1)) for p in range((nS) + (nU))) if (1 + 1 - d + 1) <= k and k - (1 + 1 - d + 1) < JJ else 0 for d in range(1 + 1))
rem_Ks_K = sum(abs(Gram_Ks_K(p, d)) * ((real(1)) + (real(1)) + hf(p)) ** JJ for p in range((nS) + (nU)) for d in range(1 + 1))
@table((nU) + (nU), JJ)
def Pow_K_K(p: Nat, j: Nat) -> Real:
    return (-((real(1)) + (real(1)) + hf(p))) ** j
@table(terms)
def ser_K_K(k: Nat) -> Real:
    return sum(sum(Gram_K_K(p, d) * Pow_K_K(p, k - (1 + 1 - d + 1)) for p in range((nU) + (nU))) if (1 + 1 - d + 1) <= k and k - (1 + 1 - d + 1) < JJ else 0 for d in range(1 + 1))
rem_K_K = sum(abs(Gram_K_K(p, d)) * ((real(1)) + (real(1)) + hf(p)) ** JJ for p in range((nU) + (nU)) for d in range(1 + 1))
def mostG(l: Nat) -> Real:
    return sum((0 if k < 0 else abs(ser_G_G(k))) / nu(l) ** k for k in range(terms)) + (rem_G_G) / nu(l) ** JJ
def mostE(l: Nat) -> Real:
    return sum((0 if k < 0 else abs(ser_G_L(k))) / nu(l) ** k for k in range(terms)) + (rem_G_L) / nu(l) ** JJ
def mostC(l: Nat) -> Real:
    return sum((0 if k < 8 else abs(2 * ser_G_K(k) + ser_G_L(k))) / nu(l) ** k for k in range(terms)) + (2 * rem_G_K + rem_G_L) / nu(l) ** JJ
def mostR(l: Nat) -> Real:
    return sum((0 if k < 0 else abs(ser_Ks_Ks(k) + 2 * ser_Ks_Ls(k) + ser_Ls_Ls(k))) / nu(l) ** k for k in range(terms)) + (rem_Ks_Ks + 2 * rem_Ks_Ls + rem_Ls_Ls) / nu(l) ** JJ
def mostK(l: Nat) -> Real:
    return sum((0 if k < 0 else abs(ser_Ks_Ks(k) - 2 * ser_Ks_K(k) + ser_K_K(k))) / nu(l) ** k for k in range(terms)) + (rem_Ks_Ks + 2 * rem_Ks_K + rem_K_K) / nu(l) ** JJ
def spread(l: Nat, nG: Real, nR: Real) -> Real:
    return nR / (1 - 2 * nG) * (2 * nG ** 2) + 4 * kappa * (nG / (1 - 2 * nG)) ** 2 + (nR / (1 - 2 * nG)) ** 2 / (4 * (4 / 5 * gap + real(l * (l + 1) - 2) - 4 * kappa))
def error(l: Nat) -> Real:
    nG = sqrt(2 * mostG(l))
    return mostC(l) + 2 * mostE(l) * nG + spread(l, nG, 2 * (errV(L1) * nG) + sqrt(2 * mostK(l)) + (sqrt(2 * mostR(l)) + 2 * mostE(l)))
def fine(j: Nat) -> Nat:
    return L3 + j + ((j - size(21)) ** 2 // size(22)) ** 2 // size(23)
L4 = fine(steps)
assert L1 <= L3 and L2 <= L3 and LN <= L3 and knot(0) == L3 and knot(knots) == L4 and fine(0) == L3 and all(fine(j) <= fine(j + 1) for j in range(steps)) and all(knot(j) <= knot(j + 1) and 2 * sqrt(2 * mostG(knot(j))) < 1 for j in range(knots))
def portion(a: Nat, b: Nat, k: Nat, side: Nat) -> Real:
    return (real(b) ** 2 - real(a) ** 2) / nu(b - 1 if side == 0 else a) ** k
@table(8, 2)
def powers(k: Nat, side: Nat) -> Real:
    return (2 * ser_G_K(k) + ser_G_L(k)) * (sum(portion(fine(j), fine(j + 1), k, side) for j in range(steps)) if k == 5 or k == 7 else sum(portion(knot(j), knot(j + 1), k, side) for j in range(knots)))
errors = sum((real(knot(j + 1)) ** 2 - real(knot(j)) ** 2) * error(knot(j)) for j in range(knots))
farLow = sum(min(powers(k, 0), powers(k, 1)) for k in range(8)) - errors
farHigh = sum(max(powers(k, 0), powers(k, 1)) for k in range(8)) + errors

tail = show(gg ** 2 * tailNorm(L4) / (16 * real(L4) * (real(L4) - 1)))
lowest = show(2 / zz ** 2 * (sum(nu(l) * low(l) for l in range(L3)) + farLow - tail - kappa))
highest = show(2 / zz ** 2 * (sum(nu(l) * high(l) for l in range(L3)) + farHigh + kappa))

# Only for the report. The sine and cosine give the digits of the lower bound that are too late to be printed.
sine = show(sin(lowest * 10 ** 10 * 10 ** 10))
cosine = show(cos(lowest * 10 ** 10 * 10 ** 10))
width = show(highest - lowest)
def part(start: Nat, stop: Nat) -> Real:
    first = show(2 / zz ** 2 * sum(nu(start + l) * low(start + l) for l in range(stop - start)))
    return show(2 / zz ** 2 * sum(nu(start + l) * (high(start + l) - low(start + l)) for l in range(stop - start)))
reportA = sum(part(c, c + 1) for c in range(min(5, L3)))
reportB = part(0, L1)
reportC = part(L1, size(15))
reportD = part(size(15), size(16))
reportE = part(size(16), size(17))
reportF = part(size(17), L2)
reportG = part(L2, L3)
reportH = show(2 / zz ** 2 * farLow)
reportI = show(2 / zz ** 2 * (farHigh - farLow))
assert -0.02169365245973732899518108192 < lowest and highest < -0.02169365245973732899518105097
```

The certificate's arrays, by value or by size: size: 24; scalar: 5 × 12; orbital: 208 × 12; screening: 208 × 12; grid: 20001; slope: 2 × 2 × 20001; rows: 48; cols: 48; kernel: 48 × 2 × 49 × 157 × 12; family: 11 × 13 × 110 × 12; shortOrbital: 108 × 12; shortSize: 49; shortScreening: 49 × 208 × 12; shape: 13 × 4; sketch: 13 × 9 × 9 × 110 × 12; knot: 569.

The calls to `show` printed:

```text
[1.543355252337385509617167e-30 +/- 2.86e-55]
[4.565663631122472989376852e-27 +/- 3.04e-52]
[92.93893813213730129258362 +/- 4.88e-25]
[8.374854024863523075054647e-30 +/- 1.65e-55]
[8.880025219643290786941943e-23 +/- 1.33e-48]
[2.574420181465501375543757e-23 +/- 4.69e-48]
[-0.02169365245973732899518108 +/- 1.92e-27]
[-0.02169365245973732899518105 +/- 9.80e-28]
[0.9427130516576787006891992 +/- 7.00e-20]
[0.3336047095504900235918996 +/- 1.96e-19]
[3.093652348318078439727055e-26 +/- 2.28e-39]
[-0.009852271984744051106488940 +/- 2.32e-28]
[6.808436915964325290727043e-27 +/- 2.46e-52]
[-0.009443536365398057772741218 +/- 1.13e-28]
[5.542142946078768536523920e-27 +/- 2.28e-39]
[-0.001590149250373633180885356 +/- 7.27e-29]
[1.303080298954833000065101e-28 +/- 3.62e-53]
[-0.0004491229081382601444404973 +/- 2.43e-30]
[6.056064743511894095850355e-29 +/- 2.28e-54]
[-0.0001703177486158946282530338 +/- 3.71e-30]
[3.971363590316342474666110e-29 +/- 6.94e-55]
[-0.02169342941575827797271707 +/- 4.41e-27]
[1.291622381772415358750169e-26 +/- 2.28e-39]
[-1.983668053180489614851753e-7 +/- 3.24e-32]
[1.049667952287064969772796e-26 +/- 2.95e-51]
[-2.450563829329365685248420e-8 +/- 3.89e-33]
[2.093227196281082034244062e-27 +/- 4.72e-53]
[-1.695227737863139619748823e-10 +/- 4.48e-35]
[1.368156223519081522436597e-27 +/- 2.67e-52]
[-1.960977142647832187115000e-12 +/- 4.41e-37]
[2.651617666714455441581299e-28 +/- 4.45e-53]
0
0
[-5.168875088387465176066478e-14 +/- 3.39e-39]
[1.956018313221471789434105e-27 +/- 2.61e-53]
```

## Proof

Comments that start with `-->` or `/->` are Lean's own output: what is new in the first goal and its hypotheses before the next tactic, apart from very long entries. In them, … is a subterm that hasn't changed since that goal or hypothesis was last shown.

```lean
/-! # Base -/
section
open MeasureTheory Finset
open scoped RealInnerProductSpace

/-- The Bogoliubov energy of one squeezed mode, with kinetic part `h` and exchange part `k`. -/
noncomputable def mode (σ h k : ℝ) : ℝ := σ ^ 2 / (1 - 2 * σ) * h - σ * k

lemma amgm {x a b s : ℝ} (h : x ^ 2 ≤ a * b) (ha : 0 ≤ a) (hb : 0 ≤ b) (hs : 0 < s) :
    2 * x ≤ s * a + b / s := by
  apply le_of_sq_le_sq _ (by positivity) |> le_trans (le_abs_self _)
  --> ⊢ |2 * x| ^ 2 ≤ (s * a + b / s) ^ 2
  have : a * b = (s * a) * (b / s) := by field_simp
  rw [sq_abs]
  --> ⊢ (2 * x) ^ 2 ≤ (s * a + b / s) ^ 2
  nlinarith [sq_nonneg (s * a - b / s)]

section
variable {α β : Type*} [MeasurableSpace α] [MeasurableSpace β] {μ : Measure α} {f g : α → ℝ} {a b : ℝ}

/-- `f` is integrable, with integral `a`. -/
def HasInt (μ : Measure α) (f : α → ℝ) (a : ℝ) : Prop := Integrable f μ ∧ ∫ x, f x ∂μ = a

lemma MeasureTheory.Integrable.hasInt (h : Integrable f μ) : HasInt μ f (∫ x, f x ∂μ) := ⟨h, rfl⟩
lemma HasInt.add (h : HasInt μ f a) (k : HasInt μ g b) : HasInt μ (fun x => f x + g x) (a + b) :=
  ⟨h.1.add k.1, by rw [integral_add h.1 k.1, h.2, k.2]⟩
lemma HasInt.sub (h : HasInt μ f a) (k : HasInt μ g b) : HasInt μ (fun x => f x - g x) (a - b) :=
  ⟨h.1.sub k.1, by rw [integral_sub h.1 k.1, h.2, k.2]⟩
lemma HasInt.cmul (h : HasInt μ f a) (c : ℝ) : HasInt μ (fun x => c * f x) (c * a) :=
  ⟨h.1.const_mul c, by rw [integral_const_mul, h.2]⟩
lemma HasInt.sum {ι} (s : Finset ι) {f : ι → α → ℝ} {a : ι → ℝ} (h : ∀ i ∈ s, HasInt μ (f i) (a i)) :
    HasInt μ (fun x => ∑ i ∈ s, f i x) (∑ i ∈ s, a i) := …  -- left out, as it's much like another proof
lemma HasInt.ae (h : HasInt μ f a) (e : ∀ᵐ x ∂μ, f x = g x) (e' : a = b) : HasInt μ g b :=
  ⟨h.1.congr e, by rw [← integral_congr_ae e, h.2, e']⟩
lemma HasInt.congr (h : HasInt μ f a) (e : ∀ x, f x = g x) (e' : a = b) : HasInt μ g b :=
  h.ae (.of_forall e) e'
lemma HasInt.on {s : Set α} (h : HasInt (μ.restrict s) f a) (hs : MeasurableSet s)
    (e : ∀ x ∈ s, f x = g x) (e' : a = b) : HasInt (μ.restrict s) g b :=
  h.ae (ae_restrict_of_forall_mem hs e) e'
lemma HasInt.le_ae (h : HasInt μ f a) (k : HasInt μ g b) (e : ∀ᵐ x ∂μ, f x ≤ g x) : a ≤ b :=
  h.2 ▸ k.2 ▸ integral_mono_ae h.1 k.1 e
lemma HasInt.le (h : HasInt μ f a) (k : HasInt μ g b) (e : ∀ x, f x ≤ g x) : a ≤ b :=
  h.le_ae k (.of_forall e)
lemma HasInt.nonneg (h : HasInt μ f a) (e : ∀ x, 0 ≤ f x) : 0 ≤ a := h.2 ▸ integral_nonneg e
lemma HasInt.eq (h : HasInt μ f a) (k : HasInt μ g b) (e : ∀ x, f x = g x) : a = b :=
  (h.congr e rfl).2.symm.trans k.2
lemma HasInt.cs {c : ℝ} (h : HasInt μ (fun x => f x ^ 2) a) (k : HasInt μ (fun x => g x ^ 2) b)
    (m : HasInt μ (fun x => f x * g x) c) : c ^ 2 ≤ a * b := by
  have : discrim a (2 * c) b ≤ 0 := discrim_le_zero fun t => by
    --> t : ℝ  ⊢ 0 ≤ a * (t * t) + 2 * c * t + b
    have := (((h.cmul (t * t)).add (m.cmul (2 * t))).add k).nonneg fun x => by
      --> x : α  ⊢ 0 ≤ t * t * f x ^ 2 + 2 * t * (f x * g x) + g x ^ 2
      nlinarith [sq_nonneg (t * f x + g x)]
    --> this : 0 ≤ t * t * a + 2 * t * c + b
    linarith
  unfold discrim at this; /-> this : (2 * c) ^ 2 - 4 * a * b ≤ 0 -/ linarith
end

variable {E F : Type*} [NormedAddCommGroup E] [InnerProductSpace ℝ E] [NormedAddCommGroup F]
  [InnerProductSpace ℝ F] {ι : Type*} [Fintype ι]

/-- The image of an orthonormal family under a contraction. -/
def Bessel (e : ι → E) : Prop := ∀ c : ι → ℝ, ‖∑ a, c a • e a‖ ^ 2 ≤ ∑ a, c a ^ 2

lemma Orthonormal.norm_sum_sq {e : ι → E} (h : Orthonormal ℝ e) (c : ι → ℝ) :
    ‖∑ a, c a • e a‖ ^ 2 = ∑ a, c a ^ 2 := by
  rw [← real_inner_self_eq_norm_sq, h.inner_sum]; /-> ⊢ ∑ i, (starRingEnd ℝ) (c i) * c i = ∑ a, c a ^ 2 -/ simp [sq]

lemma Orthonormal.bessel {e : ι → E} (h : Orthonormal ℝ e) : Bessel e := fun c => (h.norm_sum_sq c).le

lemma Bessel.map {e : ι → E} (h : Bessel e) (T : E →ₗ[ℝ] F) (hT : ∀ x, ‖T x‖ ^ 2 ≤ ‖x‖ ^ 2) :
    Bessel fun a => T (e a) := fun c => by
  --> ⊢ ‖∑ a, c a • (fun a => T (e a)) a‖ ^ 2 ≤ ∑ a, c a ^ 2
  simpa using (hT _).trans (h c)

lemma Bessel.dist {e : ι → E} (h : Bessel e) (c : ι → ℝ) (y : E) :
    ‖∑ a, c a • e a - y‖ ^ 2 ≤ ∑ a, (c a - ⟪e a, y⟫) ^ 2 + ‖y‖ ^ 2 - ∑ a, ⟪e a, y⟫ ^ 2 := by
  rw [norm_sub_sq_real]
  --> ⊢ ‖∑ a, c a • e a‖ ^ 2 - 2 * ⟪∑ a, c a • e a, y⟫ + ‖y‖ ^ 2 ≤ …
  simp only [sum_inner, real_inner_smul_left, sub_sq, sum_add_distrib, sum_sub_distrib, mul_assoc, ← mul_sum]
  --> ⊢ ‖∑ a, c a • e a‖ ^ 2 - 2 * ∑ x, c x * ⟪e x, y⟫ + ‖y‖ ^ 2 ≤ ∑ x, c x ^ 2 - 2 * ∑ i, c i * ⟪e i, y⟫ + ∑ x, ⟪e x, y⟫ ^ 2 + ‖y‖ ^ 2 - ∑ a, ⟪e a, y⟫ ^ 2
  linarith [h c]

lemma Bessel.dual {e : ι → E} (h : Bessel e) (y : E) : ∑ a, ⟪e a, y⟫ ^ 2 ≤ ‖y‖ ^ 2 := by
  have := (sq_nonneg _).trans (h.dist (fun a => ⟪e a, y⟫) y)
  --> this : 0 ≤ ∑ a, (⟪e a, y⟫ - ⟪e a, y⟫) ^ 2 + ‖y‖ ^ 2 - ∑ a, ⟪e a, y⟫ ^ 2
  simpa using this

lemma bilin_sum {V : Type*} [AddCommGroup V] [Module ℝ V] (B : LinearMap.BilinForm ℝ V) (e : ι → V)
    (x y : ι → ℝ) : B (∑ a, x a • e a) (∑ b, y b • e b) = ∑ a, ∑ b, B (e a) (e b) * x a * y b := by
  rw [LinearMap.BilinForm.sum_left]
  --> ⊢ ∑ i, (B (x i • e i)) (∑ b, y b • e b) = ∑ a, ∑ b, (B (e a)) (e b) * x a * y b
  refine sum_congr rfl fun a _ => ?_
  --> a : ι;  x✝ : a ∈ univ  ⊢ (B (x a • e a)) (∑ b, y b • e b) = ∑ b, (B (e a)) (e b) * x a * y b
  rw [LinearMap.BilinForm.sum_right]
  --> ⊢ ∑ i, (B (x a • e a)) (y i • e i) = ∑ b, (B (e a)) (e b) * x a * y b
  exact sum_congr rfl fun b _ => by simp; /-> b : ι;  x✝ : b ∈ univ  ⊢ y b * (x a * (B (e a)) (e b)) = (B (e a)) (e b) * x a * y b -/ ring

lemma diag_form [FiniteDimensional ℝ E] (B : LinearMap.BilinForm ℝ E) (hB : ∀ x y, B x y = B y x) :
    ∃ (v : OrthonormalBasis (Fin (Module.finrank ℝ E)) ℝ E) (σ : Fin (Module.finrank ℝ E) → ℝ),
      (∀ i x, B x (v i) = σ i * ⟪x, v i⟫) ∧ ∀ x y, B x y = ∑ i, σ i * ⟪x, v i⟫ * ⟪y, v i⟫ := by
  let b := stdOrthonormalBasis ℝ E
  let T : E →ₗ[ℝ] E := ∑ i, (B (b i)).smulRight (b i)
  have hT : ∀ x y, ⟪x, T y⟫ = B x y := fun x y => by
    --> x y : E  ⊢ ⟪x, T y⟫ = (B x) y
    conv_rhs => rw [← b.sum_repr' x]
    --> ⊢ ⟪x, T y⟫ = (B (∑ i, ⟪b i, x⟫ • b i)) y
    simp [T, inner_sum, real_inner_smul_right, real_inner_comm, mul_comm]
  have hs : T.IsSymmetric := fun x y => by rw [real_inner_comm, hT, hT, hB]
  have h1 : ∀ i x, B x (hs.eigenvectorBasis rfl i) = hs.eigenvalues rfl i * ⟪x, hs.eigenvectorBasis rfl i⟫ :=
    fun i x => by rw [← hT, hs.apply_eigenvectorBasis]; /-> i : Fin (Module.finrank ℝ E);  x : E  ⊢ ⟪x, ↑(hs.eigenvalues ⋯ i) • (hs.eigenvectorBasis ⋯) i⟫ = hs.eigenvalues ⋯ i * ⟪x, (hs.eigenvectorBasis ⋯) i⟫ -/ simp [real_inner_smul_right]
  refine ⟨hs.eigenvectorBasis rfl, hs.eigenvalues rfl, h1, fun x y => ?_⟩
  --> x y : E
  --> ⊢ (B x) y = ∑ i, hs.eigenvalues ⋯ i * ⟪x, (hs.eigenvectorBasis ⋯) i⟫ * ⟪y, (hs.eigenvectorBasis ⋯) i⟫
  conv_lhs => rw [← (hs.eigenvectorBasis rfl).sum_repr' y]
  --> ⊢ (B x) (∑ i, ⟪(hs.eigenvectorBasis ⋯) i, y⟫ • (hs.eigenvectorBasis ⋯) i) = …
  rw [map_sum]
  --> ⊢ ∑ x_1, (B x) (⟪(hs.eigenvectorBasis ⋯) x_1, y⟫ • (hs.eigenvectorBasis ⋯) x_1) = …
  exact sum_congr rfl fun i _ => by rw [map_smul, h1, real_inner_comm y, smul_eq_mul]; /-> i : Fin (Module.finrank ℝ E);  x✝ : i ∈ univ  ⊢ ⟪y, (hs.eigenvectorBasis ⋯) i⟫ * (hs.eigenvalues ⋯ i * ⟪x, (hs.eigenvectorBasis ⋯) i⟫) = … -/ ring

lemma trace_nonneg {A B : ι → ι → ℝ} (sA : ∀ a b, A a b = A b a) (sB : ∀ a b, B a b = B b a)
    (hA : ∀ x : ι → ℝ, 0 ≤ ∑ a, ∑ b, A a b * x a * x b)
    (hB : ∀ x : ι → ℝ, 0 ≤ ∑ a, ∑ b, B a b * x a * x b) : 0 ≤ ∑ a, ∑ b, A a b * B a b := by
  have key : ∀ A : ι → ι → ℝ, (∀ a b, A a b = A b a) → (∀ x : ι → ℝ, 0 ≤ ∑ a, ∑ b, A a b * x a * x b) →
      (Matrix.of A).PosSemidef := fun A s h =>
    .of_dotProduct_mulVec_nonneg (by ext a b; simp [s a b]) fun x => by
      --> sA : ∀ (a b : ι), A✝ a b = A✝ b a;  hA : ∀ (x : ι → ℝ), 0 ≤ ∑ a, ∑ b, A✝ a b * x a * x b
      --> s : ∀ (a b : ι), A a b = A b a;  h : ∀ (x : ι → ℝ), 0 ≤ ∑ a, ∑ b, A a b * x a * x b;  x : ι → ℝ
      --> ⊢ 0 ≤ star x ⬝ᵥ (Matrix.of A).mulVec x
      refine (h x).trans (le_of_eq ?_)
      --> ⊢ ∑ a, ∑ b, A a b * x a * x b = star x ⬝ᵥ (Matrix.of A).mulVec x
      simp only [dotProduct, Matrix.mulVec, mul_sum]
      --> ⊢ ∑ a, ∑ b, A a b * x a * x b = ∑ x_1, ∑ i, star x x_1 * (Matrix.of A x_1 i * x i)
      exact sum_congr rfl fun a _ => sum_congr rfl fun b _ => by simp; /-> a : ι;  x✝¹ : a ∈ univ;  b : ι;  x✝ : b ∈ univ  ⊢ A a b * x a * x b = x a * (A a b * x b) -/ ring
  simpa [dotProduct, Matrix.mulVec] using ((key A sA hA).hadamard (key B sB hB)).dotProduct_mulVec_nonneg 1

/-- Moments that obey the uncertainty principle cost at least as much as independent squeezed modes. -/
lemma squeeze_fin [FiniteDimensional ℝ E] (e : ι → E) (Γ S : ι → ι → ℝ) (hS : ∀ a b, S a b = S b a)
    (h K : LinearMap.BilinForm ℝ E) (hs : ∀ x y, h x y = h y x) (hp : ∀ x, 0 ≤ h x x)
    (feas : ∀ f g : E, 0 ≤ ∑ a, ∑ b, Γ a b * ⟪e a, f⟫ * ⟪e b, f⟫ - 2 * ∑ a, ∑ b, S a b * ⟪e a, f⟫ * ⟪e b, g⟫
      - 2 * ∑ a, ∑ b, S a b * ⟪e a, g⟫ * ⟪e b, g⟫ + ‖g‖ ^ 2) :
    ∃ (v : Fin (Module.finrank ℝ E) → E) (σ : Fin (Module.finrank ℝ E) → ℝ), Orthonormal ℝ v ∧
      (∀ i, σ i < 1 / 2) ∧ ∑ i, mode (σ i) (h (v i) (v i)) (K (v i) (v i)) ≤
        ∑ a, ∑ b, h (e a) (e b) * Γ a b - ∑ a, ∑ b, K (e a) (e b) * S a b := by
  let B : LinearMap.BilinForm ℝ E := ∑ a, ∑ b, S a b • (innerₗ E (e a)).smulRight (innerₗ E (e b))
  have hB : ∀ f g, ∑ a, ∑ b, S a b * ⟪e a, f⟫ * ⟪e b, g⟫ = B f g := fun f g => by simp [B, mul_assoc]
  obtain ⟨v, σ, h1, h2⟩ := diag_form B fun x y => by
    --> x y : E  ⊢ (B x) y = (B y) x
    rw [← hB, ← hB, sum_comm]
    --> ⊢ ∑ y_1, ∑ x_1, S x_1 y_1 * ⟪e x_1, x⟫ * ⟪e y_1, y⟫ = ∑ a, ∑ b, S a b * ⟪e a, y⟫ * ⟪e b, x⟫
    exact sum_congr rfl fun a _ => sum_congr rfl fun b _ => by rw [hS]; /-> a : ι;  x✝¹ : a ∈ univ;  b : ι;  x✝ : b ∈ univ  ⊢ S a b * ⟪e b, x⟫ * ⟪e a, y⟫ = S a b * ⟪e a, y⟫ * ⟪e b, x⟫ -/ ring
  --> v : OrthonormalBasis (Fin (Module.finrank ℝ E)) ℝ E;  σ : Fin (Module.finrank ℝ E) → ℝ
  --> h1 : ∀ (i : Fin (Module.finrank ℝ E)) (x : E), (B x) (v i) = σ i * ⟪x, v i⟫
  --> h2 : ∀ (x y : E), (B x) y = ∑ i, σ i * ⟪x, v i⟫ * ⟪y, v i⟫
  simp only [hB] at feas
  --> feas : ∀ (f g : E), 0 ≤ ∑ a, ∑ b, Γ a b * ⟪e a, f⟫ * ⟪e b, f⟫ - 2 * (B f) g - 2 * (B g) g + ‖g‖ ^ 2
  have hσ : ∀ i, σ i < 1 / 2 := fun i => by
    --> i : Fin (Module.finrank ℝ E)  ⊢ σ i < 1 / 2
    by_contra! hc
    --> hc : 1 / 2 ≤ σ i  ⊢ False
    generalize hA : ∑ a, ∑ b, Γ a b * ⟪e a, v i⟫ * ⟪e b, v i⟫ = A
    --> A : ℝ;  hA : ∑ a, ∑ b, Γ a b * ⟪e a, v i⟫ * ⟪e b, v i⟫ = A
    have := feas (v i) ((|A| + 1) • v i)
    --> this : 0 ≤ ∑ a, ∑ b, Γ a b * ⟪e a, v i⟫ * ⟪e b, v i⟫ - 2 * (B (v i)) ((|A| + 1) • v i) - 2 * (B ((|A| + 1) • v i)) ((|A| + 1) • v i) + ‖(|A| + 1) • v i‖ ^ 2
    simp only [hA, map_smul, LinearMap.smul_apply, h1, real_inner_self_eq_norm_sq, v.norm_eq_one, norm_smul,
      smul_eq_mul, Real.norm_eq_abs, mul_one, sq_abs] at this
    --> this : 0 ≤ A - 2 * ((|A| + 1) * (σ i * 1 ^ 2)) - 2 * ((|A| + 1) * ((|A| + 1) * (σ i * 1 ^ 2))) + (|A| + 1) ^ 2
    nlinarith [abs_nonneg A, le_abs_self A, mul_le_mul_of_nonneg_left hc (sq_nonneg (|A| + 1))]
  have hΓ : ∀ f, ∑ i, σ i ^ 2 / (1 - 2 * σ i) * ⟪v i, f⟫ ^ 2 ≤ ∑ a, ∑ b, Γ a b * ⟪e a, f⟫ * ⟪e b, f⟫ := fun f => by
    --> f : E  ⊢ ∑ i, σ i ^ 2 / (1 - 2 * σ i) * ⟪v i, f⟫ ^ 2 ≤ ∑ a, ∑ b, Γ a b * ⟪e a, f⟫ * ⟪e b, f⟫
    have := feas f (∑ i, (σ i / (1 - 2 * σ i) * ⟪f, v i⟫) • v i)
    --> this : 0 ≤ ∑ a, ∑ b, Γ a b * ⟪e a, f⟫ * ⟪e b, f⟫ - 2 * (B f) (∑ i, (σ i / (1 - 2 * σ i) * ⟪f, v i⟫) • v i) - 2 * (B (∑ i, (σ i / (1 - 2 * σ i) * ⟪f, v i⟫) • v i)) (∑ i, (σ i / (1 - 2 * σ i) * ⟪f, v i⟫) • v i) + ‖∑ i, (σ i / (1 - 2 * σ i) * ⟪f, v i⟫) • v i‖ ^ 2
    simp only [h2, v.orthonormal.inner_left_fintype, v.orthonormal.norm_sum_sq, conj_trivial] at this
    --> this : 0 ≤ … - 2 * ∑ x, σ x * ⟪f, v x⟫ * (σ x / (1 - 2 * σ x) * ⟪f, v x⟫) - 2 * ∑ x, σ x * (σ x / (1 - 2 * σ x) * ⟪f, v x⟫) * (σ x / (1 - 2 * σ x) * ⟪f, v x⟫) + ∑ a, (σ a / (1 - 2 * σ a) * ⟪f, v a⟫) ^ 2
    rw [sub_sub, sub_add, sub_nonneg] at this
    --> this : … + … - … ≤ ∑ a, ∑ b, Γ a b * ⟪e a, f⟫ * ⟪e b, f⟫
    convert this using 1
    --> ⊢ … = 2 * ∑ x, σ x * ⟪f, v x⟫ * (σ x / (1 - 2 * σ x) * ⟪f, v x⟫) + 2 * ∑ x, σ x * (σ x / (1 - 2 * σ x) * ⟪f, v x⟫) * (σ x / (1 - 2 * σ x) * ⟪f, v x⟫) - ∑ a, (σ a / (1 - 2 * σ a) * ⟪f, v a⟫) ^ 2
    simp only [mul_sum, ← sum_add_distrib, ← sum_sub_distrib]
    --> ⊢ … = ∑ x, (2 * (σ x * ⟪f, v x⟫ * (σ x / (1 - 2 * σ x) * ⟪f, v x⟫)) + 2 * (… * (σ x / (1 - 2 * σ x) * ⟪f, v x⟫)) - (σ x / (1 - 2 * σ x) * ⟪f, v x⟫) ^ 2)
    refine sum_congr rfl fun i _ => ?_
    --> i : Fin (Module.finrank ℝ E);  x✝ : i ∈ univ
    --> ⊢ … = 2 * (σ i * ⟪f, v i⟫ * (σ i / (1 - 2 * σ i) * ⟪f, v i⟫)) + 2 * (σ i * (σ i / (1 - 2 * σ i) * ⟪f, v i⟫) * (σ i / (1 - 2 * σ i) * ⟪f, v i⟫)) - (σ i / (1 - 2 * σ i) * ⟪f, v i⟫) ^ 2
    have : 1 - 2 * σ i ≠ 0 := by linarith [hσ i]
    rw [real_inner_comm f]; generalize hX : 1 - 2 * σ i = X at *
    --> X : ℝ;  hX : 1 - 2 * σ i = X;  this : X ≠ 0
    --> ⊢ σ i ^ 2 / X * ⟪f, v i⟫ ^ 2 = 2 * (σ i * ⟪f, v i⟫ * (σ i / X * ⟪f, v i⟫)) + 2 * (σ i * (σ i / X * ⟪f, v i⟫) * (σ i / X * ⟪f, v i⟫)) - (σ i / X * ⟪f, v i⟫) ^ 2
    field_simp; rw [← hX]; /-> ⊢ σ i ^ 2 * (1 - 2 * σ i) * ⟪f, v i⟫ ^ 2 = σ i ^ 2 * ⟪f, v i⟫ ^ 2 * (2 * (1 - 2 * σ i + σ i) - 1) -/ ring
  obtain ⟨w, μ, k1, k2⟩ := diag_form h hs
  --> w : OrthonormalBasis (Fin (Module.finrank ℝ E)) ℝ E;  μ : Fin (Module.finrank ℝ E) → ℝ
  --> k1 : ∀ (i : Fin (Module.finrank ℝ E)) (x : E), (h x) (w i) = μ i * ⟪x, w i⟫
  --> k2 : ∀ (x y : E), (h x) y = ∑ i, μ i * ⟪x, w i⟫ * ⟪y, w i⟫
  refine ⟨v, σ, v.orthonormal, hσ, ?_⟩
  --> ⊢ ∑ i, mode (σ i) ((h (v i)) (v i)) ((K (v i)) (v i)) ≤ ∑ a, ∑ b, (h (e a)) (e b) * Γ a b - ∑ a, ∑ b, (K (e a)) (e b) * S a b
  simp only [mode, sum_sub_distrib]
  --> ⊢ ∑ x, σ x ^ 2 / (1 - 2 * σ x) * (h (v x)) (v x) - ∑ x, σ x * (K (v x)) (v x) ≤ …
  apply sub_le_sub
  --> ⊢ ∑ x, σ x ^ 2 / (1 - 2 * σ x) * (h (v x)) (v x) ≤ ∑ a, ∑ b, (h (e a)) (e b) * Γ a b
  · have := sum_le_sum (s := univ) fun k _ => mul_le_mul_of_nonneg_left (hΓ (w k))
      (show 0 ≤ μ k by simpa [k1] using hp (w k))
    --> this : ∑ i, μ i * ∑ i_1, σ i_1 ^ 2 / (1 - 2 * σ i_1) * ⟪v i_1, w i⟫ ^ 2 ≤ ∑ i, μ i * ∑ a, ∑ b, Γ a b * ⟪e a, w i⟫ * ⟪e b, w i⟫
    simp only [k2, mul_sum, sum_mul] at this ⊢
    --> this : ∑ x, ∑ i, μ x * (σ i ^ 2 / (1 - 2 * σ i) * ⟪v i, w x⟫ ^ 2) ≤ ∑ x, ∑ x_1, ∑ i, μ x * (Γ x_1 i * ⟪e x_1, w x⟫ * ⟪e i, w x⟫)
    --> ⊢ ∑ x, ∑ i, σ x ^ 2 / (1 - 2 * σ x) * (μ i * ⟪v x, w i⟫ * ⟪v x, w i⟫) ≤ ∑ x, ∑ x_1, ∑ i, μ i * ⟪e x, w i⟫ * ⟪e x_1, w i⟫ * Γ x x_1
    convert this using 1
    --> ⊢ … = ∑ x, ∑ i, μ x * (σ i ^ 2 / (1 - 2 * σ i) * ⟪v i, w x⟫ ^ 2)
    · rw [sum_comm]; /-> ⊢ ∑ y, ∑ x, σ x ^ 2 / (1 - 2 * σ x) * (μ y * ⟪v x, w y⟫ * ⟪v x, w y⟫) = … -/ exact sum_congr rfl fun a _ => sum_congr rfl fun b _ => by ring
    --> ⊢ … = ∑ x, ∑ x_1, ∑ i, μ x * (Γ x_1 i * ⟪e x_1, w x⟫ * ⟪e i, w x⟫)
    · symm; rw [sum_comm]; refine sum_congr rfl fun a _ => ?_
      --> a : ι;  x✝ : a ∈ univ
      --> ⊢ ∑ x, ∑ i, μ x * (Γ a i * ⟪e a, w x⟫ * ⟪e i, w x⟫) = ∑ x, ∑ i, μ i * ⟪e a, w i⟫ * ⟪e x, w i⟫ * Γ a x
      rw [sum_comm]; /-> ⊢ ∑ y, ∑ x, μ x * (Γ a y * ⟪e a, w x⟫ * ⟪e y, w x⟫) = ∑ x, ∑ i, μ i * ⟪e a, w i⟫ * ⟪e x, w i⟫ * Γ a x -/ exact sum_congr rfl fun a _ => sum_congr rfl fun b _ => by ring
  --> ⊢ ∑ a, ∑ b, (K (e a)) (e b) * S a b ≤ ∑ x, σ x * (K (v x)) (v x)
  · have : ∀ a b, K (e a) (e b) = ∑ i, ∑ j, K (v i) (v j) * ⟪e a, v i⟫ * ⟪e b, v j⟫ := fun a b => by
      --> a b : ι  ⊢ (K (e a)) (e b) = ∑ i, ∑ j, (K (v i)) (v j) * ⟪e a, v i⟫ * ⟪e b, v j⟫
      rw [← bilin_sum]; /-> ⊢ (K (e a)) (e b) = (K (∑ a_1, ⟪e a, v a_1⟫ • v a_1)) (∑ b_1, ⟪e b, v b_1⟫ • v b_1) -/ simp only [real_inner_comm (v _), v.sum_repr']
    apply le_of_eq
    --> ⊢ ∑ a, ∑ b, (K (e a)) (e b) * S a b = ∑ x, σ x * (K (v x)) (v x)
    calc _ = ∑ i, ∑ j, K (v i) (v j) * B (v i) (v j) := by
          simp only [this, ← hB, mul_sum, sum_mul]
          --> ⊢ ∑ x, ∑ x_1, ∑ x_2, ∑ i, (K (v x_2)) (v i) * ⟪e x, v x_2⟫ * ⟪e x_1, v i⟫ * S x x_1 = ∑ x, ∑ x_1, ∑ x_2, ∑ i, (K (v x)) (v x_1) * (S x_2 i * ⟪e x_2, v x⟫ * ⟪e i, v x_1⟫)
          simp only [← Fintype.sum_prod_type']
          --> ⊢ ∑ x, (K (v x.2.2.1)) (v x.2.2.2) * ⟪e x.1, v x.2.2.1⟫ * ⟪e x.2.1, v x.2.2.2⟫ * S x.1 x.2.1 = ∑ x, (K (v x.1)) (v x.2.1) * (S x.2.2.1 x.2.2.2 * ⟪e x.2.2.1, v x.1⟫ * ⟪e x.2.2.2, v x.2.1⟫)
          exact Fintype.sum_equiv ⟨fun x => (x.2.2.1, x.2.2.2, x.1, x.2.1), fun x => (x.2.2.1, x.2.2.2, x.1, x.2.1),
            fun _ => rfl, fun _ => rfl⟩ _ _ fun x => by simp; /-> x : ι × ι × Fin (Module.finrank ℝ E) × Fin (Module.finrank ℝ E)  ⊢ … = (K (v x.2.2.1)) (v x.2.2.2) * (S x.1 x.2.1 * ⟪e x.1, v x.2.2.1⟫ * ⟪e x.2.1, v x.2.2.2⟫) -/ ring
      _ = _ := by simp [h1, v.inner_eq_ite, mul_comm]

lemma squeeze_modes (e : ι → E) (u : E) (hu : ∀ a, ⟪u, e a⟫ = 0) (Γ S : ι → ι → ℝ) (hS : ∀ a b, S a b = S b a)
    (h K : LinearMap.BilinForm ℝ E) (hs : ∀ x y, h x y = h y x) (hp : ∀ x, ⟪u, x⟫ = 0 → 0 ≤ h x x)
    (feas : ∀ f g : E, 0 ≤ ∑ a, ∑ b, Γ a b * ⟪e a, f⟫ * ⟪e b, f⟫ - 2 * ∑ a, ∑ b, S a b * ⟪e a, f⟫ * ⟪e b, g⟫
      - 2 * ∑ a, ∑ b, S a b * ⟪e a, g⟫ * ⟪e b, g⟫ + ‖g‖ ^ 2) :
    ∃ (n : ℕ) (v : Fin n → E) (σ : Fin n → ℝ), n ≤ Fintype.card ι ∧ Orthonormal ℝ v ∧ (∀ i, ⟪u, v i⟫ = 0) ∧
      (∀ i, σ i < 1 / 2) ∧ (∀ i, v i ∈ Submodule.span ℝ (Set.range e)) ∧
      ∑ i, mode (σ i) (h (v i) (v i)) (K (v i) (v i)) ≤
        ∑ a, ∑ b, h (e a) (e b) * Γ a b - ∑ a, ∑ b, K (e a) (e b) * S a b := by
  let W := Submodule.span ℝ (Set.range e)
  have : FiniteDimensional ℝ W := FiniteDimensional.span_of_finite ℝ (Set.finite_range e)
  have hW : ∀ x : W, ⟪u, (x : E)⟫ = 0 := fun x =>
    (Submodule.span_le (p := LinearMap.ker (innerₗ E u))).2 (by rintro _ ⟨a, rfl⟩; exact hu a) x.2
  obtain ⟨v, σ, h1, h2, h3⟩ := squeeze_fin (E := W) (fun a => ⟨e a, Submodule.subset_span ⟨a, rfl⟩⟩) Γ S hS
    (h.restrict W) (K.restrict W) (fun x y => hs x y) (fun x => hp x (hW x)) (fun f g => feas f g)
  --> v : Fin (Module.finrank ℝ ↥W) → ↥W;  σ : Fin (Module.finrank ℝ ↥W) → ℝ;  h1 : Orthonormal ℝ v
  --> h2 : ∀ (i : Fin (Module.finrank ℝ ↥W)), σ i < 1 / 2
  --> h3 : ∑ i, mode (σ i) (((h.restrict W) (v i)) (v i)) (((K.restrict W) (v i)) (v i)) ≤ ∑ a, ∑ b, ((h.restrict W) ⟨e a, ⋯⟩) ⟨e b, ⋯⟩ * Γ a b - ∑ a, ∑ b, ((K.restrict W) ⟨e a, ⋯⟩) ⟨e b, ⋯⟩ * S a b
  exact ⟨_, fun i => v i, σ, finrank_range_le_card e, h1.comp_linearIsometry W.subtypeₗᵢ, fun i => hW _, h2,
    fun i => (v i).2, h3⟩

end

/-! # Fock -/
section
open Finset

/-! Bosons in finitely many modes. A vector is a function of the occupation numbers. -/

abbrev Fk (ι : Type) := (ι → ℕ) → ℝ

section
variable {ι : Type} [Fintype ι] [DecidableEq ι]

def one1 (i : ι) : ι → ℕ := Pi.single i 1
lemma one1_apply (i j : ι) : one1 i j = if j = i then 1 else 0 := Pi.single_apply _ _ _
def occ {N : ℕ} (x : Fin N → ι) : ι → ℕ := ∑ j, one1 (x j)

/-- The sum over the sector of `N` particles. -/
noncomputable def av (N : ℕ) (F : Fk ι) : ℝ := (∑ x : Fin N → ι, F (occ x)) / N.factorial

lemma av_add (N) (F G : Fk ι) : av N (fun n => F n + G n) = av N F + av N G := by
  simp [av, sum_add_distrib, add_div]
lemma av_sub (N) (F G : Fk ι) : av N (fun n => F n - G n) = av N F - av N G := by
  simp [av, sub_div]
lemma av_mul (N) (c : ℝ) (F : Fk ι) : av N (fun n => c * F n) = c * av N F := by
  simp [av, ← mul_sum, mul_div_assoc]
lemma av_sum {α} (s : Finset α) (N) (F : α → Fk ι) : av N (fun n => ∑ a ∈ s, F a n) = ∑ a ∈ s, av N (F a) := by
  simp only [av, ← sum_div]; /-> ⊢ (∑ x, ∑ a ∈ s, F a (occ x)) / ↑N.factorial = (∑ i ∈ s, ∑ x, F i (occ x)) / ↑N.factorial -/ rw [sum_comm]
lemma av_zero (N) : av N (fun _ : ι → ℕ => 0) = 0 := by simp [av]
lemma av_mono {N} {F G : Fk ι} (h : ∀ n : ι → ℕ, ∑ i, (n i : ℝ) = (N : ℕ) → F n ≤ G n) : av N F ≤ av N G := by
  refine div_le_div_of_nonneg_right (sum_le_sum fun x _ => h _ ?_) (by positivity)
  --> x : Fin N → ι;  x✝ : x ∈ univ  ⊢ ∑ i, ↑(occ x i) = ↑N
  simp only [occ, Finset.sum_apply, Nat.cast_sum]; rw [sum_comm]; /-> ⊢ ∑ y, ∑ x_1, ↑(one1 (x y) x_1) = ↑N -/ simp [one1_apply]
lemma av_congr {N} {F G : Fk ι} (h : ∀ n : ι → ℕ, ∑ i, (n i : ℝ) = (N : ℕ) → F n = G n) : av N F = av N G :=
  le_antisymm (av_mono fun n hn => (h n hn).le) (av_mono fun n hn => (h n hn).ge)
lemma av_nonneg {N} {F : Fk ι} (h : ∀ n, 0 ≤ F n) : 0 ≤ av N F :=
  div_nonneg (sum_nonneg fun _ _ => h _) (by positivity)

lemma av_succ (N : ℕ) (F : Fk ι) : ∑ j, av N (fun n => F (n + one1 j)) = (N + 1) * av (N + 1) F := by
  simp only [av, ← sum_div]
  --> ⊢ (∑ i, ∑ x, F (occ x + one1 i)) / ↑N.factorial = (↑N + 1) * ((∑ x, F (occ x)) / ↑(N + 1).factorial)
  rw [← (Fin.consEquiv fun _ : Fin (N + 1) => ι).sum_comp, Fintype.sum_prod_type, Nat.factorial_succ]
  --> ⊢ … = (↑N + 1) * ((∑ x, ∑ y, F (occ ((Fin.consEquiv fun x => ι) (x, y)))) / ↑((N + 1) * N.factorial))
  simp [occ, Fin.sum_univ_succ, add_comm (one1 _)]
  --> ⊢ (∑ i, ∑ x, F (∑ j, one1 (x j) + one1 i)) / ↑N.factorial = (↑N + 1) * ((∑ x, ∑ x_1, F (∑ x, one1 (x_1 x) + one1 x)) / ((↑N + 1) * ↑N.factorial))
  field_simp

lemma av_num (N : ℕ) (i : ι) (F : Fk ι) : av (N + 1) (fun n => n i * F n) = av N fun n => F (n + one1 i) := by
  have key : ∀ (N : ℕ) (F : Fk ι), (N + 1) * av (N + 1) (fun n => n i * F n) =
      ∑ j, av N (fun n => n i * F (n + one1 j)) + av N fun n => F (n + one1 i) := fun N F => by
    --> ⊢ ((↑N + 1) * av (N + 1) fun n => ↑(n i) * F n) = (∑ j, av N fun n => ↑(n i) * F (n + one1 j)) + av N fun n => F (n + one1 i)
    rw [← av_succ, ← av_sum, ← av_sum, ← av_add]
    --> ⊢ (av N fun n => ∑ a, ↑((n + one1 a) i) * F (n + one1 a)) = av N fun n => ∑ a, ↑(n i) * F (n + one1 a) + F (n + one1 i)
    simp [one1_apply, add_mul, sum_add_distrib]
  induction N generalizing F with
  --> ⊢ (av (0 + 1) fun n => ↑(n i) * F n) = av 0 fun n => F (n + one1 i)
  | zero => simpa [av, occ] using key 0 F
  | succ N ih =>
    --> ih : ∀ (F : Fk ι), (av (N + 1) fun n => ↑(n i) * F n) = av N fun n => F (n + one1 i)
    --> ⊢ (av (N + 1 + 1) fun n => ↑(n i) * F n) = av (N + 1) fun n => F (n + one1 i)
    have := key (N + 1) F
    --> this : ((↑(N + 1) + 1) * av (N + 1 + 1) fun n => ↑(n i) * F n) = (∑ j, av (N + 1) fun n => ↑(n i) * F (n + one1 j)) + av (N + 1) fun n => F (n + one1 i)
    simp only [ih, add_right_comm _ (one1 i)] at this
    --> this : … = (∑ x, av N fun n => F (n + one1 x + one1 i)) + av (N + 1) fun n => F (n + one1 i)
    rw [av_succ N fun n => F (n + one1 i)] at this
    --> this : … = ((↑N + 1) * av (N + 1) fun n => F (n + one1 i)) + av (N + 1) fun n => F (n + one1 i)
    apply mul_left_cancel₀ (show ((N + 1 : ℕ) : ℝ) + 1 ≠ 0 by positivity)
    --> ⊢ ((↑(N + 1) + 1) * av (N + 1 + 1) fun n => ↑(n i) * F n) = (↑(N + 1) + 1) * av (N + 1) fun n => F (n + one1 i)
    rw [this]; push_cast; /-> ⊢ (((↑N + 1) * av (N + 1) fun n => F (n + one1 i)) + av (N + 1) fun n => F (n + one1 i)) = (↑N + 1 + 1) * av (N + 1) fun n => F (n + one1 i) -/ ring

/-- The square of the norm of `∑ i, a†ᵢ φᵢ`. -/
lemma g_condition (N : ℕ) (φ : ι → Fk ι) : 0 ≤ av (N + 1) (fun n => ∑ i, φ i n ^ 2) +
    av N fun n => ∑ i, ∑ j, φ i (n + one1 j) * φ j (n + one1 i) := by
  have := av_nonneg (N := N + 1 + 1) fun n : ι → ℕ => mul_self_nonneg (∑ i, n i * φ i (n - one1 i))
  --> this : 0 ≤ av (N + 1 + 1) fun n => (∑ i, ↑(n i) * φ i (n - one1 i)) * ∑ i, ↑(n i) * φ i (n - one1 i)
  simp only [sum_mul, mul_assoc, av_sum, av_num, add_tsub_cancel_right] at this
  --> this : 0 ≤ ∑ x, av (N + 1) fun n => φ x n * ∑ i, ↑((n + one1 x) i) * φ i (n + one1 x - one1 i)
  simp only [av_sum, ← sum_add_distrib]
  --> ⊢ 0 ≤ ∑ x, ((av (N + 1) fun n => φ x n ^ 2) + ∑ a, av N fun n => φ x (n + one1 a) * φ a (n + one1 x))
  refine this.trans (sum_le_sum fun i _ => le_of_eq ?_)
  --> i : ι;  x✝ : i ∈ univ
  --> ⊢ (av (N + 1) fun n => φ i n * ∑ i_1, ↑((n + one1 i) i_1) * φ i_1 (n + one1 i - one1 i_1)) = (av (N + 1) fun n => φ i n ^ 2) + ∑ a, av N fun n => φ i (n + one1 a) * φ a (n + one1 i)
  have h : ∀ j, av N (fun n => φ i (n + one1 j) * φ j (n + one1 i)) =
      av (N + 1) fun n => n j * (φ i n * φ j (n + one1 i - one1 j)) := fun j => by
    --> j : ι
    --> ⊢ (av N fun n => φ i (n + one1 j) * φ j (n + one1 i)) = av (N + 1) fun n => ↑(n j) * (φ i n * φ j (n + one1 i - one1 j))
    simp only [av_num, add_right_comm _ (one1 j), add_tsub_cancel_right]
  simp only [h, ← av_sum, ← av_add]
  --> ⊢ … = av (N + 1) fun n => φ i n ^ 2 + ∑ a, ↑(n a) * (φ i n * φ a (n + one1 i - one1 a))
  refine av_congr fun n _ => ?_
  --> n : ι → ℕ;  x✝ : ∑ i, ↑(n i) = ↑(N + 1)
  --> ⊢ φ i n * ∑ i_1, ↑((n + one1 i) i_1) * φ i_1 (n + one1 i - one1 i_1) = φ i n ^ 2 + ∑ a, ↑(n a) * (φ i n * φ a (n + one1 i - one1 a))
  simp [one1_apply, add_mul, sum_add_distrib, mul_add, mul_sum, mul_left_comm, sq, add_comm (φ i n * φ i n)]

def two (ψ : Fk ι) (n : ι → ℕ) : ι → ι → ℝ := fun a c => ψ (n + one1 a + one1 c)
lemma two_symm (ψ : Fk ι) (n a c) : two ψ n a c = two ψ n c a := by simp only [two, add_right_comm]
def sq2 (X : ι → ι → ℝ) : ℝ := ∑ a, ∑ c, X a c ^ 2
lemma sq2_nonneg (X : ι → ι → ℝ) : 0 ≤ sq2 X := by unfold sq2; positivity
end

variable {κ : Type} [Fintype κ] [DecidableEq κ]

abbrev M2 (κ : Type) := Option κ → Option κ → ℝ

/-- The part of a two-body vector in which each particle is excited or not. The condensate is the mode `none`. -/
def blk (s t : Bool) (X : M2 κ) : M2 κ := fun a c => if a.isSome = s ∧ c.isSome = t then X a c else 0

/-- What is used about the pair interaction once its mean field is subtracted. -/
structure PairForm (C : ℝ) (w : LinearMap.BilinForm ℝ (M2 κ)) (K : κ → κ → ℝ) : Prop where
  symm : ∀ X Y, w X Y = w Y X
  swap : ∀ X Y, w (fun a c => X c a) (fun a c => Y c a) = w X Y
  zero : ∀ X Y : M2 κ, (∀ a c, X (some a) c = 0) → (∀ a c, Y (some a) c = 0) → w X Y = 0
  bound : ∀ X Y : M2 κ, (∀ a c, Y (some a) c = 0) → ∀ s > 0, w X Y ≤ s * sq2 X + C / s * sq2 Y
  below : ∀ X, -C * sq2 X ≤ w X X
  exch : ∀ X, w (blk true false X) (blk false true X) = ∑ a, ∑ c, K a c * (X (some a) none * X none (some c))
  pair : ∀ X, w (blk true true X) (blk false false X) = ∑ a, ∑ c, K a c * (X (some a) (some c) * X none none)

variable {C : ℝ} {w : LinearMap.BilinForm ℝ (M2 κ)} {K h : κ → κ → ℝ}

lemma PairForm.abs (H : PairForm C w K) (X Y : M2 κ) (hY : ∀ a c, Y (some a) c = 0) {s : ℝ} (hs : 0 < s) :
    |w X Y| ≤ s * sq2 X + C / s * sq2 Y :=
  abs_le'.2 ⟨H.bound X Y hY s hs, by simpa [sq2] using H.bound (-X) Y hY s hs⟩

lemma PairForm.expand (H : PairForm C w K) (X : M2 κ) (hX : ∀ a c, X a c = X c a) :
    w X X = 2 * ∑ a, ∑ c, K a c * (X (some a) (some c) * X none none + X (some a) none * X (some c) none) +
      4 * w (blk true true X) (blk false true X) + w (blk true true X) (blk true true X) := by
  have e : X = blk false false X + blk false true X + blk true false X + blk true true X := by
    ext a c; /-> a c : Option κ  ⊢ X a c = (blk false false X + blk false true X + blk true false X + blk true true X) a c -/ cases a <;> cases c <;> simp [blk]
  have sw : ∀ s t s' t', w (blk s t X) (blk s' t' X) = w (blk t s X) (blk t' s' X) := fun s t s' t' => by
    --> s t s' t' : Bool  ⊢ (w (blk s t X)) (blk s' t' X) = (w (blk t s X)) (blk t' s' X)
    rw [← H.swap]; congr 1; congr 1
    --> ⊢ (fun a c => blk s t X c a) = blk t s X
    all_goals ext a c; simp [blk, hX a c, and_comm]
  have z : ∀ t t', w (blk false t X) (blk false t' X) = 0 := fun _ _ => H.zero _ _ (by simp [blk]) (by simp [blk])
  have e1 := H.exch X
  --> e1 : (w (blk true false X)) (blk false true X) = ∑ a, ∑ c, K a c * (X (some a) none * X none (some c))
  simp only [hX none] at e1
  --> e1 : (w (blk true false X)) (blk false true X) = ∑ x, ∑ x_1, K x x_1 * (X (some x) none * X (some x_1) none)
  conv_lhs => rw [e]
  --> ⊢ (w (blk false false X + blk false true X + blk true false X + blk true true X)) (blk false false X + blk false true X + blk true false X + blk true true X) = …
  simp only [map_add, LinearMap.add_apply, mul_add, sum_add_distrib, ← e1, ← H.pair, z, sw _ false _ false,
    H.symm (blk false _ X) (blk true _ X), H.symm (blk true false X) (blk true true X), sw true true true false]
  ring

/-- The energy above the condensate's, in the sector of `N + 2` particles. -/
noncomputable def Hm (h : κ → κ → ℝ) (w : LinearMap.BilinForm ℝ (M2 κ)) (N : ℕ) (φ ψ : Fk (Option κ)) : ℝ :=
  av (N + 1) (fun n => ∑ a, ∑ b, h a b * (φ (n + one1 (some a)) * ψ (n + one1 (some b)))) +
    av N (fun n => w (two φ n) (two ψ n)) / (2 * (N + 2))

def Np (n : Option κ → ℕ) : ℝ := ∑ a, (n (some a) : ℝ)
@[simp] lemma Np_none (n : Option κ → ℕ) : Np (n + one1 none) = Np n := by simp [Np, one1_apply]
@[simp] lemma Np_some (n : Option κ → ℕ) (a) : Np (n + one1 (some a)) = Np n + 1 := by
  simp [Np, one1_apply, sum_add_distrib]
lemma Np_nonneg (n : Option κ → ℕ) : 0 ≤ Np n := by unfold Np; /-> ⊢ 0 ≤ ∑ a, ↑(n (some a)) -/ positivity
lemma av_Np (N : ℕ) (F : Fk (Option κ)) :
    av (N + 1) (fun n => Np n * F n) = ∑ a, av N fun n => F (n + one1 (some a)) := by
  simp only [Np, sum_mul, av_sum, av_num]

noncomputable def gam (N : ℕ) (ψ : Fk (Option κ)) (a b : κ) : ℝ :=
  av (N + 1) fun n => ψ (n + one1 (some a)) * ψ (n + one1 (some b))
noncomputable def alp (N : ℕ) (ψ : Fk (Option κ)) (a c : κ) : ℝ :=
  av N fun n => two ψ n (some a) (some c) * two ψ n none none + two ψ n (some a) none * two ψ n (some c) none
noncomputable def m1 (N : ℕ) (ψ : Fk (Option κ)) : ℝ := ∑ a, gam N ψ a a
noncomputable def m2 (N : ℕ) (ψ : Fk (Option κ)) : ℝ := av N fun n => sq2 (blk true true (two ψ n))
lemma gam_nonneg (N) (ψ : Fk (Option κ)) (a) : 0 ≤ gam N ψ a a := av_nonneg fun _ => mul_self_nonneg _
lemma m1_nonneg (N) (ψ : Fk (Option κ)) : 0 ≤ m1 N ψ := sum_nonneg fun _ _ => gam_nonneg _ _ _
lemma m2_nonneg (N) (ψ : Fk (Option κ)) : 0 ≤ m2 N ψ := av_nonneg fun _ => sq2_nonneg _

lemma m1_two (N : ℕ) (ψ : Fk (Option κ)) :
    av N (fun n => ∑ a : κ, ∑ c, two ψ n c (some a) ^ 2) = (N + 1) * m1 N ψ := by
  simp only [av_sum, m1, mul_sum, gam, ← av_succ, two, sq]

lemma PairForm.main (H : PairForm C w K) (hC : 0 ≤ C) (N : ℕ) (ψ : Fk (Option κ)) {s : ℝ} (hs : 0 < s) :
    |2 * (N + 2) * (Hm h w N ψ ψ - ∑ a, ∑ b, h a b * gam N ψ a b) - 2 * ∑ a, ∑ c, K a c * alp N ψ a c -
      av N fun n => w (blk true true (two ψ n)) (blk true true (two ψ n))| ≤
      4 * (s * m2 N ψ + C / s * ((N + 1) * m1 N ψ)) := by
  have b : ∀ n, |w (blk true true (two ψ n)) (blk false true (two ψ n))| ≤
      s * sq2 (blk true true (two ψ n)) + C / s * ∑ a : κ, ∑ c, two ψ n c (some a) ^ 2 := fun n => by
    --> n : Option κ → ℕ
    --> ⊢ |(w (blk true true (two ψ n))) (blk false true (two ψ n))| ≤ s * sq2 (blk true true (two ψ n)) + C / s * ∑ a, ∑ c, two ψ n c (some a) ^ 2
    refine (H.abs _ _ (by simp [blk]) hs).trans ?_
    --> ⊢ s * sq2 (blk true true (two ψ n)) + C / s * sq2 (blk false true (two ψ n)) ≤ …
    gcongr
    --> ⊢ sq2 (blk false true (two ψ n)) ≤ ∑ a, ∑ c, two ψ n c (some a) ^ 2
    simp [sq2, blk, sum_add_distrib]; /-> ⊢ 0 ≤ ∑ x, ∑ i, two ψ n (some i) (some x) ^ 2 -/ positivity
  have b1 := av_mono (N := N) fun n _ => (abs_le.1 (b n)).2
  --> b1 : (av N fun n => (w (blk true true (two ψ n))) (blk false true (two ψ n))) ≤ av N fun n => s * sq2 (blk true true (two ψ n)) + C / s * ∑ a, ∑ c, two ψ n c (some a) ^ 2
  have b2 := av_nonneg (N := N) fun n => neg_le_iff_add_nonneg.1 (abs_le.1 (b n)).1
  --> b2 : 0 ≤ av N fun n => (w (blk true true (two ψ n))) (blk false true (two ψ n)) + (s * sq2 (blk true true (two ψ n)) + C / s * ∑ a, ∑ c, two ψ n c (some a) ^ 2)
  simp only [av_add, av_mul, m1_two] at b1 b2
  --> b1 : … ≤ (s * av N fun n => sq2 (blk true true (two ψ n))) + C / s * ((↑N + 1) * m1 N ψ)
  --> b2 : 0 ≤ (av N fun n => …) + ((s * av N fun n => sq2 (blk true true (two ψ n))) + C / s * ((↑N + 1) * m1 N ψ))
  have e := av_congr (N := N) fun n _ => H.expand _ (two_symm ψ n)
  --> e : (av N fun n => (w (two ψ n)) (two ψ n)) = av N fun n => 2 * ∑ a, ∑ c, K a c * (two ψ n (some a) (some c) * two ψ n none none + two ψ n (some a) none * two ψ n (some c) none) + 4 * (w (blk true true (two ψ n))) (blk false true (two ψ n)) + (w (blk true true (two ψ n))) (blk true true (two ψ n))
  rw [av_add, av_add] at e
  --> e : … = ((av N fun n => …) + av N fun n => …) + av N fun n => …
  simp only [av_mul, av_sum] at e
  --> e : … = ((2 * ∑ x, ∑ x_1, K x x_1 * av N fun n => two ψ n (some x) (some x_1) * two ψ n none none + two ψ n (some x) none * two ψ n (some x_1) none) + 4 * av N fun n => …) + …
  simp only [Hm, av_sum, av_mul, gam, add_sub_cancel_left, alp, m2]
  --> ⊢ |(2 * (↑N + 2) * ((av N fun n => (w (two ψ n)) (two ψ n)) / (2 * (↑N + 2))) - 2 * ∑ a, ∑ c, K a c * av N fun n => two ψ n (some a) (some c) * two ψ n none none + two ψ n (some a) none * two ψ n (some c) none) - …| ≤ 4 * ((s * av N fun n => sq2 (blk true true (two ψ n))) + C / s * ((↑N + 1) * m1 N ψ))
  rw [mul_div_cancel₀ _ (by positivity), e, abs_le]
  constructor <;> linarith

lemma av_form (N : ℕ) (F : κ → κ → Fk (Option κ)) (f g : κ → ℝ) :
    ∑ a, ∑ b, av N (F a b) * f a * g b = av N fun n => ∑ a, ∑ b, f a * g b * F a b n := by
  simp only [av_sum, av_mul]; /-> ⊢ ∑ a, ∑ b, av N (F a b) * f a * g b = ∑ x, ∑ x_1, f x * g x_1 * av N (F x x_1) -/ exact sum_congr rfl fun _ _ => sum_congr rfl fun _ _ => by ring

lemma uncertainty (N : ℕ) (ψ : Fk (Option κ)) (hψ : av (N + 2) (fun n => ψ n * ψ n) = 1) (f g : κ → ℝ) :
    0 ≤ (N + 2) * ∑ a, ∑ b, gam N ψ a b * f a * f b + 2 * ∑ a, ∑ b, (alp N ψ a b + gam N ψ a b) * f a * g b
      + 2 * ∑ a, ∑ b, (alp N ψ a b + gam N ψ a b) * g a * g b + (N + 2) * ∑ a, g a ^ 2 := by
  let A : (κ → ℝ) → Fk (Option κ) → Fk (Option κ) := fun f ψ n => ∑ a, f a * ψ (n + one1 (some a))
  have e1 : ∀ f g, ∑ a, ∑ b, gam N ψ a b * f a * g b = av (N + 1) fun n => A f ψ n * A g ψ n := fun f g => by
    --> ⊢ ∑ a, ∑ b, gam N ψ a b * f a * g b = av (N + 1) fun n => A f ψ n * A g ψ n
    simp only [gam, av_form, A, sum_mul_sum]
    --> ⊢ (av (N + 1) fun n => ∑ a, ∑ b, f a * g b * (ψ (n + one1 (some a)) * ψ (n + one1 (some b)))) = av (N + 1) fun n => ∑ i, ∑ j, f i * ψ (n + one1 (some i)) * (g j * ψ (n + one1 (some j)))
    exact av_congr fun n _ => sum_congr rfl fun _ _ => sum_congr rfl fun _ _ => by ring
  have e2 : ∀ f g, ∑ a, ∑ b, alp N ψ a b * f a * g b = av N fun n =>
      A g (A f ψ) n * two ψ n none none + A f ψ (n + one1 none) * A g ψ (n + one1 none) := fun f g => by
    --> ⊢ ∑ a, ∑ b, alp N ψ a b * f a * g b = av N fun n => A g (A f ψ) n * two ψ n none none + A f ψ (n + one1 none) * A g ψ (n + one1 none)
    simp only [alp, av_form]
    --> ⊢ (av N fun n => ∑ a, ∑ b, f a * g b * (two ψ n (some a) (some b) * two ψ n none none + two ψ n (some a) none * two ψ n (some b) none)) = …
    refine av_congr fun n _ => ?_
    --> n : Option κ → ℕ;  x✝ : ∑ i, ↑(n i) = ↑N
    --> ⊢ ∑ a, ∑ b, f a * g b * (two ψ n (some a) (some b) * two ψ n none none + two ψ n (some a) none * two ψ n (some b) none) = A g (A f ψ) n * two ψ n none none + A f ψ (n + one1 none) * A g ψ (n + one1 none)
    simp only [A, mul_sum, sum_mul, ← sum_add_distrib]
    --> ⊢ … = ∑ x, ∑ x_1, (g x * (f x_1 * ψ (n + one1 (some x) + one1 (some x_1))) * two ψ n none none + f x_1 * ψ (n + one1 none + one1 (some x_1)) * (g x * ψ (n + one1 none + one1 (some x))))
    rw [sum_comm]
    --> ⊢ ∑ y, ∑ x, f x * g y * (two ψ n (some x) (some y) * two ψ n none none + two ψ n (some x) none * two ψ n (some y) none) = …
    refine sum_congr rfl fun a _ => sum_congr rfl fun b _ => ?_
    --> a : κ;  x✝¹ : a ∈ univ;  b : κ;  x✝ : b ∈ univ
    --> ⊢ f b * g a * (two ψ n (some b) (some a) * two ψ n none none + two ψ n (some b) none * two ψ n (some a) none) = g a * (f b * ψ (n + one1 (some a) + one1 (some b))) * two ψ n none none + f b * ψ (n + one1 none + one1 (some b)) * (g a * ψ (n + one1 none + one1 (some a)))
    simp only [two, add_right_comm _ (one1 none) (one1 (some _)), add_right_comm _ (one1 (some a)) (one1 (some b))]
    --> ⊢ f b * g a * (ψ (n + one1 (some b) + one1 (some a)) * ψ (n + one1 none + one1 none) + ψ (n + one1 (some b) + one1 none) * ψ (n + one1 (some a) + one1 none)) = g a * (f b * ψ (n + one1 (some b) + one1 (some a))) * ψ (n + one1 none + one1 none) + f b * ψ (n + one1 (some b) + one1 none) * (g a * ψ (n + one1 (some a) + one1 none))
    ring
  have G := g_condition N fun i n => Option.elim i (A f ψ n + A g ψ n) fun a => g a * ψ (n + one1 none)
  --> G : 0 ≤ (av (N + 1) fun n => ∑ i, (i.elim (A f ψ n + A g ψ n) fun a => g a * ψ (n + one1 none)) ^ 2) + av N fun n => ∑ i, ∑ j, (i.elim (A f ψ (n + one1 j) + A g ψ (n + one1 j)) fun a => g a * ψ (n + one1 j + one1 none)) * j.elim (A f ψ (n + one1 i) + A g ψ (n + one1 i)) fun a => g a * ψ (n + one1 i + one1 none)
  have part : ∀ (N : ℕ) (F : Fk (Option κ)), (∀ n, 0 ≤ F n) →
      av N (fun n => F (n + one1 none)) ≤ (N + 1) * av (N + 1) F := fun N F hF => by
    --> hψ : (av (N✝ + 2) fun n => ψ n * ψ n) = 1
    --> e1 : ∀ (f g : κ → ℝ), ∑ a, ∑ b, gam N✝ ψ a b * f a * g b = av (N✝ + 1) fun n => A f ψ n * A g ψ n
    --> e2 : ∀ (f g : κ → ℝ), ∑ a, ∑ b, alp N✝ ψ a b * f a * g b = av N✝ …;  G : 0 ≤ (av (N✝ + 1) …) + av N✝ …
    --> F : Fk (Option κ);  hF : ∀ (n : Option κ → ℕ), 0 ≤ F n
    --> ⊢ (av N fun n => F (n + one1 none)) ≤ (↑N + 1) * av (N + 1) F
    rw [← av_succ]
    --> ⊢ (av N fun n => F (n + one1 none)) ≤ ∑ j, av N fun n => F (n + one1 j)
    exact single_le_sum (f := fun j => av N fun n => F (n + one1 j)) (fun _ _ => av_nonneg fun _ => hF _) (mem_univ none)
  have p1 := part N (fun n => A f ψ n * A f ψ n) fun _ => mul_self_nonneg _
  --> p1 : (av N fun n => A f ψ (n + one1 none) * A f ψ (n + one1 none)) ≤ (↑N + 1) * av (N + 1) fun n => A f ψ n * A f ψ n
  have p2 := part (N + 1) (fun n => ψ n * ψ n) fun _ => mul_self_nonneg _
  --> p2 : (av (N + 1) fun n => ψ (n + one1 none) * ψ (n + one1 none)) ≤ (↑(N + 1) + 1) * av (N + 1 + 1) fun n => ψ n * ψ n
  rw [hψ] at p2
  --> p2 : (av (N + 1) fun n => ψ (n + one1 none) * ψ (n + one1 none)) ≤ (↑(N + 1) + 1) * 1
  have G' : 0 ≤ av (N + 1) (fun n => A f ψ n * A f ψ n + 2 * (A f ψ n * A g ψ n) + 2 * (A g ψ n * A g ψ n) +
      (∑ a, g a ^ 2) * (ψ (n + one1 none) * ψ (n + one1 none))) + av N fun n =>
      A f ψ (n + one1 none) * A f ψ (n + one1 none) +
      2 * (A g (A f ψ) n * two ψ n none none + A f ψ (n + one1 none) * A g ψ (n + one1 none)) +
      2 * (A g (A g ψ) n * two ψ n none none + A g ψ (n + one1 none) * A g ψ (n + one1 none)) := by
    refine G.trans (add_le_add (av_mono fun n _ => ?_) (av_mono fun n _ => ?_))
    --> n : Option κ → ℕ;  x✝ : ∑ i, ↑(n i) = ↑(N + 1)
    --> ⊢ ∑ i, (i.elim (A f ψ n + A g ψ n) fun a => g a * ψ (n + one1 none)) ^ 2 ≤ …
    · simp only [Fintype.sum_option, Option.elim, mul_pow, ← sum_mul]
      --> ⊢ (A f ψ n + A g ψ n) ^ 2 + (∑ i, g i ^ 2) * ψ (n + one1 none) ^ 2 ≤ …
      nlinarith [sq_nonneg (A g ψ n)]
    --> n : Option κ → ℕ;  x✝ : ∑ i, ↑(n i) = ↑N
    --> ⊢ (∑ i, ∑ j, (i.elim (A f ψ (n + one1 j) + A g ψ (n + one1 j)) fun a => g a * ψ (n + one1 j + one1 none)) * j.elim (A f ψ (n + one1 i) + A g ψ (n + one1 i)) fun a => g a * ψ (n + one1 i + one1 none)) ≤ …
    · have k1 : ∑ a, (A f ψ (n + one1 (some a)) + A g ψ (n + one1 (some a))) * (g a * ψ (n + one1 none + one1 none)) =
          (A g (A f ψ) n + A g (A g ψ) n) * two ψ n none none := by
        show _ = (∑ a, _ + ∑ a, _) * _
        --> ⊢ … = (∑ a, g a * A f ψ (n + one1 (some a)) + ∑ a, g a * A g ψ (n + one1 (some a))) * two ψ n none none
        rw [← sum_add_distrib, sum_mul]; /-> ⊢ … = ∑ i, (g i * A f ψ (n + one1 (some i)) + g i * A g ψ (n + one1 (some i))) * two ψ n none none -/ exact sum_congr rfl fun _ _ => by unfold two; /-> x✝¹ : κ;  x✝ : x✝¹ ∈ univ  ⊢ (A f ψ (n + one1 (some x✝¹)) + A g ψ (n + one1 (some x✝¹))) * (g x✝¹ * ψ (n + one1 none + one1 none)) = (g x✝¹ * A f ψ (n + one1 (some x✝¹)) + g x✝¹ * A g ψ (n + one1 (some x✝¹))) * ψ (n + one1 none + one1 none) -/ ring
      have k2 : ∑ a, ∑ b, g a * ψ (n + one1 (some b) + one1 none) * (g b * ψ (n + one1 (some a) + one1 none)) =
          A g ψ (n + one1 none) * A g ψ (n + one1 none) := by
        simp only [A, sum_mul_sum, add_right_comm _ (one1 none)]
        --> ⊢ … = ∑ i, ∑ j, g i * ψ (n + one1 (some i) + one1 none) * (g j * ψ (n + one1 (some j) + one1 none))
        exact sum_congr rfl fun _ _ => sum_congr rfl fun _ _ => by ring
      simp only [Fintype.sum_option, Option.elim, sum_add_distrib, k2, mul_comm _ (A f ψ (n + one1 (some _)) + _), k1]
      linarith
  rw [av_add, av_add, av_add, av_add N, av_add N] at G'
  --> G' : 0 ≤ ((((av (N + 1) fun n => A f ψ n * A f ψ n) + av (N + 1) fun n => 2 * (A f ψ n * A g ψ n)) + av (N + 1) fun n => 2 * (A g ψ n * A g ψ n)) + av (N + 1) fun n => …) + (((av N fun n => …) + av N fun n => …) + av N fun n => …)
  simp only [av_mul] at G'
  --> G' : 0 ≤ (((… + 2 * av (N + 1) fun n => A f ψ n * A g ψ n) + 2 * av (N + 1) fun n => A g ψ n * A g ψ n) + (∑ a, g a ^ 2) * av (N + 1) fun n => ψ (n + one1 none) * ψ (n + one1 none)) + ((… + 2 * av N fun n => A g (A f ψ) n * two ψ n none none + …) + 2 * av N fun n => A g (A g ψ) n * two ψ n none none + …)
  simp only [add_mul (alp _ _ _ _), add_mul (alp _ _ _ _ * _), sum_add_distrib, e1, e2]
  --> ⊢ 0 ≤ ((↑N + 2) * av (N + 1) fun n => A f ψ n * A f ψ n) + 2 * ((av N fun n => A g (A f ψ) n * two ψ n none none + A f ψ (n + one1 none) * A g ψ (n + one1 none)) + av (N + 1) fun n => A f ψ n * A g ψ n) + 2 * ((av N fun n => A g (A g ψ) n * two ψ n none none + A g ψ (n + one1 none) * A g ψ (n + one1 none)) + av (N + 1) fun n => A g ψ n * A g ψ n) + (↑N + 2) * ∑ a, g a ^ 2
  have := mul_le_mul_of_nonneg_left p2 (show 0 ≤ ∑ a, g a ^ 2 by positivity)
  --> this : ((∑ a, g a ^ 2) * av (N + 1) fun n => ψ (n + one1 none) * ψ (n + one1 none)) ≤ (∑ a, g a ^ 2) * ((↑(N + 1) + 1) * 1)
  push_cast at this
  --> this : … ≤ (∑ a, g a ^ 2) * ((↑N + 1 + 1) * 1)
  linarith

/-- The eigenvalue equation, tested against the number of excitations, bounds their second moment. -/
lemma second_moment (H : PairForm C w K) (hC : 0 ≤ C) {γ D s : ℝ} (hγ : 0 < γ) (hs : 0 < s) (N : ℕ)
    (gap : ∀ x : κ → ℝ, γ * ∑ a, x a ^ 2 ≤ ∑ a, ∑ b, h a b * (x a * x b))
    (weak : ∀ φ : Fk (Option κ), -D * av (N + 2) (fun n => φ n * φ n) ≤ av N fun n => w (two φ n) (two φ n))
    (ψ : Fk (Option κ)) (hψ : av (N + 3) (fun n => ψ n * ψ n) = 1)
    (eig : Hm h w (N + 1) (fun n => Np n * ψ n) ψ ≤ 0) :
    2 * (N + 3) * (γ * m2 (N + 1) ψ) ≤ (D + 2 * (C + s) * (N + 2)) * m1 (N + 1) ψ + 2 * (C / s) * ((N + 2) * (N + 3)) := by
  have a1 : γ * m2 (N + 1) ψ ≤ av (N + 1 + 1) fun n => ∑ a, ∑ b, h a b *
      (Np (n + one1 (some a)) * ψ (n + one1 (some a)) * ψ (n + one1 (some b))) := by
    have : γ * m2 (N + 1) ψ = av (N + 1 + 1) fun n => Np n * (γ * ∑ a, ψ (n + one1 (some a)) ^ 2) := by
      simp [av_Np, m2, sq2, blk, av_sum, av_mul, two, mul_sum]
      --> ⊢ (∑ x, ∑ i, γ * av (N + 1) fun n => ψ (n + one1 (some x) + one1 (some i)) ^ 2) = ∑ x, ∑ x_1, γ * av (N + 1) fun n => ψ (n + one1 (some x_1) + one1 (some x)) ^ 2
      exact sum_comm
    rw [this]
    --> ⊢ (av (N + 1 + 1) fun n => Np n * (γ * ∑ a, ψ (n + one1 (some a)) ^ 2)) ≤ …
    refine av_mono fun n _ => ?_
    --> n : Option κ → ℕ;  x✝ : ∑ i, ↑(n i) = ↑(N + 1 + 1)
    --> ⊢ Np n * (γ * ∑ a, ψ (n + one1 (some a)) ^ 2) ≤ ∑ a, ∑ b, h a b * (Np (n + one1 (some a)) * ψ (n + one1 (some a)) * ψ (n + one1 (some b)))
    simp only [Np_some, mul_assoc, mul_left_comm (h _ _), ← mul_sum]
    --> ⊢ … ≤ (Np n + 1) * ∑ i, ψ (n + one1 (some i)) * ∑ i_1, h i i_1 * ψ (n + one1 (some i_1))
    refine mul_le_mul (by linarith) ((gap _).trans (le_of_eq ?_)) (by positivity) (by linarith [Np_nonneg n])
    --> ⊢ ∑ a, ∑ b, h a b * (ψ (n + one1 (some a)) * ψ (n + one1 (some b))) = …
    simp only [mul_sum, mul_left_comm (h _ _)]
  have a2 : -D * m1 (N + 1) ψ ≤ av (N + 1) fun n => Np n * w (two ψ n) (two ψ n) := by
    rw [av_Np, m1, mul_sum]
    --> ⊢ ∑ i, -D * gam (N + 1) ψ i i ≤ ∑ a, av N fun n => (w (two ψ (n + one1 (some a)))) (two ψ (n + one1 (some a)))
    refine sum_le_sum fun a _ => (weak fun n => ψ (n + one1 (some a))).trans (le_of_eq ?_)
    --> a : κ;  x✝ : a ∈ univ
    --> ⊢ (av N fun n => (w (two (fun n => ψ (n + one1 (some a))) n)) (two (fun n => ψ (n + one1 (some a))) n)) = …
    unfold two; /-> ⊢ (av N fun n => (w fun a_1 c => (fun n => ψ (n + one1 (some a))) (n + one1 a_1 + one1 c)) fun a_1 c => (fun n => ψ (n + one1 (some a))) (n + one1 a_1 + one1 c)) = av N fun n => (w fun a_1 c => ψ (n + one1 (some a) + one1 a_1 + one1 c)) fun a_1 c => ψ (n + one1 (some a) + one1 a_1 + one1 c) -/ simp only [add_right_comm _ (one1 (some a))]
  have a3 : av (N + 1) (fun n => sq2 (two ψ n)) = (N + 2) * (N + 3) := by
    simp only [sq2, av_sum, two, sq]
    --> ⊢ (∑ x, ∑ a, av (N + 1) fun n => ψ (n + one1 x + one1 a) * ψ (n + one1 x + one1 a)) = (↑N + 2) * (↑N + 3)
    rw [sum_comm, sum_congr rfl fun c _ => av_succ (N + 1) fun n => ψ (n + one1 c) * ψ (n + one1 c), ← mul_sum,
      av_succ (N + 1 + 1) fun n => ψ n * ψ n, hψ]
    --> ⊢ (↑(N + 1) + 1) * ((↑(N + 1 + 1) + 1) * 1) = (↑N + 2) * (↑N + 3)
    push_cast; /-> ⊢ (↑N + 1 + 1) * ((↑N + 1 + 1 + 1) * 1) = (↑N + 2) * (↑N + 3) -/ ring
  have a4 : av (N + 1) (fun n => Np n * w (two ψ n) (two ψ n) - 2 * (C + s) * (∑ a : κ, ∑ c, two ψ n c (some a) ^ 2)
      - 2 * (C / s) * sq2 (two ψ n)) ≤ av (N + 1) fun n => w (two (fun n => Np n * ψ n) n) (two ψ n) := by
    refine av_mono fun n _ => ?_
    --> n : Option κ → ℕ;  x✝ : ∑ i, ↑(n i) = ↑(N + 1)
    --> ⊢ Np n * (w (two ψ n)) (two ψ n) - 2 * (C + s) * ∑ a, ∑ c, two ψ n c (some a) ^ 2 - 2 * (C / s) * sq2 (two ψ n) ≤ (w (two (fun n => Np n * ψ n) n)) (two ψ n)
    let Q : M2 κ := fun a c => if a.isSome then two ψ n a c else 0
    have e : two (fun n => Np n * ψ n) n = Np n • two ψ n + Q + fun a c => Q c a := by
      ext a c; simp only [Q, Pi.add_apply, two_symm ψ n c a]; /-> a c : Option κ  ⊢ two (fun n => Np n * ψ n) n a c = ((Np n • two ψ n) a c + if a.isSome = true then two ψ n a c else 0) + if c.isSome = true then two ψ n a c else 0 -/ cases a <;> cases c <;> simp [two] <;> ring
    have e2 := H.swap Q (two ψ n)
    --> e2 : ((w fun a c => Q c a) fun a c => two ψ n c a) = (w Q) (two ψ n)
    rw [show (fun a c => two ψ n c a) = two ψ n from funext₂ fun a c => two_symm _ _ _ _] at e2
    --> e2 : (w fun a c => Q c a) (two ψ n) = (w Q) (two ψ n)
    have b1 := (abs_le.1 (H.abs Q (two ψ n - Q) (by simp [Q]) hs)).1
    --> b1 : -(s * sq2 Q + C / s * sq2 (two ψ n - Q)) ≤ (w Q) (two ψ n - Q)
    have b2 := H.below Q
    --> b2 : -C * sq2 Q ≤ (w Q) Q
    have q1 : sq2 Q = ∑ a : κ, ∑ c, two ψ n c (some a) ^ 2 := by
      rw [sq2, Fintype.sum_option]
      --> ⊢ ∑ c, Q none c ^ 2 + ∑ i, ∑ c, Q (some i) c ^ 2 = ∑ a, ∑ c, two ψ n c (some a) ^ 2
      simpa [Q, -Fintype.sum_option] using sum_congr rfl fun a _ => sum_congr rfl fun c _ => by rw [two_symm]
    have q2 : sq2 (two ψ n - Q) ≤ sq2 (two ψ n) :=
      sum_le_sum fun a _ => sum_le_sum fun c _ => by cases a <;> simp [Q, sq_nonneg]
    have := mul_le_mul_of_nonneg_left q2 (div_nonneg hC hs.le)
    --> this : C / s * sq2 (two ψ n - Q) ≤ C / s * sq2 (two ψ n)
    rw [e, ← q1]; simp only [map_add, map_sub, map_smul, LinearMap.add_apply, LinearMap.smul_apply, smul_eq_mul, e2] at b1 ⊢
    --> b1 : -(s * sq2 Q + C / s * sq2 (two ψ n - Q)) ≤ (w Q) (two ψ n) - (w Q) Q
    --> ⊢ Np n * (w (two ψ n)) (two ψ n) - 2 * (C + s) * sq2 Q - 2 * (C / s) * sq2 (two ψ n) ≤ Np n * (w (two ψ n)) (two ψ n) + (w Q) (two ψ n) + (w Q) (two ψ n)
    linarith
  simp only [av_sub, av_mul, m1_two, a3] at a4
  --> a4 : (av (N + 1) fun n => Np n * (w (two ψ n)) (two ψ n)) - 2 * (C + s) * ((↑(N + 1) + 1) * m1 (N + 1) ψ) - 2 * (C / s) * ((↑N + 2) * (↑N + 3)) ≤ …
  unfold Hm at eig
  --> eig : (av (N + 1 + 1) fun n => ∑ a, ∑ b, h a b * ((fun n => Np n * ψ n) (n + one1 (some a)) * ψ (n + one1 (some b)))) + (av (N + 1) fun n => (w (two (fun n => Np n * ψ n) n)) (two ψ n)) / (2 * (↑(N + 1) + 2)) ≤ 0
  push_cast at eig a4
  --> eig : (av (N + 1 + 1) fun n => ∑ x, ∑ x_1, h x x_1 * (Np (n + one1 (some x)) * ψ (n + one1 (some x)) * ψ (n + one1 (some x_1)))) + … / (2 * (↑N + 1 + 2)) ≤ 0
  --> a4 : … - 2 * (C + s) * ((↑N + 1 + 1) * m1 (N + 1) ψ) - 2 * (C / s) * ((↑N + 2) * (↑N + 3)) ≤ …
  rw [← le_neg_iff_add_nonpos_left, div_le_iff₀ (by positivity)] at eig
  --> eig : … ≤ (-av (N + 1 + 1) fun n => ∑ x, ∑ x_1, h x x_1 * (Np (n + one1 (some x)) * ψ (n + one1 (some x)) * ψ (n + one1 (some x_1)))) * (2 * (↑N + 1 + 2))
  nlinarith [mul_le_mul_of_nonneg_left a1 (show (0 : ℝ) ≤ 2 * (N + 3) by positivity)]

lemma eigen_suffices (H : PairForm C w K) (hh : ∀ a b, h a b = h b a) (N : ℕ) (b : ℝ)
    (k : ∀ ψ E, av (N + 2) (fun n => ψ n * ψ n) = 1 → (∀ φ, Hm h w N φ ψ = E * av (N + 2) fun n => φ n * ψ n) → b ≤ E)
    (ψ : Fk (Option κ)) : b * av (N + 2) (fun n => ψ n * ψ n) ≤ Hm h w N ψ ψ := by
  have sy : ∀ φ ψ, Hm h w N φ ψ = Hm h w N ψ φ := fun φ ψ => by
    --> φ : Fk (Option κ)  ⊢ Hm h w N φ ψ = Hm h w N ψ φ
    unfold Hm; congr 2 <;> [ext n; (congr 1; ext n)]
    --> n : Option κ → ℕ
    --> ⊢ ∑ a, ∑ b, h a b * (φ (n + one1 (some a)) * ψ (n + one1 (some b))) = ∑ a, ∑ b, h a b * (ψ (n + one1 (some a)) * φ (n + one1 (some b)))
    · rw [sum_comm]; /-> ⊢ ∑ y, ∑ x, h x y * (φ (n + one1 (some x)) * ψ (n + one1 (some y))) = … -/ exact sum_congr rfl fun _ _ => sum_congr rfl fun _ _ => by rw [hh]; /-> x✝³ : κ;  x✝² : x✝³ ∈ univ;  x✝¹ : κ;  x✝ : x✝¹ ∈ univ  ⊢ h x✝³ x✝¹ * (φ (n + one1 (some x✝¹)) * ψ (n + one1 (some x✝³))) = h x✝³ x✝¹ * (ψ (n + one1 (some x✝³)) * φ (n + one1 (some x✝¹))) -/ ring
    --> n : Option κ → ℕ  ⊢ (w (two φ n)) (two ψ n) = (w (two ψ n)) (two φ n)
    · exact H.symm _ _
  have ad : ∀ φ χ ψ, Hm h w N (φ + χ) ψ = Hm h w N φ ψ + Hm h w N χ ψ := fun φ χ ψ => by
    --> φ χ : Fk (Option κ)  ⊢ Hm h w N (φ + χ) ψ = Hm h w N φ ψ + Hm h w N χ ψ
    have : ∀ n, two (φ + χ) n = two φ n + two χ n := fun _ => rfl
    simp only [Hm, this, Pi.add_apply, add_mul, mul_add, sum_add_distrib, av_add, map_add, LinearMap.add_apply]; ring
  have sm : ∀ (c : ℝ) φ ψ, Hm h w N (c • φ) ψ = c • Hm h w N φ ψ := fun c φ ψ => by
    --> c : ℝ;  φ : Fk (Option κ)  ⊢ Hm h w N (c • φ) ψ = c • Hm h w N φ ψ
    have : ∀ n, two (c • φ) n = c • two φ n := fun _ => rfl
    simp only [Hm, this, Pi.smul_apply, smul_eq_mul, mul_assoc, mul_left_comm _ c, ← mul_sum, av_mul, map_smul,
      LinearMap.smul_apply]; /-> ⊢ (c * av (N + 1) fun n => ∑ i, ∑ i_1, h i i_1 * (φ (n + one1 (some i)) * ψ (n + one1 (some i_1)))) + (c * av N fun n => (w (two φ n)) (two ψ n)) / (2 * (↑N + 2)) = c * ((av (N + 1) fun n => ∑ a, ∑ b, h a b * (φ (n + one1 (some a)) * ψ (n + one1 (some b)))) + (av N fun n => (w (two φ n)) (two ψ n)) / (2 * (↑N + 2))) -/ ring
  let B : LinearMap.BilinForm ℝ (Fk (Option κ)) := LinearMap.mk₂ ℝ (Hm h w N) ad sm
    (fun ψ _ _ => by simp only [sy ψ, ad]) (fun _ ψ _ => by simp only [sy ψ, sm])
  let T : Fk (Option κ) →ₗ[ℝ] EuclideanSpace ℝ (Fin (N + 2) → Option κ) :=
    { toFun := fun ψ => WithLp.toLp 2 fun x => ψ (occ x) / √((N + 2).factorial)
      map_add' := fun _ _ => by ext; /-> i✝ : Fin (N + 2) → Option κ  ⊢ (WithLp.toLp 2 fun x => (x✝¹ + x✝) (occ x) / √↑(N + 2).factorial).ofLp i✝ = ((WithLp.toLp 2 fun x => x✝¹ (occ x) / √↑(N + 2).factorial) + WithLp.toLp 2 fun x => x✝ (occ x) / √↑(N + 2).factorial).ofLp i✝ -/ simp [add_div]
      map_smul' := fun _ _ => by ext; simp [mul_div_assoc] }
  have hT : ∀ φ ψ, av (N + 2) (fun n => φ n * ψ n) = inner ℝ (T.rangeRestrict φ) (T.rangeRestrict ψ) := fun φ ψ => by
    --> φ : Fk (Option κ)
    --> ⊢ (av (N + 2) fun n => φ n * ψ n) = inner ℝ (T.rangeRestrict φ) (T.rangeRestrict ψ)
    simp [av, T, PiLp.inner_apply, sum_div, div_mul_div_comm, mul_comm]
  have ker : ∀ φ χ ψ, T φ = T χ → Hm h w N φ ψ = Hm h w N χ ψ := fun φ χ ψ e => by
    --> φ χ : Fk (Option κ);  e : T φ = T χ  ⊢ Hm h w N φ ψ = Hm h w N χ ψ
    have e' : ∀ x : Fin (N + 2) → Option κ, φ (occ x) = χ (occ x) := fun x =>
      (div_left_inj' (by positivity)).1 (congrArg (· x) e)
    have oc : ∀ {M} (x : Fin M → Option κ) a, occ x + one1 a = occ (Fin.cons a x) := fun x a => by
      --> x : Fin M✝ → Option κ;  a : Option κ  ⊢ occ x + one1 a = occ (Fin.cons a x)
      simp [occ, Fin.sum_univ_succ, add_comm]
    unfold Hm av two; simp only [oc, e']
  obtain ⟨s, hs⟩ := T.rangeRestrict.exists_rightInverse_of_surjective T.range_rangeRestrict
  --> s : ↥T.range →ₗ[ℝ] Fk (Option κ);  hs : T.rangeRestrict ∘ₗ s = LinearMap.id
  replace hs : ∀ x, T.rangeRestrict (s x) = x := LinearMap.congr_fun hs
  have back : ∀ φ ψ, Hm h w N φ ψ = Hm h w N (s (T.rangeRestrict φ)) ψ := fun φ ψ =>
    ker _ _ _ (congrArg Subtype.val (hs (T.rangeRestrict φ))).symm
  obtain ⟨v, σ, h1, h2⟩ := diag_form (B.comp s s) fun _ _ => sy _ _
  --> v : OrthonormalBasis (Fin (Module.finrank ℝ ↥T.range)) ℝ ↥T.range
  --> σ : Fin (Module.finrank ℝ ↥T.range) → ℝ
  --> h1 : ∀ (i : Fin (Module.finrank ℝ ↥T.range)) (x : ↥T.range), ((B.comp s s) x) (v i) = σ i * inner ℝ x (v i)
  --> h2 : ∀ (x y : ↥T.range), ((B.comp s s) x) y = ∑ i, σ i * inner ℝ x (v i) * inner ℝ y (v i)
  have hb : ∀ i, b ≤ σ i := fun i => k (s (v i)) _ (by rw [hT, hs, v.inner_eq_one]) fun φ => by
    --> i : Fin (Module.finrank ℝ ↥T.range);  φ : Fk (Option κ)
    --> ⊢ Hm h w N φ (s (v i)) = σ i * av (N + 2) fun n => φ n * s (v i) n
    rw [hT, hs, back]; /-> ⊢ Hm h w N (s (T.rangeRestrict φ)) (s (v i)) = σ i * inner ℝ (T.rangeRestrict φ) (v i) -/ exact h1 _ _
  rw [back, sy, back, hT, ← v.sum_inner_mul_inner, mul_sum]
  --> ⊢ ∑ i, b * (inner ℝ (T.rangeRestrict ψ) (v i) * inner ℝ (v i) (T.rangeRestrict ψ)) ≤ Hm h w N (s (T.rangeRestrict ψ)) (s (T.rangeRestrict ψ))
  refine le_trans (sum_le_sum fun i _ => ?_) (h2 _ _).ge
  --> i : Fin (Module.finrank ℝ ↥T.range);  x✝ : i ∈ univ
  --> ⊢ … ≤ σ i * inner ℝ (T.rangeRestrict ψ) (v i) * inner ℝ (T.rangeRestrict ψ) (v i)
  rw [real_inner_comm _ (v i), mul_assoc]
  --> ⊢ b * (inner ℝ (T.rangeRestrict ψ) (v i) * inner ℝ (T.rangeRestrict ψ) (v i)) ≤ σ i * (inner ℝ (T.rangeRestrict ψ) (v i) * inner ℝ (T.rangeRestrict ψ) (v i))
  exact mul_le_mul_of_nonneg_right (hb i) (mul_self_nonneg _)

/-- Bogoliubov's theory gives a lower bound, uniformly in the number of modes. -/
theorem fock_lower {C γ ε : ℝ} (hC : 1 ≤ C) (hγ : 0 < γ) (hε : 0 < ε) :
    ∃ δ > 0, ∀ᶠ N : ℕ in Filter.atTop, ∀ (κ : Type) [Fintype κ] [DecidableEq κ]
    (w : LinearMap.BilinForm ℝ (M2 κ)) (K h : κ → κ → ℝ) (lo : ℝ), PairForm C w K → (∀ a b, h a b = h b a) →
    (∀ x : κ → ℝ, γ * ∑ a, x a ^ 2 ≤ ∑ a, ∑ b, h a b * (x a * x b)) →
    (∀ φ : Fk (Option κ), -(δ * (N + 3) ^ 2) * av (N + 2) (fun n => φ n * φ n) ≤ av N fun n => w (two φ n) (two φ n)) →
    (∀ Γ S : κ → κ → ℝ, (∀ a b, S a b = S b a) → (∀ f g : κ → ℝ, 0 ≤ ∑ a, ∑ b, Γ a b * f a * f b -
      2 * ∑ a, ∑ b, S a b * f a * g b - 2 * ∑ a, ∑ b, S a b * g a * g b + ∑ a, g a ^ 2) →
      lo ≤ ∑ a, ∑ b, h a b * Γ a b - ε * ∑ a, Γ a a - ∑ a, ∑ b, K a b * S a b) →
    ∀ ψ, (lo - ε) * av (N + 3) (fun n => ψ n * ψ n) ≤ Hm h w (N + 1) ψ ψ := by
  have C0 : 0 < C := by linarith
  obtain ⟨s, hs, es⟩ : ∃ s > 0, C / s = ε / 8 := ⟨8 * C / ε, by positivity, by field_simp⟩
  obtain ⟨δ, hδ, eδ⟩ : ∃ δ > 0, (4 * s + C) * δ * C = γ * ε / 2 :=
    ⟨γ * ε / 2 / C / (4 * s + C), by positivity, by field_simp⟩
  refine ⟨δ, hδ, ?_⟩
  filter_upwards [tendsto_natCast_atTop_atTop.eventually_ge_atTop (2 * (C + δ⁻¹) / δ),
    tendsto_natCast_atTop_atTop.eventually_ge_atTop (2 * (1 + C) / ε)] with N N1 N2 κ _ _ w K h lo H hh gap weak bog
  --> N : ℕ;  N1 : 2 * (C + δ⁻¹) / δ ≤ ↑N;  N2 : 2 * (1 + C) / ε ≤ ↑N;  κ : Type
  --> w : LinearMap.BilinForm ℝ (M2 κ);  K h : κ → κ → ℝ;  lo : ℝ;  H : PairForm C w K
  --> hh : ∀ (a b : κ), h a b = h b a
  --> gap : ∀ (x : κ → ℝ), γ * ∑ a, x a ^ 2 ≤ ∑ a, ∑ b, h a b * (x a * x b)
  --> weak : ∀ (φ : Fk (Option κ)), (-(δ * (↑N + 3) ^ 2) * av (N + 2) fun n => φ n * φ n) ≤ av N fun n => (w (two φ n)) (two φ n)
  --> bog : ∀ (Γ S : κ → κ → ℝ), (∀ (a b : κ), S a b = S b a) → (∀ (f g : κ → ℝ), 0 ≤ ∑ a, ∑ b, Γ a b * f a * f b - 2 * ∑ a, ∑ b, S a b * f a * g b - 2 * ∑ a, ∑ b, S a b * g a * g b + ∑ a, g a ^ 2) → lo ≤ ∑ a, ∑ b, h a b * Γ a b - ε * ∑ a, Γ a a - ∑ a, ∑ b, K a b * S a b
  rw [div_le_iff₀ ‹_›] at N1 N2
  --> N1 : 2 * (C + δ⁻¹) ≤ ↑N * δ;  N2 : 2 * (1 + C) ≤ ↑N * ε
  refine eigen_suffices H hh (N + 1) _ fun ψ E hψ eig => ?_
  --> ψ : Fk (Option κ);  E : ℝ;  hψ : (av (N + 1 + 2) fun n => ψ n * ψ n) = 1
  --> eig : ∀ (φ : Fk (Option κ)), Hm h w (N + 1) φ ψ = E * av (N + 1 + 2) fun n => φ n * ψ n  ⊢ lo - ε ≤ E
  have lo0 : lo ≤ 0 := by simpa using bog 0 0 (by simp) fun f g => by simp; /-> f g : κ → ℝ  ⊢ 0 ≤ ∑ a, g a ^ 2 -/ positivity
  rcases le_total 0 E with E0 | E0
  --> E0 : 0 ≤ E
  · linarith
  --> E0 : E ≤ 0
  have n0 := m1_nonneg (N + 1) ψ
  --> n0 : 0 ≤ m1 (N + 1) ψ
  have mo := second_moment H C0.le hγ (inv_pos.2 hδ) N gap weak ψ hψ (by
    --> ⊢ Hm h w (N + 1) (fun n => Np n * ψ n) ψ ≤ 0
    rw [eig]; exact mul_nonpos_of_nonpos_of_nonneg E0 (av_nonneg fun n => by
      --> n : Option κ → ℕ  ⊢ 0 ≤ Np n * ψ n * ψ n
      rw [mul_assoc]; /-> ⊢ 0 ≤ Np n * (ψ n * ψ n) -/ exact mul_nonneg (Np_nonneg n) (mul_self_nonneg _)))
  --> mo : 2 * (↑N + 3) * (γ * m2 (N + 1) ψ) ≤ (δ * (↑N + 3) ^ 2 + 2 * (C + δ⁻¹) * (↑N + 2)) * m1 (N + 1) ψ + 2 * (C / δ⁻¹) * ((↑N + 2) * (↑N + 3))
  have ma := (abs_le.1 (H.main (h := h) C0.le (N + 1) ψ hs)).1
  --> ma : -(4 * (s * m2 (N + 1) ψ + C / s * ((↑(N + 1) + 1) * m1 (N + 1) ψ))) ≤ 2 * (↑(N + 1) + 2) * (Hm h w (N + 1) ψ ψ - ∑ a, ∑ b, h a b * gam (N + 1) ψ a b) - 2 * ∑ a, ∑ c, K a c * alp (N + 1) ψ a c - av (N + 1) fun n => (w (blk true true (two ψ n))) (blk true true (two ψ n))
  have qq := av_mono (N := N + 1) fun n _ => H.below (blk true true (two ψ n))
  --> qq : (av (N + 1) fun n => -C * sq2 (blk true true (two ψ n))) ≤ av (N + 1) fun n => (w (blk true true (two ψ n))) (blk true true (two ψ n))
  rw [av_mul, ← m2] at qq
  --> qq : -C * m2 (N + 1) ψ ≤ av (N + 1) fun n => (w (blk true true (two ψ n))) (blk true true (two ψ n))
  have kb : ∑ a, ∑ b, K a b * gam (N + 1) ψ a b ≤ (1 + C) * m1 (N + 1) ψ := by
    simp only [m1, gam, ← av_mul, ← av_sum]
    --> ⊢ (av (N + 1 + 1) fun n => ∑ a, ∑ a_1, K a a_1 * (ψ (n + one1 (some a)) * ψ (n + one1 (some a_1)))) ≤ av (N + 1 + 1) fun n => (1 + C) * ∑ a, ψ (n + one1 (some a)) * ψ (n + one1 (some a))
    refine av_mono fun n _ => ?_
    --> n : Option κ → ℕ;  x✝ : ∑ i, ↑(n i) = ↑(N + 1 + 1)
    --> ⊢ ∑ a, ∑ a_1, K a a_1 * (ψ (n + one1 (some a)) * ψ (n + one1 (some a_1))) ≤ (1 + C) * ∑ a, ψ (n + one1 (some a)) * ψ (n + one1 (some a))
    let X : M2 κ := fun a c => ψ (n + one1 (a.or c))
    have := H.bound (blk true false X) (blk false true X) (by simp [blk]) 1 one_pos
    --> this : (w (blk true false X)) (blk false true X) ≤ 1 * sq2 (blk true false X) + C / 1 * sq2 (blk false true X)
    rw [H.exch] at this
    --> this : ∑ a, ∑ c, K a c * (X (some a) none * X none (some c)) ≤ …
    simpa [sq2, blk, X, sq, add_mul] using this
  have bo := bog (gam (N + 1) ψ) (fun a b => -(N + 3 : ℝ)⁻¹ * (alp (N + 1) ψ a b + gam (N + 1) ψ a b))
    (fun a b => by simp only [alp, gam, two_symm ψ _ (some a) (some b), mul_comm]) fun f g => by
      --> f g : κ → ℝ
      --> ⊢ 0 ≤ ∑ a, ∑ b, gam (N + 1) ψ a b * f a * f b - 2 * ∑ a, ∑ b, -(↑N + 3)⁻¹ * (alp (N + 1) ψ a b + gam (N + 1) ψ a b) * f a * g b - 2 * ∑ a, ∑ b, -(↑N + 3)⁻¹ * (alp (N + 1) ψ a b + gam (N + 1) ψ a b) * g a * g b + ∑ a, g a ^ 2
      have := uncertainty (N + 1) ψ hψ f g
      --> this : 0 ≤ (↑(N + 1) + 2) * ∑ a, ∑ b, gam (N + 1) ψ a b * f a * f b + 2 * ∑ a, ∑ b, (alp (N + 1) ψ a b + gam (N + 1) ψ a b) * f a * g b + 2 * ∑ a, ∑ b, (alp (N + 1) ψ a b + gam (N + 1) ψ a b) * g a * g b + (↑(N + 1) + 2) * ∑ a, g a ^ 2
      simp only [mul_assoc (-(N + 3 : ℝ)⁻¹), ← mul_sum]
      --> ⊢ 0 ≤ … - 2 * (-(↑N + 3)⁻¹ * ∑ i, ∑ i_1, (alp (N + 1) ψ i i_1 + gam (N + 1) ψ i i_1) * f i * g i_1) - 2 * (-(↑N + 3)⁻¹ * ∑ i, ∑ i_1, (alp (N + 1) ψ i i_1 + gam (N + 1) ψ i i_1) * g i * g i_1) + ∑ a, g a ^ 2
      refine (div_nonneg this (show (0 : ℝ) ≤ N + 3 by positivity)).trans (le_of_eq ?_)
      --> ⊢ ((↑(N + 1) + 2) * … + 2 * ∑ a, ∑ b, (alp (N + 1) ψ a b + gam (N + 1) ψ a b) * f a * g b + 2 * ∑ a, ∑ b, (alp (N + 1) ψ a b + gam (N + 1) ψ a b) * g a * g b + (↑(N + 1) + 2) * ∑ a, g a ^ 2) / (↑N + 3) = ∑ a, ∑ b, gam (N + 1) ψ a b * f a * f b - … - … + ∑ a, g a ^ 2
      generalize ∑ a, ∑ b, (alp (N + 1) ψ a b + gam (N + 1) ψ a b) * g a * g b = x
      --> x : ℝ
      --> ⊢ (… + 2 * x + (↑(N + 1) + 2) * ∑ a, g a ^ 2) / (↑N + 3) = … - 2 * (-(↑N + 3)⁻¹ * x) + ∑ a, g a ^ 2
      generalize ∑ a, ∑ b, (alp (N + 1) ψ a b + gam (N + 1) ψ a b) * f a * g b = y
      --> y : ℝ
      --> ⊢ (… + 2 * y + 2 * x + (↑(N + 1) + 2) * ∑ a, g a ^ 2) / (↑N + 3) = … - 2 * (-(↑N + 3)⁻¹ * y) - 2 * (-(↑N + 3)⁻¹ * x) + ∑ a, g a ^ 2
      push_cast; field_simp; /-> ⊢ (↑N + 1 + 2) * ∑ x, ∑ x_1, gam (N + 1) ψ x x_1 * f x * f x_1 + 2 * y + 2 * x + (↑N + 1 + 2) * ∑ x, g x ^ 2 = (∑ x, ∑ x_1, gam (N + 1) ψ x x_1 * f x * f x_1) * (↑N + 3) - -(2 * y) - -(2 * x) + (∑ x, g x ^ 2) * (↑N + 3) -/ ring
  --> bo : lo ≤ ∑ a, ∑ b, h a b * gam (N + 1) ψ a b - ε * ∑ a, gam (N + 1) ψ a a - ∑ a, ∑ b, K a b * (-(↑N + 3)⁻¹ * (alp (N + 1) ψ a b + gam (N + 1) ψ a b))
  simp only [mul_left_comm (K _ _), ← mul_sum] at bo
  --> bo : lo ≤ … - -(↑N + 3)⁻¹ * ∑ i, ∑ i_1, K i i_1 * (alp (N + 1) ψ i i_1 + gam (N + 1) ψ i i_1)
  simp only [mul_add (K _ _), sum_add_distrib] at bo
  --> bo : lo ≤ … - -(↑N + 3)⁻¹ * (∑ x, ∑ x_1, K x x_1 * alp (N + 1) ψ x x_1 + ∑ x, ∑ x_1, K x x_1 * gam (N + 1) ψ x x_1)
  rw [eig, hψ] at ma
  --> ma : … ≤ 2 * (↑(N + 1) + 2) * (E * 1 - ∑ a, ∑ b, h a b * gam (N + 1) ψ a b) - … - …
  rw [← m1] at bo
  --> bo : lo ≤ ∑ a, ∑ b, h a b * gam (N + 1) ψ a b - ε * m1 (N + 1) ψ - …
  push_cast at ma
  --> ma : -(4 * (s * m2 (N + 1) ψ + C / s * ((↑N + 1 + 1) * m1 (N + 1) ψ))) ≤ 2 * (↑N + 1 + 2) * … - … - …
  obtain ⟨M, hM, eM⟩ : ∃ M > (0 : ℝ), (N : ℝ) = M - 3 := ⟨N + 3, by positivity, by ring⟩
  simp only [eM, sub_add_cancel, es, div_inv_eq_mul] at N1 N2 mo ma bo
  --> N1 : 2 * (C + δ⁻¹) ≤ (M - 3) * δ;  N2 : 2 * (1 + C) ≤ (M - 3) * ε
  --> mo : 2 * M * (γ * m2 (N + 1) ψ) ≤ (δ * M ^ 2 + 2 * (C + δ⁻¹) * (M - 3 + 2)) * m1 (N + 1) ψ + 2 * (C * δ) * ((M - 3 + 2) * M)
  --> ma : -(4 * (s * m2 (N + 1) ψ + ε / 8 * ((M - 3 + 1 + 1) * m1 (N + 1) ψ))) ≤ 2 * (M - 3 + 1 + 2) * … - … - …
  --> bo : lo ≤ … - -M⁻¹ * …
  generalize m1 (N + 1) ψ = n at *
  --> n : ℝ;  n0 : 0 ≤ n;  kb : ∑ a, ∑ b, K a b * gam (N + 1) ψ a b ≤ (1 + C) * n
  --> mo : 2 * M * (γ * m2 (N + 1) ψ) ≤ (δ * M ^ 2 + 2 * (C + δ⁻¹) * (M - 3 + 2)) * n + 2 * (C * δ) * ((M - 3 + 2) * M)
  --> ma : -(4 * (s * m2 (N + 1) ψ + ε / 8 * ((M - 3 + 1 + 1) * n))) ≤ …
  --> bo : lo ≤ ∑ a, ∑ b, h a b * gam (N + 1) ψ a b - ε * n - …
  generalize m2 (N + 1) ψ = m at *
  --> m : ℝ;  qq : -C * m ≤ av (N + 1) fun n => (w (blk true true (two ψ n))) (blk true true (two ψ n))
  --> mo : 2 * M * (γ * m) ≤ (δ * M ^ 2 + 2 * (C + δ⁻¹) * (M - 3 + 2)) * n + 2 * (C * δ) * ((M - 3 + 2) * M)
  --> ma : -(4 * (s * m + ε / 8 * ((M - 3 + 1 + 1) * n))) ≤ …
  generalize ∑ a, ∑ b, K a b * gam (N + 1) ψ a b = kg at *
  --> kg : ℝ;  kb : kg ≤ (1 + C) * n
  --> bo : lo ≤ ∑ a, ∑ b, h a b * gam (N + 1) ψ a b - ε * n - -M⁻¹ * (∑ x, ∑ x_1, K x x_1 * alp (N + 1) ψ x x_1 + kg)
  generalize ∑ a, ∑ b, K a b * alp (N + 1) ψ a b = ka at *
  --> ka : ℝ;  ma : … ≤ … - 2 * ka - …
  --> bo : lo ≤ ∑ a, ∑ b, h a b * gam (N + 1) ψ a b - ε * n - -M⁻¹ * (ka + kg)
  generalize ∑ a, ∑ b, h a b * gam (N + 1) ψ a b = hg at *
  --> hg : ℝ;  ma : … ≤ 2 * (M - 3 + 1 + 2) * (E * 1 - hg) - 2 * ka - …
  --> bo : lo ≤ hg - ε * n - -M⁻¹ * (ka + kg)
  have i1 : γ * m ≤ δ * C * M * (n + 1) := by
    apply le_of_mul_le_mul_left _ (show 0 < 2 * M by positivity)
    --> ⊢ 2 * M * (γ * m) ≤ 2 * M * (δ * C * M * (n + 1))
    have t1 : 2 * (C + δ⁻¹) * (M - 3 + 2) ≤ M * δ * M := by
      nlinarith only [N1, hδ, hM, inv_pos.2 hδ, C0]
    have t2 := mul_le_mul_of_nonneg_right t1 n0
    --> t2 : 2 * (C + δ⁻¹) * (M - 3 + 2) * n ≤ M * δ * M * n
    have t3 := mul_le_mul_of_nonneg_right hC (show 0 ≤ δ * M ^ 2 * n by positivity)
    --> t3 : 1 * (δ * M ^ 2 * n) ≤ C * (δ * M ^ 2 * n)
    have t4 : 0 ≤ C * δ * M := by positivity
    linarith only [mo, t2, t3, t4]
  have i2 : (4 * s + C) * m ≤ ε / 2 * M * (n + 1) := by
    apply le_of_mul_le_mul_left _ hγ
    --> ⊢ γ * ((4 * s + C) * m) ≤ γ * (ε / 2 * M * (n + 1))
    linear_combination (4 * s + C) * i1 + M * (n + 1) * eδ
  have i3 : M * lo ≤ M * hg - M * ε * n + (ka + kg) :=
    (mul_le_mul_of_nonneg_left bo hM.le).trans (le_of_eq (by field_simp; /-> ⊢ M * (hg - ε * n) - -(ka + kg) = M * (hg - ε * n) + (ka + kg) -/ ring))
  apply le_of_mul_le_mul_left _ hM
  --> ⊢ M * (lo - ε) ≤ M * E
  linarith only [ma, qq, i2, i3, kb, mul_le_mul_of_nonneg_right N2 n0, mul_nonneg hε.le n0, mul_pos hε hM]

/-- One squeezed mode. -/
def sqz (τ : ℝ) : ℕ → ℝ
  | 0 => 1
  | 1 => 0
  | k + 2 => τ * (k + 1) * sqz τ k

lemma sqz_parity (τ : ℝ) (k : ℕ) : sqz τ k * sqz τ (k + 1) = 0 := by
  induction k with
  --> ⊢ sqz τ 0 * sqz τ (0 + 1) = 0
  | zero => simp [sqz]
  --> ih : sqz τ k * sqz τ (k + 1) = 0  ⊢ sqz τ (k + 1) * sqz τ (k + 1 + 1) = 0
  | succ k ih => rw [sqz]; /-> ⊢ sqz τ (k + 1) * (τ * (↑k + 1) * sqz τ k) = 0 -/ linear_combination τ * (k + 1) * ih

lemma exists_paired (τ : Option κ → ℝ) (h1 : τ none = 1) {M : ℕ} (hM : Even M) :
    ∃ ψ : Fk (Option κ), av M (fun n => ψ n * ψ n) = 1 ∧ (∀ n i, ψ (n + one1 i + one1 i) = τ i * (n i + 1) * ψ n) ∧
      (∀ n i, n i = 1 → ψ n = 0) ∧ ∀ n n' i, n' i = n i + 1 → ψ n' * ψ n = 0 := by
  let φ : Fk (Option κ) := fun n => ∏ i, sqz (τ i) (n i)
  have pos : 0 < av M fun n => φ n * φ n := by
    refine div_pos (sum_pos' (fun _ _ => mul_self_nonneg _) ⟨fun _ => none, mem_univ _, ?_⟩) (by positivity)
    --> ⊢ 0 < (fun n => φ n * φ n) (occ fun x => none)
    obtain ⟨k, rfl⟩ := hM
    --> k : ℕ
    have : 0 < sqz 1 (k + k) := by
      induction k with
      --> ⊢ 0 < sqz 1 (0 + 0)
      | zero => simp [sqz]
      --> ih : 0 < sqz 1 (k + k)  ⊢ 0 < sqz 1 (k + 1 + (k + 1))
      | succ k ih => rw [show k + 1 + (k + 1) = k + k + 2 by ring, sqz]; /-> ⊢ 0 < 1 * (↑(k + k) + 1) * sqz 1 (k + k) -/ positivity
    simpa [φ, occ, one1_apply, h1, sqz] using this.ne'
  refine ⟨fun n => (√(av M fun n => φ n * φ n))⁻¹ * φ n, ?_, fun n i => ?_,
    fun n i e => mul_eq_zero_of_right _ (prod_eq_zero (mem_univ i) (by simp [e, sqz])), fun n n' i e => ?_⟩
  --> ⊢ (av M fun n => (fun n => (√(av M fun n => φ n * φ n))⁻¹ * φ n) n * (fun n => (√(av M fun n => φ n * φ n))⁻¹ * φ n) n) = 1
  · simp only [mul_mul_mul_comm _ (φ _) _ (φ _), av_mul, ← mul_inv, Real.mul_self_sqrt pos.le, inv_mul_cancel₀ pos.ne']
  --> n : Option κ → ℕ;  i : Option κ
  --> ⊢ (fun n => (√(av M fun n => φ n * φ n))⁻¹ * φ n) (n + one1 i + one1 i) = τ i * (↑(n i) + 1) * (fun n => (√(av M fun n => φ n * φ n))⁻¹ * φ n) n
  · have : φ (n + one1 i + one1 i) = τ i * (n i + 1) * φ n := by
      simp only [φ, ← mul_prod_erase univ _ (mem_univ i), ← mul_assoc]
      --> ⊢ sqz (τ i) ((n + one1 i + one1 i) i) * ∏ i_1 ∈ univ.erase i, sqz (τ i_1) ((n + one1 i + one1 i) i_1) = τ i * (↑(n i) + 1) * sqz (τ i) (n i) * ∏ i ∈ univ.erase i, sqz (τ i) (n i)
      congr 1
      --> ⊢ sqz (τ i) ((n + one1 i + one1 i) i) = τ i * (↑(n i) + 1) * sqz (τ i) (n i)
      · simp [one1_apply, sqz]
      --> ⊢ ∏ i_1 ∈ univ.erase i, sqz (τ i_1) ((n + one1 i + one1 i) i_1) = ∏ i ∈ univ.erase i, sqz (τ i) (n i)
      · exact prod_congr rfl fun j hj => by simp [one1_apply, ne_of_mem_erase hj]
    simp only [this]; /-> ⊢ (√(av M fun n => φ n * φ n))⁻¹ * (τ i * (↑(n i) + 1) * φ n) = τ i * (↑(n i) + 1) * ((√(av M fun n => φ n * φ n))⁻¹ * φ n) -/ ring
  --> n n' : Option κ → ℕ;  i : Option κ;  e : n' i = n i + 1
  --> ⊢ (fun n => (√(av M fun n => φ n * φ n))⁻¹ * φ n) n' * (fun n => (√(av M fun n => φ n * φ n))⁻¹ * φ n) n = 0
  · rw [mul_mul_mul_comm, show φ n' * φ n = 0 from ?_, mul_zero]
    --> ⊢ φ n' * φ n = 0
    rw [← prod_mul_distrib]
    --> ⊢ ∏ x, sqz (τ x) (n' x) * sqz (τ x) (n x) = 0
    exact prod_eq_zero (mem_univ i) (by rw [e, mul_comm, sqz_parity])

lemma cubic_bound {θ d : ℝ} (h0 : 0 ≤ θ) (h1 : θ < 1) (hd : 0 ≤ d) :
    ∃ B > 0, ∀ x ≥ 0, (1 - θ) / 2 * (x ^ 3 - B / 2) ≤ x * (x - 1) ^ 2 - θ * ((x + d) * (x + 1) ^ 2) := by
  obtain ⟨c, hc, ec⟩ : ∃ c > 0, (1 - θ) / 2 = c := ⟨_, by linarith, rfl⟩
  obtain ⟨R, hR, eR⟩ : ∃ R > 0, c * R = 4 + 2 * d := ⟨(4 + 2 * d) / c, by positivity, by field_simp⟩
  refine ⟨2 * (R ^ 3 + R), by positivity, fun x hx => ?_⟩
  --> x : ℝ;  hx : x ≥ 0
  --> ⊢ (1 - θ) / 2 * (x ^ 3 - 2 * (R ^ 3 + R) / 2) ≤ x * (x - 1) ^ 2 - θ * ((x + d) * (x + 1) ^ 2)
  have a1 : R * x ^ 2 ≤ x ^ 3 + R ^ 3 := by
    nlinarith [mul_nonneg (add_nonneg hx hR.le) (sq_nonneg (x - R)), mul_nonneg hx (sq_nonneg R)]
  have a2 : θ * (2 * x ^ 2 + x + d * (x + 1) ^ 2) ≤ 1 * (2 * x ^ 2 + x + d * (x + 1) ^ 2) := by gcongr
  have a3 : 0 ≤ d * (x - 1) ^ 2 := by positivity
  rw [ec]
  --> ⊢ c * (x ^ 3 - 2 * (R ^ 3 + R) / 2) ≤ x * (x - 1) ^ 2 - θ * ((x + d) * (x + 1) ^ 2)
  linear_combination c * a1 + a2 + a3 - (x ^ 2 + 1) * eR - 2 * x ^ 3 * ec

/-- A condensate of pairs reaches Bogoliubov's energy. -/
theorem fock_upper {C θ ε : ℝ} (d : ℕ) (hC : 0 < C) (h0 : 0 ≤ θ) (h1 : θ < 1) (hε : 0 < ε) :
    ∀ᶠ N : ℕ in Filter.atTop, Even N → ∀ (κ : Type) [Fintype κ] [DecidableEq κ]
    (w : LinearMap.BilinForm ℝ (M2 κ)) (K h : κ → κ → ℝ) (τ e : κ → ℝ), Fintype.card κ ≤ d → PairForm C w K →
    (∀ X, w X X ≤ C * sq2 X) → (∀ a, τ a ^ 2 ≤ θ ∧ h a a ≤ C ∧ 0 ≤ K a a ∧ -C ≤ e a ∧
      e a * (1 - τ a ^ 2) = h a a * τ a ^ 2 + K a a * (τ a + τ a ^ 2)) →
    ∃ ψ, av (N + 2) (fun n => ψ n * ψ n) = 1 ∧ Hm h w N ψ ψ ≤ ∑ a, e a + ε := by
  obtain ⟨B, hB, cub⟩ := cubic_bound h0 h1 (Nat.cast_nonneg d)
  --> B : ℝ;  hB : B > 0
  --> cub : ∀ x ≥ 0, (1 - θ) / 2 * (x ^ 3 - B / 2) ≤ x * (x - 1) ^ 2 - θ * ((x + ↑d) * (x + 1) ^ 2)
  obtain ⟨s, hs, es⟩ : ∃ s > 0, C / s * B = ε / 4 := ⟨4 * C * B / ε, by positivity, by field_simp⟩
  filter_upwards [tendsto_natCast_atTop_atTop.eventually_ge_atTop ((4 * s + C + 6 * C * d) * B / ε)]
    with N N1 ev κ _ _ w K h τ e hd H up hτ
  --> N : ℕ;  N1 : (4 * s + C + 6 * C * ↑d) * B / ε ≤ ↑N;  ev : Even N;  κ : Type
  --> w : LinearMap.BilinForm ℝ (M2 κ);  K h : κ → κ → ℝ;  τ e : κ → ℝ;  hd : Fintype.card κ ≤ d
  --> H : PairForm C w K;  up : ∀ (X : M2 κ), (w X) X ≤ C * sq2 X
  --> hτ : ∀ (a : κ), τ a ^ 2 ≤ θ ∧ h a a ≤ C ∧ 0 ≤ K a a ∧ -C ≤ e a ∧ e a * (1 - τ a ^ 2) = h a a * τ a ^ 2 + K a a * (τ a + τ a ^ 2)
  rw [div_le_iff₀ hε] at N1
  --> N1 : (4 * s + C + 6 * C * ↑d) * B ≤ ↑N * ε
  replace hd : (Fintype.card κ : ℝ) ≤ d := by exact_mod_cast hd
  obtain ⟨ψ, hψ, rel, odd, par⟩ := exists_paired (fun i : Option κ => i.elim 1 τ) rfl (ev.add even_two)
  --> ψ : Fk (Option κ);  hψ : (av (N + 2) fun n => ψ n * ψ n) = 1
  --> rel : ∀ (n : Option κ → ℕ) (i : Option κ), ψ (n + one1 i + one1 i) = i.elim 1 τ * (↑(n i) + 1) * ψ n
  --> odd : ∀ (n : Option κ → ℕ) (i : Option κ), n i = 1 → ψ n = 0
  --> par : ∀ (n n' : Option κ → ℕ) (i : Option κ), n' i = n i + 1 → ψ n' * ψ n = 0
  refine ⟨ψ, hψ, ?_⟩
  --> ⊢ Hm h w N ψ ψ ≤ ∑ a, e a + ε
  have step : ∀ i (F : Fk (Option κ)), av (N + 2) (fun n => n i * (F n * (ψ n * ψ n))) =
      av N fun n => (i.elim 1 τ) ^ 2 * (n i + 1) * F (n + one1 i + one1 i) * (ψ n * ψ n) := fun i F => by
    --> i : Option κ;  F : Fk (Option κ)
    --> ⊢ (av (N + 2) fun n => ↑(n i) * (F n * (ψ n * ψ n))) = av N fun n => i.elim 1 τ ^ 2 * (↑(n i) + 1) * F (n + one1 i + one1 i) * (ψ n * ψ n)
    rw [av_num]
    --> ⊢ (av (N + 1) fun n => F (n + one1 i) * (ψ (n + one1 i) * ψ (n + one1 i))) = …
    trans av (N + 1) fun n => n i * (F (n + one1 i) * (ψ (n + one1 i) * ψ (n + one1 i)) / n i)
    --> ⊢ … = av (N + 1) fun n => ↑(n i) * (F (n + one1 i) * (ψ (n + one1 i) * ψ (n + one1 i)) / ↑(n i))
    · refine av_congr fun n _ => ?_
      --> n : Option κ → ℕ;  x✝ : ∑ i, ↑(n i) = ↑(N + 1)
      --> ⊢ F (n + one1 i) * (ψ (n + one1 i) * ψ (n + one1 i)) = ↑(n i) * (F (n + one1 i) * (ψ (n + one1 i) * ψ (n + one1 i)) / ↑(n i))
      by_cases hn : n i = 0
      --> hn : n i = 0
      · simp [odd (n + one1 i) i (by simp [hn, one1_apply])]
      --> hn : ¬n i = 0
      · field_simp
    --> ⊢ (av (N + 1) fun n => ↑(n i) * (… / ↑(n i))) = …
    · rw [av_num]; refine av_congr fun n _ => ?_
      --> n : Option κ → ℕ;  x✝ : ∑ i, ↑(n i) = ↑N
      --> ⊢ F (n + one1 i + one1 i) * (ψ (n + one1 i + one1 i) * ψ (n + one1 i + one1 i)) / ↑((n + one1 i) i) = …
      simp [rel, one1_apply]; /-> ⊢ F (n + one1 i + one1 i) * (i.elim 1 τ * (↑(n i) + 1) * ψ n * (i.elim 1 τ * (↑(n i) + 1) * ψ n)) / (↑(n i) + 1) = … -/ field_simp
  have r1 : ∀ a (f : ℝ → ℝ), av (N + 2) (fun n => n (some a) * ((n none + 1) * f (Np n - 1) * (ψ n * ψ n))) =
      τ a ^ 2 * av (N + 2) fun n => n none * ((n (some a) + 1) * f (Np n + 1) * (ψ n * ψ n)) := fun a f => by
    --> a : κ;  f : ℝ → ℝ
    --> ⊢ (av (N + 2) fun n => ↑(n (some a)) * ((↑(n none) + 1) * f (Np n - 1) * (ψ n * ψ n))) = τ a ^ 2 * av (N + 2) fun n => ↑(n none) * ((↑(n (some a)) + 1) * f (Np n + 1) * (ψ n * ψ n))
    rw [step, step, ← av_mul]; refine av_congr fun n _ => ?_
    --> n : Option κ → ℕ;  x✝ : ∑ i, ↑(n i) = ↑N
    --> ⊢ (some a).elim 1 τ ^ 2 * (↑(n (some a)) + 1) * ((↑((n + one1 (some a) + one1 (some a)) none) + 1) * f (Np (n + one1 (some a) + one1 (some a)) - 1)) * (ψ n * ψ n) = τ a ^ 2 * (none.elim 1 τ ^ 2 * (↑(n none) + 1) * ((↑((n + one1 none + one1 none) (some a)) + 1) * f (Np (n + one1 none + one1 none) + 1)) * (ψ n * ψ n))
    simp [one1_apply]; /-> ⊢ τ a ^ 2 * (↑(n (some a)) + 1) * ((↑(n none) + 1) * f (Np n + 1)) * (ψ n * ψ n) = τ a ^ 2 * ((↑(n none) + 1) * ((↑(n (some a)) + 1) * f (Np n + 1)) * (ψ n * ψ n)) -/ ring
  have mom : av (N + 2) (fun n => Np n * (Np n * (ψ n * ψ n))) ≤ B := by
    have k : ∑ a, av (N + 2) (fun n => n (some a) * ((n none + 1) * (Np n - 1) ^ 2 * (ψ n * ψ n))) ≤
        ∑ a, θ * av (N + 2) fun n => n none * ((n (some a) + 1) * (Np n + 1) ^ 2 * (ψ n * ψ n)) :=
      sum_le_sum fun a _ => (r1 a (· ^ 2)).le.trans (mul_le_mul_of_nonneg_right (hτ a).1
        (av_nonneg fun n => by have := mul_self_nonneg (ψ n); /-> a : κ;  x✝ : a ∈ univ;  n : Option κ → ℕ;  this : 0 ≤ ψ n * ψ n  ⊢ 0 ≤ ↑(n none) * ((↑(n (some a)) + 1) * (Np n + 1) ^ 2 * (ψ n * ψ n)) -/ positivity))
    rw [← sub_nonpos, ← mul_sum, ← av_sum, ← av_sum, ← av_mul, ← av_sub] at k
    --> k : (av (N + 2) fun n => ∑ a, … - θ * ∑ a, …) ≤ 0
    have : av (N + 2) (fun n => (1 - θ) / 2 * (N + 2) * (Np n * (Np n * (ψ n * ψ n)) - B * (ψ n * ψ n))) ≤ 0 := by
      refine le_trans (av_mono fun n hn => ?_) k
      --> n : Option κ → ℕ;  hn : ∑ i, ↑(n i) = ↑(N + 2)
      --> ⊢ … ≤ ∑ a, ↑(n (some a)) * ((↑(n none) + 1) * (Np n - 1) ^ 2 * (ψ n * ψ n)) - θ * ∑ a, ↑(n none) * ((↑(n (some a)) + 1) * (Np n + 1) ^ 2 * (ψ n * ψ n))
      simp only [← mul_sum, ← sum_mul, sum_add_distrib, sum_const, card_univ, nsmul_eq_mul, mul_one]
      --> ⊢ … ≤ (∑ i, ↑(n (some i))) * … - θ * (↑(n none) * ((∑ i, ↑(n (some i)) + ↑(Fintype.card κ)) * (Np n + 1) ^ 2 * (ψ n * ψ n)))
      rw [Fintype.sum_option] at hn; push_cast at hn
      --> hn : ↑(n none) + ∑ i, ↑(n (some i)) = ↑N + 2
      rw [← hn, ← Np]
      --> ⊢ (1 - θ) / 2 * (↑(n none) + Np n) * … ≤ Np n * … - θ * (↑(n none) * ((Np n + ↑(Fintype.card κ)) * (Np n + 1) ^ 2 * (ψ n * ψ n)))
      have x0 := Np_nonneg n
      --> x0 : 0 ≤ Np n
      have x1 : 0 ≤ Np n ^ 2 * (Np n - 1) := by
        rw [Np, ← Nat.cast_sum]; cases ∑ a, n (some a) <;> simp; /-> ⊢ 0 ≤ (↑n✝ + 1) ^ 2 * ↑n✝ -/ positivity
      have t1 := mul_le_mul_of_nonneg_left (cub _ x0) (show (0 : ℝ) ≤ n none + 1 by positivity)
      --> t1 : (↑(n none) + 1) * ((1 - θ) / 2 * (Np n ^ 3 - B / 2)) ≤ (↑(n none) + 1) * (Np n * (Np n - 1) ^ 2 - θ * ((Np n + ↑d) * (Np n + 1) ^ 2))
      have t2 : θ * (n none * ((Np n + Fintype.card κ) * (Np n + 1) ^ 2)) ≤ θ * ((n none + 1) * ((Np n + d) * (Np n + 1) ^ 2)) := by
        gcongr; /-> ⊢ ↑(n none) ≤ ↑(n none) + 1 -/ simp
      have c0 : 0 ≤ 1 - θ := by linarith
      have c1 : 0 ≤ n none + 2 * Np n - 1 := by rw [← Np] at hn; /-> hn : ↑(n none) + Np n = ↑N + 2 -/ linarith [Nat.cast_nonneg (α := ℝ) N]
      have t3 : 0 ≤ (1 - θ) / 2 * (n none * (Np n ^ 2 * (Np n - 1)) + B / 2 * (n none + 2 * Np n - 1)) := by positivity
      linear_combination ψ n ^ 2 * (t1 + t2 + t3)
    rw [av_mul, av_sub, av_mul, hψ] at this
    --> this : (1 - θ) / 2 * (↑N + 2) * ((av (N + 2) fun n => Np n * (Np n * (ψ n * ψ n))) - B * 1) ≤ 0
    linarith [nonpos_of_mul_nonpos_right this (mul_pos (by linarith) (by positivity))]
  have mB : m2 N ψ + m1 N ψ ≤ B := by
    refine le_trans (le_of_eq ?_) mom
    --> ⊢ m2 N ψ + m1 N ψ = av (N + 2) fun n => Np n * (Np n * (ψ n * ψ n))
    simp [av_Np, add_mul, av_add, sum_add_distrib, m1, m2, gam, sq2, blk, av_sum, two, sq]
    --> ⊢ (∑ x, ∑ a, av N fun n => ψ (n + one1 (some x) + one1 (some a)) * ψ (n + one1 (some x) + one1 (some a))) = ∑ x, ∑ a, av N fun n => ψ (n + one1 (some a) + one1 (some x)) * ψ (n + one1 (some a) + one1 (some x))
    exact sum_comm
  have n0 := m1_nonneg N ψ
  --> n0 : 0 ≤ m1 N ψ
  have m0 := m2_nonneg N ψ
  --> m0 : 0 ≤ m2 N ψ
  have g0 : ∀ a b, b ≠ a → gam N ψ a b = 0 := fun a b hab =>
    (av_congr fun n _ => par _ _ (some a) (by simp [one1_apply, hab.symm])).trans (av_zero _)
  have a0 : ∀ a b, b ≠ a → alp N ψ a b = 0 := fun a b hab =>
    (av_congr fun n _ => by
      --> a b : κ;  hab : b ≠ a;  n : Option κ → ℕ;  x✝ : ∑ i, ↑(n i) = ↑N
      --> ⊢ two ψ n (some a) (some b) * two ψ n none none + two ψ n (some a) none * two ψ n (some b) none = 0
      unfold two
      --> ⊢ ψ (n + one1 (some a) + one1 (some b)) * ψ (n + one1 none + one1 none) + ψ (n + one1 (some a) + one1 none) * ψ (n + one1 (some b) + one1 none) = 0
      rw [par _ _ (some a) (by simp [one1_apply, hab.symm]), par _ _ (some a) (by simp [one1_apply, hab.symm]), add_zero]).trans (av_zero _)
  have each : ∀ a, (N + 2) * (h a a * gam N ψ a a) + K a a * alp N ψ a a ≤ (N + 2) * e a + 3 * C * B := fun a => by
    --> a : κ  ⊢ (↑N + 2) * (h a a * gam N ψ a a) + K a a * alp N ψ a a ≤ (↑N + 2) * e a + 3 * C * B
    obtain ⟨-, hh, hK, he, ee⟩ := hτ a
    --> hh : h a a ≤ C;  hK : 0 ≤ K a a;  he : -C ≤ e a
    --> ee : e a * (1 - τ a ^ 2) = h a a * τ a ^ 2 + K a a * (τ a + τ a ^ 2)
    obtain ⟨t, et⟩ : ∃ t, av N (fun n => (n none + 1) * (n (some a) + 1) * (ψ n * ψ n)) = t := ⟨_, rfl⟩
    obtain ⟨p, ep⟩ : ∃ p, av (N + 2) (fun n => n none * (n (some a) * (ψ n * ψ n))) = p := ⟨_, rfl⟩
    have ep' : av N (fun n => two ψ n (some a) none * two ψ n (some a) none) = p := by
      rw [← ep, av_num]; /-> ⊢ … = av (N + 1) fun n => ↑((n + one1 none) (some a)) * (ψ (n + one1 none) * ψ (n + one1 none)) -/ simp [one1_apply, av_num, two]
    have eg : ∀ a, gam N ψ a a = av (N + 2) fun n => n (some a) * (ψ n * ψ n) := fun a => by rw [av_num]; rfl
    have q1 : alp N ψ a a = τ a * t + p := by
      rw [alp, av_add, ep', ← et, ← av_mul]; congr 1; /-> ⊢ (av N fun n => two ψ n (some a) (some a) * two ψ n none none) = av N fun n => τ a * ((↑(n none) + 1) * (↑(n (some a)) + 1) * (ψ n * ψ n)) -/ exact av_congr fun n _ => by simp [two, rel]; /-> n : Option κ → ℕ;  x✝ : ∑ i, ↑(n i) = ↑N  ⊢ τ a * (↑(n (some a)) + 1) * ψ n * ((↑(n none) + 1) * ψ n) = … -/ ring
    have q2 : gam N ψ a a + p = τ a ^ 2 * t := by
      rw [eg, ← ep, ← av_add, ← et, ← av_mul]
      --> ⊢ (av (N + 2) fun n => ↑(n (some a)) * (ψ n * ψ n) + ↑(n none) * (↑(n (some a)) * (ψ n * ψ n))) = av N fun n => τ a ^ 2 * ((↑(n none) + 1) * (↑(n (some a)) + 1) * (ψ n * ψ n))
      refine Eq.trans (av_congr fun n _ => ?_) ((step (some a) fun n => n none + 1).trans (av_congr fun n _ => ?_))
      --> n : Option κ → ℕ;  x✝ : ∑ i, ↑(n i) = ↑(N + 2)  ⊢ … = ↑(n (some a)) * ((↑(n none) + 1) * (ψ n * ψ n))
      · ring
      --> n : Option κ → ℕ;  x✝ : ∑ i, ↑(n i) = ↑N
      --> ⊢ (some a).elim 1 τ ^ 2 * (↑(n (some a)) + 1) * (↑((n + one1 (some a) + one1 (some a)) none) + 1) * (ψ n * ψ n) = …
      · simp [one1_apply, -mul_eq_mul_right_iff]; /-> ⊢ τ a ^ 2 * (↑(n (some a)) + 1) * (↑(n none) + 1) * (ψ n * ψ n) = … -/ ring
    have q3 : N + 2 - m1 N ψ + p = t := by
      rw [← mul_one (N + 2 : ℝ), ← hψ]
      --> ⊢ ((↑N + 2) * av (N + 2) fun n => ψ n * ψ n) - m1 N ψ + p = t
      simp only [m1, eg, ← av_sum]
      --> ⊢ (((↑N + 2) * av (N + 2) fun n => ψ n * ψ n) - av (N + 2) fun n => ∑ a, ↑(n (some a)) * (ψ n * ψ n)) + p = t
      rw [← av_mul, ← av_sub, ← ep, ← av_add, ← et]
      --> ⊢ (av (N + 2) fun n => (↑N + 2) * (ψ n * ψ n) - ∑ a, ↑(n (some a)) * (ψ n * ψ n) + ↑(n none) * (↑(n (some a)) * (ψ n * ψ n))) = av N fun n => (↑(n none) + 1) * (↑(n (some a)) + 1) * (ψ n * ψ n)
      refine Eq.trans (av_congr fun n hn => ?_) ((step none fun n => n (some a) + 1).trans (av_congr fun n _ => ?_))
      --> n : Option κ → ℕ;  hn : ∑ i, ↑(n i) = ↑(N + 2)  ⊢ … = ↑(n none) * ((↑(n (some a)) + 1) * (ψ n * ψ n))
      · rw [Fintype.sum_option] at hn; push_cast at hn; rw [← hn, ← sum_mul]; /-> hn : ↑(n none) + ∑ i, ↑(n (some i)) = ↑N + 2  ⊢ (↑(n none) + ∑ i, ↑(n (some i))) * (ψ n * ψ n) - (∑ i, ↑(n (some i))) * (ψ n * ψ n) + … = … -/ ring
      --> n : Option κ → ℕ;  x✝ : ∑ i, ↑(n i) = ↑N
      --> ⊢ none.elim 1 τ ^ 2 * (↑(n none) + 1) * (↑((n + one1 none + one1 none) (some a)) + 1) * (ψ n * ψ n) = …
      · simp [one1_apply]
    obtain ⟨m, mn, mm, q4⟩ : ∃ m, 0 ≤ m ∧ m ≤ m2 N ψ ∧ (N + 1) * gam N ψ a a = p + m := by
      refine ⟨av N fun n => ∑ c, two ψ n (some a) (some c) ^ 2, av_nonneg fun _ => by positivity, av_mono fun n _ => ?_, ?_⟩
      --> n : Option κ → ℕ;  x✝ : ∑ i, ↑(n i) = ↑N
      --> ⊢ ∑ c, two ψ n (some a) (some c) ^ 2 ≤ sq2 (blk true true (two ψ n))
      · simpa [sq2, blk] using single_le_sum (f := fun a => ∑ c, two ψ n (some a) (some c) ^ 2) (fun _ _ => by positivity) (mem_univ a)
      --> ⊢ (↑N + 1) * gam N ψ a a = p + av N fun n => ∑ c, two ψ n (some a) (some c) ^ 2
      · rw [gam, ← av_succ, Fintype.sum_option, ← ep', av_sum]; simp only [two_symm ψ _ (some a), sq]; /-> ⊢ ((av N fun n => ψ (n + one1 none + one1 (some a)) * ψ (n + one1 none + one1 (some a))) + ∑ i, av N fun n => ψ (n + one1 (some i) + one1 (some a)) * ψ (n + one1 (some i) + one1 (some a))) = (av N fun n => two ψ n none (some a) * two ψ n none (some a)) + ∑ x, av N fun n => two ψ n (some x) (some a) * two ψ n (some x) (some a) -/ rfl
    have gm : gam N ψ a a ≤ m1 N ψ := single_le_sum (f := fun a => gam N ψ a a) (fun _ _ => gam_nonneg _ _ _) (mem_univ a)
    have gn := gam_nonneg N ψ a
    --> gn : 0 ≤ gam N ψ a a
    have t1 : h a a * m ≤ C * B := mul_le_mul hh (by linarith) mn hC.le
    have t2 : -e a * (m1 N ψ + gam N ψ a a) ≤ C * (2 * B) := mul_le_mul (by linarith) (by linarith) (by linarith) hC.le
    have t3 := mul_nonneg hK gn
    --> t3 : 0 ≤ K a a * gam N ψ a a
    linear_combination t1 + t2 + t3 + K a a * q1 + (h a a + K a a + e a) * q2 + h a a * q4 - t * ee - e a * q3
  have tot := sum_le_sum (s := univ) fun a _ => each a
  --> tot : ∑ i, ((↑N + 2) * (h i i * gam N ψ i i) + K i i * alp N ψ i i) ≤ ∑ i, ((↑N + 2) * e i + 3 * C * B)
  simp only [sum_add_distrib, ← mul_sum, sum_const, card_univ, nsmul_eq_mul] at tot
  --> tot : (↑N + 2) * ∑ i, h i i * gam N ψ i i + ∑ x, K x x * alp N ψ x x ≤ (↑N + 2) * ∑ i, e i + 3 * C * (↑(Fintype.card κ) * B)
  have ma := (abs_le.1 (H.main (h := h) hC.le N ψ hs)).2
  --> ma : (2 * (↑N + 2) * (Hm h w N ψ ψ - ∑ a, ∑ b, h a b * gam N ψ a b) - 2 * ∑ a, ∑ c, K a c * alp N ψ a c - av N fun n => (w (blk true true (two ψ n))) (blk true true (two ψ n))) ≤ 4 * (s * m2 N ψ + C / s * ((↑N + 1) * m1 N ψ))
  rw [sum_congr rfl fun a _ => Fintype.sum_eq_single a fun b hb => show h a b * gam N ψ a b = 0 by rw [g0 a b hb, mul_zero],
    sum_congr rfl fun a _ => Fintype.sum_eq_single a fun b hb => show K a b * alp N ψ a b = 0 by rw [a0 a b hb, mul_zero]] at ma
  --> ma : (2 * (↑N + 2) * (Hm h w N ψ ψ - ∑ a, h a a * gam N ψ a a) - 2 * ∑ a, K a a * alp N ψ a a - …) ≤ …
  have qq := av_mono (N := N) fun n _ => up (blk true true (two ψ n))
  --> qq : (av N fun n => (w (blk true true (two ψ n))) (blk true true (two ψ n))) ≤ av N fun n => C * sq2 (blk true true (two ψ n))
  rw [av_mul, ← m2] at qq
  --> qq : (av N fun n => (w (blk true true (two ψ n))) (blk true true (two ψ n))) ≤ C * m2 N ψ
  apply le_of_mul_le_mul_left _ (show (0 : ℝ) < 2 * (N + 2) by positivity)
  --> ⊢ 2 * (↑N + 2) * Hm h w N ψ ψ ≤ 2 * (↑N + 2) * (∑ a, e a + ε)
  have t1 : C / s * ((N + 1) * m1 N ψ) ≤ C / s * ((N + 2) * B) := by gcongr <;> linarith
  have t2 : (4 * s + C) * m2 N ψ ≤ (4 * s + C) * B := by gcongr; /-> ⊢ m2 N ψ ≤ B -/ linarith
  linear_combination ma + qq + 2 * tot + 4 * t1 + t2 + N1 + 4 * (N + 2) * es + 6 * C * B * hd + 2 * hε

end

/-! # OneBody -/
section
open MeasureTheory Finset
open scoped RealInnerProductSpace

/-! Coulomb integrals, Hardy's inequality and Onsager's lemma. -/

section
variable {α β : Type*} [MeasurableSpace α] [MeasurableSpace β] {μ : Measure α} {ν : Measure β} {f g : α → ℝ}

/-- Bounded and measurable. -/
def Bdm (f : α → ℝ) : Prop := Measurable f ∧ ∃ C, ∀ x, |f x| ≤ C
lemma Bdm.const (c : ℝ) : Bdm fun _ : α => c := ⟨measurable_const, |c|, fun _ => le_rfl⟩
lemma Bdm.add (h : Bdm f) (k : Bdm g) : Bdm fun x => f x + g x := by
  obtain ⟨h, A, a⟩ := h; obtain ⟨k, B, b⟩ := k
  exact ⟨h.add k, A + B, fun x => (abs_add_le _ _).trans (add_le_add (a x) (b x))⟩
lemma Bdm.mul (h : Bdm f) (k : Bdm g) : Bdm fun x => f x * g x := by
  obtain ⟨h, A, a⟩ := h; obtain ⟨k, B, b⟩ := k
  exact ⟨h.mul k, A * B, fun x => by rw [abs_mul]; exact mul_le_mul (a x) (b x) (abs_nonneg _) ((abs_nonneg _).trans (a x))⟩
lemma Bdm.cmul (h : Bdm f) (c : ℝ) : Bdm fun x => c * f x := (Bdm.const c).mul h
lemma Bdm.sub (h : Bdm f) (k : Bdm g) : Bdm fun x => f x - g x := by
  simpa [sub_eq_add_neg] using h.add (k.cmul (-1))
lemma Bdm.comp (h : Bdm f) {T : β → α} (hT : Measurable T) : Bdm fun x => f (T x) :=
  ⟨h.1.comp hT, h.2.imp fun _ a _ => a _⟩
lemma Bdm.mulInt (h : Bdm f) (k : Integrable g μ) : Integrable (fun x => f x * g x) μ := by
  obtain ⟨h, A, a⟩ := h
  exact k.bdd_mul h.aestronglyMeasurable (.of_forall a)
lemma Bdm.int [IsFiniteMeasure μ] (h : Bdm f) : Integrable f μ := by
  simpa using h.mulInt (integrable_const (μ := μ) (1 : ℝ))

lemma HasInt.prod [SFinite μ] [SFinite ν] {g : β → ℝ} {a b : ℝ} (h : HasInt μ f a) (k : HasInt ν g b) :
    HasInt (μ.prod ν) (fun p => f p.1 * g p.2) (a * b) :=
  ⟨h.1.mul_prod k.1, by rw [integral_prod_mul, h.2, k.2]⟩
lemma HasInt.inner_snd [SFinite μ] [SFinite ν] {F : α × β → ℝ} {a : ℝ} (h : HasInt (μ.prod ν) F a) :
    HasInt μ (fun x => ∫ y, F (x, y) ∂ν) a := ⟨h.1.integral_prod_left, by rw [← integral_prod _ h.1, h.2]⟩
lemma HasInt.inner_fst [SFinite μ] [SFinite ν] {F : α × β → ℝ} {a : ℝ} (h : HasInt (μ.prod ν) F a) :
    HasInt ν (fun y => ∫ x, F (x, y) ∂μ) a := ⟨h.1.integral_prod_right, by rw [← integral_prod_symm _ h.1, h.2]⟩
lemma hasInt_comp {T : α → β} (h : MeasurePreserving T μ ν) (e : MeasurableEmbedding T) {g : β → ℝ} {a : ℝ} :
    HasInt μ (fun x => g (T x)) a ↔ HasInt ν g a :=
  and_congr (h.integrable_comp_emb e) (by rw [h.integral_comp e])

noncomputable def intForm {V : Type*} [AddCommGroup V] [Module ℝ V] (μ : Measure α) (w : α → ℝ) (A B : V →ₗ[ℝ] α → ℝ)
    (h : ∀ f g, Integrable (fun x => w x * (A f x * B g x)) μ) : LinearMap.BilinForm ℝ V :=
  LinearMap.mk₂ ℝ (fun f g => ∫ x, w x * (A f x * B g x) ∂μ)
    (fun f f' g => (((h f g).hasInt.add (h f' g).hasInt).congr (fun x => by simp; ring) rfl).2)
    (fun c f g => (((h f g).hasInt.cmul c).congr (fun x => by simp; ring) rfl).2)
    (fun f g g' => (((h f g).hasInt.add (h f g').hasInt).congr (fun x => by simp; ring) rfl).2)
    (fun c f g => (((h f g).hasInt.cmul c).congr (fun x => by simp; ring) rfl).2)
end

abbrev S2 := Metric.sphere (0 : Space) 1
noncomputable abbrev sph : Measure S2 := (volume : Measure Space).toSphere
noncomputable abbrev μp : Measure ℝ := volume.restrict (Set.Ioi 0)

lemma HasInt.polar {F : Space → ℝ} {c : ℝ} (h : HasInt volume F c) :
    HasInt (sph.prod μp) (fun p => p.2 ^ 2 * F (p.2 • (p.1 : Space))) c := by
  have : SigmaFinite (Measure.comap (Subtype.val : Set.Ioi (0 : ℝ) → ℝ) volume) :=
    (measurePreserving_subtype_coe measurableSet_Ioi).sigmaFinite
  have m0 := (measurableSet_singleton (0 : Space)).compl
  --> m0 : MeasurableSet {0}ᶜ
  rw [← restrict_compl_singleton (μ := volume) (0 : Space),
    ← hasInt_comp (measurePreserving_subtype_coe m0) (.subtype_coe m0)] at h
  --> h : HasInt (Measure.comap Subtype.val volume) (fun x => F ↑x) c
  have h2 := (hasInt_comp (volume : Measure Space).measurePreserving_homeomorphUnitSphereProd
    (Homeomorph.measurableEmbedding _) (g := fun p => F ((p.2 : ℝ) • (p.1 : Space)))).1
    (h.congr (fun x => by simp [smul_inv_smul₀ (norm_ne_zero_iff.2 x.2)]) rfl)
  --> h2 : HasInt (volume.toSphere.prod (Measure.volumeIoiPow (Module.finrank ℝ Space - 1))) (fun p => F (↑p.2 • ↑p.1)) c
  rw [← hasInt_comp ((MeasurePreserving.id sph).prod (measurePreserving_subtype_coe measurableSet_Ioi))
    (MeasurableEmbedding.id.prodMap (.subtype_coe measurableSet_Ioi))]
  --> ⊢ HasInt (sph.prod (Measure.comap Subtype.val volume)) (fun x => (Prod.map id Subtype.val x).2 ^ 2 * F ((Prod.map id Subtype.val x).2 • ↑(Prod.map id Subtype.val x).1)) c
  rw [Measure.volumeIoiPow, prod_withDensity_right (by fun_prop), HasInt,
    integrable_withDensity_iff_integrable_smul' (by fun_prop) (.of_forall fun _ => ENNReal.ofReal_lt_top),
    integral_withDensity_eq_integral_toReal_smul (by fun_prop) (.of_forall fun _ => ENNReal.ofReal_lt_top)] at h2
  --> h2 : Integrable (fun x => (ENNReal.ofReal (↑x.2 ^ (Module.finrank ℝ Space - 1))).toReal • F (↑x.2 • ↑x.1)) (volume.toSphere.prod (Measure.comap Subtype.val volume)) ∧ ∫ (x : ↑(Metric.sphere 0 1) × ↑(Set.Ioi 0)), (ENNReal.ofReal (↑x.2 ^ (Module.finrank ℝ Space - 1))).toReal • F (↑x.2 • ↑x.1) ∂volume.toSphere.prod (Measure.comap Subtype.val volume) = c
  simpa [ENNReal.toReal_ofReal (sq_nonneg _), HasInt] using h2

/-- Bounded, measurable and integrable. -/
def BM (f : Space → ℝ) : Prop := Bdm f ∧ Integrable f

section
variable {f g : Space → ℝ}
lemma Bdm.bm (h : Bdm f) (k : BM g) : BM fun x => f x * g x := ⟨h.mul k.1, h.mulInt k.2⟩
lemma BM.mul (h : BM f) (k : BM g) : BM fun x => f x * g x := h.1.bm k
lemma BM.sq (h : BM f) : BM fun x => f x ^ 2 := by simpa only [pow_two] using h.mul h
lemma BM.add (h : BM f) (k : BM g) : BM fun x => f x + g x := ⟨h.1.add k.1, h.2.add k.2⟩
lemma BM.sub (h : BM f) (k : BM g) : BM fun x => f x - g x := ⟨h.1.sub k.1, h.2.sub k.2⟩
lemma BM.of (h : Continuous f) (k : HasCompactSupport f) : BM f :=
  ⟨⟨h.measurable, h.bounded_above_of_compact_support k⟩, h.integrable_of_hasCompactSupport k⟩

lemma BM.sing (h : BM f) {p : ℕ} (hp : p ≤ 2) (p0 : p ≠ 0) :
    ∃ C, ∀ a, Integrable (fun y => f y / ‖a - y‖ ^ p) ∧ ∫ y, |f y / ‖a - y‖ ^ p| ≤ C := by
  obtain ⟨⟨m, C, hC⟩, i⟩ := h
  --> i : Integrable f volume;  m : Measurable f;  C : ℝ;  hC : ∀ (x : Space), |f x| ≤ C
  let k : ℝ → ℝ := (Set.Ioo 0 1).indicator fun r => 1 / r ^ 2
  have hk : Integrable fun y : Space => k ‖y‖ := by
    rw [integrable_fun_norm_addHaar]
    --> ⊢ IntegrableOn (fun y => y ^ (Module.finrank ℝ Space - 1) • k y) (Set.Ioi 0) volume
    refine (((integrable_indicator_iff measurableSet_Ioo).2 (integrableOn_const (C := (1 : ℝ)) (s := Set.Ioo (0 : ℝ) 1)
      (by simp))).integrableOn).congr_fun (fun r (hr : 0 < r) => ?_) measurableSet_Ioi
    --> r : ℝ;  hr : 0 < r  ⊢ (Set.Ioo 0 1).indicator (fun x => 1) r = r ^ (Module.finrank ℝ Space - 1) • k r
    by_cases h : r < 1 <;> simp [k, h, hr, hr.ne']
  refine ⟨C * (∫ y : Space, k ‖y‖) + ∫ y, |f y|, fun a => ?_⟩
  --> a : Space
  --> ⊢ … ∧ ∫ (y : Space), |f y / ‖a - y‖ ^ p| ≤ (C * ∫ (y : Space), k ‖y‖) + ∫ (y : Space), |f y|
  have I := (HasInt.cmul ⟨hk.comp_sub_left a, integral_sub_left_eq_self (fun y : Space => k ‖y‖) volume a⟩ C).add i.abs.hasInt
  --> I : HasInt volume (fun x => C * k ‖a - x‖ + |f x|) ((C * ∫ (x : Space), k ‖x‖) + ∫ (x : Space), |f x|)
  have b : ∀ y, |f y / ‖a - y‖ ^ p| ≤ C * k ‖a - y‖ + |f y| := fun y => by
    --> y : Space  ⊢ |f y / ‖a - y‖ ^ p| ≤ C * k ‖a - y‖ + |f y|
    rw [abs_div, abs_pow, abs_norm]
    --> ⊢ |f y| / ‖a - y‖ ^ p ≤ C * k ‖a - y‖ + |f y|
    rcases (norm_nonneg (a - y)).eq_or_lt with h0 | h0
    --> h0 : 0 = ‖a - y‖
    · simp [← h0, k, p0]
    --> h0 : 0 < ‖a - y‖
    by_cases h1 : ‖a - y‖ < 1
    --> h1 : ‖a - y‖ < 1
    · rw [show k ‖a - y‖ = _ from Set.indicator_of_mem (show _ ∈ Set.Ioo _ _ from ⟨h0, h1⟩) _, mul_one_div]
      --> ⊢ |f y| / ‖a - y‖ ^ p ≤ C / ‖a - y‖ ^ 2 + |f y|
      exact le_add_of_le_of_nonneg (div_le_div₀ ((abs_nonneg _).trans (hC y)) (hC y) (by positivity)
        (pow_le_pow_of_le_one h0.le h1.le hp)) (abs_nonneg _)
    --> h1 : ¬‖a - y‖ < 1
    · simpa [k, h1] using div_le_self (abs_nonneg (f y)) (one_le_pow₀ (not_lt.1 h1))
  have J : Integrable (fun y => f y / ‖a - y‖ ^ p) := I.1.mono' (Measurable.aestronglyMeasurable (by fun_prop)) (.of_forall b)
  exact ⟨J, J.abs.hasInt.le I b⟩

/-- The Coulomb potential of a charge density, and the Coulomb energy between two. -/
noncomputable def pot (f : Space → ℝ) (x : Space) : ℝ := ∫ y, f y / ‖x - y‖
noncomputable def Dc (f g : Space → ℝ) : ℝ := ∫ x, pot g x * f x

lemma BM.int2 (h : BM f) (a : Space) : Integrable fun y => f y / ‖a - y‖ ^ 2 :=
  ((h.sing le_rfl two_ne_zero).choose_spec a).1
lemma BM.potI (h : BM f) (a : Space) : HasInt volume (fun y => f y / ‖a - y‖) (pot f a) :=
  ⟨by simpa using ((h.sing one_le_two one_ne_zero).choose_spec a).1, rfl⟩
lemma BM.potB (h : BM f) : Bdm (pot f) := by
  obtain ⟨C, hC⟩ := h.sing one_le_two one_ne_zero
  --> C : ℝ
  --> hC : ∀ (a : Space), Integrable (fun y => f y / ‖a - y‖ ^ 1) volume ∧ ∫ (y : Space), |f y / ‖a - y‖ ^ 1| ≤ C
  have := h.1.1
  --> this : Measurable f
  exact ⟨(StronglyMeasurable.integral_prod_right' (f := fun p : Space × Space => f p.2 / ‖p.1 - p.2‖)
    (Measurable.stronglyMeasurable (by fun_prop))).measurable, C, fun a =>
    abs_integral_le_integral_abs.trans (by simpa using (hC a).2)⟩

lemma BM.prodInt {α} [MeasurableSpace α] {μ : Measure α} [SFinite μ] (h : BM g) {F : α → ℝ} {T : α → Space}
    (m : Measurable F) (i : Integrable F μ) (hT : Measurable T) {p : ℕ} (hp : p ≤ 2) (p0 : p ≠ 0) :
    Integrable (fun q : α × Space => g q.2 / ‖T q.1 - q.2‖ ^ p * F q.1) (μ.prod volume) := by
  obtain ⟨C, hC⟩ := h.sing hp p0
  --> C : ℝ
  --> hC : ∀ (a : Space), Integrable (fun y => g y / ‖a - y‖ ^ p) volume ∧ ∫ (y : Space), |g y / ‖a - y‖ ^ p| ≤ C
  have := h.1.1
  --> this : Measurable g
  have M : AEStronglyMeasurable (fun q : α × Space => g q.2 / ‖T q.1 - q.2‖ ^ p * F q.1) (μ.prod volume) :=
    Measurable.aestronglyMeasurable (by fun_prop)
  refine (integrable_prod_iff M).2 ⟨.of_forall fun x => (hC (T x)).1.mul_const (F x),
    (i.norm.const_mul C).mono' M.norm.integral_prod_right' (.of_forall fun x => ?_)⟩
  --> x : α  ⊢ ‖∫ (y : Space), ‖g (x, y).2 / ‖T (x, y).1 - (x, y).2‖ ^ p * F (x, y).1‖‖ ≤ C * ‖F x‖
  rw [Real.norm_of_nonneg (integral_nonneg fun _ => norm_nonneg _)]
  --> ⊢ ∫ (x_1 : Space), ‖g (x, x_1).2 / ‖T (x, x_1).1 - (x, x_1).2‖ ^ p * F (x, x_1).1‖ ≤ C * ‖F x‖
  simp only [norm_mul, integral_mul_const]
  --> ⊢ (∫ (a : Space), ‖g a / ‖T x - a‖ ^ p‖) * ‖F x‖ ≤ C * ‖F x‖
  exact mul_le_mul_of_nonneg_right (hC _).2 (norm_nonneg _)

lemma BM.DcI (h : BM f) (k : BM g) : HasInt volume (fun x => pot g x * f x) (Dc f g) := (k.potB.bm h).2.hasInt
lemma BM.DcP (h : BM f) (k : BM g) :
    HasInt (volume.prod volume) (fun p : Space × Space => 1 / ‖p.1 - p.2‖ * (f p.1 * g p.2)) (Dc f g) := by
  have := (k.prodInt h.1.1 h.2 measurable_id one_le_two one_ne_zero).hasInt
  --> this : HasInt (volume.prod volume) (fun q => g q.2 / ‖id q.1 - q.2‖ ^ 1 * f q.1) (∫ (x : Space × Space), g x.2 / ‖id x.1 - x.2‖ ^ 1 * f x.1 ∂volume.prod volume)
  refine this.congr (fun p => by simp; ring) (this.inner_snd.eq (h.DcI k) fun x => ?_)
  --> x : Space  ⊢ ∫ (y : Space), g (x, y).2 / ‖id (x, y).1 - (x, y).2‖ ^ 1 * f (x, y).1 = pot g x * f x
  simp [integral_mul_const, pot]
lemma Dc_symm (h : BM f) (k : BM g) : Dc f g = Dc g f := by
  rw [← (h.DcP k).2, ← (k.DcP h).2, ← integral_prod_swap]
  --> ⊢ ∫ (z : Space × Space), 1 / ‖z.swap.1 - z.swap.2‖ * (f z.swap.1 * g z.swap.2) ∂volume.prod volume = ∫ (x : Space × Space), (fun p => 1 / ‖p.1 - p.2‖ * (g p.1 * f p.2)) x ∂volume.prod volume
  congr 1; ext p; /-> p : Space × Space  ⊢ 1 / ‖p.swap.1 - p.swap.2‖ * (f p.swap.1 * g p.swap.2) = (fun p => 1 / ‖p.1 - p.2‖ * (g p.1 * f p.2)) p -/ simp only [Prod.fst_swap, Prod.snd_swap, norm_sub_rev p.2, mul_comm (f _)]

lemma soft_psd {ι} (s : Finset ι) (x : ι → Space) (c : ι → ℝ) {δ : ℝ} (hδ : 0 < δ) :
    0 ≤ ∑ i ∈ s, ∑ j ∈ s, c i * c j * (√(‖x i - x j‖ ^ 2 + δ ^ 2))⁻¹ := by
  have G : ∀ r : ℝ, HasInt volume (fun t : ℝ => (√Real.pi)⁻¹ * Real.exp (-(r ^ 2 + δ ^ 2) * t ^ 2)) (√(r ^ 2 + δ ^ 2))⁻¹ :=
    fun r => (HasInt.cmul ⟨integrable_exp_neg_mul_sq (by positivity), integral_gaussian _⟩ _).congr (fun _ => rfl) (by
      --> r : ℝ  ⊢ (√Real.pi)⁻¹ * √(Real.pi / (r ^ 2 + δ ^ 2)) = (√(r ^ 2 + δ ^ 2))⁻¹
      rw [Real.sqrt_div Real.pi_pos.le]; /-> ⊢ (√Real.pi)⁻¹ * (√Real.pi / √(r ^ 2 + δ ^ 2)) = (√(r ^ 2 + δ ^ 2))⁻¹ -/ field_simp)
  refine (HasInt.sum s fun i _ => HasInt.sum s fun j _ => (G _).cmul _).nonneg fun t => ?_
  --> t : ℝ
  --> ⊢ 0 ≤ ∑ i ∈ s, ∑ i_1 ∈ s, c i * c i_1 * ((√Real.pi)⁻¹ * Real.exp (-(‖x i - x i_1‖ ^ 2 + δ ^ 2) * t ^ 2))
  let d := fun i => c i * Real.exp (-t ^ 2 * ‖x i‖ ^ 2)
  have : 0 ≤ ∑ i ∈ s, ∑ j ∈ s, d i * d j * Real.exp (2 * t ^ 2 * ⟪x i, x j⟫) := by
    have ex : ∀ y : ℝ, HasSum (fun n : ℕ => y ^ n / n.factorial) (Real.exp y) := fun y => by
      --> y : ℝ  ⊢ HasSum (fun n => y ^ n / ↑n.factorial) (Real.exp y)
      rw [Real.exp_eq_exp_ℝ]; /-> ⊢ HasSum (fun n => y ^ n / ↑n.factorial) (NormedSpace.exp y) -/ exact NormedSpace.expSeries_div_hasSum_exp y
    have hs := hasSum_sum (s := s) fun i _ => hasSum_sum (s := s) fun j _ => (ex (2 * t ^ 2 * ⟪x i, x j⟫)).mul_left (d i * d j)
    --> hs : HasSum (fun b => ∑ i ∈ s, ∑ i_1 ∈ s, d i * d i_1 * ((2 * t ^ 2 * ⟪x i, x i_1⟫) ^ b / ↑b.factorial)) (∑ i ∈ s, ∑ i_1 ∈ s, d i * d i_1 * Real.exp (2 * t ^ 2 * ⟪x i, x i_1⟫))
    refine hs.nonneg fun n => ?_
    --> n : ℕ  ⊢ 0 ≤ ∑ i ∈ s, ∑ i_1 ∈ s, d i * d i_1 * ((2 * t ^ 2 * ⟪x i, x i_1⟫) ^ n / ↑n.factorial)
    calc 0 ≤ ∑ p : Fin n → Fin 3, (2 * t ^ 2) ^ n / n.factorial * (∑ i ∈ s, d i * ∏ k, x i (p k)) ^ 2 := by positivity
      _ = _ := by
        simp only [mul_pow (2 * t ^ 2), PiLp.inner_apply, Fintype.sum_pow, sq (∑ i ∈ s, _), sum_mul_sum]
        --> ⊢ ∑ x_1, (2 * t ^ 2) ^ n / ↑n.factorial * ∑ i ∈ s, ∑ j ∈ s, (d i * ∏ x_2, (x i).ofLp (x_1 x_2)) * (d j * ∏ x_2, (x j).ofLp (x_1 x_2)) = ∑ x_1 ∈ s, ∑ x_2 ∈ s, d x_1 * d x_2 * (((2 * t ^ 2) ^ n * ∑ p, ∏ i, ⟪(x x_1).ofLp (p i), (x x_2).ofLp (p i)⟫) / ↑n.factorial)
        simp only [mul_sum, sum_div]
        --> ⊢ ∑ x_1, ∑ x_2 ∈ s, ∑ i ∈ s, (2 * t ^ 2) ^ n / ↑n.factorial * ((d x_2 * ∏ x_3, (x x_2).ofLp (x_1 x_3)) * (d i * ∏ x_3, (x i).ofLp (x_1 x_3))) = ∑ x_1 ∈ s, ∑ x_2 ∈ s, ∑ i, d x_1 * d x_2 * (((2 * t ^ 2) ^ n * ∏ i_1, ⟪(x x_1).ofLp (i i_1), (x x_2).ofLp (i i_1)⟫) / ↑n.factorial)
        rw [sum_comm]; refine sum_congr rfl fun i _ => ?_
        --> i : ι;  x✝ : i ∈ s
        --> ⊢ ∑ x_1, ∑ i_1 ∈ s, (2 * t ^ 2) ^ n / ↑n.factorial * ((d i * ∏ x_2, (x i).ofLp (x_1 x_2)) * (d i_1 * ∏ x_2, (x i_1).ofLp (x_1 x_2))) = ∑ x_1 ∈ s, ∑ i_1, d i * d x_1 * (((2 * t ^ 2) ^ n * ∏ i_2, ⟪(x i).ofLp (i_1 i_2), (x x_1).ofLp (i_1 i_2)⟫) / ↑n.factorial)
        rw [sum_comm]; refine sum_congr rfl fun j _ => sum_congr rfl fun p _ => ?_
        --> j : ι;  x✝¹ : j ∈ s;  p : Fin n → Fin 3;  x✝ : p ∈ univ
        --> ⊢ (2 * t ^ 2) ^ n / ↑n.factorial * ((d i * ∏ x_1, (x i).ofLp (p x_1)) * (d j * ∏ x_1, (x j).ofLp (p x_1))) = d i * d j * (((2 * t ^ 2) ^ n * ∏ i_1, ⟪(x i).ofLp (p i_1), (x j).ofLp (p i_1)⟫) / ↑n.factorial)
        simp [prod_mul_distrib]; /-> ⊢ … = d i * d j * ((2 * t ^ 2) ^ n * ((∏ x_1, (x j).ofLp (p x_1)) * ∏ x_1, (x i).ofLp (p x_1)) / ↑n.factorial) -/ ring
  refine (mul_nonneg (show 0 ≤ (√Real.pi)⁻¹ * Real.exp (-δ ^ 2 * t ^ 2) by positivity) this).trans (le_of_eq ?_)
  --> ⊢ (√Real.pi)⁻¹ * Real.exp (-δ ^ 2 * t ^ 2) * ∑ i ∈ s, ∑ j ∈ s, d i * d j * Real.exp (2 * t ^ 2 * ⟪x i, x j⟫) = …
  simp only [mul_sum]
  --> ⊢ ∑ x_1 ∈ s, ∑ i ∈ s, … * (d x_1 * d i * Real.exp (2 * t ^ 2 * ⟪x x_1, x i⟫)) = …
  refine sum_congr rfl fun i _ => sum_congr rfl fun j _ => ?_
  --> i : ι;  x✝¹ : i ∈ s;  j : ι;  x✝ : j ∈ s
  --> ⊢ … * (d i * d j * Real.exp (2 * t ^ 2 * ⟪x i, x j⟫)) = c i * c j * ((√Real.pi)⁻¹ * Real.exp (-(‖x i - x j‖ ^ 2 + δ ^ 2) * t ^ 2))
  rw [show -(‖x i - x j‖ ^ 2 + δ ^ 2) * t ^ 2 = -δ ^ 2 * t ^ 2 + -t ^ 2 * ‖x i‖ ^ 2 + -t ^ 2 * ‖x j‖ ^ 2 + 2 * t ^ 2 * ⟪x i, x j⟫ by
    rw [norm_sub_sq_real]; /-> ⊢ -(‖x i‖ ^ 2 - 2 * ⟪x i, x j⟫ + ‖x j‖ ^ 2 + δ ^ 2) * t ^ 2 = … -/ ring]
  --> ⊢ … = c i * c j * ((√Real.pi)⁻¹ * Real.exp (-δ ^ 2 * t ^ 2 + -t ^ 2 * ‖x i‖ ^ 2 + -t ^ 2 * ‖x j‖ ^ 2 + 2 * t ^ 2 * ⟪x i, x j⟫))
  simp only [Real.exp_add, d]; /-> ⊢ … * (c i * Real.exp (-t ^ 2 * ‖x i‖ ^ 2) * (c j * Real.exp (-t ^ 2 * ‖x j‖ ^ 2)) * Real.exp (2 * t ^ 2 * ⟪x i, x j⟫)) = c i * c j * ((√Real.pi)⁻¹ * (Real.exp (-δ ^ 2 * t ^ 2) * Real.exp (-t ^ 2 * ‖x i‖ ^ 2) * Real.exp (-t ^ 2 * ‖x j‖ ^ 2) * Real.exp (2 * t ^ 2 * ⟪x i, x j⟫))) -/ ring

lemma feature_map (k : Space → Space → ℝ) (hs : ∀ x y, k x y = k y x)
    (hp : ∀ (s : Finset Space) (c : Space → ℝ), 0 ≤ ∑ i ∈ s, ∑ j ∈ s, c i * c j * k i j) :
    ∃ (H : Type) (_ : NormedAddCommGroup H) (_ : InnerProductSpace ℝ H) (_ : CompleteSpace H) (φ : Space → H),
      ∀ x y, ⟪φ x, φ y⟫ = k x y := by
  let K : Matrix Space Space (ℝ →L[ℝ] ℝ) := .of fun x y => k x y • 1
  have tf := (RKHS.posSemidef_tfae (K := K)).out 0 2
  --> tf : K.PosSemidef ↔ K.IsHermitian ∧ ∀ (vv : Space →₀ ℝ), 0 ≤ RCLike.re (vv.sum fun x w => vv.sum fun x' w' => ⟪(K x' x) w, w'⟫)
  have : Fact K.PosSemidef := ⟨tf.2 ⟨by ext x y; simp [K, hs x y], fun v =>
    (hp v.support v).trans (le_of_eq (sum_congr rfl fun x _ => sum_congr rfl fun y _ => by simp [K, hs x y]; /-> v : Space →₀ ℝ;  x : Space;  x✝¹ : x ∈ v.support;  y : Space;  x✝ : y ∈ v.support  ⊢ v x * v y * k y x = v y * (k y x * v x) -/ ring))⟩⟩
  refine ⟨RKHS.OfKernel K, inferInstance, inferInstance, inferInstance, fun x => RKHS.kerFun (RKHS.OfKernel K) x 1, fun x y => ?_⟩
  --> x y : Space
  --> ⊢ ⟪(fun x => (RKHS.kerFun (RKHS.OfKernel K) x) 1) x, (fun x => (RKHS.kerFun (RKHS.OfKernel K) x) 1) y⟫ = k x y
  rw [← RKHS.kernel_inner, RKHS.OfKernel.kernel_ofKernel]; /-> ⊢ ⟪(K y x) 1, 1⟫ = k x y -/ simp [K, hs x y]

lemma ae_ne_pt (x : Space) : ∀ᵐ y : Space, x ≠ y := by
  simp [ae_iff]

/-- The Coulomb kernel is within `δ / r²` of the inner products in a Hilbert space. -/
lemma soft_kernel {δ : ℝ} (hδ : 0 < δ) (h : BM f) :
    ∃ (H : Type) (_ : NormedAddCommGroup H) (_ : InnerProductSpace ℝ H) (φ : Space → H) (m : H),
      (∀ x, ⟪φ x, φ x⟫ = δ⁻¹) ∧ (∀ x y, x ≠ y → ⟪φ x, φ y⟫ ≤ 1 / ‖x - y‖) ∧
      (∀ v, HasInt volume (fun y => f y * ⟪v, φ y⟫) ⟪v, m⟫) ∧
      ∀ x, |pot f x - ⟪φ x, m⟫| ≤ δ * ∫ y, |f y / ‖x - y‖ ^ 2| := by
  obtain ⟨H, _, _, _, φ, hφ⟩ := feature_map (fun x y => (√(‖x - y‖ ^ 2 + δ ^ 2))⁻¹) (fun x y => by rw [norm_sub_rev])
    fun s c => soft_psd s id c hδ
  --> H : Type;  w✝² : NormedAddCommGroup H;  w✝¹ : InnerProductSpace ℝ H;  w✝ : CompleteSpace H
  --> φ : Space → H;  hφ : ∀ (x y : Space), ⟪φ x, φ y⟫ = (√(‖x - y‖ ^ 2 + δ ^ 2))⁻¹
  have d : ∀ x, ⟪φ x, φ x⟫ = δ⁻¹ := fun x => by rw [hφ]; /-> x : Space  ⊢ (√(‖x - x‖ ^ 2 + δ ^ 2))⁻¹ = δ⁻¹ -/ simp [hδ.le]
  have c : Continuous φ := continuous_iff_continuousAt.2 fun x => by
    --> x : Space  ⊢ ContinuousAt φ x
    rw [ContinuousAt, tendsto_iff_norm_sub_tendsto_zero]
    --> ⊢ Filter.Tendsto (fun e => ‖φ e - φ x‖) (nhds x) (nhds 0)
    refine Continuous.tendsto' ?_ _ _ (by simp)
    --> ⊢ Continuous fun e => ‖φ e - φ x‖
    simp only [norm_eq_sqrt_real_inner (φ _ - _), inner_sub_left, inner_sub_right, hφ]
    --> ⊢ Continuous fun e => √((√(‖e - e‖ ^ 2 + δ ^ 2))⁻¹ - (√(‖x - e‖ ^ 2 + δ ^ 2))⁻¹ - ((√(‖e - x‖ ^ 2 + δ ^ 2))⁻¹ - (√(‖x - x‖ ^ 2 + δ ^ 2))⁻¹))
    fun_prop (disch := intro; positivity)
  have i : Integrable fun y => f y • φ y :=
    h.2.smul_bdd (√δ⁻¹) c.aestronglyMeasurable (.of_forall fun x => by rw [norm_eq_sqrt_real_inner, d])
  have I : ∀ v, HasInt volume (fun y => f y * ⟪v, φ y⟫) ⟪v, ∫ y, f y • φ y⟫ := fun v =>
    HasInt.congr ⟨i.const_inner v, integral_inner i v⟩ (fun _ => real_inner_smul_right _ _ _) rfl
  have b : ∀ x y, x ≠ y → ⟪φ x, φ y⟫ ≤ 1 / ‖x - y‖ ∧ 1 / ‖x - y‖ - ⟪φ x, φ y⟫ ≤ δ / ‖x - y‖ ^ 2 := fun x y e => by
    --> x y : Space;  e : x ≠ y  ⊢ ⟪φ x, φ y⟫ ≤ 1 / ‖x - y‖ ∧ 1 / ‖x - y‖ - ⟪φ x, φ y⟫ ≤ δ / ‖x - y‖ ^ 2
    have r := norm_sub_pos_iff.2 e
    --> r : 0 < ‖x - y‖
    rw [hφ, one_div]; generalize ‖x - y‖ = R at r
    --> R : ℝ;  r : 0 < R  ⊢ (√(R ^ 2 + δ ^ 2))⁻¹ ≤ R⁻¹ ∧ R⁻¹ - (√(R ^ 2 + δ ^ 2))⁻¹ ≤ δ / R ^ 2
    refine ⟨inv_anti₀ r (Real.le_sqrt_of_sq_le (by nlinarith)), ?_⟩
    --> ⊢ R⁻¹ - (√(R ^ 2 + δ ^ 2))⁻¹ ≤ δ / R ^ 2
    have : (R + δ)⁻¹ ≤ (√(R ^ 2 + δ ^ 2))⁻¹ := inv_anti₀ (by positivity) (Real.sqrt_le_iff.2 ⟨by positivity, by nlinarith⟩)
    have e : R⁻¹ - (R + δ)⁻¹ = δ / (R * (R + δ)) := by field_simp; /-> ⊢ R + δ - R = δ -/ ring
    have : δ / (R * (R + δ)) ≤ δ / R ^ 2 := by gcongr; /-> ⊢ R ^ 2 ≤ R * (R + δ) -/ nlinarith
    linarith
  refine ⟨H, _, _, φ, _, d, fun x y e => (b x y e).1, I, fun x => ?_⟩
  --> x : Space  ⊢ |pot f x - ⟪φ x, ∫ (y : Space), f y • φ y⟫| ≤ δ * ∫ (y : Space), |f y / ‖x - y‖ ^ 2|
  have J := (h.potI x).sub (I (φ x))
  --> J : HasInt volume (fun x_1 => f x_1 / ‖x - x_1‖ - f x_1 * ⟪φ x, φ x_1⟫) (pot f x - ⟪φ x, ∫ (y : Space), f y • φ y⟫)
  rw [← J.2]
  --> ⊢ |∫ (x_1 : Space), (fun x_2 => f x_2 / ‖x - x_2‖ - f x_2 * ⟪φ x, φ x_2⟫) x_1| ≤ …
  refine abs_integral_le_integral_abs.trans (J.1.abs.hasInt.le_ae ((h.int2 x).abs.hasInt.cmul δ) ?_)
  --> ⊢ ∀ᵐ (x_1 : Space), |f x_1 / ‖x - x_1‖ - f x_1 * ⟪φ x, φ x_1⟫| ≤ δ * |f x_1 / ‖x - x_1‖ ^ 2|
  filter_upwards [ae_ne_pt x] with y e
  --> y : Space;  e : x ≠ y  ⊢ |f y / ‖x - y‖ - f y * ⟪φ x, φ y⟫| ≤ δ * |f y / ‖x - y‖ ^ 2|
  rw [div_eq_mul_one_div, ← mul_sub, abs_mul, abs_of_nonneg (sub_nonneg.2 (b x y e).1), abs_div, abs_sq]
  --> ⊢ |f y| * (1 / ‖x - y‖ - ⟪φ x, φ y⟫) ≤ δ * (|f y| / ‖x - y‖ ^ 2)
  linear_combination |f y| * (b x y e).2

lemma Dc_nonneg (h : BM f) : 0 ≤ Dc f f := by
  obtain ⟨C, hC⟩ := h.sing le_rfl two_ne_zero
  --> C : ℝ
  --> hC : ∀ (a : Space), Integrable (fun y => f y / ‖a - y‖ ^ 2) volume ∧ ∫ (y : Space), |f y / ‖a - y‖ ^ 2| ≤ C
  have : ∀ δ > 0, 0 ≤ Dc f f + δ * C * ∫ x, |f x| := fun δ hδ => by
    --> δ : ℝ;  hδ : δ > 0  ⊢ 0 ≤ Dc f f + δ * C * ∫ (x : Space), |f x|
    obtain ⟨H, _, _, φ, m, -, -, I, b⟩ := soft_kernel hδ h
    --> H : Type;  w✝¹ : NormedAddCommGroup H;  w✝ : InnerProductSpace ℝ H;  φ : Space → H;  m : H
    --> I : ∀ (v : H), HasInt volume (fun y => f y * ⟪v, φ y⟫) ⟪v, m⟫
    --> b : ∀ (x : Space), |pot f x - ⟪φ x, m⟫| ≤ δ * ∫ (y : Space), |f y / ‖x - y‖ ^ 2|
    refine real_inner_self_nonneg.trans ((I m).le ((h.DcI h).add (h.2.abs.hasInt.cmul _)) fun x => ?_)
    --> x : Space  ⊢ f x * ⟪m, φ x⟫ ≤ pot f x * f x + δ * C * |f x|
    have := mul_le_mul_of_nonneg_left ((b x).trans (mul_le_mul_of_nonneg_left (hC x).2 hδ.le)) (abs_nonneg (f x))
    --> this : |f x| * |pot f x - ⟪φ x, m⟫| ≤ |f x| * (δ * C)
    rw [← abs_mul, real_inner_comm] at this
    --> this : |f x * (pot f x - ⟪m, φ x⟫)| ≤ |f x| * (δ * C)
    linarith [(abs_le.1 this).1]
  exact ge_of_tendsto (x := nhdsWithin 0 (Set.Ioi 0)) (tendsto_nhdsWithin_of_tendsto_nhds
    (Continuous.tendsto' (by fun_prop) _ _ (by simp))) (eventually_nhdsWithin_of_forall this)

/-- A bound of Hardy's kind on a normalised function. -/
structure Hardy (H : ℝ) (f : Space → ℝ) : Prop where
  bm : BM f
  pos : 0 < H
  one : HasInt volume (fun x => f x * f x) 1
  le : ∀ a, ∫ y, f y * f y / ‖a - y‖ ^ 2 ≤ H ^ 2

lemma pot_sq_nonneg (f : Space → ℝ) (x) : 0 ≤ pot (fun y => f y * f y) x :=
  integral_nonneg fun _ => div_nonneg (mul_self_nonneg _) (norm_nonneg _)

lemma pot_cs (h : BM f) (k : BM g) (a : Space) :
    pot (fun y => f y * g y) a ^ 2 ≤ (∫ y, f y * f y / ‖a - y‖ ^ 2) * ∫ y, g y * g y :=
  HasInt.cs (f := fun y => f y / ‖a - y‖) (g := g) (((h.mul h).int2 a).hasInt.congr (fun _ => by ring) rfl)
    ((k.mul k).2.hasInt.congr (fun _ => by ring) rfl) (((h.mul k).potI a).congr (fun _ => by ring) rfl)

variable {H : ℝ}
lemma Hardy.pot_le (h : Hardy H f) (a) : pot (fun y => f y * f y) a ≤ H := by
  have := pot_cs h.bm h.bm a
  --> this : pot (fun y => f y * f y) a ^ 2 ≤ (∫ (y : Space), f y * f y / ‖a - y‖ ^ 2) * ∫ (y : Space), f y * f y
  rw [h.one.2, mul_one] at this
  --> this : pot (fun y => f y * f y) a ^ 2 ≤ ∫ (y : Space), f y * f y / ‖a - y‖ ^ 2
  exact le_of_sq_le_sq (this.trans (h.le a)) h.pos.le
lemma Hardy.Dc_le (h : Hardy H f) (k : BM g) : 0 ≤ Dc (fun y => g y * g y) (fun y => f y * f y) ∧
    Dc (fun y => g y * g y) (fun y => f y * f y) ≤ H * ∫ y, g y * g y :=
  ⟨integral_nonneg fun _ => mul_nonneg (pot_sq_nonneg _ _) (mul_self_nonneg _),
    ((k.mul k).DcI (h.bm.mul h.bm)).le ((k.mul k).2.hasInt.cmul H) fun x =>
      mul_le_mul_of_nonneg_right (h.pot_le x) (mul_self_nonneg _)⟩

/-- The Coulomb interaction less the mean field of the orbital `f`. -/
noncomputable def wsub (f : Space → ℝ) (p : Space × Space) : ℝ :=
  1 / ‖p.1 - p.2‖ - pot (fun y => f y * f y) p.1 - pot (fun y => f y * f y) p.2 + Dc (fun y => f y * f y) fun y => f y * f y

lemma sum_pairs {M : ℕ} (F : Fin M → Fin M → ℝ) :
    ∑ i, ∑ j, F i j = ∑ i, (∑ j ∈ Iio i, (F i j + F j i) + F i i) := by
  simp only [sum_add_distrib]
  --> ⊢ ∑ i, ∑ j, F i j = ∑ x, ∑ x_1 < x, F x x_1 + ∑ x, ∑ x_1 < x, F x_1 x + ∑ x, F x x
  rw [sum_comm' (f := fun i j => F j i) (t := fun i => Iio i) (t' := univ) (s' := fun j => Ioi j) (by simp)]
  --> ⊢ ∑ i, ∑ j, F i j = ∑ x, ∑ x_1 < x, F x x_1 + ∑ y, ∑ x > y, F y x + ∑ x, F x x
  simp only [← sum_add_distrib]
  --> ⊢ ∑ i, ∑ j, F i j = ∑ x, (∑ x_1 < x, F x x_1 + ∑ x_1 > x, F x x_1 + F x x)
  refine sum_congr rfl fun i _ => ?_
  --> i : Fin M;  x✝ : i ∈ univ  ⊢ ∑ j, F i j = ∑ x < i, F i x + ∑ x > i, F i x + F i i
  rw [add_comm (∑ _ ∈ Iio i, _), ← sum_disjUnion (disjoint_Ioi_Iio i), Ioi_disjUnion_Iio, ← sum_compl_add_sum {i}, sum_singleton]

lemma Hardy.onsager (h : Hardy H f) {δ : ℝ} (hδ : 0 < δ) {M : ℕ} (x : Fin M → Space) (hx : ∀ i j, j < i → x i ≠ x j) :
    0 ≤ ∑ i, (∑ j ∈ Iio i, 2 * (wsub f (x i, x j) + 2 * δ * H ^ 2) + (δ⁻¹ + H + 2 * δ * H ^ 2)) := by
  have ρ := h.bm.mul h.bm
  --> ρ : BM fun x => f x * f x
  obtain ⟨E, _, _, φ, m, d, b, I, c⟩ := soft_kernel hδ ρ
  --> E : Type;  w✝¹ : NormedAddCommGroup E;  w✝ : InnerProductSpace ℝ E;  φ : Space → E;  m : E
  --> d : ∀ (x : Space), ⟪φ x, φ x⟫ = δ⁻¹;  b : ∀ (x y : Space), x ≠ y → ⟪φ x, φ y⟫ ≤ 1 / ‖x - y‖
  --> I : ∀ (v : E), HasInt volume (fun y => f y * f y * ⟪v, φ y⟫) ⟪v, m⟫
  --> c : ∀ (x : Space), |pot (fun x => f x * f x) x - ⟪φ x, m⟫| ≤ δ * ∫ (y : Space), |f y * f y / ‖x - y‖ ^ 2|
  have c1 : ∀ x, pot (fun y => f y * f y) x - ⟪φ x, m⟫ ≤ δ * H ^ 2 := fun x =>
    (le_abs_self _).trans ((c x).trans (mul_le_mul_of_nonneg_left (by simpa [abs_div] using h.le x) hδ.le))
  have c2 : ⟪m, m⟫ ≤ _ := (I m).le (ρ.DcI ρ) fun x => by
    --> hx : ∀ (i j : Fin M), j < i → x✝ i ≠ x✝ j;  x : Space
    --> ⊢ f x * f x * ⟪m, φ x⟫ ≤ pot (fun x => f x * f x) x * (f x * f x)
    rw [mul_comm, real_inner_comm]
    --> ⊢ ⟪φ x, m⟫ * (f x * f x) ≤ pot (fun x => f x * f x) x * (f x * f x)
    refine mul_le_mul_of_nonneg_right ((I _).le_ae (ρ.potI x) ?_) (mul_self_nonneg _)
    --> ⊢ ∀ᵐ (x_1 : Space), f x_1 * f x_1 * ⟪φ x, φ x_1⟫ ≤ f x_1 * f x_1 / ‖x - x_1‖
    filter_upwards [ae_ne_pt x] with y e
    --> y : Space;  e : x ≠ y  ⊢ f y * f y * ⟪φ x, φ y⟫ ≤ f y * f y / ‖x - y‖
    linear_combination f y ^ 2 * b x y e
  --> c2 : ⟪m, m⟫ ≤ Dc (fun x => f x * f x) fun x => f x * f x
  have c3 := (h.Dc_le h.bm).2
  --> c3 : (Dc (fun y => f y * f y) fun y => f y * f y) ≤ H * ∫ (y : Space), f y * f y
  rw [h.one.2] at c3
  --> c3 : (Dc (fun y => f y * f y) fun y => f y * f y) ≤ H * 1
  have := real_inner_self_nonneg (x := ∑ i, (φ (x i) - m))
  --> this : 0 ≤ ⟪∑ i, (φ (x i) - m), ∑ i, (φ (x i) - m)⟫
  rw [sum_inner] at this; simp only [inner_sum] at this; rw [sum_pairs] at this
  --> this : 0 ≤ ∑ i, (∑ j < i, (⟪φ (x i) - m, φ (x j) - m⟫ + ⟪φ (x j) - m, φ (x i) - m⟫) + ⟪φ (x i) - m, φ (x i) - m⟫)
  refine this.trans (sum_le_sum fun i _ => add_le_add (sum_le_sum fun j hj => ?_) ?_)
  --> i : Fin M;  x✝ : i ∈ univ;  j : Fin M;  hj : j ∈ Iio i
  --> ⊢ ⟪φ (x i) - m, φ (x j) - m⟫ + ⟪φ (x j) - m, φ (x i) - m⟫ ≤ 2 * (wsub f (x i, x j) + 2 * δ * H ^ 2)
  · simp only [inner_sub_left, inner_sub_right, real_inner_comm (φ _) m, real_inner_comm (φ (x i)) (φ (x j)), wsub]
    --> ⊢ ⟪φ (x i), φ (x j)⟫ - ⟪φ (x j), m⟫ - (⟪φ (x i), m⟫ - ⟪m, m⟫) + (⟪φ (x i), φ (x j)⟫ - ⟪φ (x i), m⟫ - (⟪φ (x j), m⟫ - ⟪m, m⟫)) ≤ 2 * ((1 / ‖x i - x j‖ - pot (fun y => f y * f y) (x i) - pot (fun y => f y * f y) (x j) + Dc (fun y => f y * f y) fun y => f y * f y) + 2 * δ * H ^ 2)
    linarith [c1 (x i), c1 (x j), b _ _ (hx i j (mem_Iio.1 hj))]
  --> i : Fin M;  x✝ : i ∈ univ  ⊢ ⟪φ (x i) - m, φ (x i) - m⟫ ≤ δ⁻¹ + H + 2 * δ * H ^ 2
  · simp only [inner_sub_left, inner_sub_right, real_inner_comm (φ _) m, d]
    --> ⊢ δ⁻¹ - ⟪φ (x i), m⟫ - (⟪φ (x i), m⟫ - ⟪m, m⟫) ≤ δ⁻¹ + H + 2 * δ * H ^ 2
    linarith [c1 (x i), pot_sq_nonneg f (x i)]
end

def tst (E : Type) [NormedAddCommGroup E] [NormedSpace ℝ E] : Submodule ℝ (E → ℝ) where
  carrier := {f | ContDiff ℝ (⊤ : ℕ∞) f ∧ HasCompactSupport f}
  add_mem' h k := ⟨h.1.add k.1, h.2.add k.2⟩
  zero_mem' := ⟨contDiff_const, .zero⟩
  smul_mem' c _ h := ⟨h.1.const_smul c, h.2.mul_left⟩

/-- Smooth orbitals with compact support. -/
def TF : Type := tst Space
noncomputable instance : AddCommGroup TF := inferInstanceAs (AddCommGroup (tst Space))
noncomputable instance : Module ℝ TF := inferInstanceAs (Module ℝ (tst Space))
@[coe] def TF.fn (f : TF) : Space → ℝ := Subtype.val f
instance : CoeFun TF fun _ => Space → ℝ := ⟨TF.fn⟩
def TF.mk (f : Space → ℝ) (h : f ∈ tst Space) : TF := ⟨f, h⟩
@[simp] lemma TF.mk_fn (f h) : (TF.mk f h).fn = f := rfl
noncomputable def TF.lin : TF →ₗ[ℝ] Space → ℝ := ⟨⟨TF.fn, fun _ _ => rfl⟩, fun _ _ => rfl⟩
@[simp] lemma TF.lin_apply (f : TF) : TF.lin f = f.fn := rfl
@[simp] lemma TF.add_apply (f g : TF) (x) : (f + g) x = f x + g x := rfl
@[simp] lemma TF.sub_apply (f g : TF) (x) : (f - g) x = f x - g x := rfl
@[simp] lemma TF.smul_apply (c : ℝ) (f : TF) (x) : (c • f) x = c * f x := rfl
@[simp] lemma TF.sum_apply {ι} (s : Finset ι) (f : ι → TF) (x) : (∑ i ∈ s, f i) x = ∑ i ∈ s, f i x := by
  rw [← TF.lin_apply, map_sum]; /-> ⊢ (∑ x ∈ s, lin (f x)) x = ∑ i ∈ s, ↑(f i) x -/ simp
lemma TF.smooth (f : TF) : ContDiff ℝ (⊤ : ℕ∞) f.fn := (Subtype.property f).1
lemma TF.supp (f : TF) : HasCompactSupport f.fn := (Subtype.property f).2
@[fun_prop] lemma TF.cont (f : TF) : Continuous f.fn := f.smooth.continuous
lemma TF.diff (f : TF) : Differentiable ℝ f.fn := f.smooth.differentiable (by simp)
@[fun_prop] lemma TF.contD (f : TF) : Continuous (fderiv ℝ f.fn) := f.smooth.continuous_fderiv (by simp)
lemma TF.bm (f : TF) : BM f := .of f.cont f.supp

noncomputable def wt {W : Space → ℝ} (h : Bdm W) : LinearMap.BilinForm ℝ TF :=
  intForm volume W TF.lin TF.lin fun f g => (h.bm (f.bm.mul g.bm)).2
lemma wtI {W : Space → ℝ} (h : Bdm W) (f g : TF) : HasInt volume (fun x => W x * (f x * g x)) (wt h f g) :=
  (h.bm (f.bm.mul g.bm)).2.hasInt

@[reducible] noncomputable def TF.core : InnerProductSpace.Core ℝ TF where
  inner f g := ∫ x, f x * g x
  conj_inner_symm f g := by simp [mul_comm]
  re_inner_nonneg f := integral_nonneg fun x => mul_self_nonneg (f x)
  add_left f g h := by simpa [add_mul] using integral_add (f.bm.mul h.bm).2 (g.bm.mul h.bm).2
  smul_left f g c := by simp [mul_assoc, integral_const_mul]
  definite f h := by
    --> ⊢ f = 0
    have := (integral_eq_zero_iff_of_nonneg (fun x => mul_self_nonneg (f x)) (f.bm.mul f.bm).2).1 h
    --> this : (fun x => ↑f x * ↑f x) =ᵐ[volume] 0
    have := (Continuous.ae_eq_iff_eq volume (by fun_prop) continuous_zero).1 this
    --> this : (fun x => ↑f x * ↑f x) = 0
    exact Subtype.ext (funext fun x => mul_self_eq_zero.1 (congrFun this x))
noncomputable instance : NormedAddCommGroup TF := @InnerProductSpace.Core.toNormedAddCommGroup ℝ TF _ _ _ TF.core
noncomputable instance : InnerProductSpace ℝ TF := .ofCore TF.core.toCore
lemma TF.ip (f g : TF) : HasInt volume (fun x => f x * g x) ⟪f, g⟫ := (f.bm.mul g.bm).2.hasInt

noncomputable abbrev axis (k : Fin 3) : Space := EuclideanSpace.single k 1
noncomputable def TF.der (v : Space) : TF →ₗ[ℝ] TF where
  toFun f := .mk (fun x => fderiv ℝ f.fn x v) ⟨(f.smooth.fderiv_right (by simp)).clm_apply contDiff_const, f.supp.fderiv_apply ℝ v⟩
  map_add' f g := Subtype.ext (funext fun x => congrArg (· v) (fderiv_add (f.diff x) (g.diff x)))
  map_smul' c f := Subtype.ext (funext fun x => congrArg (· v) (fderiv_const_smul (f.diff x) c))
lemma TF.der_apply (v) (f : TF) (x) : TF.der v f x = fderiv ℝ f.fn x v := rfl

noncomputable def kin : LinearMap.BilinForm ℝ TF := ∑ k, LinearMap.BilinForm.comp (innerₗ TF) (TF.der (axis k)) (TF.der (axis k))
lemma kin_apply (f g : TF) : kin f g = ∑ k, ⟪TF.der (axis k) f, TF.der (axis k) g⟫ := by
  simp only [kin, LinearMap.sum_apply]; /-> ⊢ ∑ d, ((LinearMap.BilinForm.comp (innerₗ TF) (TF.der (axis d)) (TF.der (axis d))) f) g = … -/ rfl
lemma kinI (f : TF) : HasInt volume (fun x => ∑ k, fderiv ℝ f.fn x (axis k) ^ 2) (kin f f) :=
  (HasInt.sum _ fun k _ => TF.ip _ _).congr (fun x => by simp only [TF.der_apply, sq]) (kin_apply f f).symm
lemma nucI (f g : TF) : HasInt volume (fun x => 1 / ‖x‖ * (f x * g x)) (pot (fun x => f x * g x) 0) :=
  ((f.bm.mul g.bm).potI 0).congr (fun x => by simp; ring) rfl
noncomputable def nuc : LinearMap.BilinForm ℝ TF := intForm volume (fun x => 1 / ‖x‖) TF.lin TF.lin fun f g => (nucI f g).1

lemma clm_axis (L : Space →L[ℝ] ℝ) (v : Space) : L v = ∑ k, v k * L (axis k) := by
  conv_lhs => rw [← (EuclideanSpace.basisFun (Fin 3) ℝ).sum_repr v]
  simp
lemma S2_sq (ω : S2) : ∑ k, (ω : Space) k ^ 2 = 1 := by
  rw [← EuclideanSpace.real_norm_sq_eq]; /-> ⊢ ‖↑ω‖ ^ 2 = 1 -/ simp

lemma vanish_far {E F} [NormedAddCommGroup E] [Zero F] {f : E → F} (h : HasCompactSupport f) : ∃ R, ∀ x, R ≤ ‖x‖ → f x = 0 := by
  obtain ⟨R, -, h⟩ := h.exists_pos_le_norm; /-> R : ℝ;  h : ∀ (x : E), R ≤ ‖x‖ → f x = 0 -/ exact ⟨R, h⟩

lemma hardy (f : TF) (a : Space) : ∫ y, f y * f y / ‖a - y‖ ^ 2 ≤ 4 * kin f f := by
  have sh : ∀ {F : Space → ℝ} {c}, HasInt volume F c → HasInt volume (fun y => F (a + y)) c := fun h =>
    ⟨h.1.comp_add_left a, (integral_add_left_eq_self _ a).trans h.2⟩
  have A := (sh ((f.bm.mul f.bm).int2 a).hasInt).polar
  --> A : HasInt (sph.prod μp) (fun p => p.2 ^ 2 * (↑f (a + p.2 • ↑p.1) * ↑f (a + p.2 • ↑p.1) / ‖a - (a + p.2 • ↑p.1)‖ ^ 2)) (∫ (x : Space), ↑f x * ↑f x / ‖a - x‖ ^ 2)
  have B := (sh ((kinI f).cmul 4)).polar
  --> B : HasInt (sph.prod μp) (fun p => p.2 ^ 2 * (4 * ∑ k, (fderiv ℝ (↑f) (a + p.2 • ↑p.1)) (axis k) ^ 2)) (4 * (kin f) f)
  refine A.inner_snd.le_ae B.inner_snd ?_
  --> ⊢ ∀ᵐ (x : ↑S2) ∂sph, ∫ (y : ℝ), (x, y).2 ^ 2 * (↑f (a + (x, y).2 • ↑(x, y).1) * ↑f (a + (x, y).2 • ↑(x, y).1) / ‖a - (a + (x, y).2 • ↑(x, y).1)‖ ^ 2) ∂μp ≤ ∫ (y : ℝ), (x, y).2 ^ 2 * (4 * ∑ k, (fderiv ℝ (↑f) (a + (x, y).2 • ↑(x, y).1)) (axis k) ^ 2) ∂μp
  filter_upwards [A.1.prod_right_ae, B.1.prod_right_ae] with ω iA iB
  --> ω : ↑S2
  --> iA : Integrable (fun y => y ^ 2 * (↑f (a + y • ↑ω) * ↑f (a + y • ↑ω) / ‖a - (a + y • ↑ω)‖ ^ 2)) μp
  --> iB : Integrable (fun y => y ^ 2 * (4 * ∑ k, (fderiv ℝ (↑f) (a + y • ↑ω)) (axis k) ^ 2)) μp
  --> ⊢ ∫ (y : ℝ), y ^ 2 * (↑f (a + y • ↑ω) * ↑f (a + y • ↑ω) / ‖a - (a + y • ↑ω)‖ ^ 2) ∂μp ≤ ∫ (y : ℝ), y ^ 2 * (4 * ∑ k, (fderiv ℝ (↑f) (a + y • ↑ω)) (axis k) ^ 2) ∂μp
  obtain ⟨R, hR⟩ := vanish_far (f.supp.comp_homeomorph (Homeomorph.addLeft a))
  --> R : ℝ;  hR : ∀ (x : Space), R ≤ ‖x‖ → (↑f ∘ ⇑(Homeomorph.addLeft a)) x = 0
  have far : ∀ r, R ≤ |r| → f (a + r • (ω : Space)) = 0 := fun r hr => hR _ (by simpa [norm_smul] using hr)
  have d : ∀ r : ℝ, HasDerivAt (fun r : ℝ => f (a + r • (ω : Space))) (fderiv ℝ f.fn (a + r • (ω : Space)) ω) r := fun r =>
    (f.diff _).hasFDerivAt.comp_hasDerivAt r (by simpa using ((hasDerivAt_id r).smul_const (ω : Space)).const_add a)
  have cs : HasCompactSupport fun r : ℝ => f (a + r • (ω : Space)) :=
    .intro (isCompact_closedBall 0 R) fun r hr => far r (le_of_lt (by simpa using hr))
  have i : Integrable fun r : ℝ => (f (a + r • (ω : Space)) + 2 * r * fderiv ℝ f.fn (a + r • (ω : Space)) ω) * f (a + r • (ω : Space)) :=
    Continuous.integrable_of_hasCompactSupport (by fun_prop) cs.mul_left
  have Z := integral_Ioi_of_hasDerivAt_of_tendsto' (a := 0) (m := 0)
    (fun r _ => ((hasDerivAt_id' r).fun_mul ((d r).fun_mul (d r))).congr_deriv (by ring)) i.integrableOn
    (tendsto_const_nhds.congr' (by filter_upwards [Filter.eventually_ge_atTop R] with r hr; /-> r : ℝ;  hr : R ≤ r  ⊢ 0 = r * (↑f (a + r • ↑ω) * ↑f (a + r • ↑ω)) -/ simp [far r (hr.trans (le_abs_self r))]))
  --> Z : ∫ (x : ℝ) in Set.Ioi 0, (↑f (a + x • ↑ω) + 2 * x * (fderiv ℝ (↑f) (a + x • ↑ω)) ↑ω) * ↑f (a + x • ↑ω) = 0 - 0 * (↑f (a + 0 • ↑ω) * ↑f (a + 0 • ↑ω))
  refine iA.hasInt.le_ae ((iB.hasInt.add (HasInt.cmul ⟨i.integrableOn, Z⟩ 2)).congr (fun _ => rfl) (by simp))
    (ae_restrict_of_forall_mem measurableSet_Ioi fun r (hr : 0 < r) => ?_)
  --> r : ℝ;  hr : 0 < r
  --> ⊢ r ^ 2 * (↑f (a + r • ↑ω) * ↑f (a + r • ↑ω) / ‖a - (a + r • ↑ω)‖ ^ 2) ≤ r ^ 2 * (4 * ∑ k, (fderiv ℝ (↑f) (a + r • ↑ω)) (axis k) ^ 2) + 2 * ((↑f (a + r • ↑ω) + 2 * r * (fderiv ℝ (↑f) (a + r • ↑ω)) ↑ω) * ↑f (a + r • ↑ω))
  have cs := sum_mul_sq_le_sq_mul_sq univ (fun k => (ω : Space) k) fun k => fderiv ℝ f.fn (a + r • (ω : Space)) (axis k)
  --> cs : (∑ i, (↑ω).ofLp i * (fderiv ℝ (↑f) (a + r • ↑ω)) (axis i)) ^ 2 ≤ (∑ i, (↑ω).ofLp i ^ 2) * ∑ i, (fderiv ℝ (↑f) (a + r • ↑ω)) (axis i) ^ 2
  rw [S2_sq, ← clm_axis] at cs
  --> cs : (fderiv ℝ (↑f) (a + r • ↑ω)) ↑ω ^ 2 ≤ 1 * ∑ i, (fderiv ℝ (↑f) (a + r • ↑ω)) (axis i) ^ 2
  rw [show ‖a - (a + r • (ω : Space))‖ = r by simp [norm_smul, hr.le], mul_div_cancel₀ _ (by positivity)]
  --> ⊢ ↑f (a + r • ↑ω) * ↑f (a + r • ↑ω) ≤ …
  linear_combination 4 * r ^ 2 * cs + sq_nonneg (f (a + r • (ω : Space)) + 2 * r * fderiv ℝ f.fn (a + r • (ω : Space)) ω)

/-- The one-body Hamiltonian `-Δ - z / r`. -/
noncomputable def hone (z : ℝ) : LinearMap.BilinForm ℝ TF := kin - z • nuc
lemma hone_apply (z) (f g : TF) : hone z f g = kin f g - z * pot (fun x => f x * g x) 0 := by
  rw [← (nucI f g).2]; /-> ⊢ ((hone z) f) g = (kin f) g - z * ∫ (x : Space), (fun x => 1 / ‖x‖ * (↑f x * ↑g x)) x -/ rfl
lemma hone_symm (z) (f g : TF) : hone z f g = hone z g f := by
  simp only [hone_apply, kin_apply, real_inner_comm (TF.der _ f), mul_comm (f _)]
lemma kin_nonneg (f : TF) : 0 ≤ kin f f := (kinI f).nonneg fun _ => by positivity

lemma kin_le {z : ℝ} (hz : 0 < z) (f : TF) (hf : ⟪f, f⟫ = 1) : kin f f ≤ 2 * hone z f f + 4 * z ^ 2 := by
  have := pot_cs f.bm f.bm 0
  --> this : pot (fun y => ↑f y * ↑f y) 0 ^ 2 ≤ (∫ (y : Space), ↑f y * ↑f y / ‖0 - y‖ ^ 2) * ∫ (y : Space), ↑f y * ↑f y
  rw [(f.ip f).2, hf, mul_one] at this
  --> this : pot (fun y => ↑f y * ↑f y) 0 ^ 2 ≤ ∫ (y : Space), ↑f y * ↑f y / ‖0 - y‖ ^ 2
  rw [hone_apply]
  --> ⊢ (kin f) f ≤ 2 * ((kin f) f - z * pot (fun x => ↑f x * ↑f x) 0) + 4 * z ^ 2
  nlinarith [hardy f 0, sq_nonneg (pot (fun x => f x * f x) 0 - 4 * z)]

lemma TF.hardy {z H : ℝ} (hz : 0 < z) (hH : 0 < H) (f : TF) (hf : ⟪f, f⟫ = 1) (h : 8 * hone z f f + (4 * z) ^ 2 ≤ H ^ 2) :
    Hardy H f := ⟨f.bm, hH, hf ▸ f.ip f, fun a => by linarith [_root_.hardy f a, kin_le hz f hf]⟩

end

/-! # Dense -/
section
open MeasureTheory Metric

variable {E : Type} [NormedAddCommGroup E] [NormedSpace ℝ E] [FiniteDimensional ℝ E]

noncomputable def jet (f : E → ℝ) (x : E) : ℝ × (E →L[ℝ] ℝ) := (f x, fderiv ℝ f x)
lemma jet_cont {f : E → ℝ} (h : ContDiff ℝ 1 f) : Continuous (jet f) :=
  h.continuous.prodMk (h.continuous_fderiv one_ne_zero)
lemma jet_zero {f : E → ℝ} {K : Set E} (hK : IsClosed K) (h : ∀ x ∉ K, f x = 0) {x} (hx : x ∉ K) : jet f x = 0 :=
  Prod.ext (h x hx) (fderiv_of_notMem_tsupport ℝ fun c => hx (closure_minimal (Function.support_subset_iff'.2 h) hK c))

lemma riemann_sums {F : Type} [NormedAddCommGroup F] [NormedSpace ℝ F] [CompleteSpace F] [MeasurableSpace E] [BorelSpace E]
    (μ : Measure E) [μ.IsAddHaarMeasure] (S : Submodule ℝ (E → F)) {K : Set E} (hK : IsCompact K) {f : E → ℝ} (hf : Continuous f)
    (cs : HasCompactSupport f) {Φ : E → F} (hΦ : Continuous Φ) (inS : ∀ y, (f y • fun x => Φ (x - y)) ∈ S) (c : ℝ) {ε : ℝ} (hε : 0 < ε) :
    ∃ s ∈ S, ∀ x ∈ K, dist (c • ∫ y, f y • Φ (x - y) ∂μ) (s x) ≤ ε := by
  have : CompactSpace K := isCompact_iff_compactSpace.1 hK
  let S' : Submodule ℝ C(K, F) := (S.map (LinearMap.funLeft ℝ F Subtype.val)).comap (ContinuousMap.coeFnLinearMap ℝ)
  let T : C(E, C(K, F)) := ContinuousMap.curry ⟨fun p => Φ (p.2 - p.1), by fun_prop⟩
  have i : Integrable (fun y => f y • T y) μ := (hf.smul T.continuous).integrable_of_hasCompactSupport cs.smul_right
  have cl : ∫ y, f y • T y ∂μ ∈ S'.topologicalClosure := by
    have := S'.topologicalClosure.subtypeₗᵢ.integral_comp_comm (μ := μ) fun y => ⟨f y • T y, S'.le_topologicalClosure ⟨_, inS y, rfl⟩⟩
    --> this : ∫ (x : E), S'.topologicalClosure.subtypeₗᵢ ⟨f x • T x, ⋯⟩ ∂μ = S'.topologicalClosure.subtypeₗᵢ (∫ (x : E), ⟨f x • T x, ⋯⟩ ∂μ)
    exact (congrArg (· ∈ S'.topologicalClosure) this).mpr (Subtype.property _)
  obtain ⟨Ψ, ⟨s, s1, s2⟩, near⟩ := Metric.mem_closure_iff.1 (S'.topologicalClosure.smul_mem c cl) _ hε
  --> Ψ : C(↑K, F);  near : dist (c • ∫ (y : E), f y • T y ∂μ) Ψ < ε;  s : E → F;  s1 : s ∈ ↑S
  --> s2 : (LinearMap.funLeft ℝ F Subtype.val) s = (ContinuousMap.coeFnLinearMap ℝ) Ψ
  refine ⟨s, s1, fun x hx => ?_⟩
  --> x : E;  hx : x ∈ K
  have b1 := (ContinuousMap.dist_apply_le_dist (⟨x, hx⟩ : K)).trans near.le
  --> b1 : dist ((c • ∫ (y : E), f y • T y ∂μ) ⟨x, hx⟩) (Ψ ⟨x, hx⟩) ≤ ε
  rwa [ContinuousMap.smul_apply, ContinuousMap.integral_apply i, ← show s x = Ψ ⟨x, hx⟩ from congrFun s2 ⟨x, hx⟩] at b1

/-- The translates of narrow bumps approximate any function together with its derivative. -/
lemma dense_C1 (A : Submodule ℝ (E → ℝ))
    (hA : ∀ δ > 0, ∃ η : E → ℝ, ContDiff ℝ 1 η ∧ (∀ x, 0 ≤ η x) ∧ η 0 ≠ 0 ∧ (∀ x, δ ≤ ‖x‖ → η x = 0) ∧
      ∀ y, (fun x => η (x - y)) ∈ A)
    {f : E → ℝ} (hf : ContDiff ℝ 1 f) (cs : HasCompactSupport f) {ε : ℝ} (hε : 0 < ε) :
    ∃ a ∈ A, (∀ x, ‖jet a x - jet f x‖ ≤ ε) ∧ ∀ x ∉ cthickening ε (tsupport f), a x = 0 := by
  borelize E
  --> this✝¹ : MeasurableSpace E;  this✝ : BorelSpace E
  let μ : Measure E := .addHaar
  have f0 : ∀ x ∉ tsupport f, jet f x = 0 := fun x => jet_zero (isClosed_tsupport f) fun _ => image_eq_zero_of_notMem_tsupport
  obtain ⟨δ, hδ, uc⟩ := Metric.uniformContinuous_iff.1
    ((HasCompactSupport.intro cs f0).uniformContinuous_of_continuous (jet_cont hf)) _ (half_pos hε)
  --> δ : ℝ;  hδ : δ > 0;  uc : ∀ ⦃a b : E⦄, dist a b < δ → dist (jet f a) (jet f b) < ε / 2
  obtain ⟨η, d, pos, η0, far, mem⟩ := hA (min δ ε) (lt_min hδ hε)
  --> η : E → ℝ;  d : ContDiff ℝ 1 η;  pos : ∀ (x : E), 0 ≤ η x;  η0 : η 0 ≠ 0
  --> far : ∀ (x : E), min δ ε ≤ ‖x‖ → η x = 0;  mem : ∀ (y : E), (fun x => η (x - y)) ∈ A
  have ηs : HasCompactSupport η := .intro (isCompact_closedBall 0 (min δ ε)) fun x hx =>
    far x (not_le.1 (mt mem_closedBall_zero_iff.2 hx)).le
  have c0 : 0 < ∫ x, η x ∂μ := d.continuous.integral_pos_of_hasCompactSupport_nonneg_nonzero ηs pos η0
  set K := cthickening ε (tsupport f)
  --> ⊢ ∃ a ∈ A, (∀ (x : E), ‖jet a x - jet f x‖ ≤ ε) ∧ ∀ x ∉ K, a x = 0
  let S : Submodule ℝ (E → ℝ × (E →L[ℝ] ℝ)) :=
    { carrier := {Φ | ∃ a ∈ A, Differentiable ℝ a ∧ (∀ x ∉ K, a x = 0) ∧ ∀ x, Φ x = jet a x}
      zero_mem' := ⟨0, A.zero_mem, by simp, by simp, fun x => by simp [jet]; /-> x : E  ⊢ 0 = (0, 0) -/ rfl⟩
      add_mem' := by
        --> ⊢ ∀ {a b : E → ℝ × (E →L[ℝ] ℝ)}, a ∈ {Φ | ∃ a ∈ A, Differentiable ℝ a ∧ (∀ x ∉ K, a x = 0) ∧ ∀ (x : E), Φ x = jet a x} → b ∈ {Φ | ∃ a ∈ A, Differentiable ℝ a ∧ (∀ x ∉ K, a x = 0) ∧ ∀ (x : E), Φ x = jet a x} → a + b ∈ {Φ | ∃ a ∈ A, Differentiable ℝ a ∧ (∀ x ∉ K, a x = 0) ∧ ∀ (x : E), Φ x = jet a x}
        rintro _ _ ⟨a, a1, a2, a3, a4⟩ ⟨b, b1, b2, b3, b4⟩
        --> a✝ b✝ : E → ℝ × (E →L[ℝ] ℝ);  a : E → ℝ;  a1 : a ∈ A;  a2 : Differentiable ℝ a;  a3 : ∀ x ∉ K, a x = 0
        --> a4 : ∀ (x : E), a✝ x = jet a x;  b : E → ℝ;  b1 : b ∈ A;  b2 : Differentiable ℝ b
        --> b3 : ∀ x ∉ K, b x = 0;  b4 : ∀ (x : E), b✝ x = jet b x
        --> ⊢ a✝ + b✝ ∈ {Φ | ∃ a ∈ A, Differentiable ℝ a ∧ (∀ x ∉ K, a x = 0) ∧ ∀ (x : E), Φ x = jet a x}
        exact ⟨a + b, A.add_mem a1 b1, a2.add b2, fun x h => by simp [a3 x h, b3 x h], fun x => by
          --> x : E  ⊢ (a✝ + b✝) x = jet (a + b) x
          simp [a4, b4, jet, fderiv_add (a2 _) (b2 _)]⟩
      smul_mem' := by
        --> ⊢ ∀ (c : ℝ) {x : E → ℝ × (E →L[ℝ] ℝ)}, x ∈ {Φ | ∃ a ∈ A, Differentiable ℝ a ∧ (∀ x ∉ K, a x = 0) ∧ ∀ (x : E), Φ x = jet a x} → c • x ∈ {Φ | ∃ a ∈ A, Differentiable ℝ a ∧ (∀ x ∉ K, a x = 0) ∧ ∀ (x : E), Φ x = jet a x}
        rintro c _ ⟨a, a1, a2, a3, a4⟩
        --> c : ℝ;  x✝ : E → ℝ × (E →L[ℝ] ℝ);  a : E → ℝ;  a1 : a ∈ A;  a2 : Differentiable ℝ a
        --> a3 : ∀ x ∉ K, a x = 0;  a4 : ∀ (x : E), x✝ x = jet a x
        --> ⊢ c • x✝ ∈ {Φ | ∃ a ∈ A, Differentiable ℝ a ∧ (∀ x ∉ K, a x = 0) ∧ ∀ (x : E), Φ x = jet a x}
        exact ⟨c • a, A.smul_mem c a1, a2.const_smul c, fun x h => by simp [a3 x h], fun x => by
          --> x : E  ⊢ (c • x✝) x = jet (c • a) x
          simp [a4, jet, fderiv_const_smul (a2 _)]⟩ }
  have inS : ∀ y, (f y • fun x => jet η (x - y)) ∈ S := fun y => by
    --> y : E  ⊢ (f y • fun x => jet η (x - y)) ∈ S
    by_cases hy : f y = 0
    --> hy : f y = 0
    · convert S.zero_mem; /-> ⊢ (f y • fun x => jet η (x - y)) = 0 -/ ext <;> simp [hy]
    --> hy : ¬f y = 0
    refine S.smul_mem _ ⟨_, mem y, (d.differentiable one_ne_zero).comp (by fun_prop), fun x hx => far _ ?_, fun x => ?_⟩
    --> x : E;  hx : x ∉ K  ⊢ min δ ε ≤ ‖x - y‖
    · by_contra! c
      --> c : ‖x - y‖ < min δ ε  ⊢ False
      exact hx (mem_cthickening_of_dist_le x y _ _ (subset_tsupport _ hy) (by rw [dist_eq_norm]; /-> ⊢ ‖x - y‖ ≤ ε -/ exact c.le.trans (min_le_right _ _)))
    --> x : E  ⊢ (fun x => jet η (x - y)) x = jet (fun x => η (x - y)) x
    · simp [jet, fderiv_comp_sub]
  obtain ⟨Φ, ⟨a, a1, -, a3, a4⟩, near⟩ := riemann_sums μ S (IsCompact.cthickening cs (r := ε)) hf.continuous cs (jet_cont d) inS (∫ x, η x ∂μ)⁻¹ (half_pos hε)
  --> Φ : E → ℝ × (E →L[ℝ] ℝ)
  --> near : ∀ x ∈ cthickening ε (tsupport f), dist ((∫ (x : E), η x ∂μ)⁻¹ • ∫ (y : E), f y • jet η (x - y) ∂μ) (Φ x) ≤ ε / 2
  --> a : E → ℝ;  a1 : a ∈ A;  a3 : ∀ x ∉ K, a x = 0;  a4 : ∀ (x : E), Φ x = jet a x
  refine ⟨a, a1, fun x => ?_, a3⟩
  --> x : E  ⊢ ‖jet a x - jet f x‖ ≤ ε
  by_cases hx : x ∉ K
  --> hx : x ∉ K
  · simp [jet_zero isClosed_cthickening a3 hx, f0 x fun c => hx (self_subset_cthickening _ c), hε.le]
  --> hx : ¬x ∉ K
  have dx : ContDiff ℝ 1 fun y => η (x - y) := d.comp (by fun_prop)
  have sx : HasCompactSupport fun y => η (x - y) := ηs.comp_homeomorph (Homeomorph.subLeft x)
  have i1 : Integrable (fun y => f y • jet η (x - y)) μ :=
    (hf.continuous.smul ((jet_cont d).comp (by fun_prop))).integrable_of_hasCompactSupport cs.smul_right
  have i2 : Integrable (fun y => η (x - y) • jet f y) μ := (dx.continuous.smul (jet_cont hf)).integrable_of_hasCompactSupport sx.smul_right
  have i3 : Integrable (fun y => η (x - y)) μ := dx.continuous.integrable_of_hasCompactSupport sx
  have e : ∫ y, f y • jet η (x - y) ∂μ = ∫ y, η (x - y) • jet f y ∂μ := by
    ext v
    --> ⊢ (∫ (y : E), f y • jet η (x - y) ∂μ).1 = (∫ (y : E), η (x - y) • jet f y ∂μ).1
    · rw [fst_integral i1, fst_integral i2]; /-> ⊢ ∫ (x_1 : E), (f x_1 • jet η (x - x_1)).1 ∂μ = ∫ (x_1 : E), (η (x - x_1) • jet f x_1).1 ∂μ -/ simp [jet, mul_comm]
    --> v : E  ⊢ (∫ (y : E), f y • jet η (x - y) ∂μ).2 v = (∫ (y : E), η (x - y) • jet f y ∂μ).2 v
    rw [snd_integral i1, snd_integral i2, ContinuousLinearMap.integral_apply i1.snd, ContinuousLinearMap.integral_apply i2.snd]
    --> ⊢ ∫ (x_1 : E), (f x_1 • jet η (x - x_1)).2 v ∂μ = ∫ (x_1 : E), (η (x - x_1) • jet f x_1).2 v ∂μ
    have D : ∀ y, fderiv ℝ (fun y => η (x - y)) y v = -fderiv ℝ η (x - y) v := fun y => by
      --> y : E  ⊢ (fderiv ℝ (fun y => η (x - y)) y) v = -(fderiv ℝ η (x - y)) v
      have : HasFDerivAt (fun y => η (x - y)) _ y := (d.differentiable one_ne_zero _).hasFDerivAt.comp y ((hasFDerivAt_id y).const_sub x)
      --> this : HasFDerivAt (fun y => η (x - y)) (fderiv ℝ η (x - y) ∘SL (-ContinuousLinearMap.id ℝ E)) y
      simp [this.fderiv]
    have := integral_mul_fderiv_eq_neg_fderiv_mul_of_integrable (μ := μ) (f := f) (g := fun y => η (x - y)) (v := v)
      (by simpa [jet, mul_comm] using i2.snd.apply_continuousLinearMap v) (by simpa [jet, D] using i1.snd.apply_continuousLinearMap v)
      i1.fst (fun _ _ => hf.differentiable one_ne_zero _) (fun _ _ => dx.differentiable one_ne_zero _)
    --> this : ∫ (x_1 : E), f x_1 * (fderiv ℝ (fun y => η (x - y)) x_1) v ∂μ = -∫ (x_1 : E), (fderiv ℝ f x_1) v * η (x - x_1) ∂μ
    simpa [D, integral_neg, jet, mul_comm] using this
  have b1 := near x (not_not.1 hx)
  --> b1 : dist ((∫ (x : E), η x ∂μ)⁻¹ • ∫ (y : E), f y • jet η (x - y) ∂μ) (Φ x) ≤ ε / 2
  rw [a4] at b1
  --> b1 : dist ((∫ (x : E), η x ∂μ)⁻¹ • ∫ (y : E), f y • jet η (x - y) ∂μ) (jet a x) ≤ ε / 2
  have b2 : ‖∫ y, η (x - y) • (jet f y - jet f x) ∂μ‖ ≤ ∫ y, η (x - y) * (ε / 2) ∂μ :=
    norm_integral_le_of_norm_le (i3.mul_const _) (.of_forall fun y => by
      --> y : E  ⊢ ‖η (x - y) • (jet f y - jet f x)‖ ≤ η (x - y) * (ε / 2)
      rcases le_or_gt δ ‖x - y‖ with c | c
      --> c : δ ≤ ‖x - y‖
      · simp [far _ ((min_le_left _ _).trans c)]
      --> c : ‖x - y‖ < δ
      rw [norm_smul, Real.norm_of_nonneg (pos _), ← dist_eq_norm, dist_comm]
      --> ⊢ η (x - y) * dist (jet f x) (jet f y) ≤ η (x - y) * (ε / 2)
      exact mul_le_mul_of_nonneg_left (uc (by rwa [dist_eq_norm])).le (pos _))
  simp only [smul_sub] at b2
  --> b2 : ‖∫ (y : E), η (x - y) • jet f y - η (x - y) • jet f x ∂μ‖ ≤ ∫ (y : E), η (x - y) * (ε / 2) ∂μ
  rw [integral_sub i2 (i3.smul_const _), integral_smul_const, integral_mul_const, integral_sub_left_eq_self η, ← e] at b2
  --> b2 : ‖∫ (y : E), f y • jet η (x - y) ∂μ - (∫ (x : E), η x ∂μ) • jet f x‖ ≤ (∫ (x : E), η x ∂μ) * (ε / 2)
  rw [← dist_eq_norm, ← add_halves ε]
  --> ⊢ dist (jet a x) (jet f x) ≤ ε / 2 + ε / 2
  refine (dist_triangle_left _ _ _).trans (add_le_add b1 ?_)
  --> ⊢ dist ((∫ (x : E), η x ∂μ)⁻¹ • ∫ (y : E), f y • jet η (x - y) ∂μ) (jet f x) ≤ ε / 2
  rw [dist_eq_norm, ← inv_smul_smul₀ c0.ne' (jet f x), ← smul_sub, norm_smul, norm_inv, Real.norm_of_nonneg c0.le, inv_mul_le_iff₀ c0]
  --> ⊢ ‖∫ (y : E), f y • jet η (x - y) ∂μ - (∫ (x : E), η x ∂μ) • jet f x‖ ≤ (∫ (x : E), η x ∂μ) * (ε / 2)
  exact b2

lemma exists_bump (E : Type) [NormedAddCommGroup E] [NormedSpace ℝ E] [FiniteDimensional ℝ E] {δ : ℝ} (hδ : 0 < δ) :
    ∃ η : E → ℝ, ContDiff ℝ (⊤ : ℕ∞) η ∧ HasCompactSupport η ∧ (∀ x, 0 ≤ η x) ∧ (∀ x, ‖x‖ < δ → η x ≠ 0) ∧ ∀ x, δ ≤ ‖x‖ → η x = 0 := by
  let b : ContDiffBump (0 : E) := ⟨δ / 2, δ, half_pos hδ, half_lt_self hδ⟩
  exact ⟨b, b.contDiff, b.hasCompactSupport, b.nonneg', fun x h => (b.pos_of_mem_ball (mem_ball_zero_iff.2 h)).ne',
    fun x h => b.zero_of_le_dist (by rwa [dist_zero_right])⟩

end

/-! # NBody -/
section
open MeasureTheory Finset Filter Topology
open scoped RealInnerProductSpace

/-! From wave functions to finitely many modes, and back. -/

noncomputable def vtot {N : ℕ} (z c : ℝ) (x : Fin N → Space) : ℝ := ∑ i, (c * ∑ j ∈ Iio i, 1 / ‖x i - x j‖ - z * (1 / ‖x i‖))
/-- The energy for `∑ (-Δ - z / r) + c ∑ 1 / rᵢⱼ`. -/
noncomputable def En {N : ℕ} (z c : ℝ) (ψ : (Fin N → Space) → ℝ) : ℝ := ∫ x, (2 * kinetic ψ x + vtot z c x * ψ x ^ 2)

lemma energy_eq {N : ℕ} (Z : ℝ) (ψ : (Fin N → Space) → ℝ) : 2 * energy [(Z, !₂[0, 0, 0])] ψ = En (2 * Z) 2 ψ := by
  have : (!₂[0, 0, 0] : Space) = 0 := by ext i; /-> i : Fin 3  ⊢ !₂[0, 0, 0].ofLp i = WithLp.ofLp 0 i -/ fin_cases i <;> simp
  rw [energy, ← integral_const_mul, this]; congr 1; ext x
  --> x : Fin N → Space
  --> ⊢ 2 * (kinetic ψ x + potential [(Z, 0)] x * ψ x ^ 2) = 2 * kinetic ψ x + vtot (2 * Z) 2 x * ψ x ^ 2
  rw [mul_add, ← mul_assoc, potential, mul_sum, vtot]
  --> ⊢ 2 * kinetic ψ x + (∑ i, 2 * (∑ j < i, 1 / ‖x i - x j‖ - (List.map (fun n => n.1 / ‖x i - n.2‖) [(Z, 0)]).sum)) * ψ x ^ 2 = 2 * kinetic ψ x + (∑ i, (2 * ∑ j < i, 1 / ‖x i - x j‖ - 2 * Z * (1 / ‖x i‖))) * ψ x ^ 2
  congr 3; ext i; simp; /-> i : Fin N  ⊢ 2 * (∑ x_1 < i, ‖x i - x x_1‖⁻¹ - Z / ‖x i‖) = 2 * ∑ x_1 < i, ‖x i - x x_1‖⁻¹ - 2 * Z * ‖x i‖⁻¹ -/ ring

lemma rescale {N : ℕ} {s : ℝ} (hs : 0 < s) (z c : ℝ) {ψ} (h : IsState N ψ) :
    ∃ φ, IsState N φ ∧ (IsCondensate ψ → IsCondensate φ) ∧ En (s * z) (s * c) φ = s ^ 2 * En z c ψ := by
  have I : ∀ F : (Fin N → Space) → ℝ, ∫ x, (√(s ^ 3) ^ N) ^ 2 * F (s • x) = ∫ x, F x := fun F => by
    --> F : (Fin N → Space) → ℝ
    --> ⊢ ∫ (x : Fin N → Space), (√(s ^ 3) ^ N) ^ 2 * F (s • x) = ∫ (x : Fin N → Space), F x
    rw [integral_const_mul, Measure.integral_comp_smul, pow_right_comm, Real.sq_sqrt (by positivity)]
    --> ⊢ (s ^ 3) ^ N * |(s ^ Module.finrank ℝ (Fin N → Space))⁻¹| • ∫ (x : Fin N → Space), F x = ∫ (x : Fin N → Space), F x
    simp [Module.finrank_pi_fintype, pow_mul', abs_of_pos hs, hs.ne']
  refine ⟨fun x => √(s ^ 3) ^ N * ψ (s • x), ⟨contDiff_const.mul (h.1.comp (contDiff_const_smul s)),
    (h.2.1.comp_smul hs.ne').mul_left, fun i j x => congrArg _ (h.2.2.1 i j (s • x)), ?_⟩, ?_, ?_⟩
  --> ⊢ ∫ (x : Fin N → Space), (fun x => √(s ^ 3) ^ N * ψ (s • x)) x ^ 2 = 1
  · rw [← h.2.2.2, ← I (ψ · ^ 2)]; /-> ⊢ … = ∫ (x : Fin N → Space), (√(s ^ 3) ^ N) ^ 2 * ψ (s • x) ^ 2 -/ simp only [mul_pow]
  --> ⊢ IsCondensate ψ → IsCondensate fun x => √(s ^ 3) ^ N * ψ (s • x)
  · rintro ⟨u, hu⟩; /-> u : Space → ℝ;  hu : ∀ (x : Fin N → Space), ψ x = ∏ i, u (x i) -/ exact ⟨fun y => √(s ^ 3) * u (s • y), fun x => by simp [hu, prod_mul_distrib]⟩
  --> ⊢ (En (s * z) (s * c) fun x => √(s ^ 3) ^ N * ψ (s • x)) = s ^ 2 * En z c ψ
  rw [En, En, ← integral_const_mul]; refine Eq.trans ?_ (I _)
  --> ⊢ ∫ (x : Fin N → Space), 2 * kinetic (fun x => √(s ^ 3) ^ N * ψ (s • x)) x + vtot (s * z) (s * c) x * (√(s ^ 3) ^ N * ψ (s • x)) ^ 2 = ∫ (x : Fin N → Space), (√(s ^ 3) ^ N) ^ 2 * (s ^ 2 * (2 * kinetic ψ (s • x) + vtot z c (s • x) * ψ (s • x) ^ 2))
  congr 1; ext x
  --> x : Fin N → Space
  --> ⊢ 2 * kinetic (fun x => √(s ^ 3) ^ N * ψ (s • x)) x + vtot (s * z) (s * c) x * (√(s ^ 3) ^ N * ψ (s • x)) ^ 2 = (√(s ^ 3) ^ N) ^ 2 * (s ^ 2 * (2 * kinetic ψ (s • x) + vtot z c (s • x) * ψ (s • x) ^ 2))
  have D : HasFDerivAt (fun x => √(s ^ 3) ^ N * ψ (s • x)) _ x :=
    ((h.1.differentiable (by simp) (s • x)).hasFDerivAt.comp x ((hasFDerivAt_id x).const_smul s)).const_mul _
  --> D : HasFDerivAt (fun x => √(s ^ 3) ^ N * ψ (s • x)) (√(s ^ 3) ^ N • fderiv ℝ ψ (s • x) ∘SL (s • ContinuousLinearMap.id ℝ (Fin N → Space))) x
  have e1 : kinetic (fun x => √(s ^ 3) ^ N * ψ (s • x)) x = (√(s ^ 3) ^ N * s) ^ 2 * kinetic ψ (s • x) := by
    simp only [kinetic, D.fderiv, mul_sum]
    --> ⊢ ∑ x_1, ∑ x_2, (√(s ^ 3) ^ N • fderiv ℝ ψ (s • x) ∘SL (s • ContinuousLinearMap.id ℝ (Fin N → Space))) (Pi.single x_1 (EuclideanSpace.single x_2 1)) ^ 2 / 2 = ∑ x_1, ∑ i, (√(s ^ 3) ^ N * s) ^ 2 * ((fderiv ℝ ψ (s • x)) (Pi.single x_1 (EuclideanSpace.single i 1)) ^ 2 / 2)
    exact sum_congr rfl fun _ _ => sum_congr rfl fun _ _ => by simp; /-> x✝³ : Fin N;  x✝² : x✝³ ∈ univ;  x✝¹ : Fin 3;  x✝ : x✝¹ ∈ univ  ⊢ (√(s ^ 3) ^ N * (s * (fderiv ℝ ψ (s • x)) (Pi.single x✝³ (EuclideanSpace.single x✝¹ 1)))) ^ 2 / 2 = (√(s ^ 3) ^ N * s) ^ 2 * ((fderiv ℝ ψ (s • x)) (Pi.single x✝³ (EuclideanSpace.single x✝¹ 1)) ^ 2 / 2) -/ ring
  have e2 : vtot (s * z) (s * c) x = s ^ 2 * vtot z c (s • x) := by
    simp only [vtot, Pi.smul_apply, ← smul_sub, norm_smul, Real.norm_of_nonneg hs.le, mul_sum, mul_sub]
    --> ⊢ ∑ x_1, (∑ i < x_1, s * c * (1 / ‖x x_1 - x i‖) - s * z * (1 / ‖x x_1‖)) = ∑ x_1, (∑ i < x_1, s ^ 2 * (c * (1 / (s * ‖x x_1 - x i‖))) - s ^ 2 * (z * (1 / (s * ‖x x_1‖))))
    refine sum_congr rfl fun _ _ => congrArg₂ _ (sum_congr rfl fun _ _ => ?_) ?_ <;> field_simp
  rw [e1, e2]; /-> ⊢ 2 * ((√(s ^ 3) ^ N * s) ^ 2 * kinetic ψ (s • x)) + s ^ 2 * vtot z c (s • x) * (√(s ^ 3) ^ N * ψ (s • x)) ^ 2 = … -/ ring

lemma HasInt.split {N : ℕ} {f : Space → ℝ} {G : (Fin N → Space) → ℝ} {a b} (h : HasInt volume f a) (k : HasInt volume G b)
    (i : Fin (N + 1)) : HasInt volume (fun x : Fin (N + 1) → Space => f (x i) * G fun j => x (i.succAbove j)) (a * b) :=
  (hasInt_comp (volume_preserving_piFinSuccAbove (fun _ => Space) i) (MeasurableEquiv.measurableEmbedding _)).2 (h.prod k)

lemma HasInt.split2 {N : ℕ} {f : Space × Space → ℝ} {G : (Fin N → Space) → ℝ} {a b} (h : HasInt (volume.prod volume) f a)
    (k : HasInt volume G b) (i : Fin (N + 2)) (j : Fin (N + 1)) : HasInt volume (fun x : Fin (N + 2) → Space =>
      f (x i, x (i.succAbove j)) * G fun k => x (i.succAbove (j.succAbove k))) (a * b) := by
  have h1 := (hasInt_comp (measurePreserving_prodAssoc volume volume volume).symm (MeasurableEquiv.measurableEmbedding _)).2 (h.prod k)
  --> h1 : HasInt (volume.prod (volume.prod volume)) (fun x => f (MeasurableEquiv.prodAssoc.symm x).1 * G (MeasurableEquiv.prodAssoc.symm x).2) (a * b)
  have h2 := (hasInt_comp ((MeasurePreserving.id volume).prod (volume_preserving_piFinSuccAbove (fun _ => Space) j))
    (MeasurableEmbedding.id.prodMap (MeasurableEquiv.measurableEmbedding _))).2 h1
  --> h2 : HasInt (volume.prod volume) (fun x => f (MeasurableEquiv.prodAssoc.symm (Prod.map id (⇑(MeasurableEquiv.piFinSuccAbove (fun x => Space) j)) x)).1 * G (MeasurableEquiv.prodAssoc.symm (Prod.map id (⇑(MeasurableEquiv.piFinSuccAbove (fun x => Space) j)) x)).2) (a * b)
  exact (hasInt_comp (volume_preserving_piFinSuccAbove (fun _ => Space) i) (MeasurableEquiv.measurableEmbedding _)).2 h2

lemma prod_tst {N : ℕ} (f : Fin N → TF) : (fun x : Fin N → Space => ∏ i, f i (x i)) ∈ tst (Fin N → Space) :=
  ⟨contDiff_prod fun i _ => (f i).smooth.comp (contDiff_apply ℝ Space i), .intro (isCompact_univ_pi fun i => (f i).supp) fun x hx => by
    --> ⊢ ∏ i, ↑(f i) (x i) = 0
    obtain ⟨i, hi⟩ := not_forall.1 (mt Set.mem_univ_pi.2 hx)
    --> i : Fin N;  hi : x i ∉ tsupport ↑(f i)
    exact prod_eq_zero (mem_univ i) (image_eq_zero_of_notMem_tsupport hi)⟩

section
variable {ι : Type} [Fintype ι] [DecidableEq ι] {e : ι → TF}

noncomputable def wf (e : ι → TF) (N : ℕ) (ψ : Fk ι) (x : Fin N → Space) : ℝ := ∑ n : Fin N → ι, ψ (occ n) * ∏ i, e (n i) (x i)

lemma wf_tst (e : ι → TF) (N ψ) : wf e N ψ ∈ tst (Fin N → Space) := by
  convert (tst _).sum_mem (t := univ) fun (n : Fin N → ι) _ => (tst _).smul_mem (ψ (occ n)) (prod_tst fun i => e (n i))
  --> ⊢ wf e N ψ = ∑ i, ψ (occ i) • fun x => ∏ i_1, ↑(e (i i_1)) (x i_1)
  ext x; /-> x : Fin N → Space  ⊢ wf e N ψ x = (∑ i, ψ (occ i) • fun x => ∏ i_1, ↑(e (i i_1)) (x i_1)) x -/ simp [wf]

lemma sum_perm {N : ℕ} (e : ι → TF) (c : (Fin N → ι) → ℝ) (π : Equiv.Perm (Fin N)) (x : Fin N → Space) :
    ∑ n : Fin N → ι, c n * ∏ i, e (n i) (x (π i)) = ∑ n : Fin N → ι, c (n ∘ π) * ∏ i, e (n i) (x i) := by
  refine (Fintype.sum_bijective (· ∘ π) π.bijective.comp_right _ _ fun n => ?_).symm
  --> n : Fin N → ι  ⊢ c (n ∘ ⇑π) * ∏ i, ↑(e (n i)) (x i) = c (n ∘ ⇑π) * ∏ i, ↑(e ((n ∘ ⇑π) i)) (x (π i))
  rw [← Equiv.prod_comp π]; /-> ⊢ c (n ∘ ⇑π) * ∏ i, ↑(e (n (π i))) (x (π i)) = c (n ∘ ⇑π) * ∏ i, ↑(e ((n ∘ ⇑π) i)) (x (π i)) -/ rfl

lemma wf_perm {N : ℕ} (e : ι → TF) (ψ) (π : Equiv.Perm (Fin N)) (x) : wf e N ψ (x ∘ π) = wf e N ψ x :=
  (sum_perm e _ π x).trans (sum_congr rfl fun n _ => by rw [show occ (n ∘ π) = occ n from Equiv.sum_comp π fun j => one1 (n j)])

lemma wf_succ {N : ℕ} (i : Fin (N + 1)) (ψ : Fk ι) (x) :
    wf e (N + 1) ψ x = ∑ a, e a (x i) * wf e N (fun n => ψ (n + one1 a)) fun j => x (i.succAbove j) := by
  simp only [wf, mul_sum]
  --> ⊢ ∑ n, ψ (occ n) * ∏ i, ↑(e (n i)) (x i) = ∑ x_1, ∑ i_1, ↑(e x_1) (x i) * (ψ (occ i_1 + one1 x_1) * ∏ x_2, ↑(e (i_1 x_2)) (x (i.succAbove x_2)))
  rw [← (Fin.insertNthEquiv (fun _ => ι) i).sum_comp, Fintype.sum_prod_type]
  --> ⊢ ∑ x_1, ∑ y, ψ (occ ((Fin.insertNthEquiv (fun x => ι) i) (x_1, y))) * ∏ i_1, ↑(e ((Fin.insertNthEquiv (fun x => ι) i) (x_1, y) i_1)) (x i_1) = …
  simp [occ, Fin.sum_univ_succAbove _ i, Fin.prod_univ_succAbove _ i, add_comm (one1 _), mul_left_comm]

lemma wf_ip (he : Orthonormal ℝ e) (N : ℕ) (ψ φ : Fk ι) :
    HasInt volume (fun x => wf e N ψ x * wf e N φ x) (N.factorial * av N fun n => ψ n * φ n) := by
  induction N generalizing ψ φ with
  | zero =>
    --> ⊢ HasInt volume (fun x => wf e 0 ψ x * wf e 0 φ x) (↑(Nat.factorial 0) * av 0 fun n => ψ n * φ n)
    rw [Measure.volume_pi_eq_dirac]; /-> ⊢ HasInt (Measure.dirac fun a => isEmptyElim a) (fun x => wf e 0 ψ x * wf e 0 φ x) … -/ simp [HasInt, wf, av]
  | succ N ih =>
    --> ih : ∀ (ψ φ : Fk ι), HasInt volume (fun x => wf e N ψ x * wf e N φ x) (↑N.factorial * av N fun n => ψ n * φ n)
    --> ⊢ HasInt volume (fun x => wf e (N + 1) ψ x * wf e (N + 1) φ x) (↑(N + 1).factorial * av (N + 1) fun n => ψ n * φ n)
    refine (HasInt.sum univ fun a _ => HasInt.sum univ fun b _ => ((e a).ip (e b)).split
      (ih (fun n => ψ (n + one1 a)) fun n => φ (n + one1 b)) 0).congr (fun x => ?_) ?_
    --> x : Fin (N + 1) → Space
    --> ⊢ ∑ i, ∑ i_1, ↑(e i) (x 0) * ↑(e i_1) (x 0) * ((wf e N (fun n => ψ (n + one1 i)) fun j => x (Fin.succAbove 0 j)) * wf e N (fun n => φ (n + one1 i_1)) fun j => x (Fin.succAbove 0 j)) = wf e (N + 1) ψ x * wf e (N + 1) φ x
    · rw [wf_succ 0, wf_succ 0, sum_mul_sum]; /-> ⊢ … = ∑ i, ∑ j, (↑(e i) (x 0) * wf e N (fun n => ψ (n + one1 i)) fun j => x (Fin.succAbove 0 j)) * (↑(e j) (x 0) * wf e N (fun n => φ (n + one1 j)) fun j => x (Fin.succAbove 0 j)) -/ simp only [mul_mul_mul_comm (e _ _) (e _ _)]
    --> ⊢ ∑ i, ∑ i_1, ⟪e i, e i_1⟫ * (↑N.factorial * av N fun n => ψ (n + one1 i) * φ (n + one1 i_1)) = ↑(N + 1).factorial * av (N + 1) fun n => ψ n * φ n
    · simp only [orthonormal_iff_ite.1 he, ite_mul, one_mul, zero_mul, sum_ite_eq, mem_univ, if_true, ← mul_sum]
      --> ⊢ (↑N.factorial * ∑ i, av N fun n => ψ (n + one1 i) * φ (n + one1 i)) = …
      rw [av_succ N fun n => ψ n * φ n, Nat.factorial_succ]; push_cast; /-> ⊢ ↑N.factorial * ((↑N + 1) * av (N + 1) fun n => ψ n * φ n) = (↑N + 1) * ↑N.factorial * av (N + 1) fun n => ψ n * φ n -/ ring

noncomputable def op1 (N : ℕ) (A : ι → ι → ℝ) (ψ : Fk ι) : ℝ := av N fun n => ∑ a, ∑ b, A a b * (ψ (n + one1 a) * ψ (n + one1 b))
noncomputable def form4 (W : ι → ι → ι → ι → ℝ) : LinearMap.BilinForm ℝ (ι → ι → ℝ) :=
  LinearMap.mk₂ ℝ (fun X Y => ∑ a, ∑ b, ∑ c, ∑ d, W a b c d * (X a c * Y b d))
    (fun _ _ _ => by simp [add_mul, mul_add, sum_add_distrib]) (fun c _ _ => by simp [mul_sum, mul_assoc, mul_left_comm _ c])
    (fun _ _ _ => by simp [mul_add, sum_add_distrib]) (fun c _ _ => by simp [mul_sum, mul_left_comm _ c])
lemma form4_apply (W : ι → ι → ι → ι → ℝ) (X Y) : form4 W X Y = ∑ a, ∑ b, ∑ c, ∑ d, W a b c d * (X a c * Y b d) := rfl
noncomputable def op2 (N : ℕ) (W : ι → ι → ι → ι → ℝ) (ψ : Fk ι) : ℝ := av N fun n => form4 W (two ψ n) (two ψ n)

lemma wf_one (he : Orthonormal ℝ e) {N : ℕ} (ψ : Fk ι) (i : Fin (N + 1)) {W : Space → ℝ} {d : ι → TF} {A : ι → ι → ℝ}
    (h : ∀ a b, HasInt volume (fun x => W x * (d a x * d b x)) (A a b)) :
    HasInt volume (fun x : Fin (N + 1) → Space => W (x i) * (∑ a, d a (x i) * wf e N (fun n => ψ (n + one1 a)) fun j => x (i.succAbove j)) ^ 2)
      (N.factorial * op1 N A ψ) := by
  refine (HasInt.sum univ fun a _ => HasInt.sum univ fun b _ => (h a b).split
    (wf_ip he N (fun n => ψ (n + one1 a)) fun n => ψ (n + one1 b)) i).congr (fun x => ?_) ?_
  --> x : Fin (N + 1) → Space
  --> ⊢ ∑ i_1, ∑ i_2, W (x i) * (↑(d i_1) (x i) * ↑(d i_2) (x i)) * ((wf e N (fun n => ψ (n + one1 i_1)) fun j => x (i.succAbove j)) * wf e N (fun n => ψ (n + one1 i_2)) fun j => x (i.succAbove j)) = …
  · rw [sq, sum_mul_sum]; simp only [mul_sum]; /-> ⊢ … = ∑ x_1, ∑ i_1, W (x i) * ((↑(d x_1) (x i) * wf e N (fun n => ψ (n + one1 x_1)) fun j => x (i.succAbove j)) * (↑(d i_1) (x i) * wf e N (fun n => ψ (n + one1 i_1)) fun j => x (i.succAbove j))) -/ exact sum_congr rfl fun _ _ => sum_congr rfl fun _ _ => by ring
  --> ⊢ ∑ i, ∑ i_1, A i i_1 * (↑N.factorial * av N fun n => ψ (n + one1 i) * ψ (n + one1 i_1)) = ↑N.factorial * op1 N A ψ
  · simp only [op1, av_sum, av_mul, mul_sum, mul_left_comm]

/-- `W` holds the matrix elements of the pair potential `k`. -/
def Elements (e : ι → TF) (k : Space × Space → ℝ) (W : ι → ι → ι → ι → ℝ) : Prop :=
  ∀ a b c d, HasInt (volume.prod volume) (fun p : Space × Space => k p * (e a p.1 * e b p.1 * (e c p.2 * e d p.2))) (W a b c d)

lemma wf_two (he : Orthonormal ℝ e) {N : ℕ} (ψ : Fk ι) {k W} (h : Elements e k W) {i j : Fin (N + 2)} (hj : j ∈ Iio i) :
    HasInt volume (fun x => k (x i, x j) * wf e (N + 2) ψ x ^ 2) (N.factorial * op2 N W ψ) := by
  obtain ⟨j, rfl⟩ := Fin.exists_succAbove_eq (mem_Iio.1 hj).ne
  --> j : Fin (N + 1);  hj : i.succAbove j ∈ Iio i
  --> ⊢ HasInt volume (fun x => k (x i, x (i.succAbove j)) * wf e (N + 2) ψ x ^ 2) (↑N.factorial * op2 N W ψ)
  refine (HasInt.sum univ fun a _ => HasInt.sum univ fun b _ => HasInt.sum univ fun c _ => HasInt.sum univ fun d _ => (h a b c d).split2
    (wf_ip he N (fun n => ψ (n + one1 c + one1 a)) fun n => ψ (n + one1 d + one1 b)) i j).congr (fun x => ?_) ?_
  --> x : Fin (N + 2) → Space
  --> ⊢ ∑ i_1, ∑ i_2, ∑ i_3, ∑ i_4, k (x i, x (i.succAbove j)) * (↑(e i_1) (x i, x (i.succAbove j)).1 * ↑(e i_2) (x i, x (i.succAbove j)).1 * (↑(e i_3) (x i, x (i.succAbove j)).2 * ↑(e i_4) (x i, x (i.succAbove j)).2)) * ((wf e N (fun n => ψ (n + one1 i_3 + one1 i_1)) fun k => x (i.succAbove (j.succAbove k))) * wf e N (fun n => ψ (n + one1 i_4 + one1 i_2)) fun k => x (i.succAbove (j.succAbove k))) = …
  · rw [wf_succ i]; simp only [wf_succ j, mul_sum _ _ (e _ _)]
    rw [sq, sum_mul_sum]; simp only [sum_mul_sum]; simp only [mul_sum]
    exact sum_congr rfl fun _ _ => sum_congr rfl fun _ _ => sum_congr rfl fun _ _ => sum_congr rfl fun _ _ => by ring
  --> ⊢ ∑ i, ∑ i_1, ∑ i_2, ∑ i_3, W i i_1 i_2 i_3 * (↑N.factorial * av N fun n => ψ (n + one1 i_2 + one1 i) * ψ (n + one1 i_3 + one1 i_1)) = ↑N.factorial * op2 N W ψ
  · simp only [op2, form4_apply, av_sum, av_mul, mul_sum, mul_left_comm _ (N.factorial : ℝ)]
    --> ⊢ ∑ x, ∑ x_1, ∑ x_2, ∑ x_3, ↑N.factorial * (W x x_1 x_2 x_3 * av N fun n => ψ (n + one1 x_2 + one1 x) * ψ (n + one1 x_3 + one1 x_1)) = ∑ x, ∑ x_1, ∑ x_2, ∑ i, ↑N.factorial * (W x x_1 x_2 i * av N fun n => two ψ n x x_2 * two ψ n x_1 i)
    exact sum_congr rfl fun a _ => sum_congr rfl fun b _ => sum_congr rfl fun c _ => sum_congr rfl fun d _ => by
      --> a : ι;  x✝³ : a ∈ univ;  b : ι;  x✝² : b ∈ univ;  c : ι;  x✝¹ : c ∈ univ;  d : ι;  x✝ : d ∈ univ
      --> ⊢ ↑N.factorial * (W a b c d * av N fun n => ψ (n + one1 c + one1 a) * ψ (n + one1 d + one1 b)) = ↑N.factorial * (W a b c d * av N fun n => two ψ n a c * two ψ n b d)
      simp only [two_symm ψ _ a c, two_symm ψ _ b d]; /-> ⊢ … = ↑N.factorial * (W a b c d * av N fun n => two ψ n c a * two ψ n d b) -/ rfl

lemma wf_der {N : ℕ} (i : Fin (N + 1)) (ψ : Fk ι) (x v) : fderiv ℝ (wf e (N + 1) ψ) x (Pi.single i v) =
    ∑ a, TF.der v (e a) (x i) * wf e N (fun n => ψ (n + one1 a)) fun j => x (i.succAbove j) := by
  refine (((wf_tst e _ ψ).1.differentiable (by simp) x).hasFDerivAt.hasLineDerivAt (Pi.single i v)).unique ?_
  --> ⊢ HasLineDerivAt ℝ (wf e (N + 1) ψ) (∑ a, …) x (Pi.single i v)
  simp only [HasLineDerivAt, wf_succ i, Pi.add_apply, Pi.smul_apply, Pi.single_eq_same, Pi.single_eq_of_ne (Fin.succAbove_ne i _), smul_zero, add_zero]
  --> ⊢ HasDerivAt (fun t => ∑ x_1, ↑(e x_1) (x i + t • v) * wf e N (fun n => ψ (n + one1 x_1)) fun j => x (i.succAbove j)) … 0
  exact HasDerivAt.fun_sum fun a _ => HasDerivAt.mul_const (((e a).diff _).hasFDerivAt.hasLineDerivAt v) _

noncomputable def Wc (e : ι → TF) (a b c d : ι) : ℝ := Dc (fun x => e a x * e b x) fun x => e c x * e d x
lemma Wc_el (e : ι → TF) : Elements e (fun p => 1 / ‖p.1 - p.2‖) (Wc e) := fun a b c d =>
  ((e a).bm.mul (e b).bm).DcP ((e c).bm.mul (e d).bm)

lemma sum_Iio_const (N : ℕ) (c : ℝ) : ∑ i : Fin (N + 2), ∑ _j ∈ Iio i, c = (N + 2) * (N + 1) / 2 * c := by
  simp only [sum_const, Fin.card_Iio, nsmul_eq_mul, ← sum_mul]; congr 1
  --> ⊢ ∑ i, ↑↑i = (↑N + 2) * (↑N + 1) / 2
  induction N with
  --> ⊢ ∑ i, ↑↑i = (↑0 + 2) * (↑0 + 1) / 2
  | zero => simp
  --> ih : ∑ i, ↑↑i = (↑N + 2) * (↑N + 1) / 2  ⊢ ∑ i, ↑↑i = (↑(N + 1) + 2) * (↑(N + 1) + 1) / 2
  | succ N ih => rw [Fin.sum_univ_castSucc]; simp only [Fin.val_castSucc, ih]; simp; /-> ⊢ (↑N + 2) * (↑N + 1) / 2 + (↑N + 2) = (↑N + 1 + 2) * (↑N + 1 + 1) / 2 -/ ring
lemma fact_two (N : ℕ) : ((N + 2).factorial : ℝ) = (N + 2) * (N + 1) * N.factorial := by simp [Nat.factorial_succ]; /-> ⊢ (↑N + 1 + 1) * ((↑N + 1) * ↑N.factorial) = (↑N + 2) * (↑N + 1) * ↑N.factorial -/ ring

lemma wf_pot (he : Orthonormal ℝ e) (N : ℕ) (ψ : Fk ι) (z c : ℝ) : HasInt volume (fun x => vtot z c x * wf e (N + 2) ψ x ^ 2)
    ((N + 2).factorial * (c / 2 * op2 N (Wc e) ψ - z * op1 (N + 1) (fun a b => pot (fun x => e a x * e b x) 0) ψ)) := by
  refine (HasInt.sum univ fun i _ => ((HasInt.sum _ fun j hj => wf_two he ψ (Wc_el e) (i := i) hj).cmul c).sub
    ((wf_one he ψ i fun a b => nucI (e a) (e b)).cmul z)).congr (fun x => ?_) ?_
  --> x : Fin (N + 2) → Space
  --> ⊢ ∑ i, (c * ∑ i_1 < i, 1 / ‖(x i, x i_1).1 - (x i, x i_1).2‖ * wf e (N + 2) ψ x ^ 2 - z * (1 / ‖x i‖ * (∑ a, ↑(e a) (x i) * wf e (N + 1) (fun n => ψ (n + one1 a)) fun j => x (i.succAbove j)) ^ 2)) = vtot z c x * wf e (N + 2) ψ x ^ 2
  · simp only [← wf_succ, vtot, sum_mul, sub_mul, mul_assoc]
  --> ⊢ ∑ i, (c * ∑ i < i, ↑N.factorial * op2 N (Wc e) ψ - z * (↑(N + 1).factorial * …)) = ↑(N + 2).factorial * (c / 2 * op2 N (Wc e) ψ - z * op1 (N + 1) (fun a b => pot (fun x => ↑(e a) x * ↑(e b) x) 0) ψ)
  · rw [sum_sub_distrib, ← mul_sum, sum_Iio_const]; simp [Nat.factorial_succ]; /-> ⊢ c * ((↑N + 2) * (↑N + 1) / 2 * (↑N.factorial * op2 N (Wc e) ψ)) - (↑N + 2) * (z * ((↑N + 1) * ↑N.factorial * …)) = (↑N + 1 + 1) * ((↑N + 1) * ↑N.factorial) * … -/ ring

lemma wf_En (he : Orthonormal ℝ e) (N : ℕ) (ψ : Fk ι) (z c : ℝ) :
    En z c (wf e (N + 2) ψ) = (N + 2).factorial * (op1 (N + 1) (fun a b => hone z (e a) (e b)) ψ + c / 2 * op2 N (Wc e) ψ) := by
  refine (((HasInt.sum univ fun (i : Fin (N + 2)) _ => HasInt.sum univ fun k _ => wf_one he ψ i (W := fun _ => 1) fun a b =>
    ((TF.der (axis k) (e a)).ip (TF.der (axis k) (e b))).cmul 1).add (wf_pot he N ψ z c)).congr (fun x => ?_) ?_).2
  --> x : Fin (N + 1 + 1) → Space
  --> ⊢ ∑ i, ∑ i_1, 1 * (∑ a, ↑((TF.der (axis i_1)) (e a)) (x i) * wf e (N + 1) (fun n => ψ (n + one1 a)) fun j => x (i.succAbove j)) ^ 2 + vtot z c x * wf e (N + 2) ψ x ^ 2 = 2 * kinetic (wf e (N + 2) ψ) x + vtot z c x * wf e (N + 2) ψ x ^ 2
  · simp only [← wf_der, kinetic, ← sum_div, one_mul]; /-> ⊢ ∑ x_1, ∑ x_2, (fderiv ℝ (wf e (N + 1 + 1) ψ) x) (Pi.single x_1 (axis x_2)) ^ 2 + vtot z c x * wf e (N + 2) ψ x ^ 2 = 2 * ((∑ i, ∑ i_1, (fderiv ℝ (wf e (N + 2) ψ) x) (Pi.single i (EuclideanSpace.single i_1 1)) ^ 2) / 2) + vtot z c x * wf e (N + 2) ψ x ^ 2 -/ ring
  --> ⊢ ∑ i, ∑ i, ↑(N + 1).factorial * op1 (N + 1) (fun a b => 1 * ⟪(TF.der (axis i)) (e a), (TF.der (axis i)) (e b)⟫) ψ + ↑(N + 2).factorial * (c / 2 * op2 N (Wc e) ψ - z * op1 (N + 1) (fun a b => pot (fun x => ↑(e a) x * ↑(e b) x) 0) ψ) = …
  · have : op1 (N + 1) (fun a b => hone z (e a) (e b)) ψ = ∑ k, op1 (N + 1) (fun a b => 1 * ⟪TF.der (axis k) (e a), TF.der (axis k) (e b)⟫) ψ
        - z * op1 (N + 1) (fun a b => pot (fun x => e a x * e b x) 0) ψ := by
      simp only [op1, hone_apply, kin_apply, Fin.sum_univ_three, one_mul, sub_mul, add_mul, sum_add_distrib, sum_sub_distrib,
        av_add, av_sub, mul_assoc z, ← mul_sum, av_mul]
    rw [this, sum_const, ← mul_sum, card_univ, Fintype.card_fin, Nat.factorial_succ (N + 1)]; push_cast [nsmul_eq_mul]; /-> ⊢ (↑N + 2) * (↑(N + 1).factorial * ∑ i, …) + (↑N + 1 + 1) * ↑(N + 1).factorial * … = (↑N + 1 + 1) * ↑(N + 1).factorial * (∑ i, op1 (N + 1) (fun a b => 1 * ⟪(TF.der (axis i)) (e a), (TF.der (axis i)) (e b)⟫) ψ - z * op1 (N + 1) (fun a b => pot (fun x => ↑(e a) x * ↑(e b) x) 0) ψ + c / 2 * op2 N (Wc e) ψ) -/ ring

lemma wf_onsager (he : Orthonormal ℝ e) (N : ℕ) (ψ : Fk ι) {H f W} (h : Hardy H f) (el : Elements e (wsub f) W) {δ : ℝ} (hδ : 0 < δ) :
    -(2 * δ * H ^ 2 * (N + 2) ^ 2 + (δ⁻¹ + H) * (N + 2)) * av (N + 2) (fun n => ψ n * ψ n) ≤ op2 N W ψ := by
  have I := HasInt.sum univ fun (i : Fin (N + 2)) _ => (HasInt.sum _ fun j hj => ((wf_two he ψ el (i := i) hj).add
    ((wf_ip he _ ψ ψ).cmul (2 * δ * H ^ 2))).cmul 2).add ((wf_ip he _ ψ ψ).cmul (δ⁻¹ + H + 2 * δ * H ^ 2))
  --> I : HasInt volume (fun x => ∑ i, (∑ i_1 < i, 2 * (wsub f (x i, x i_1) * wf e (N + 2) ψ x ^ 2 + 2 * δ * H ^ 2 * (wf e (N + 2) ψ x * wf e (N + 2) ψ x)) + (δ⁻¹ + H + 2 * δ * H ^ 2) * (wf e (N + 2) ψ x * wf e (N + 2) ψ x))) (∑ i, (∑ i < i, 2 * (↑N.factorial * op2 N W ψ + 2 * δ * H ^ 2 * (↑(N + 2).factorial * av (N + 2) fun n => ψ n * ψ n)) + (δ⁻¹ + H + 2 * δ * H ^ 2) * (↑(N + 2).factorial * av (N + 2) fun n => ψ n * ψ n)))
  have inj : ∀ᵐ x : Fin (N + 2) → Space, ∀ i j, j < i → x i ≠ x j := by
    simp only [ae_all_iff]; intro i j hij
    --> i j : Fin (N + 2);  hij : j < i  ⊢ ∀ᵐ (a : Fin (N + 2) → Space), a i ≠ a j
    refine measure_mono_null (fun x hx => ?_) (Measure.addHaar_submodule volume
      (LinearMap.ker (LinearMap.proj (R := ℝ) (φ := fun _ : Fin (N + 2) => Space) i - LinearMap.proj (R := ℝ) (φ := fun _ : Fin (N + 2) => Space) j)) fun c => ?_)
    --> x : Fin (N + 2) → Space;  hx : x ∈ {x | (fun a => a i ≠ a j) x}ᶜ
    --> ⊢ x ∈ ↑(LinearMap.proj i - LinearMap.proj j).ker
    · simpa [sub_eq_zero] using hx
    --> c : (LinearMap.proj i - LinearMap.proj j).ker = ⊤  ⊢ False
    · simpa [hij.ne] using Submodule.eq_top_iff'.1 c (Pi.single i (axis 0))
  have := (I.cmul 0).le_ae I (by
    --> ⊢ ∀ᵐ (x : Fin (N + 2) → Space), 0 * ∑ i, (∑ i_1 < i, 2 * (wsub f (x i, x i_1) * wf e (N + 2) ψ x ^ 2 + 2 * δ * H ^ 2 * (wf e (N + 2) ψ x * wf e (N + 2) ψ x)) + (δ⁻¹ + H + 2 * δ * H ^ 2) * (wf e (N + 2) ψ x * wf e (N + 2) ψ x)) ≤ ∑ i, (∑ i_1 < i, 2 * (wsub f (x i, x i_1) * wf e (N + 2) ψ x ^ 2 + 2 * δ * H ^ 2 * (wf e (N + 2) ψ x * wf e (N + 2) ψ x)) + (δ⁻¹ + H + 2 * δ * H ^ 2) * (wf e (N + 2) ψ x * wf e (N + 2) ψ x))
    filter_upwards [inj] with x hx
    --> x : Fin (N + 2) → Space;  hx : ∀ (i j : Fin (N + 2)), j < i → x i ≠ x j
    rw [zero_mul]
    --> ⊢ 0 ≤ ∑ i, (∑ i_1 < i, 2 * (wsub f (x i, x i_1) * wf e (N + 2) ψ x ^ 2 + 2 * δ * H ^ 2 * (wf e (N + 2) ψ x * wf e (N + 2) ψ x)) + (δ⁻¹ + H + 2 * δ * H ^ 2) * (wf e (N + 2) ψ x * wf e (N + 2) ψ x))
    refine (mul_nonneg (h.onsager hδ x hx) (sq_nonneg (wf e _ ψ x))).trans (le_of_eq ?_)
    --> ⊢ (∑ i, (∑ j < i, 2 * (wsub f (x i, x j) + 2 * δ * H ^ 2) + (δ⁻¹ + H + 2 * δ * H ^ 2))) * wf e (N + 2) ψ x ^ 2 = …
    simp only [sum_mul, add_mul, mul_assoc, sq])
  --> this : 0 * ∑ i, (∑ i < i, 2 * (↑N.factorial * op2 N W ψ + 2 * δ * H ^ 2 * (↑(N + 2).factorial * av (N + 2) fun n => ψ n * ψ n)) + (δ⁻¹ + H + 2 * δ * H ^ 2) * (↑(N + 2).factorial * av (N + 2) fun n => ψ n * ψ n)) ≤ ∑ i, (∑ i < i, 2 * (↑N.factorial * op2 N W ψ + 2 * δ * H ^ 2 * (↑(N + 2).factorial * av (N + 2) fun n => ψ n * ψ n)) + (δ⁻¹ + H + 2 * δ * H ^ 2) * (↑(N + 2).factorial * av (N + 2) fun n => ψ n * ψ n))
  rw [sum_add_distrib, sum_Iio_const, sum_const, card_univ, Fintype.card_fin, fact_two] at this
  apply le_of_mul_le_mul_left _ (show (0 : ℝ) < (N + 2) * (N + 1) * N.factorial by positivity)
  --> ⊢ (↑N + 2) * (↑N + 1) * ↑N.factorial * … ≤ (↑N + 2) * (↑N + 1) * ↑N.factorial * op2 N W ψ
  push_cast [nsmul_eq_mul] at this; linarith
end

lemma condensate_of (u : TF) (hu : ⟪u, u⟫ = 1) (N : ℕ) (z c : ℝ) : IsState (N + 2) (fun x => ∏ i, u (x i)) ∧
    Integrable (fun x : Fin (N + 2) → Space => vtot z c x * (∏ i, u (x i)) ^ 2) ∧
    En z c (fun x : Fin (N + 2) → Space => ∏ i, u (x i)) = (N + 2) * (hone z u u + c * (N + 1) / 2 * Dc (fun x => u x * u x) fun x => u x * u x) := by
  have he : Orthonormal ℝ fun _ : Unit => u := orthonormal_iff_ite.2 fun _ _ => by rw [hu]; /-> x✝¹ x✝ : Unit  ⊢ 1 = if x✝¹ = x✝ then 1 else 0 -/ simp
  --> he : Orthonormal ℝ fun x => u
  have e : wf (fun _ : Unit => u) (N + 2) (fun _ => 1) = fun x => ∏ i, u (x i) := by ext; /-> x✝ : Fin (N + 2) → Space  ⊢ wf (fun x => u) (N + 2) (fun x => 1) x✝ = ∏ i, ↑u (x✝ i) -/ simp [wf]
  --> e : (wf (fun x => u) (N + 2) fun x => 1) = fun x => ∏ i, ↑u (x i)
  refine ⟨⟨(prod_tst _).1, (prod_tst _).2, fun i j x => Equiv.prod_comp _ fun i => u (x i), ?_⟩, ?_, ?_⟩
  --> ⊢ ∫ (x : Fin (N + 2) → Space), (fun x => ∏ i, ↑u (x i)) x ^ 2 = 1
  · simpa [e, av, sq, Nat.factorial_ne_zero] using (wf_ip he (N + 2) (fun _ => 1) fun _ => 1).2
  --> ⊢ Integrable (fun x => vtot z c x * (∏ i, ↑u (x i)) ^ 2) volume
  · simpa only [e] using (wf_pot he N (fun _ => 1) z c).1
  --> ⊢ (En z c fun x => ∏ i, ↑u (x i)) = (↑N + 2) * (((hone z) u) u + c * (↑N + 1) / 2 * Dc (fun x => ↑u x * ↑u x) fun x => ↑u x * ↑u x)
  · rw [← e, wf_En he]; simp [op1, op2, av, form4_apply, two, Wc, Nat.factorial_succ]; field_simp; /-> ⊢ (↑N + 1 + 1) * (((hone z) u) u * 2 + (↑N + 1) * c * Dc (fun x => ↑u x ^ 2) fun x => ↑u x ^ 2) = (((hone z) u) u * 2 + (↑N + 1) * c * Dc (fun x => ↑u x ^ 2) fun x => ↑u x ^ 2) * (↑N + 2) -/ ring

lemma of_condensate {N : ℕ} {φ} (h : IsState (N + 1) φ) (c : IsCondensate φ) : ∃ u : TF, ⟪u, u⟫ = 1 ∧ φ = fun x => ∏ i, u (x i) := by
  obtain ⟨u, hu⟩ := c
  --> u : Space → ℝ;  hu : ∀ (x : Fin (N + 1) → Space), φ x = ∏ i, u (x i)
  have n : ∫ x, u x * u x = 1 := by
    have := h.2.2.2
    --> this : ∫ (x : Fin (N + 1) → Space), φ x ^ 2 = 1
    simp only [hu, sq, ← prod_mul_distrib] at this
    --> this : ∫ (x : Fin (N + 1) → Space), ∏ x_1, u (x x_1) * u (x x_1) = 1
    rw [integral_fintype_prod_volume_eq_pow fun x => u x * u x] at this
    --> this : (∫ (x : Space), u x * u x) ^ Fintype.card (Fin (N + 1)) = 1
    exact (pow_eq_one_iff_of_nonneg (integral_nonneg fun _ => mul_self_nonneg _) (by simp)).1 this
  obtain ⟨a, ha⟩ : ∃ a, u a ≠ 0 := by by_contra! c; /-> c : ∀ (a : Space), u a = 0  ⊢ False -/ simp [c] at n
  have e : ∀ y, u y = φ (Function.update (fun _ => a) 0 y) / u a ^ N := fun y => by simp [hu, Fin.prod_univ_succ, ha]
  --> e : ∀ (y : Space), u y = φ (Function.update (fun x => a) 0 y) / u a ^ N
  refine ⟨.mk u ⟨?_, ?_⟩, n, funext hu⟩
  --> ⊢ ContDiff ℝ (↑⊤) u
  · rw [funext e]; /-> ⊢ ContDiff ℝ ↑⊤ fun x => φ (Function.update (fun x => a) 0 x) / u a ^ N -/ exact (h.1.comp (contDiff_update _ _ _)).div_const _
  --> ⊢ HasCompactSupport u
  · refine .intro (IsCompact.image h.2.1 (continuous_apply 0)) fun y hy => ?_
    --> y : Space;  hy : y ∉ (fun p => p 0) '' tsupport φ  ⊢ u y = 0
    rw [e, image_eq_zero_of_notMem_tsupport (f := φ) fun c => hy ⟨_, c, by simp⟩, zero_div]

lemma vtot_loc (N : ℕ) (z c : ℝ) {R : ℝ} (hR : 0 < R) : IntegrableOn (vtot (N := N + 2) z c) (Metric.closedBall 0 R) := by
  obtain ⟨η, h1, h2, -, h3, -⟩ := exists_bump Space (show 0 < R + 1 by positivity)
  --> η : Space → ℝ;  h1 : ContDiff ℝ (↑⊤) η;  h2 : HasCompactSupport η
  --> h3 : ∀ (x : Space), ‖x‖ < R + 1 → η x ≠ 0
  let f := TF.mk η ⟨h1, h2⟩
  have f0 : ‖f‖ ≠ 0 := norm_ne_zero_iff.2 fun c => h3 0 (by simp; positivity) (congrArg (fun f : TF => f 0) c)
  have nz : ∀ x ∈ Metric.closedBall (0 : Fin (N + 2) → Space) R, (∏ i, (‖f‖⁻¹ • f) (x i)) ^ 2 ≠ 0 := fun x hx =>
    pow_ne_zero _ (prod_ne_zero_iff.2 fun i _ => mul_ne_zero (inv_ne_zero f0) (h3 _ (by
      --> x : Fin (N + 2) → Space;  hx : x ∈ Metric.closedBall 0 R;  i : Fin (N + 2);  x✝ : i ∈ univ
      --> ⊢ ‖x i‖ < R + 1
      linarith [norm_le_pi_norm x i, mem_closedBall_zero_iff.1 hx])))
  refine ((condensate_of (‖f‖⁻¹ • f) (by simp [norm_smul, f0]) N z c).2.1.integrableOn.mul_continuousOn
    (ContinuousOn.inv₀ (by fun_prop) nz) (isCompact_closedBall _ _)).congr_fun (fun x hx => ?_) measurableSet_closedBall
  --> x : Fin (N + 2) → Space;  hx : x ∈ Metric.closedBall 0 R
  --> ⊢ (fun x => vtot z c x * (∏ i, ↑(‖f‖⁻¹ • f) (x i)) ^ 2 * (fun x => (∏ i, ↑(‖f‖⁻¹ • f) (x i)) ^ 2)⁻¹ x) x = vtot z c x
  exact mul_inv_cancel_right₀ (nz x hx) _

/-- Finite sums of products of orbitals. -/
def tensors (N : ℕ) : Submodule ℝ ((Fin N → Space) → ℝ) where
  carrier := {a | a ∈ tst _ ∧ ∃ s : Set TF, s.Finite ∧ ∀ (ι : Type) [Fintype ι] (e : ι → TF), s ⊆ Submodule.span ℝ (Set.range e) →
    ∃ c : (Fin N → ι) → ℝ, ∀ x, a x = ∑ n, c n * ∏ i, e (n i) (x i)}
  zero_mem' := ⟨zero_mem _, ∅, Set.finite_empty, fun _ _ _ _ => ⟨0, by simp⟩⟩
  add_mem' := by
    rintro a b ⟨a1, s, s1, s2⟩ ⟨b1, t, t1, t2⟩
    --> a b : (Fin N → Space) → ℝ;  a1 : a ∈ tst (Fin N → Space);  s : Set TF;  s1 : s.Finite
    --> s2 : ∀ (ι : Type) [inst : Fintype ι] (e : ι → TF), s ⊆ ↑(Submodule.span ℝ (Set.range e)) → ∃ c, ∀ (x : Fin N → Space), a x = ∑ n, c n * ∏ i, ↑(e (n i)) (x i)
    --> b1 : b ∈ tst (Fin N → Space);  t : Set TF;  t1 : t.Finite
    --> t2 : ∀ (ι : Type) [inst : Fintype ι] (e : ι → TF), t ⊆ ↑(Submodule.span ℝ (Set.range e)) → ∃ c, ∀ (x : Fin N → Space), b x = ∑ n, c n * ∏ i, ↑(e (n i)) (x i)
    --> ⊢ a + b ∈ {a | a ∈ tst (Fin N → Space) ∧ ∃ s, s.Finite ∧ ∀ (ι : Type) [inst : Fintype ι] (e : ι → TF), s ⊆ ↑(Submodule.span ℝ (Set.range e)) → ∃ c, ∀ (x : Fin N → Space), a x = ∑ n, c n * ∏ i, ↑(e (n i)) (x i)}
    refine ⟨add_mem a1 b1, s ∪ t, s1.union t1, fun ι _ e h => ?_⟩
    --> ι : Type;  x✝ : Fintype ι;  e : ι → TF;  h : s ∪ t ⊆ ↑(Submodule.span ℝ (Set.range e))
    --> ⊢ ∃ c, ∀ (x : Fin N → Space), (a + b) x = ∑ n, c n * ∏ i, ↑(e (n i)) (x i)
    obtain ⟨c, hc⟩ := s2 ι e (Set.subset_union_left.trans h)
    --> c : (Fin N → ι) → ℝ;  hc : ∀ (x : Fin N → Space), a x = ∑ n, c n * ∏ i, ↑(e (n i)) (x i)
    obtain ⟨d, hd⟩ := t2 ι e (Set.subset_union_right.trans h)
    --> d : (Fin N → ι) → ℝ;  hd : ∀ (x : Fin N → Space), b x = ∑ n, d n * ∏ i, ↑(e (n i)) (x i)
    exact ⟨c + d, fun x => by simp [hc, hd, add_mul, sum_add_distrib]⟩
  smul_mem' := by
    rintro k a ⟨a1, s, s1, s2⟩
    --> k : ℝ;  a : (Fin N → Space) → ℝ;  a1 : a ∈ tst (Fin N → Space);  s : Set TF;  s1 : s.Finite
    --> s2 : ∀ (ι : Type) [inst : Fintype ι] (e : ι → TF), s ⊆ ↑(Submodule.span ℝ (Set.range e)) → ∃ c, ∀ (x : Fin N → Space), a x = ∑ n, c n * ∏ i, ↑(e (n i)) (x i)
    --> ⊢ k • a ∈ {a | a ∈ tst (Fin N → Space) ∧ ∃ s, s.Finite ∧ ∀ (ι : Type) [inst : Fintype ι] (e : ι → TF), s ⊆ ↑(Submodule.span ℝ (Set.range e)) → ∃ c, ∀ (x : Fin N → Space), a x = ∑ n, c n * ∏ i, ↑(e (n i)) (x i)}
    refine ⟨Submodule.smul_mem _ k a1, s, s1, fun ι _ e h => ?_⟩
    --> ι : Type;  x✝ : Fintype ι;  e : ι → TF;  h : s ⊆ ↑(Submodule.span ℝ (Set.range e))
    --> ⊢ ∃ c, ∀ (x : Fin N → Space), (k • a) x = ∑ n, c n * ∏ i, ↑(e (n i)) (x i)
    obtain ⟨c, hc⟩ := s2 ι e h
    --> c : (Fin N → ι) → ℝ;  hc : ∀ (x : Fin N → Space), a x = ∑ n, c n * ∏ i, ↑(e (n i)) (x i)
    exact ⟨k • c, fun x => by simp [hc, mul_sum, mul_assoc]⟩

lemma sym_approx {N : ℕ} {ψ} (h : IsState N ψ) {R : ℝ} (R0 : 0 ≤ R) (hR : tsupport ψ ⊆ Metric.closedBall 0 R) {ε : ℝ} (hε : 0 < ε) (ε1 : ε ≤ 1) :
    ∃ a, ContDiff ℝ 1 a ∧ (∀ x, ‖jet a x - jet ψ x‖ ≤ ε) ∧ (∀ x ∉ Metric.closedBall 0 (1 + R), a x = 0) ∧ ∃ s : Set TF, s.Finite ∧
      ∀ (ι : Type) [Fintype ι] [DecidableEq ι] (e : ι → TF), s ⊆ Submodule.span ℝ (Set.range e) → ∃ Ψ, a = wf e N Ψ := by
  have ψ1 : ContDiff ℝ 1 ψ := h.1.of_le (by simp)
  obtain ⟨a, ⟨a1, s, s1, s2⟩, near, supp⟩ := dense_C1 (tensors N) (fun δ hδ => by
    --> δ : ℝ;  hδ : δ > 0
    --> ⊢ ∃ η, ContDiff ℝ 1 η ∧ (∀ (x : Fin N → Space), 0 ≤ η x) ∧ η 0 ≠ 0 ∧ (∀ (x : Fin N → Space), δ ≤ ‖x‖ → η x = 0) ∧ ∀ (y : Fin N → Space), (fun x => η (x - y)) ∈ tensors N
    obtain ⟨η, h1, h2, h3, h4, h5⟩ := exists_bump Space hδ
    --> η : Space → ℝ;  h1 : ContDiff ℝ (↑⊤) η;  h2 : HasCompactSupport η;  h3 : ∀ (x : Space), 0 ≤ η x
    --> h4 : ∀ (x : Space), ‖x‖ < δ → η x ≠ 0;  h5 : ∀ (x : Space), δ ≤ ‖x‖ → η x = 0
    refine ⟨fun x => ∏ i, η (x i), (prod_tst fun _ => .mk η ⟨h1, h2⟩).1.of_le (by simp), fun x => prod_nonneg fun _ _ => h3 _,
      prod_ne_zero_iff.2 fun _ _ => h4 _ (by simpa), fun x hx => ?_, fun y => ?_⟩
    --> x : Fin N → Space;  hx : δ ≤ ‖x‖  ⊢ (fun x => ∏ i, η (x i)) x = 0
    · obtain ⟨i, hi⟩ := not_forall.1 (mt (pi_norm_lt_iff hδ).2 (not_lt.2 hx))
      --> i : Fin N;  hi : ¬‖x i‖ < δ
      exact prod_eq_zero (mem_univ i) (h5 _ (not_lt.1 hi))
    --> y : Fin N → Space  ⊢ (fun x => (fun x => ∏ i, η (x i)) (x - y)) ∈ tensors N
    let f : Fin N → TF := fun i => .mk (fun x => η (x - y i)) ⟨h1.comp (by fun_prop), h2.comp_homeomorph (Homeomorph.subRight (y i))⟩
    refine ⟨prod_tst f, _, Set.finite_range f, fun ι _ e he => ?_⟩
    --> ι : Type;  x✝ : Fintype ι;  e : ι → TF;  he : Set.range f ⊆ ↑(Submodule.span ℝ (Set.range e))
    --> ⊢ ∃ c, ∀ (x : Fin N → Space), (fun x => (fun x => ∏ i, η (x i)) (x - y)) x = ∑ n, c n * ∏ i, ↑(e (n i)) (x i)
    choose c hc using fun i => (Submodule.mem_span_range_iff_exists_fun ℝ).1 (he ⟨i, rfl⟩)
    --> c : Fin N → ι → ℝ;  hc : ∀ (i : Fin N), ∑ i_1, c i i_1 • e i_1 = f i
    refine ⟨fun n => ∏ i, c i (n i), fun x => ?_⟩
    --> x : Fin N → Space
    --> ⊢ (fun x => (fun x => ∏ i, η (x i)) (x - y)) x = ∑ n, (fun n => ∏ i, c i (n i)) n * ∏ i, ↑(e (n i)) (x i)
    show ∏ i, f i (x i) = _
    --> ⊢ ∏ i, ↑(f i) (x i) = ∑ n, (fun n => ∏ i, c i (n i)) n * ∏ i, ↑(e (n i)) (x i)
    simp only [← hc, TF.sum_apply, TF.smul_apply, Fintype.prod_sum, prod_mul_distrib]) ψ1 h.2.1 hε
  --> a : (Fin N → Space) → ℝ;  a1 : a ∈ tst (Fin N → Space);  s : Set TF;  s1 : s.Finite
  --> s2 : ∀ (ι : Type) [inst : Fintype ι] (e : ι → TF), s ⊆ ↑(Submodule.span ℝ (Set.range e)) → ∃ c, ∀ (x : Fin N → Space), a x = ∑ n, c n * ∏ i, ↑(e (n i)) (x i)
  --> near : ∀ (x : Fin N → Space), ‖jet a x - jet ψ x‖ ≤ ε
  --> supp : ∀ x ∉ Metric.cthickening ε (tsupport ψ), a x = 0
  replace a1 : ContDiff ℝ 1 a := a1.1.of_le (by simp)
  have sy : ∀ (π : Equiv.Perm (Fin N)) x, ψ (x ∘ π) = ψ x := fun π => by
    --> π : Equiv.Perm (Fin N)  ⊢ ∀ (x : Fin N → Space), ψ (x ∘ ⇑π) = ψ x
    induction π using Equiv.Perm.swap_induction_on with
    --> ⊢ ∀ (x : Fin N → Space), ψ (x ∘ ⇑1) = ψ x
    | one => simp
    --> i j : Fin N;  a✝ : i ≠ j;  ih : ∀ (x : Fin N → Space), ψ (x ∘ ⇑π) = ψ x
    --> ⊢ ∀ (x : Fin N → Space), ψ (x ∘ ⇑(Equiv.swap i j * π)) = ψ x
    | swap_mul π i j _ ih => exact fun x => (ih (x ∘ Equiv.swap i j)).trans (h.2.2.1 i j x)
  have nm : ∀ (π : Equiv.Perm (Fin N)) (x : Fin N → Space), ‖x ∘ π‖ = ‖x‖ := fun π x => by
    --> π : Equiv.Perm (Fin N);  x : Fin N → Space  ⊢ ‖x ∘ ⇑π‖ = ‖x‖
    refine le_antisymm ?_ ?_ <;> refine (pi_norm_le_iff_of_nonneg (norm_nonneg _)).2 fun i => ?_
    --> i : Fin N  ⊢ ‖(x ∘ ⇑π) i‖ ≤ ‖x‖
    · exact norm_le_pi_norm x _
    --> i : Fin N  ⊢ ‖x i‖ ≤ ‖x ∘ ⇑π‖
    · simpa using norm_le_pi_norm (x ∘ π) (π.symm i)
  obtain ⟨b, hb⟩ : ∃ b : (Fin N → Space) → ℝ, b = fun x => (∑ π : Equiv.Perm (Fin N), a (x ∘ π)) / N.factorial := ⟨_, rfl⟩
  have b1 : ContDiff ℝ 1 b := hb ▸ (ContDiff.sum fun π _ => a1.comp (contDiff_pi.2 fun i => contDiff_apply ℝ Space _)).div_const _
  have mean : ∀ (F : Equiv.Perm (Fin N) → ℝ) C, (∀ π, ‖F π‖ ≤ C) → ‖(∑ π, F π) / N.factorial‖ ≤ C := fun F C hF => by
    --> F : Equiv.Perm (Fin N) → ℝ;  C : ℝ;  hF : ∀ (π : Equiv.Perm (Fin N)), ‖F π‖ ≤ C
    --> ⊢ ‖(∑ π, F π) / ↑N.factorial‖ ≤ C
    rw [norm_div, Real.norm_natCast, div_le_iff₀' (by positivity)]
    --> ⊢ ‖∑ π, F π‖ ≤ ↑N.factorial * C
    simpa [Fintype.card_perm] using norm_sum_le_of_le univ fun π _ => hF π
  have df : ∀ x, b x - ψ x = (∑ π : Equiv.Perm (Fin N), (a - ψ) (x ∘ π)) / N.factorial := fun x => by
    --> x : Fin N → Space  ⊢ b x - ψ x = (∑ π, (a - ψ) (x ∘ ⇑π)) / ↑N.factorial
    simp [hb, sy, Fintype.card_perm, sub_div, Nat.factorial_ne_zero]
  have D := fun {f : (Fin N → Space) → ℝ} (k : ContDiff ℝ 1 f) => k.differentiable one_ne_zero
  --> D : ∀ {f : (Fin N → Space) → ℝ}, ContDiff ℝ 1 f → Differentiable ℝ f
  refine ⟨b, b1, fun x => norm_prod_le_iff.2 ⟨?_, ?_⟩, fun x hx => ?_, s, s1, fun ι _ _ e he => ?_⟩
  --> x : Fin N → Space  ⊢ ‖(jet b x - jet ψ x).1‖ ≤ ε
  · show ‖b x - ψ x‖ ≤ ε
    rw [df]; /-> ⊢ ‖(∑ π, (a - ψ) (x ∘ ⇑π)) / ↑N.factorial‖ ≤ ε -/ exact mean _ _ fun π => (norm_prod_le_iff.1 (near _)).1
  --> x : Fin N → Space  ⊢ ‖(jet b x - jet ψ x).2‖ ≤ ε
  · show ‖fderiv ℝ b x - fderiv ℝ ψ x‖ ≤ ε
    rw [← fderiv_fun_sub (D b1 x) (D ψ1 x)]
    --> ⊢ ‖fderiv ℝ (fun y => b y - ψ y) x‖ ≤ ε
    refine norm_fderiv_le_of_lip' ℝ hε.le (.of_forall fun y => ?_)
    --> y : Fin N → Space  ⊢ ‖b y - ψ y - (b x - ψ x)‖ ≤ ε * ‖y - x‖
    rw [df, df, ← sub_div, ← sum_sub_distrib]
    --> ⊢ ‖(∑ x_1, ((a - ψ) (y ∘ ⇑x_1) - (a - ψ) (x ∘ ⇑x_1))) / ↑N.factorial‖ ≤ ε * ‖y - x‖
    refine mean _ _ fun π => ?_
    --> π : Equiv.Perm (Fin N)  ⊢ ‖(a - ψ) (y ∘ ⇑π) - (a - ψ) (x ∘ ⇑π)‖ ≤ ε * ‖y - x‖
    rw [← nm π (y - x)]
    --> ⊢ ‖(a - ψ) (y ∘ ⇑π) - (a - ψ) (x ∘ ⇑π)‖ ≤ ε * ‖(y - x) ∘ ⇑π‖
    exact convex_univ.norm_image_sub_le_of_norm_hasFDerivWithin_le (fun x _ => ((D a1 x).hasFDerivAt.sub (D ψ1 x).hasFDerivAt).hasFDerivWithinAt)
      (fun x _ => (norm_prod_le_iff.1 (near x)).2) trivial trivial
  --> x : Fin N → Space;  hx : x ∉ Metric.closedBall 0 (1 + R)  ⊢ b x = 0
  · rw [hb]; refine div_eq_zero_iff.2 (.inl (sum_eq_zero fun π _ => supp _ fun c => hx ?_))
    --> π : Equiv.Perm (Fin N);  x✝ : π ∈ univ;  c : x ∘ ⇑π ∈ Metric.cthickening ε (tsupport ψ)
    --> ⊢ x ∈ Metric.closedBall 0 (1 + R)
    have := Metric.cthickening_subset_of_subset ε hR c
    --> this : x ∘ ⇑π ∈ Metric.cthickening ε (Metric.closedBall 0 R)
    rw [cthickening_closedBall hε.le R0, mem_closedBall_zero_iff, nm] at this
    --> this : ‖x‖ ≤ ε + R
    rw [mem_closedBall_zero_iff]; /-> ⊢ ‖x‖ ≤ 1 + R -/ linarith
  --> ι : Type;  x✝¹ : Fintype ι;  x✝ : DecidableEq ι;  e : ι → TF
  --> he : s ⊆ ↑(Submodule.span ℝ (Set.range e))  ⊢ ∃ Ψ, b = wf e N Ψ
  obtain ⟨c, hc⟩ := s2 ι e he
  --> c : (Fin N → ι) → ℝ;  hc : ∀ (x : Fin N → Space), a x = ∑ n, c n * ∏ i, ↑(e (n i)) (x i)
  obtain ⟨Ψ, hΨ⟩ := (Function.factorsThrough_iff (f := occ) fun n : Fin N → ι => (∑ π : Equiv.Perm (Fin N), c (n ∘ π)) / N.factorial).1
    fun n m hnm => by
      --> n m : Fin N → ι;  hnm : occ n = occ m
      --> ⊢ (fun n => (∑ π, c (n ∘ ⇑π)) / ↑N.factorial) n = (fun n => (∑ π, c (n ∘ ⇑π)) / ↑N.factorial) m
      have E : ∀ i, {j // n j = i} ≃ {j // m j = i} := fun i => Fintype.equivOfCardEq (by
        --> i : ι  ⊢ Fintype.card { j // n j = i } = Fintype.card { j // m j = i }
        simpa [occ, one1_apply, Fintype.card_subtype, eq_comm (a := i)] using congrFun hnm i)
      refine congrArg (· / _) (Fintype.sum_equiv (Equiv.mulLeft (Equiv.ofFiberEquiv E : Equiv.Perm (Fin N))) _ _ fun π => ?_)
      --> π : Fin N ≃ Fin N  ⊢ c (n ∘ ⇑π) = c (m ∘ ⇑((Equiv.mulLeft (Equiv.ofFiberEquiv E)) π))
      exact congrArg c (funext fun j => (Equiv.ofFiberEquiv_map E (π j)).symm)
  --> Ψ : (ι → ℕ) → ℝ;  hΨ : (fun n => (∑ π, c (n ∘ ⇑π)) / ↑N.factorial) = Ψ ∘ occ
  refine ⟨Ψ, funext fun x => ?_⟩
  --> x : Fin N → Space  ⊢ b x = wf e N Ψ x
  replace hΨ : ∀ n, Ψ (occ n) = _ := fun n => (congrFun hΨ n).symm
  --> hΨ : ∀ (n : Fin N → ι), Ψ (occ n) = (∑ π, c (n ∘ ⇑π)) / ↑N.factorial
  simp only [hb, hc, wf, hΨ, Function.comp_apply, sum_perm, sum_div, sum_mul, div_mul_eq_mul_div]
  --> ⊢ ∑ x_1, ∑ i, (c (i ∘ ⇑x_1) * ∏ i_1, ↑(e (i i_1)) (x i_1)) / ↑N.factorial = ∑ x_1, ∑ x_2, (c (x_1 ∘ ⇑x_2) * ∏ i, ↑(e (x_1 i)) (x i)) / ↑N.factorial
  exact sum_comm

/-- Finitely many modes come as close as one likes to any state's energy. -/
lemma finite_modes {N : ℕ} {ψ} (h : IsState (N + 2) ψ) {z c E : ℝ} (hE : En z c ψ < E) : ∃ s : Set TF, s.Finite ∧
    ∀ (ι : Type) [Fintype ι] [DecidableEq ι] (e : ι → TF), s ⊆ Submodule.span ℝ (Set.range e) →
      ∃ Ψ, En z c (wf e (N + 2) Ψ) < E * ∫ x, wf e (N + 2) Ψ x * wf e (N + 2) Ψ x := by
  obtain ⟨R, R0, hR⟩ := h.2.1.isCompact.isBounded.subset_closedBall_lt 0 0
  --> R : ℝ;  R0 : 0 < R;  hR : tsupport ψ ⊆ Metric.closedBall 0 R
  have small : ∀ n : ℕ, (1 : ℝ) / (n + 1) ≤ 1 := fun n => div_le_self zero_le_one (by simp)
  choose a a1 near supp rep using fun n : ℕ => sym_approx h R0.le hR Nat.one_div_pos_of_nat (small n)
  --> a : ℕ → (Fin (N + 2) → Space) → ℝ;  a1 : ∀ (n : ℕ), ContDiff ℝ 1 (a n)
  --> near : ∀ (n : ℕ) (x : Fin (N + 2) → Space), ‖jet (a n) x - jet ψ x‖ ≤ 1 / (↑n + 1)
  --> supp : ∀ (n : ℕ), ∀ x ∉ Metric.closedBall 0 (1 + R), a n x = 0
  --> rep : ∀ (n : ℕ), ∃ s, s.Finite ∧ ∀ (ι : Type) [inst : Fintype ι] [inst_1 : DecidableEq ι] (e : ι → TF), s ⊆ ↑(Submodule.span ℝ (Set.range e)) → ∃ Ψ, a n = wf e (N + 2) Ψ
  obtain ⟨B, hB⟩ := (isCompact_closedBall (0 : Fin (N + 2) → Space) (1 + R)).exists_bound_of_continuousOn
    (jet_cont (h.1.of_le (by simp))).continuousOn
  --> B : ℝ;  hB : ∀ x ∈ Metric.closedBall 0 (1 + R), ‖jet ψ x‖ ≤ B
  have lim : ∀ (W : (Fin (N + 2) → Space) → ℝ) (G : ℝ × ((Fin (N + 2) → Space) →L[ℝ] ℝ) → ℝ), IntegrableOn W (Metric.closedBall 0 (1 + R)) →
      Measurable W → Continuous G → G 0 = 0 →
      Tendsto (fun n => ∫ x, G (jet (a n) x) + W x * a n x ^ 2) atTop (𝓝 (∫ x, G (jet ψ x) + W x * ψ x ^ 2)) := fun W G iW mW cG G0 => by
    --> W : (Fin (N + 2) → Space) → ℝ;  G : ℝ × ((Fin (N + 2) → Space) →L[ℝ] ℝ) → ℝ
    --> iW : IntegrableOn W (Metric.closedBall 0 (1 + R)) volume;  mW : Measurable W;  cG : Continuous G
    --> G0 : G 0 = 0
    --> ⊢ Tendsto (fun n => ∫ (x : Fin (N + 2) → Space), G (jet (a n) x) + W x * a n x ^ 2) atTop (𝓝 (∫ (x : Fin (N + 2) → Space), G (jet ψ x) + W x * ψ x ^ 2))
    obtain ⟨C, hC⟩ := (isCompact_closedBall 0 (B + 1)).exists_bound_of_continuousOn cG.continuousOn
    --> C : ℝ;  hC : ∀ x ∈ Metric.closedBall 0 (B + 1), ‖G x‖ ≤ C
    refine tendsto_integral_of_dominated_convergence ((Metric.closedBall 0 (1 + R)).indicator fun x => C + ‖W x‖ * (B + 1) ^ 2)
      (fun n => (cG.comp (jet_cont (a1 n))).aestronglyMeasurable.add (mW.mul ((a1 n).continuous.measurable.pow_const 2)).aestronglyMeasurable)
      (IntegrableOn.integrable_indicator ((integrableOn_const measure_closedBall_lt_top.ne).add (iW.norm.mul_const _)) measurableSet_closedBall)
      (fun n => .of_forall fun x => ?_) (.of_forall fun x => ?_)
    --> n : ℕ;  x : Fin (N + 2) → Space
    --> ⊢ ‖G (jet (a n) x) + W x * a n x ^ 2‖ ≤ (Metric.closedBall 0 (1 + R)).indicator (fun x => C + ‖W x‖ * (B + 1) ^ 2) x
    · by_cases hx : x ∈ Metric.closedBall 0 (1 + R)
      --> hx : x ∈ Metric.closedBall 0 (1 + R)
      · have b : ‖jet (a n) x‖ ≤ B + 1 := by linarith [norm_sub_norm_le (jet (a n) x) (jet ψ x), near n x, small n, hB x hx]
        rw [Set.indicator_of_mem hx]
        --> ⊢ ‖G (jet (a n) x) + W x * a n x ^ 2‖ ≤ C + ‖W x‖ * (B + 1) ^ 2
        refine norm_add_le_of_le (hC _ (mem_closedBall_zero_iff.2 b)) ?_
        --> ⊢ ‖W x * a n x ^ 2‖ ≤ ‖W x‖ * (B + 1) ^ 2
        rw [norm_mul, norm_pow]; gcongr; /-> ⊢ ‖a n x‖ ≤ B + 1 -/ exact (norm_prod_le_iff.1 b).1
      --> hx : x ∉ Metric.closedBall 0 (1 + R)
      · simp [Set.indicator_of_notMem hx, supp n x hx, jet_zero Metric.isClosed_closedBall (supp n) hx, G0]
    --> x : Fin (N + 2) → Space
    --> ⊢ Tendsto (fun n => G (jet (a n) x) + W x * a n x ^ 2) atTop (𝓝 (G (jet ψ x) + W x * ψ x ^ 2))
    · have t : Tendsto (fun n => jet (a n) x) atTop (𝓝 (jet ψ x)) := tendsto_iff_norm_sub_tendsto_zero.2
        (squeeze_zero (fun _ => norm_nonneg _) (near · x) tendsto_one_div_add_atTop_nhds_zero_nat)
      exact ((cG.tendsto _).comp t).add ((t.fst_nhds.pow 2).const_mul _)
  have l1 : Tendsto (fun n => En z c (a n)) atTop (𝓝 (En z c ψ)) := lim (vtot z c)
    (fun p => 2 * ∑ i, ∑ k, p.2 (Pi.single i (axis k)) ^ 2 / 2) (vtot_loc N z c (by positivity)) (by unfold vtot; fun_prop) (by fun_prop) (by simp)
  have l2 := lim (fun _ => 1) (fun _ => 0) (integrableOn_const measure_closedBall_lt_top.ne) measurable_const continuous_const rfl
  --> l2 : Tendsto (fun n => ∫ (x : Fin (N + 2) → Space), 0 + 1 * a n x ^ 2) atTop (𝓝 (∫ (x : Fin (N + 2) → Space), 0 + 1 * ψ x ^ 2))
  simp only [zero_add, one_mul, h.2.2.2] at l2
  --> l2 : Tendsto (fun n => ∫ (x : Fin (N + 2) → Space), a n x ^ 2) atTop (𝓝 1)
  obtain ⟨n, hn⟩ := (l1.eventually_lt (l2.const_mul E) (by rwa [mul_one])).exists
  --> n : ℕ;  hn : En z c (a n) < E * ∫ (x : Fin (N + 2) → Space), a n x ^ 2
  obtain ⟨s, s1, s2⟩ := rep n
  --> s : Set TF;  s1 : s.Finite
  --> s2 : ∀ (ι : Type) [inst : Fintype ι] [inst_1 : DecidableEq ι] (e : ι → TF), s ⊆ ↑(Submodule.span ℝ (Set.range e)) → ∃ Ψ, a n = wf e (N + 2) Ψ
  refine ⟨s, s1, fun ι _ _ e he => (s2 ι e he).imp fun Ψ hΨ => ?_⟩
  --> ι : Type;  x✝¹ : Fintype ι;  x✝ : DecidableEq ι;  e : ι → TF
  --> he : s ⊆ ↑(Submodule.span ℝ (Set.range e));  Ψ : Fk ι;  hΨ : a n = wf e (N + 2) Ψ
  simpa only [hΨ, sq] using hn

end

/-! # Reduce -/
section
open MeasureTheory Finset Filter Topology
open scoped RealInnerProductSpace

/-! Bounds on Bogoliubov's energy around every near-minimiser of Hartree's give `Claim` and `¬Claim`. -/

noncomputable def TF.mul : TF →ₗ[ℝ] TF →ₗ[ℝ] TF :=
  LinearMap.mk₂ ℝ (fun f g => .mk (fun x => f x * g x) ⟨f.smooth.mul g.smooth, g.supp.mul_left⟩)
    (fun _ _ _ => Subtype.ext (funext fun _ => add_mul _ _ _)) (fun c _ _ => Subtype.ext (funext fun _ => mul_assoc c _ _))
    (fun _ _ _ => Subtype.ext (funext fun _ => mul_add _ _ _)) (fun c _ _ => Subtype.ext (funext fun _ => mul_left_comm _ c _))
lemma TF.mul_comm (f g : TF) : TF.mul f g = TF.mul g f := Subtype.ext (funext fun _ => _root_.mul_comm (f _) _)
noncomputable def DT : LinearMap.BilinForm ℝ TF := intForm (volume.prod volume) (fun p : Space × Space => 1 / ‖p.1 - p.2‖)
  (LinearMap.funLeft ℝ ℝ Prod.fst ∘ₗ TF.lin) (LinearMap.funLeft ℝ ℝ Prod.snd ∘ₗ TF.lin) fun f g => (f.bm.DcP g.bm).1
lemma DT_apply (f g : TF) : DT f g = Dc f g := (f.bm.DcP g.bm).2
lemma DT_symm (f g : TF) : DT f g = DT g f := by rw [DT_apply, DT_apply, Dc_symm f.bm g.bm]
noncomputable def D4 (a b c d : TF) : ℝ := DT (TF.mul a b) (TF.mul c d)
lemma D4_eq (a b c d : TF) : D4 a b c d = Dc (fun x => a x * b x) fun x => c x * d x := DT_apply _ _
lemma D4_l (a b c d : TF) : D4 a b c d = D4 b a c d := by rw [D4, TF.mul_comm a, D4]
lemma D4_r (a b c d : TF) : D4 a b c d = D4 a b d c := by rw [D4, TF.mul_comm c, D4]
lemma D4_s (a b c d : TF) : D4 a b c d = D4 c d a b := DT_symm _ _

/-- Hartree's energy for each particle, its mean-field operator less the chemical potential, and the exchange operator. -/
noncomputable def EH (z g : ℝ) (u : TF) : ℝ := hone z u u + g / 2 * D4 u u u u
noncomputable def hmf (z g : ℝ) (u : TF) : LinearMap.BilinForm ℝ TF :=
  hone z + g • TF.mul.compr₂ (DT.flip (TF.mul u u)) - (hone z u u + g * D4 u u u u) • innerₗ TF
noncomputable def Kx (g : ℝ) (u : TF) : LinearMap.BilinForm ℝ TF := g • DT.comp (TF.mul u) (TF.mul u)
lemma hmf_apply (z g) (u a b : TF) : hmf z g u a b = hone z a b + g * D4 a b u u - (hone z u u + g * D4 u u u u) * ⟪a, b⟫ := rfl
lemma Kx_apply (g) (u a b : TF) : Kx g u a b = g * D4 u a u b := rfl
lemma hmf_symm (z g) (u a b : TF) : hmf z g u a b = hmf z g u b a := by
  rw [hmf_apply, hmf_apply, hone_symm z a, D4_l a, real_inner_comm]
lemma D4_nonneg (u e : TF) : 0 ≤ D4 u e u e := D4_eq u e u e ▸ Dc_nonneg (u.bm.mul e.bm)

variable {z g H : ℝ} {u : TF}

lemma Hardy.D4_le (h : Hardy H u) (e : TF) : 0 ≤ D4 e e u u ∧ D4 e e u u ≤ H * ⟪e, e⟫ := D4_eq e e u u ▸ h.Dc_le e.bm
lemma Hardy.unit (h : Hardy H u) : ⟪u, u⟫ = 1 := h.one.2
lemma Hardy.K_le (h : Hardy H u) {e : TF} (he : ⟪e, e⟫ = 1) : D4 u e u e ≤ H := by
  rw [D4_eq]
  --> ⊢ (Dc (fun x => ↑u x * ↑e x) fun x => ↑u x * ↑e x) ≤ H
  refine ((u.bm.mul e.bm).DcI (u.bm.mul e.bm)).le (((h.one.add (e.ip e)).cmul (H / 2)).congr (fun _ => rfl) (by rw [he]; ring)) fun x => ?_
  --> x : Space  ⊢ pot (fun x => ↑u x * ↑e x) x * (↑u x * ↑e x) ≤ H / 2 * (↑u x * ↑u x + ↑e x * ↑e x)
  have := pot_cs u.bm e.bm x
  --> this : pot (fun y => ↑u y * ↑e y) x ^ 2 ≤ (∫ (y : Space), ↑u y * ↑u y / ‖x - y‖ ^ 2) * ∫ (y : Space), ↑e y * ↑e y
  rw [(e.ip e).2, he, mul_one] at this
  --> this : pot (fun y => ↑u y * ↑e y) x ^ 2 ≤ ∫ (y : Space), ↑u y * ↑u y / ‖x - y‖ ^ 2
  obtain ⟨a, b⟩ := abs_le_of_sq_le_sq' (this.trans (h.le x)) h.pos.le
  --> a : -H ≤ pot (fun y => ↑u y * ↑e y) x;  b : pot (fun y => ↑u y * ↑e y) x ≤ H
  linear_combination (u x - e x) ^ 2 / 4 * a + (u x + e x) ^ 2 / 4 * b
lemma Hardy.hmf_near (h : Hardy H u) {d : ℝ} (hd : 0 ≤ d) (e : TF) : |hmf z (g - d) u e e - hmf z g u e e| ≤ d * H * ⟪e, e⟫ := by
  obtain ⟨a, b⟩ := h.D4_le e
  --> a : 0 ≤ D4 e e u u;  b : D4 e e u u ≤ H * ⟪e, e⟫
  obtain ⟨a', b'⟩ := h.D4_le u
  --> a' : 0 ≤ D4 u u u u;  b' : D4 u u u u ≤ H * ⟪u, u⟫
  have : 0 ≤ ⟪e, e⟫ := real_inner_self_nonneg
  rw [h.unit] at b'
  --> b' : D4 u u u u ≤ H * 1
  rw [hmf_apply, hmf_apply, abs_le]
  --> ⊢ -(d * H * ⟪e, e⟫) ≤ ((hone z) e) e + (g - d) * D4 e e u u - (((hone z) u) u + (g - d) * D4 u u u u) * ⟪e, e⟫ - (((hone z) e) e + g * D4 e e u u - (((hone z) u) u + g * D4 u u u u) * ⟪e, e⟫) ∧ ((hone z) e) e + (g - d) * D4 e e u u - (((hone z) u) u + (g - d) * D4 u u u u) * ⟪e, e⟫ - (((hone z) e) e + g * D4 e e u u - (((hone z) u) u + g * D4 u u u u) * ⟪e, e⟫) ≤ d * H * ⟪e, e⟫
  exact ⟨by linear_combination d * b + d * ⟪e, e⟫ * a', by linear_combination d * a + d * ⟪e, e⟫ * b'⟩

lemma Hardy.wsub_bound (h : Hardy H u) {f : TF} (hf : Hardy H f) (k : TF) {F : Space × Space → ℝ} {A c : ℝ}
    (hA : HasInt (volume.prod volume) (fun p => F p * F p) A)
    (hc : HasInt (volume.prod volume) (fun p => wsub u p * (F p * (f p.1 * k p.2))) c) (g : ℝ) {s : ℝ} (hs : 0 < s) :
    g * c ≤ s * A + 3 * (g * H) ^ 2 / s * ⟪k, k⟫ := by
  have i := ((f.bm.mul f.bm).prodInt (k.bm.mul k.bm).1.1 (k.bm.mul k.bm).2 measurable_id le_rfl two_ne_zero).swap.hasInt
  --> i : HasInt (volume.prod volume) ((fun q => ↑f q.2 * ↑f q.2 / ‖id q.1 - q.2‖ ^ 2 * (↑k q.1 * ↑k q.1)) ∘ Prod.swap) (∫ (x : Space × Space), ((fun q => ↑f q.2 * ↑f q.2 / ‖id q.1 - q.2‖ ^ 2 * (↑k q.1 * ↑k q.1)) ∘ Prod.swap) x ∂volume.prod volume)
  have b := i.inner_fst.le ((k.ip k).cmul (H ^ 2)) fun y => by
    --> y : Space
    --> ⊢ ∫ (x : Space), ((fun q => ↑f q.2 * ↑f q.2 / ‖id q.1 - q.2‖ ^ 2 * (↑k q.1 * ↑k q.1)) ∘ Prod.swap) (x, y) ≤ H ^ 2 * (↑k y * ↑k y)
    simp only [Function.comp, Prod.swap, integral_mul_const]
    --> ⊢ (∫ (a : Space), ↑f a * ↑f a / ‖id y - a‖ ^ 2) * (↑k y * ↑k y) ≤ H ^ 2 * (↑k y * ↑k y)
    exact mul_le_mul_of_nonneg_right (hf.le y) (mul_self_nonneg _)
  --> b : ∫ (x : Space × Space), ((fun q => ↑f q.2 * ↑f q.2 / ‖id q.1 - q.2‖ ^ 2 * (↑k q.1 * ↑k q.1)) ∘ Prod.swap) x ∂volume.prod volume ≤ H ^ 2 * ⟪k, k⟫
  have := (hc.cmul g).le ((hA.cmul s).add ((i.add ((hf.one.prod (k.ip k)).cmul (5 * H ^ 2))).cmul (g ^ 2 / 2 / s))) fun p => by
    --> p : Space × Space
    --> ⊢ g * (wsub (↑u) p * (F p * (↑f p.1 * ↑k p.2))) ≤ s * (F p * F p) + g ^ 2 / 2 / s * (((fun q => ↑f q.2 * ↑f q.2 / ‖id q.1 - q.2‖ ^ 2 * (↑k q.1 * ↑k q.1)) ∘ Prod.swap) p + 5 * H ^ 2 * (↑f p.1 * ↑f p.1 * (↑k p.2 * ↑k p.2)))
    obtain ⟨d0, d1⟩ := h.Dc_le u.bm
    --> d0 : 0 ≤ Dc (fun y => ↑u y * ↑u y) fun y => ↑u y * ↑u y
    --> d1 : (Dc (fun y => ↑u y * ↑u y) fun y => ↑u y * ↑u y) ≤ H * ∫ (y : Space), ↑u y * ↑u y
    rw [h.one.2] at d1
    --> d1 : (Dc (fun y => ↑u y * ↑u y) fun y => ↑u y * ↑u y) ≤ H * 1
    have : (wsub u p - 1 / ‖p.1 - p.2‖) ^ 2 ≤ (2 * H) ^ 2 := by
      unfold wsub
      --> ⊢ ((1 / ‖p.1 - p.2‖ - pot (fun y => ↑u y * ↑u y) p.1 - pot (fun y => ↑u y * ↑u y) p.2 + Dc (fun y => ↑u y * ↑u y) fun y => ↑u y * ↑u y) - 1 / ‖p.1 - p.2‖) ^ 2 ≤ (2 * H) ^ 2
      exact sq_le_sq' (by linarith [h.pot_le p.1, h.pot_le p.2]) (by linarith [pot_sq_nonneg u p.1, pot_sq_nonneg u p.2])
    have w : wsub u p ^ 2 ≤ 2 * ((1 / ‖p.1 - p.2‖) ^ 2 + 5 * H ^ 2) := by
      linarith [sq_nonneg (wsub u p - 2 * (1 / ‖p.1 - p.2‖)), sq_nonneg H]
    have := amgm (x := g * (wsub u p * (F p * (f p.1 * k p.2)))) (a := 2 * F p ^ 2)
      (b := (g * (f p.1 * k p.2)) ^ 2 * ((1 / ‖p.1 - p.2‖) ^ 2 + 5 * H ^ 2))
      (by linear_combination (g * F p * (f p.1 * k p.2)) ^ 2 * w) (by positivity) (by positivity) hs
    --> this : 2 * (g * (wsub (↑u) p * (F p * (↑f p.1 * ↑k p.2)))) ≤ s * (2 * F p ^ 2) + (g * (↑f p.1 * ↑k p.2)) ^ 2 * ((1 / ‖p.1 - p.2‖) ^ 2 + 5 * H ^ 2) / s
    simp only [Function.comp, Prod.swap, id, norm_sub_rev p.2]
    --> ⊢ … ≤ s * (F p * F p) + g ^ 2 / 2 / s * (↑f p.1 * ↑f p.1 / ‖p.1 - p.2‖ ^ 2 * (↑k p.2 * ↑k p.2) + …)
    linear_combination this / 2
  --> this : g * c ≤ s * A + g ^ 2 / 2 / s * (∫ (x : Space × Space), ((fun q => ↑f q.2 * ↑f q.2 / ‖id q.1 - q.2‖ ^ 2 * (↑k q.1 * ↑k q.1)) ∘ Prod.swap) x ∂volume.prod volume + 5 * H ^ 2 * (1 * ⟪k, k⟫))
  linear_combination this + g ^ 2 / 2 / s * b

section
variable {ι : Type} [Fintype ι] [DecidableEq ι] {e : ι → TF}

noncomputable def Wt (u : TF) (e : ι → TF) (a b c d : ι) : ℝ :=
  D4 (e a) (e b) (e c) (e d) - D4 (e a) (e b) u u * ⟪e c, e d⟫ - ⟪e a, e b⟫ * D4 (e c) (e d) u u + D4 u u u u * (⟪e a, e b⟫ * ⟪e c, e d⟫)

lemma Wt_el (u : TF) (e : ι → TF) : Elements e (wsub u) (Wt u e) := fun a b c d =>
  ((((Wc_el e a b c d).sub ((((e a).bm.mul (e b).bm).DcI (u.bm.mul u.bm)).prod ((e c).ip (e d)))).sub
    (((e a).ip (e b)).prod (((e c).bm.mul (e d).bm).DcI (u.bm.mul u.bm)))).add
    ((((e a).ip (e b)).prod ((e c).ip (e d))).cmul (D4 u u u u))).congr (fun p => by simp only [wsub, D4_eq]; ring)
    (by simp only [Wt, Wc, D4_eq])

noncomputable def lift2 (e : ι → TF) (X : ι → ι → ℝ) (p : Space × Space) : ℝ := ∑ a, ∑ c, X a c * (e a p.1 * e c p.2)
lemma Elements.lift {k W} (h : Elements e k W) (X Y) :
    HasInt (volume.prod volume) (fun p => k p * (lift2 e X p * lift2 e Y p)) (form4 W X Y) := by
  refine (HasInt.sum univ fun a _ => HasInt.sum univ fun b _ => HasInt.sum univ fun c _ => HasInt.sum univ fun d _ =>
    (h a b c d).cmul (X a c * Y b d)).congr (fun x => ?_) (by simp only [form4_apply, mul_comm (W _ _ _ _)])
  --> x : Space × Space
  --> ⊢ ∑ i, ∑ i_1, ∑ i_2, ∑ i_3, X i i_2 * Y i_1 i_3 * (k x * (↑(e i) x.1 * ↑(e i_1) x.1 * (↑(e i_2) x.2 * ↑(e i_3) x.2))) = k x * (lift2 e X x * lift2 e Y x)
  rw [lift2, lift2, sum_mul_sum]; simp only [sum_mul_sum]; simp only [mul_sum]
  --> ⊢ … = ∑ x_1, ∑ x_2, ∑ x_3, ∑ i, k x * (X x_1 x_3 * (↑(e x_1) x.1 * ↑(e x_3) x.2) * (Y x_2 i * (↑(e x_2) x.1 * ↑(e i) x.2)))
  exact sum_congr rfl fun _ _ => sum_congr rfl fun _ _ => sum_congr rfl fun _ _ => sum_congr rfl fun _ _ => by ring
lemma lift_sq (he : Orthonormal ℝ e) (X) : HasInt (volume.prod volume) (fun p => lift2 e X p * lift2 e X p) (sq2 X) :=
  (Elements.lift (k := fun _ => 1) (fun a b c d => (((e a).ip (e b)).prod ((e c).ip (e d))).cmul 1) X X).congr (fun _ => one_mul _)
    (by simp only [orthonormal_iff_ite.1 he]; /-> ⊢ ((form4 fun a b c d => 1 * ((if a = b then 1 else 0) * if c = d then 1 else 0)) X) X = sq2 X -/ simp [form4_apply, sq2, sq])

lemma Wt_above (he : Orthonormal ℝ e) (h : Hardy H u) (k : ∀ a, Hardy H (e a)) (X) :
    form4 (Wt u e) X X ≤ (1 + 3 * H ^ 2) * Fintype.card ι ^ 4 * sq2 X := by
  have b : ∀ a b c d, |Wt u e a b c d| ≤ 1 + 3 * H ^ 2 := fun a b c d => by
    --> a b c d : ι  ⊢ |Wt u e a b c d| ≤ 1 + 3 * H ^ 2
    have := fun g => h.wsub_bound (k b) (e d) (F := fun p => e a p.1 * e c p.2) (((k a).one.prod (k c).one).congr (fun _ => by ring) rfl)
      ((Wt_el u e a b c d).congr (fun _ => by ring) rfl) g one_pos
    --> this : ∀ (g : ℝ), g * Wt u e a b c d ≤ 1 * (1 * 1) + 3 * (g * H) ^ 2 / 1 * ⟪e d, e d⟫
    rw [(k d).unit] at this
    --> this : ∀ (g : ℝ), g * Wt u e a b c d ≤ 1 * (1 * 1) + 3 * (g * H) ^ 2 / 1 * 1
    exact abs_le.2 ⟨by linarith [this (-1)], by linarith [this 1]⟩
  have x : ∀ a c, X a c ^ 2 ≤ sq2 X := fun a c => by
    --> a c : ι  ⊢ X a c ^ 2 ≤ sq2 X
    rw [sq2, ← Fintype.sum_prod_type']; /-> ⊢ X a c ^ 2 ≤ ∑ x, X x.1 x.2 ^ 2 -/ exact single_le_sum (f := fun p : ι × ι => X p.1 p.2 ^ 2) (fun _ _ => sq_nonneg _) (mem_univ (a, c))
  calc _ ≤ ∑ a : ι, ∑ b : ι, ∑ c : ι, ∑ d : ι, (1 + 3 * H ^ 2) * sq2 X :=
        sum_le_sum fun a _ => sum_le_sum fun b' _ => sum_le_sum fun c _ => sum_le_sum fun d _ => (le_abs_self _).trans (by
          --> a : ι;  x✝³ : a ∈ univ;  b' : ι;  x✝² : b' ∈ univ;  c : ι;  x✝¹ : c ∈ univ;  d : ι;  x✝ : d ∈ univ
          --> ⊢ |Wt u e a b' c d * (X a c * X b' d)| ≤ (1 + 3 * H ^ 2) * sq2 X
          rw [abs_mul]; refine mul_le_mul (b _ _ _ _) (abs_le.2 ⟨?_, ?_⟩) (abs_nonneg _) (by positivity) <;>
            linarith [x a c, x b' d, sq_nonneg (X a c + X b' d), sq_nonneg (X a c - X b' d)])
    _ = _ := by simp; /-> ⊢ ↑(Fintype.card ι) * (↑(Fintype.card ι) * (↑(Fintype.card ι) * (↑(Fintype.card ι) * ((1 + 3 * H ^ 2) * sq2 X)))) = … -/ ring

lemma energy_split (he : Orthonormal ℝ e) (u : TF) (z g : ℝ) (N : ℕ) (ψ : Fk ι) : En z (g / (N + 2)) (wf e (N + 2) ψ) = (N + 2).factorial *
    (op1 (N + 1) (fun a b => hmf z (g - g / (N + 2)) u (e a) (e b)) ψ + g * op2 N (Wt u e) ψ / (2 * (N + 2)) +
      (N + 2) * EH z (g - g / (N + 2)) u * av (N + 2) fun n => ψ n * ψ n) := by
  have on := orthonormal_iff_ite.1 he
  --> on : ∀ (i j : ι), ⟪e i, e j⟫ = if i = j then 1 else 0
  have t1 : op1 (N + 1) (fun a b => ⟪e a, e b⟫) ψ = (N + 2) * av (N + 2) fun n => ψ n * ψ n := by
    simp only [op1, on, ite_mul, one_mul, zero_mul, sum_ite_eq, mem_univ, if_true, av_sum]
    --> ⊢ (∑ a, av (N + 1) fun n => ψ (n + one1 a) * ψ (n + one1 a)) = (↑N + 2) * av (N + 2) fun n => ψ n * ψ n
    rw [av_succ (N + 1) fun n => ψ n * ψ n]; push_cast; /-> ⊢ ((↑N + 1 + 1) * av (N + 1 + 1) fun n => ψ n * ψ n) = (↑N + 2) * av (N + 2) fun n => ψ n * ψ n -/ ring
  have t2 : ∀ A : ι → ι → ℝ, op2 N (fun a b c d => A a b * ⟪e c, e d⟫) ψ = (N + 1) * op1 (N + 1) A ψ := fun A => by
    --> A : ι → ι → ℝ  ⊢ op2 N (fun a b c d => A a b * ⟪e c, e d⟫) ψ = (↑N + 1) * op1 (N + 1) A ψ
    simp only [op1, op2, form4_apply, on, mul_ite, ite_mul, mul_one, mul_zero, zero_mul, sum_ite_eq, mem_univ, if_true]
    --> ⊢ (av N fun n => ∑ x, ∑ x_1, ∑ x_2, A x x_1 * (two ψ n x x_2 * two ψ n x_1 x_2)) = (↑N + 1) * av (N + 1) fun n => ∑ a, ∑ b, A a b * (ψ (n + one1 a) * ψ (n + one1 b))
    simp only [av_sum, av_mul, mul_sum _ _ (N + 1 : ℝ), mul_left_comm (N + 1 : ℝ), ← av_succ]
    --> ⊢ (∑ x, ∑ x_1, ∑ x_2, A x x_1 * av N fun n => two ψ n x x_2 * two ψ n x_1 x_2) = ∑ x, ∑ x_1, A x x_1 * ∑ j, av N fun n => ψ (n + one1 j + one1 x) * ψ (n + one1 j + one1 x_1)
    simp only [mul_sum]
    --> ⊢ … = ∑ x, ∑ x_1, ∑ i, A x x_1 * av N fun n => ψ (n + one1 i + one1 x) * ψ (n + one1 i + one1 x_1)
    exact sum_congr rfl fun a _ => sum_congr rfl fun b _ => sum_congr rfl fun c _ => by simp only [two_symm ψ _ a c, two_symm ψ _ b c]; /-> a : ι;  x✝² : a ∈ univ;  b : ι;  x✝¹ : b ∈ univ;  c : ι;  x✝ : c ∈ univ  ⊢ (A a b * av N fun n => two ψ n c a * two ψ n c b) = A a b * av N fun n => ψ (n + one1 c + one1 a) * ψ (n + one1 c + one1 b) -/ rfl
  have t3 : ∀ A : ι → ι → ℝ, op2 N (fun a b c d => ⟪e a, e b⟫ * A c d) ψ = (N + 1) * op1 (N + 1) A ψ := fun A => by
    --> A : ι → ι → ℝ  ⊢ op2 N (fun a b c d => ⟪e a, e b⟫ * A c d) ψ = (↑N + 1) * op1 (N + 1) A ψ
    rw [op1, ← av_succ, ← av_sum]; simp only [on]; /-> ⊢ op2 N (fun a b c d => (if a = b then 1 else 0) * A c d) ψ = av N fun n => ∑ a, ∑ a_1, ∑ b, A a_1 b * (ψ (n + one1 a + one1 a_1) * ψ (n + one1 a + one1 b)) -/ simp [op2, form4_apply, two]
  have t4 : op2 N (Wt u e) ψ = op2 N (Wc e) ψ - op2 N (fun a b c d => D4 (e a) (e b) u u * ⟪e c, e d⟫) ψ -
      op2 N (fun a b c d => ⟪e a, e b⟫ * D4 (e c) (e d) u u) ψ + D4 u u u u * op2 N (fun a b c d => ⟪e a, e b⟫ * ⟪e c, e d⟫) ψ := by
    simp only [op2, form4_apply, Wt, Wc, ← D4_eq, add_mul, sub_mul, sum_add_distrib, sum_sub_distrib, av_add, av_sub, mul_assoc (D4 u u u u), ← mul_sum _ _ (D4 u u u u), av_mul]
  have t5 : ∀ g m : ℝ, op1 (N + 1) (fun a b => hone z (e a) (e b) + g * D4 (e a) (e b) u u - m * ⟪e a, e b⟫) ψ =
      op1 (N + 1) (fun a b => hone z (e a) (e b)) ψ + g * op1 (N + 1) (fun a b => D4 (e a) (e b) u u) ψ - m * op1 (N + 1) (fun a b => ⟪e a, e b⟫) ψ := fun g m => by
    --> m : ℝ
    --> ⊢ op1 (N + 1) (fun a b => ((hone z) (e a)) (e b) + g * D4 (e a) (e b) u u - m * ⟪e a, e b⟫) ψ = op1 (N + 1) (fun a b => ((hone z) (e a)) (e b)) ψ + g * op1 (N + 1) (fun a b => D4 (e a) (e b) u u) ψ - m * op1 (N + 1) (fun a b => ⟪e a, e b⟫) ψ
    simp only [op1, add_mul, sub_mul, sum_add_distrib, sum_sub_distrib, av_add, av_sub, mul_assoc g, mul_assoc m, ← mul_sum, av_mul]
  simp only [hmf_apply]
  --> ⊢ … = ↑(N + 2).factorial * (op1 (N + 1) (fun a b => ((hone z) (e a)) (e b) + (g - g / (↑N + 2)) * D4 (e a) (e b) u u - (((hone z) u) u + (g - g / (↑N + 2)) * D4 u u u u) * ⟪e a, e b⟫) ψ + … + …)
  rw [wf_En he, t5, t4, t2, t2, t3, t1, EH]; field_simp; ring
end

section
variable {κ : Type} [Fintype κ] [DecidableEq κ] {e : κ → TF}
noncomputable def adj (u : TF) (e : κ → TF) (a : Option κ) : TF := a.elim u e
@[simp] lemma adj_none : adj u e none = u := rfl
@[simp] lemma adj_some (a) : adj u e (some a) = e a := rfl
lemma adj_on (hu : ⟪u, u⟫ = 1) (he : Orthonormal ℝ e) (o : ∀ a, ⟪u, e a⟫ = 0) : Orthonormal ℝ (adj u e) :=
  orthonormal_iff_ite.2 fun a b => by
    --> ⊢ ⟪adj u e a, adj u e b⟫ = if a = b then 1 else 0
    cases a <;> cases b <;> simp only [adj_none, adj_some, hu, o, real_inner_comm u (e _), orthonormal_iff_ite.1 he] <;> simp

lemma pairForm (he : Orthonormal ℝ (adj u e)) (h : Hardy H u) (hg : 0 < g) {C : ℝ} (hC : 1 + 3 * (g * H) ^ 2 ≤ C) :
    PairForm C (g • form4 (Wt u (adj u e))) fun a c => Kx g u (e a) (e c) := by
  have el := (Wt_el u (adj u e)).lift
  --> el : ∀ (X Y : Option κ → Option κ → ℝ), HasInt (volume.prod volume) (fun p => wsub (↑u) p * (lift2 (adj u e) X p * lift2 (adj u e) Y p)) (((form4 (Wt u (adj u e))) X) Y)
  have o : ∀ a, ⟪u, e a⟫ = 0 := fun a => he.inner_eq_zero (i := none) (j := some a) (by simp)
  have o' : ∀ a, ⟪e a, u⟫ = 0 := fun a => by rw [real_inner_comm, o]
  constructor <;> simp only [LinearMap.smul_apply, smul_eq_mul]
  --> ⊢ ∀ (X Y : M2 κ), g * ((form4 (Wt u (adj u e))) X) Y = g * ((form4 (Wt u (adj u e))) Y) X
  · exact fun X Y => congrArg _ ((el X Y).eq (el Y X) fun _ => by ring)
  --> ⊢ ∀ (X Y : M2 κ), (g * ((form4 (Wt u (adj u e))) fun a c => X c a) fun a c => Y c a) = g * ((form4 (Wt u (adj u e))) X) Y
  · refine fun X Y => congrArg _ ?_
    --> X Y : M2 κ
    --> ⊢ (((form4 (Wt u (adj u e))) fun a c => X c a) fun a c => Y c a) = ((form4 (Wt u (adj u e))) X) Y
    rw [← (el _ _).2, ← (el _ _).2, ← integral_prod_swap]
    --> ⊢ ∫ (z : Space × Space), wsub (↑u) z.swap * (lift2 (adj u e) (fun a c => X c a) z.swap * lift2 (adj u e) (fun a c => Y c a) z.swap) ∂volume.prod volume = ∫ (x : Space × Space), (fun p => wsub (↑u) p * (lift2 (adj u e) X p * lift2 (adj u e) Y p)) x ∂volume.prod volume
    have : ∀ (X : M2 κ) (p : Space × Space), lift2 (adj u e) (fun a c => X c a) p.swap = lift2 (adj u e) X p := fun X p =>
      sum_comm.trans (sum_congr rfl fun _ _ => sum_congr rfl fun _ _ => congrArg _ (mul_comm _ _))
    congr 1; ext p; rw [this, this]; simp only [wsub, Prod.swap, norm_sub_rev p.2]; /-> p : Space × Space  ⊢ (1 / ‖p.1 - p.2‖ - pot (fun y => ↑u y * ↑u y) p.2 - pot (fun y => ↑u y * ↑u y) p.1 + Dc (fun y => ↑u y * ↑u y) fun y => ↑u y * ↑u y) * … = (1 / ‖p.1 - p.2‖ - pot (fun y => ↑u y * ↑u y) p.1 - pot (fun y => ↑u y * ↑u y) p.2 + Dc (fun y => ↑u y * ↑u y) fun y => ↑u y * ↑u y) * (lift2 (adj u e) X p * lift2 (adj u e) Y p) -/ ring
  --> ⊢ ∀ (X Y : M2 κ), (∀ (a : κ) (c : Option κ), X (some a) c = 0) → (∀ (a : κ) (c : Option κ), Y (some a) c = 0) → g * ((form4 (Wt u (adj u e))) X) Y = 0
  · intro X Y hX hY
    --> X Y : M2 κ;  hX : ∀ (a : κ) (c : Option κ), X (some a) c = 0
    --> hY : ∀ (a : κ) (c : Option κ), Y (some a) c = 0
    have : ∀ c d, Wt u (adj u e) none none c d = 0 := fun c d => by simp only [Wt, adj_none, h.unit, D4_s u u (adj u e c)]; /-> c d : Option κ  ⊢ D4 (adj u e c) (adj u e d) u u - D4 u u u u * ⟪adj u e c, adj u e d⟫ - 1 * D4 (adj u e c) (adj u e d) u u + D4 u u u u * (1 * ⟪adj u e c, adj u e d⟫) = 0 -/ ring
    simp [form4_apply, hX, hY, this]
  --> ⊢ ∀ (X Y : M2 κ), (∀ (a : κ) (c : Option κ), Y (some a) c = 0) → ∀ s > 0, g * ((form4 (Wt u (adj u e))) X) Y ≤ s * sq2 X + C / s * sq2 Y
  · intro X Y hY s hs
    --> X Y : M2 κ;  hY : ∀ (a : κ) (c : Option κ), Y (some a) c = 0;  s : ℝ;  hs : s > 0
    refine (h.wsub_bound h (∑ c, Y none c • adj u e c) (lift_sq he X) ((el X Y).congr (fun p => ?_) rfl) g hs).trans ?_
    --> p : Space × Space
    --> ⊢ wsub (↑u) p * (lift2 (adj u e) X p * lift2 (adj u e) Y p) = wsub (↑u) p * (lift2 (adj u e) X p * (↑u p.1 * ↑(∑ c, Y none c • adj u e c) p.2))
    · congr 2; rw [lift2, Fintype.sum_option]; /-> ⊢ ∑ c, Y none c * (↑(adj u e none) p.1 * ↑(adj u e c) p.2) + ∑ i, ∑ c, Y (some i) c * (↑(adj u e (some i)) p.1 * ↑(adj u e c) p.2) = ↑u p.1 * ↑(∑ c, Y none c • adj u e c) p.2 -/ simp [-Fintype.sum_option, hY, mul_sum, mul_left_comm]
    --> ⊢ s * sq2 X + 3 * (g * H) ^ 2 / s * ⟪∑ c, Y none c • adj u e c, ∑ c, Y none c • adj u e c⟫ ≤ s * sq2 X + C / s * sq2 Y
    · rw [real_inner_self_eq_norm_sq, he.norm_sum_sq, show ∑ c, Y none c ^ 2 = sq2 Y by simp [sq2, hY]]
      --> ⊢ s * sq2 X + 3 * (g * H) ^ 2 / s * sq2 Y ≤ s * sq2 X + C / s * sq2 Y
      have := sq2_nonneg Y
      --> this : 0 ≤ sq2 Y
      gcongr; /-> ⊢ 3 * (g * H) ^ 2 ≤ C -/ linarith
  --> ⊢ ∀ (X : Option κ → Option κ → ℝ), -C * sq2 X ≤ g * ((form4 (Wt u (adj u e))) X) X
  · intro X
    --> X : Option κ → Option κ → ℝ
    refine ((lift_sq he X).cmul (-C)).le ((el X X).cmul g) fun p => ?_
    --> p : Space × Space
    --> ⊢ -C * (lift2 (adj u e) X p * lift2 (adj u e) X p) ≤ g * (wsub (↑u) p * (lift2 (adj u e) X p * lift2 (adj u e) X p))
    rw [← mul_assoc g]; refine mul_le_mul_of_nonneg_right ?_ (mul_self_nonneg _)
    --> ⊢ -C ≤ g * wsub (↑u) p
    have : -(2 * H) ≤ wsub u p := by
      unfold wsub; /-> ⊢ -(2 * H) ≤ 1 / ‖p.1 - p.2‖ - pot (fun y => ↑u y * ↑u y) p.1 - pot (fun y => ↑u y * ↑u y) p.2 + Dc (fun y => ↑u y * ↑u y) fun y => ↑u y * ↑u y -/ linarith [h.pot_le p.1, h.pot_le p.2, (h.Dc_le u.bm).1, show 0 ≤ 1 / ‖p.1 - p.2‖ by positivity]
    nlinarith [sq_nonneg (g * H - 1), sq_nonneg (g * H)]
  --> ⊢ ∀ (X : M2 κ), g * ((form4 (Wt u (adj u e))) (blk true false X)) (blk false true X) = ∑ a, ∑ c, ((Kx g u) (e a)) (e c) * (X (some a) none * X none (some c))
  · intro X
    --> X : M2 κ
    have : ∀ a c, Wt u (adj u e) (some a) none none (some c) = D4 u (e a) u (e c) := fun a c => by simp [Wt, o, o', D4_l (e a)]
    simp [form4_apply, blk, this, Kx_apply, mul_sum, mul_assoc]
  --> ⊢ ∀ (X : M2 κ), g * ((form4 (Wt u (adj u e))) (blk true true X)) (blk false false X) = ∑ a, ∑ c, ((Kx g u) (e a)) (e c) * (X (some a) (some c) * X none none)
  · intro X
    --> X : M2 κ
    have : ∀ a c, Wt u (adj u e) (some a) none (some c) none = D4 u (e a) u (e c) := fun a c => by simp [Wt, o, o', D4_l (e a), D4_r _ _ (e c)]
    simp [form4_apply, blk, this, Kx_apply, mul_sum, mul_assoc]

lemma energy_Hm (he : Orthonormal ℝ (adj u e)) {N : ℕ} (EL : ∀ a, hmf z (g - g / (N + 2)) u (e a) u = 0) (ψ) :
    En z (g / (N + 2)) (wf (adj u e) (N + 2) ψ) = (N + 2).factorial *
    (Hm (fun a b => hmf z (g - g / (N + 2)) u (e a) (e b)) (g • form4 (Wt u (adj u e))) N ψ ψ +
      (N + 2) * EH z (g - g / (N + 2)) u * av (N + 2) fun n => ψ n * ψ n) := by
  have : ∀ g, hmf z g u u u = 0 := fun g => by
    --> EL : ∀ (a : κ), ((hmf z (g✝ - g✝ / (↑N + 2)) u) (e a)) u = 0  ⊢ ((hmf z g u) u) u = 0
    rw [hmf_apply, show ⟪u, u⟫ = 1 from (orthonormal_iff_ite.1 he none none).trans (if_pos rfl)]; /-> ⊢ ((hone z) u) u + g * D4 u u u u - (((hone z) u) u + g * D4 u u u u) * 1 = 0 -/ ring
  rw [energy_split he u]; /-> ⊢ ↑(N + 2).factorial * (op1 (N + 1) (fun a b => ((hmf z (g - g / (↑N + 2)) u) (adj u e a)) (adj u e b)) ψ + g * op2 N (Wt u (adj u e)) ψ / (2 * (↑N + 2)) + …) = ↑(N + 2).factorial * (Hm (fun a b => ((hmf z (g - g / (↑N + 2)) u) (e a)) (e b)) (g • form4 (Wt u (adj u e))) N ψ ψ + (↑N + 2) * EH z (g - g / (↑N + 2)) u * av (N + 2) fun n => ψ n * ψ n) -/ simp [Hm, op1, op2, av_mul, this, hmf_symm _ _ u u (e _), EL]
end

attribute [local irreducible] EH

lemma EH_cont (z g : ℝ) {n : ℕ} (b : Fin n → TF) : Continuous fun x : Fin n → ℝ => EH z g (∑ i, x i • b i) := by
  have : ∀ x : Fin n → ℝ, TF.mul (∑ i, x i • b i) (∑ i, x i • b i) = ∑ p : Fin n × Fin n, (x p.1 * x p.2) • TF.mul (b p.1) (b p.2) := fun x => by
    --> x : Fin n → ℝ
    --> ⊢ (TF.mul (∑ i, x i • b i)) (∑ i, x i • b i) = ∑ p, (x p.1 * x p.2) • (TF.mul (b p.1)) (b p.2)
    rw [Fintype.sum_prod_type, LinearMap.map_sum₂]; refine sum_congr rfl fun i _ => ?_
    --> i : Fin n;  x✝ : i ∈ univ
    --> ⊢ (TF.mul (x i • b i)) (∑ i, x i • b i) = ∑ y, (x (i, y).1 * x (i, y).2) • (TF.mul (b (i, y).1)) (b (i, y).2)
    rw [map_sum]; /-> ⊢ ∑ x_1, (TF.mul (x i • b i)) (x x_1 • b x_1) = … -/ exact sum_congr rfl fun j _ => by rw [LinearMap.map_smul₂, LinearMap.map_smul, mul_smul]
  simp only [EH, D4, this, bilin_sum]; /-> ⊢ Continuous fun x => ∑ a, ∑ b_1, ((hone z) (b a)) (b b_1) * x a * x b_1 + g / 2 * ∑ a, ∑ b_1, (DT ((TF.mul (b a.1)) (b a.2))) ((TF.mul (b b_1.1)) (b b_1.2)) * (x a.1 * x a.2) * (x b_1.1 * x b_1.2) -/ fun_prop

lemma EH_crit {u f : TF} (loc : IsLocalMin (fun t => EH z g (Real.cos t • u + Real.sin t • f)) 0) : hone z f u + g * D4 f u u u = 0 := by
  have e : ∀ c s : ℝ, EH z g (c • u + s • f) = c ^ 2 * (hone z u u + g / 2 * c ^ 2 * D4 u u u u) + s * (2 * c * hone z f u + s * hone z f f +
      g / 2 * (4 * c ^ 3 * D4 f u u u + c ^ 2 * s * (4 * D4 f u f u + 2 * D4 f f u u) + 4 * c * s ^ 2 * D4 f f f u + s ^ 3 * D4 f f f f)) := fun c s => by
    --> c s : ℝ
    --> ⊢ EH z g (c • u + s • f) = c ^ 2 * (((hone z) u) u + g / 2 * c ^ 2 * D4 u u u u) + s * (2 * c * ((hone z) f) u + s * ((hone z) f) f + g / 2 * (4 * c ^ 3 * D4 f u u u + c ^ 2 * s * (4 * D4 f u f u + 2 * D4 f f u u) + 4 * c * s ^ 2 * D4 f f f u + s ^ 3 * D4 f f f f))
    simp only [EH, D4, LinearMap.map_add, LinearMap.map_smul, LinearMap.add_apply, LinearMap.smul_apply, smul_eq_mul]
    rw [TF.mul_comm u f, hone_symm z u f, DT_symm (TF.mul u u) (TF.mul f u), DT_symm (TF.mul u u) (TF.mul f f), DT_symm (TF.mul f u) (TF.mul f f)]; ring
  have k : ∀ A B : ℝ → ℝ, Differentiable ℝ A → Differentiable ℝ B → IsLocalMin (fun t => A (Real.cos t) + Real.sin t * B t) 0 → B 0 = 0 := fun A B a b m => by
    --> A B : ℝ → ℝ;  a : Differentiable ℝ A;  b : Differentiable ℝ B
    --> m : IsLocalMin (fun t => A (Real.cos t) + Real.sin t * B t) 0  ⊢ B 0 = 0
    simpa using m.hasDerivAt_eq_zero (((a _).hasDerivAt.comp 0 (Real.hasDerivAt_cos 0)).add ((Real.hasDerivAt_sin 0).mul (b 0).hasDerivAt))
  simp only [e] at loc
  --> loc : IsLocalMin (fun t => Real.cos t ^ 2 * (((hone z) u) u + g / 2 * Real.cos t ^ 2 * D4 u u u u) + Real.sin t * (2 * Real.cos t * ((hone z) f) u + Real.sin t * ((hone z) f) f + g / 2 * (4 * Real.cos t ^ 3 * D4 f u u u + Real.cos t ^ 2 * Real.sin t * (4 * D4 f u f u + 2 * D4 f f u u) + 4 * Real.cos t * Real.sin t ^ 2 * D4 f f f u + Real.sin t ^ 3 * D4 f f f f))) 0
  have := k (fun c => c ^ 2 * (hone z u u + g / 2 * c ^ 2 * D4 u u u u)) _ (by fun_prop) (by fun_prop) loc
  --> this : 2 * Real.cos 0 * ((hone z) f) u + Real.sin 0 * ((hone z) f) f + g / 2 * (4 * Real.cos 0 ^ 3 * D4 f u u u + Real.cos 0 ^ 2 * Real.sin 0 * (4 * D4 f u f u + 2 * D4 f f u u) + 4 * Real.cos 0 * Real.sin 0 ^ 2 * D4 f f f u + Real.sin 0 ^ 3 * D4 f f f f) = 0
  rw [Real.sin_zero, Real.cos_zero] at this; /-> this : 2 * 1 * ((hone z) f) u + 0 * ((hone z) f) f + g / 2 * (4 * 1 ^ 3 * D4 f u u u + 1 ^ 2 * 0 * (4 * D4 f u f u + 2 * D4 f f u u) + 4 * 1 * 0 ^ 2 * D4 f f f u + 0 ^ 3 * D4 f f f f) = 0 -/ linarith only [this]

lemma EH_min (z g : ℝ) (V : Submodule ℝ TF) [FiniteDimensional ℝ V] {v : TF} (hv : v ∈ V) (v1 : ⟪v, v⟫ = 1) :
    ∃ u ∈ V, ⟪u, u⟫ = 1 ∧ (∀ f ∈ V, ⟪f, f⟫ = 1 → EH z g u ≤ EH z g f) ∧ ∀ f ∈ V, ⟪f, f⟫ = 1 → ⟪u, f⟫ = 0 → hmf z g u f u = 0 := by
  have nm : ∀ f : V, f ∈ Metric.sphere 0 1 ↔ ⟪(f : TF), f⟫ = 1 := fun f => by
    --> f : ↥V  ⊢ f ∈ Metric.sphere 0 1 ↔ ⟪↑f, ↑f⟫ = 1
    rw [mem_sphere_zero_iff_norm, real_inner_self_eq_norm_sq, pow_eq_one_iff_of_nonneg (norm_nonneg _) two_ne_zero]; /-> ⊢ ‖f‖ = 1 ↔ ‖↑f‖ = 1 -/ rfl
  have c : Continuous fun f : V => EH z g f := by
    let b := stdOrthonormalBasis ℝ V
    have := (EH_cont z g fun i => b i).comp (continuous_pi fun i => (continuous_const (y := b i)).inner (𝕜 := ℝ) continuous_id)
    --> this : Continuous ((fun x => EH z g (∑ i, x i • ↑(b i))) ∘ fun a i => ⟪b i, id a⟫)
    refine this.congr fun f => ?_
    --> f : ↥V  ⊢ ((fun x => EH z g (∑ i, x i • ↑(b i))) ∘ fun a i => ⟪b i, id a⟫) f = EH z g ↑f
    dsimp only [Function.comp, id]; refine congrArg _ ?_
    --> ⊢ ∑ i, ⟪b i, f⟫ • ↑(b i) = ↑f
    conv_rhs => rw [← b.sum_repr' f]
    --> ⊢ ∑ i, ⟪b i, f⟫ • ↑(b i) = ↑(∑ i, ⟪b i, f⟫ • b i)
    simp
  obtain ⟨u, u1, mn⟩ := (isCompact_sphere (0 : V) 1).exists_isMinOn ⟨⟨v, hv⟩, (nm _).2 v1⟩ c.continuousOn
  --> u : ↥V;  u1 : u ∈ Metric.sphere 0 1;  mn : IsMinOn (fun f => EH z g ↑f) (Metric.sphere 0 1) u
  replace u1 := (nm _).1 u1
  --> u1 : ⟪↑u, ↑u⟫ = 1
  replace mn : ∀ f ∈ V, ⟪f, f⟫ = 1 → EH z g u ≤ EH z g f := fun f hf f1 => mn ((nm ⟨f, hf⟩).2 f1)
  obtain ⟨u, hu⟩ := u
  --> u : TF;  hu : u ∈ V;  u1 : ⟪↑⟨u, hu⟩, ↑⟨u, hu⟩⟫ = 1
  --> mn : ∀ f ∈ V, ⟪f, f⟫ = 1 → EH z g ↑⟨u, hu⟩ ≤ EH z g f
  refine ⟨u, hu, u1, mn, fun f hf f1 o => ?_⟩
  --> f : TF;  hf : f ∈ V;  f1 : ⟪f, f⟫ = 1;  o : ⟪u, f⟫ = 0
  dsimp only at u1 mn
  --> u1 : ⟪u, u⟫ = 1;  mn : ∀ f ∈ V, ⟪f, f⟫ = 1 → EH z g u ≤ EH z g f
  have loc : IsLocalMin (fun t => EH z g (Real.cos t • u + Real.sin t • f)) 0 := .of_forall fun t => by
    --> t : ℝ
    --> ⊢ (fun t => EH z g (Real.cos t • u + Real.sin t • f)) 0 ≤ (fun t => EH z g (Real.cos t • u + Real.sin t • f)) t
    simpa using mn _ (V.add_mem (V.smul_mem (Real.cos t) hu) (V.smul_mem (Real.sin t) hf)) (by
      --> ⊢ ⟪Real.cos t • u + Real.sin t • f, Real.cos t • u + Real.sin t • f⟫ = 1
      simp only [inner_add_left, inner_add_right, real_inner_smul_left, real_inner_smul_right, u1, f1, real_inner_comm u f, o]
      --> ⊢ Real.cos t * (Real.cos t * 1) + Real.cos t * (Real.sin t * 0) + (Real.sin t * (Real.cos t * 0) + Real.sin t * (Real.sin t * 1)) = 1
      linarith [Real.cos_sq_add_sin_sq t])
  rw [hmf_apply, real_inner_comm, o, EH_crit loc]; /-> ⊢ 0 - (((hone z) u) u + g * D4 u u u u) * 0 = 0 -/ ring

/-- The input from Bogoliubov's theory. It concerns all orbitals whose Hartree energy is at most `Es`. -/
structure Bog (z g Es ε lo hi : ℝ) : Prop where
  ex : ∃ u : TF, ⟪u, u⟫ = 1 ∧ EH z g u < Es
  neg : Es ≤ 0
  gap : ∀ u : TF, ⟪u, u⟫ = 1 → EH z g u ≤ Es → ∀ e, ⟪u, e⟫ = 0 → 2 * ε * ⟪e, e⟫ ≤ hmf z g u e e
  low : ∀ u : TF, ⟪u, u⟫ = 1 → EH z g u ≤ Es → ∀ (n : ℕ) (e : Fin n → TF) (σ : Fin n → ℝ), Orthonormal ℝ e → (∀ a, ⟪u, e a⟫ = 0) →
    (∀ a, 0 ≤ σ a ∧ σ a < 1 / 2) → lo ≤ ∑ a, mode (σ a) (hmf z g u (e a) (e a) - ε) (Kx g u (e a) (e a))
  up : ∃ (ι : Type) (_ : Fintype ι) (e : ι → TF) (σ : ι → ℝ), Bessel e ∧ (∀ a, σ a < 1 / 2) ∧ ∀ u : TF, ⟪u, u⟫ = 1 → EH z g u ≤ Es →
    ∑ a, mode (σ a) (hmf z g u (e a) (e a) + ε * ⟪e a, e a⟫) (Kx g u (e a - ⟪u, e a⟫ • u) (e a - ⟪u, e a⟫ • u)) ≤ hi

variable {Es ε lo hi : ℝ}

lemma mode_mono {σ h h' : ℝ} (k : ℝ) (hσ : σ < 1 / 2) (le : h ≤ h') : mode σ h k ≤ mode σ h' k :=
  sub_le_sub_right (mul_le_mul_of_nonneg_left le (div_nonneg (sq_nonneg _) (by linarith))) _

lemma Bog.minimiser (B : Bog z g Es ε lo hi) (hz : 0 < z) (hg : 0 < g) (hε : 0 < ε) : ∀ᶠ N : ℕ in atTop, ∀ s : Set TF, s.Finite →
    ∃ (V : Submodule ℝ TF) (_ : FiniteDimensional ℝ V), ∃ u ∈ V, s ⊆ V ∧ ⟪u, u⟫ = 1 ∧ hone z u u ≤ 0 ∧ EH z g u ≤ Es ∧
      (∀ f ∈ V, ⟪f, f⟫ = 1 → EH z (g - g / (N + 2)) u ≤ EH z (g - g / (N + 2)) f) ∧
      (∀ f ∈ V, hmf z (g - g / (N + 2)) u f u = 0) ∧ ∀ e, |hmf z (g - g / (N + 2)) u e e - hmf z g u e e| ≤ ε / 2 * ⟪e, e⟫ := by
  obtain ⟨v, v1, v2⟩ := B.ex
  --> v : TF;  v1 : ⟪v, v⟫ = 1;  v2 : EH z g v < Es
  have t : Tendsto (fun N : ℕ => g / (N + 2) * (4 * z)) atTop (𝓝 0) := by
    simpa using (tendsto_const_nhds.div_atTop (tendsto_atTop_add_const_right _ (2 : ℝ) tendsto_natCast_atTop_atTop)).mul_const (4 * z)
  filter_upwards [t.eventually_lt_const (half_pos hε), t.eventually_lt_const (sub_pos.2 v2)] with N n1 n2 s hs
  --> N : ℕ;  n1 : g / (↑N + 2) * (4 * z) < ε / 2;  n2 : g / (↑N + 2) * (4 * z) < Es - EH z g v;  s : Set TF
  --> hs : s.Finite
  have d0 : 0 < g / (N + 2) := by positivity
  have d1 : g / (N + 2) ≤ g := div_le_self hg.le (by linarith [Nat.cast_nonneg (α := ℝ) N])
  generalize g / (N + 2) = d at *
  --> d : ℝ;  n1 : d * (4 * z) < ε / 2;  n2 : d * (4 * z) < Es - EH z g v;  d0 : 0 < d;  d1 : d ≤ g
  --> ⊢ ∃ V, ∃ (_ : FiniteDimensional ℝ ↥V), ∃ u ∈ V, s ⊆ ↑V ∧ ⟪u, u⟫ = 1 ∧ ((hone z) u) u ≤ 0 ∧ EH z g u ≤ Es ∧ (∀ f ∈ V, ⟪f, f⟫ = 1 → EH z (g - d) u ≤ EH z (g - d) f) ∧ (∀ f ∈ V, ((hmf z (g - d) u) f) u = 0) ∧ ∀ (e : TF), |((hmf z (g - d) u) e) e - ((hmf z g u) e) e| ≤ ε / 2 * ⟪e, e⟫
  have := FiniteDimensional.span_of_finite ℝ (hs.insert v)
  --> this : FiniteDimensional ℝ ↥(Submodule.span ℝ (insert v s))
  have vV := Submodule.subset_span (R := ℝ) (Set.mem_insert v s)
  --> vV : v ∈ ↑(Submodule.span ℝ (insert v s))
  obtain ⟨u, uV, u1, mn, EL⟩ := EH_min z (g - d) _ vV v1
  --> u : TF;  uV : u ∈ Submodule.span ℝ (insert v s);  u1 : ⟪u, u⟫ = 1
  --> mn : ∀ f ∈ Submodule.span ℝ (insert v s), ⟪f, f⟫ = 1 → EH z (g - d) u ≤ EH z (g - d) f
  --> EL : ∀ f ∈ Submodule.span ℝ (insert v s), ⟪f, f⟫ = 1 → ⟪u, f⟫ = 0 → ((hmf z (g - d) u) f) u = 0
  have m := mn v vV v1
  --> m : EH z (g - d) u ≤ EH z (g - d) v
  have p := mul_nonneg d0.le (D4_nonneg v v)
  --> p : 0 ≤ d * D4 v v v v
  have h0 : hone z u u ≤ 0 := by
    unfold EH at m v2; /-> v2 : ((hone z) v) v + g / 2 * D4 v v v v < Es;  m : ((hone z) u) u + (g - d) / 2 * D4 u u u u ≤ ((hone z) v) v + (g - d) / 2 * D4 v v v v -/ linarith [B.neg, mul_nonneg (sub_nonneg.2 d1) (D4_nonneg u u)]
  have h := u.hardy (H := 4 * z) hz (by positivity) u1 (by linarith)
  --> h : Hardy (4 * z) ↑u
  refine ⟨_, this, u, uV, (Set.subset_insert _ _).trans Submodule.subset_span, u1, h0, ?_, mn, fun f hf => ?_,
    fun e => (h.hmf_near d0.le e).trans (mul_le_mul_of_nonneg_right n1.le real_inner_self_nonneg)⟩
  --> ⊢ EH z g u ≤ Es
  · have := mul_le_mul_of_nonneg_left (h.D4_le u).2 d0.le
    --> this : d * D4 u u u u ≤ d * (4 * z * ⟪u, u⟫)
    rw [u1] at this; unfold EH at *; linarith
  --> f : TF;  hf : f ∈ Submodule.span ℝ (insert v s)  ⊢ ((hmf z (g - d) u) f) u = 0
  have : hmf z (g - d) u (f - ⟪u, f⟫ • u) u = 0 := by
    have o : ⟪u, f - ⟪u, f⟫ • u⟫ = 0 := by rw [inner_sub_right, real_inner_smul_right, u1]; /-> ⊢ ⟪u, f⟫ - ⟪u, f⟫ * 1 = 0 -/ ring
    have m := Submodule.sub_mem _ hf (Submodule.smul_mem _ ⟪u, f⟫ uV)
    --> m : f - ⟪u, f⟫ • u ∈ Submodule.span ℝ (insert v s)
    generalize f - ⟪u, f⟫ • u = k at *
    --> k : TF;  o : ⟪u, k⟫ = 0;  m : k ∈ Submodule.span ℝ (insert v s)  ⊢ ((hmf z (g - d) u) k) u = 0
    by_cases k0 : k = 0
    --> k0 : k = 0
    · simp [k0]
    --> k0 : ¬k = 0
    simpa [k0] using EL (‖k‖⁻¹ • k) (Submodule.smul_mem _ _ m) (by simp [norm_smul, k0]) (by simp [real_inner_smul_right, o])
  simpa [show hmf z (g - d) u u u = 0 by rw [hmf_apply, u1]; ring] using this

lemma Bog.lower (B : Bog z g Es ε lo hi) (hz : 0 < z) (hg : 0 < g) (hε : 0 < ε) {b : ℝ} (hb : b < lo) :
    ∀ᶠ N : ℕ in atTop, ∀ ψ, IsState N ψ → ∃ φ, IsState N φ ∧ IsCondensate φ ∧ En z (g / N) φ + b ≤ En z (g / N) ψ := by
  obtain ⟨η, hη, η1, η2⟩ : ∃ η > 0, η ≤ ε / 2 ∧ η ≤ (lo - b) / 2 := ⟨_, lt_min (by linarith) (by linarith), min_le_left _ _, min_le_right _ _⟩
  obtain ⟨δ, hδ, F⟩ := fock_lower (C := 1 + 3 * (g * (4 * z)) ^ 2) (le_add_of_nonneg_right (by positivity)) hε hη
  --> δ : ℝ;  hδ : δ > 0
  obtain ⟨δ', hδ', eδ⟩ : ∃ δ' > 0, g * (2 * δ' * (4 * z) ^ 2) = δ / 2 := ⟨δ / 2 / 2 / g / (4 * z) ^ 2, by positivity, by field_simp⟩
  rw [← map_add_atTop_eq_nat 3, eventually_map]
  --> ⊢ ∀ᶠ (a : ℕ) in atTop, ∀ (ψ : (Fin (a + 3) → Space) → ℝ), IsState (a + 3) ψ → ∃ φ, IsState (a + 3) φ ∧ IsCondensate φ ∧ En z (g / ↑(a + 3)) φ + b ≤ En z (g / ↑(a + 3)) ψ
  filter_upwards [F, (tendsto_add_atTop_nat 1).eventually (B.minimiser hz hg hε),
    tendsto_natCast_atTop_atTop.eventually_ge_atTop (2 * g * (δ'⁻¹ + 4 * z) / δ)] with N F M N1 ψ hψ
  --> N : ℕ
  --> M : ∀ (s : Set TF), s.Finite → ∃ V, ∃ (_ : FiniteDimensional ℝ ↥V), ∃ u ∈ V, s ⊆ ↑V ∧ ⟪u, u⟫ = 1 ∧ ((hone z) u) u ≤ 0 ∧ EH z g u ≤ Es ∧ (∀ f ∈ V, ⟪f, f⟫ = 1 → EH z (g - g / (↑(N + 1) + 2)) u ≤ EH z (g - g / (↑(N + 1) + 2)) f) ∧ (∀ f ∈ V, ((hmf z (g - g / (↑(N + 1) + 2)) u) f) u = 0) ∧ ∀ (e : TF), |((hmf z (g - g / (↑(N + 1) + 2)) u) e) e - ((hmf z g u) e) e| ≤ ε / 2 * ⟪e, e⟫
  --> N1 : 2 * g * (δ'⁻¹ + 4 * z) / δ ≤ ↑N;  ψ : (Fin (N + 3) → Space) → ℝ;  hψ : IsState (N + 3) ψ
  --> ⊢ ∃ φ, IsState (N + 3) φ ∧ IsCondensate φ ∧ En z (g / ↑(N + 3)) φ + b ≤ En z (g / ↑(N + 3)) ψ
  rw [div_le_iff₀ hδ] at N1
  --> N1 : 2 * g * (δ'⁻¹ + 4 * z) ≤ ↑N * δ
  rw [show ((N + 3 : ℕ) : ℝ) = (N + 1 : ℕ) + 2 by push_cast; /-> ⊢ ↑N + 3 = ↑N + 1 + 2 -/ ring]
  --> ⊢ ∃ φ, IsState (N + 3) φ ∧ IsCondensate φ ∧ En z (g / (↑(N + 1) + 2)) φ + b ≤ En z (g / (↑(N + 1) + 2)) ψ
  obtain ⟨s, hs, rep⟩ := finite_modes (N := N + 1) (z := z) (c := g / ((N + 1 : ℕ) + 2)) hψ (lt_add_of_pos_right _ hη)
  --> s : Set TF;  hs : s.Finite
  --> rep : ∀ (ι : Type) [inst : Fintype ι] [inst_1 : DecidableEq ι] (e : ι → TF), s ⊆ ↑(Submodule.span ℝ (Set.range e)) → ∃ Ψ, En z (g / (↑(N + 1) + 2)) (wf e (N + 1 + 2) Ψ) < (En z (g / (↑(N + 1) + 2)) ψ + η) * ∫ (x : Fin (N + 1 + 2) → Space), wf e (N + 1 + 2) Ψ x * wf e (N + 1 + 2) Ψ x
  obtain ⟨V, _, u, uV, sV, u1, h0, good, -, EL, near⟩ := M s hs
  --> V : Submodule ℝ TF;  w✝ : FiniteDimensional ℝ ↥V;  u : TF;  uV : u ∈ V;  sV : s ⊆ ↑V;  u1 : ⟪u, u⟫ = 1
  --> h0 : ((hone z) u) u ≤ 0;  good : EH z g u ≤ Es
  --> EL : ∀ f ∈ V, ((hmf z (g - g / (↑(N + 1) + 2)) u) f) u = 0
  --> near : ∀ (e : TF), |((hmf z (g - g / (↑(N + 1) + 2)) u) e) e - ((hmf z g u) e) e| ≤ ε / 2 * ⟪e, e⟫
  have h := u.hardy (H := 4 * z) hz (by positivity) u1 (by linarith)
  --> h : Hardy (4 * z) ↑u
  obtain ⟨n, e, eo, eV, o, sp⟩ : ∃ (n : ℕ) (e : Fin n → TF), Orthonormal ℝ e ∧ (∀ a, e a ∈ V) ∧ (∀ a, ⟪u, e a⟫ = 0) ∧
      V ≤ Submodule.span ℝ (Set.range (adj u e)) := by
    let W := V ⊓ LinearMap.ker (innerₗ TF u)
    let b := stdOrthonormalBasis ℝ W
    refine ⟨_, fun a => b a, b.orthonormal.comp_linearIsometry W.subtypeₗᵢ, fun a => (b a).2.1, fun a => (b a).2.2, fun f hf => ?_⟩
    --> f : TF;  hf : f ∈ V  ⊢ f ∈ Submodule.span ℝ (Set.range (adj u fun a => ↑(b a)))
    let k : W := ⟨f - ⟪u, f⟫ • u, V.sub_mem hf (V.smul_mem _ uV), show ⟪u, _⟫ = 0 by rw [inner_sub_right, real_inner_smul_right, u1]; ring⟩
    have : ∑ a, b.repr k a • (b a : TF) = f - ⟪u, f⟫ • u := by simpa only [Submodule.coe_sum, Submodule.coe_smul] using congrArg Subtype.val (b.sum_repr k)
    exact (Submodule.mem_span_range_iff_exists_fun ℝ).2 ⟨fun a => a.elim ⟪u, f⟫ (b.repr k), by simp [this]⟩
  have he := adj_on u1 eo o
  --> he : Orthonormal ℝ (adj u e)
  obtain ⟨Ψ, hΨ⟩ := rep _ (adj u e) (sV.trans sp)
  --> Ψ : Fk (Option (Fin n))
  --> hΨ : En z (g / (↑(N + 1) + 2)) (wf (adj u e) (N + 1 + 2) Ψ) < (En z (g / (↑(N + 1) + 2)) ψ + η) * ∫ (x : Fin (N + 1 + 2) → Space), wf (adj u e) (N + 1 + 2) Ψ x * wf (adj u e) (N + 1 + 2) Ψ x
  rw [energy_Hm he fun a => EL _ (eV a), (wf_ip he _ Ψ Ψ).2, mul_left_comm, mul_lt_mul_iff_right₀ (by positivity)] at hΨ
  --> hΨ : (Hm (fun a b => ((hmf z (g - g / (↑(N + 1) + 2)) u) (e a)) (e b)) (g • form4 (Wt u (adj u e))) (N + 1) Ψ Ψ + (↑(N + 1) + 2) * EH z (g - g / (↑(N + 1) + 2)) u * av (N + 1 + 2) fun n => Ψ n * Ψ n) < (En z (g / (↑(N + 1) + 2)) ψ + η) * av (N + 1 + 2) fun n => Ψ n * Ψ n
  obtain ⟨c1, -, c2⟩ := condensate_of u u1 (N + 1) z (g / ((N + 1 : ℕ) + 2))
  --> c1 : IsState (N + 1 + 2) fun x => ∏ i, ↑u (x i)
  --> c2 : (En z (g / (↑(N + 1) + 2)) fun x => ∏ i, ↑u (x i)) = (↑(N + 1) + 2) * (((hone z) u) u + g / (↑(N + 1) + 2) * (↑(N + 1) + 1) / 2 * Dc (fun x => ↑u x * ↑u x) fun x => ↑u x * ↑u x)
  replace c2 := c2.trans (show _ = ((N + 1 : ℕ) + 2) * EH z (g - g / ((N + 1 : ℕ) + 2)) u by rw [EH, D4_eq]; field_simp; /-> ⊢ (2 * (↑(N + 1) + 2) * ((hone z) u) u + g * (↑(N + 1) + 1) * Dc (fun x => ↑u x ^ 2) fun x => ↑u x ^ 2) = 2 * (↑(N + 1) + 2) * ((hone z) u) u + (g * Dc (fun x => ↑u x ^ 2) fun x => ↑u x ^ 2) * (↑(N + 1) + 2 - 1) -/ ring)
  --> c2 : (En z (g / (↑(N + 1) + 2)) fun x => ∏ i, ↑u (x i)) = (↑(N + 1) + 2) * EH z (g - g / (↑(N + 1) + 2)) u
  refine ⟨_, c1, ⟨u, fun _ => rfl⟩, ?_⟩
  --> ⊢ (En z (g / (↑(N + 1) + 2)) fun x => ∏ i, ↑u (x i)) + b ≤ En z (g / (↑(N + 1) + 2)) ψ
  rw [c2]; clear c2 M
  --> ⊢ (↑(N + 1) + 2) * EH z (g - g / (↑(N + 1) + 2)) u + b ≤ En z (g / (↑(N + 1) + 2)) ψ
  generalize g - g / ((N + 1 : ℕ) + 2) = g' at *
  --> g' : ℝ;  EL : ∀ f ∈ V, ((hmf z g' u) f) u = 0
  --> near : ∀ (e : TF), |((hmf z g' u) e) e - ((hmf z g u) e) e| ≤ ε / 2 * ⟪e, e⟫
  --> hΨ : (Hm (fun a b => ((hmf z g' u) (e a)) (e b)) (g • form4 (Wt u (adj u e))) (N + 1) Ψ Ψ + (↑(N + 1) + 2) * EH z g' u * av (N + 1 + 2) fun n => Ψ n * Ψ n) < …
  --> ⊢ (↑(N + 1) + 2) * EH z g' u + b ≤ En z (g / (↑(N + 1) + 2)) ψ
  have gap : ∀ f, ⟪u, f⟫ = 0 → ε * ⟪f, f⟫ ≤ hmf z g' u f f := fun f hf => by
    --> f : TF;  hf : ⟪u, f⟫ = 0  ⊢ ε * ⟪f, f⟫ ≤ ((hmf z g' u) f) f
    linarith [(abs_le.1 (near f)).1, B.gap u u1 good f hf, mul_nonneg hε.le (real_inner_self_nonneg (x := f))]
  have key := F _ _ _ (fun a b => hmf z g' u (e a) (e b)) lo (pairForm he h hg le_rfl) (fun _ _ => hmf_symm _ _ _ _ _) (fun x => ?_) (fun φ => ?_)
    (fun Γ S hS feas => ?_) Ψ
  --> key : ((lo - η) * av (N + 3) fun n => Ψ n * Ψ n) ≤ Hm (fun a b => ((hmf z g' u) (e a)) (e b)) (g • form4 (Wt u (adj u e))) (N + 1) Ψ Ψ
  · by_contra! c
    --> c : En z (g / (↑(N + 1) + 2)) ψ < (↑(N + 1) + 2) * EH z g' u + b  ⊢ False
    have := mul_le_mul_of_nonneg_right (show En z (g / ((N + 1 : ℕ) + 2)) ψ + η ≤ lo - η + ((N + 1 : ℕ) + 2) * EH z g' u by linarith)
      (av_nonneg (N := N + 3) fun n => mul_self_nonneg (Ψ n))
    --> this : ((En z (g / (↑(N + 1) + 2)) ψ + η) * av (N + 3) fun n => Ψ n * Ψ n) ≤ (lo - η + (↑(N + 1) + 2) * EH z g' u) * av (N + 3) fun n => Ψ n * Ψ n
    linarith
  --> x : Fin n → ℝ  ⊢ ε * ∑ a, x a ^ 2 ≤ ∑ a, ∑ b, ((hmf z g' u) (e a)) (e b) * (x a * x b)
  · have := gap (∑ a, x a • e a) (by simp [inner_sum, real_inner_smul_right, o])
    --> this : ε * ⟪∑ a, x a • e a, ∑ a, x a • e a⟫ ≤ ((hmf z g' u) (∑ a, x a • e a)) (∑ a, x a • e a)
    rw [real_inner_self_eq_norm_sq, eo.norm_sum_sq, bilin_sum] at this
    --> this : ε * ∑ a, x a ^ 2 ≤ ∑ a, ∑ b, ((hmf z g' u) (e a)) (e b) * x a * x b
    simpa only [mul_assoc] using this
  --> φ : Fk (Option (Fin n))
  --> ⊢ (-(δ * (↑N + 3) ^ 2) * av (N + 2) fun n => φ n * φ n) ≤ av N fun n_1 => ((g • form4 (Wt u (adj u e))) (two φ n_1)) (two φ n_1)
  · simp only [LinearMap.smul_apply, smul_eq_mul, av_mul]
    --> ⊢ … ≤ g * av N fun n_1 => ((form4 (Wt u (adj u e))) (two φ n_1)) (two φ n_1)
    refine le_trans ?_ (mul_le_mul_of_nonneg_left (wf_onsager he N φ h (Wt_el u _) hδ') hg.le)
    --> ⊢ … ≤ g * (-(2 * δ' * (4 * z) ^ 2 * (↑N + 2) ^ 2 + (δ'⁻¹ + 4 * z) * (↑N + 2)) * av (N + 2) fun n => φ n * φ n)
    rw [← mul_assoc]; refine mul_le_mul_of_nonneg_right ?_ (av_nonneg fun _ => mul_self_nonneg _)
    --> ⊢ -(δ * (↑N + 3) ^ 2) ≤ g * -(2 * δ' * (4 * z) ^ 2 * (↑N + 2) ^ 2 + (δ'⁻¹ + 4 * z) * (↑N + 2))
    linear_combination (N + 2) ^ 2 * eδ + (N + 2) / 2 * N1 + (3 * N + 7) * hδ.le
  --> Γ S : Fin n → Fin n → ℝ;  hS : ∀ (a b : Fin n), S a b = S b a
  --> feas : ∀ (f g : Fin n → ℝ), 0 ≤ ∑ a, ∑ b, Γ a b * f a * f b - 2 * ∑ a, ∑ b, S a b * f a * g b - 2 * ∑ a, ∑ b, S a b * g a * g b + ∑ a, g a ^ 2
  --> ⊢ lo ≤ ∑ a, ∑ b, ((hmf z g' u) (e a)) (e b) * Γ a b - η * ∑ a, Γ a a - ∑ a, ∑ b, ((Kx g u) (e a)) (e b) * S a b
  · obtain ⟨m, v, σ, -, vo, vu, hσ, -, le⟩ := squeeze_modes e u o Γ S hS (hmf z g' u - η • innerₗ TF) (Kx g u)
      (fun x y => by simp [hmf_symm _ _ _ x, real_inner_comm x]) (fun x hx => by
        --> x : TF;  hx : ⟪u, x⟫ = 0  ⊢ 0 ≤ ((hmf z g' u - η • innerₗ TF) x) x
        show 0 ≤ hmf z g' u x x - η * ⟪x, x⟫
        linarith [gap x hx, mul_le_mul_of_nonneg_right (show η ≤ ε by linarith) (real_inner_self_nonneg (x := x))])
      fun f k => by linarith [feas (fun a => ⟪e a, f⟫) fun a => ⟪e a, k⟫, eo.bessel.dual k]
    --> m : ℕ;  v : Fin m → TF;  σ : Fin m → ℝ;  vo : Orthonormal ℝ v;  vu : ∀ (i : Fin m), ⟪u, v i⟫ = 0
    --> hσ : ∀ (i : Fin m), σ i < 1 / 2
    --> le : ∑ i, mode (σ i) (((hmf z g' u - η • innerₗ TF) (v i)) (v i)) (((Kx g u) (v i)) (v i)) ≤ ∑ a, ∑ b, ((hmf z g' u - η • innerₗ TF) (e a)) (e b) * Γ a b - ∑ a, ∑ b, ((Kx g u) (e a)) (e b) * S a b
    simp only [LinearMap.sub_apply, LinearMap.smul_apply, innerₗ_apply_apply, orthonormal_iff_ite.1 eo, orthonormal_iff_ite.1 vo] at le
    --> le : ∑ x, mode (σ x) (((hmf z g' u) (v x)) (v x) - η • if True then 1 else 0) (((Kx g u) (v x)) (v x)) ≤ ∑ x, ∑ x_1, (((hmf z g' u) (e x)) (e x_1) - η • if x = x_1 then 1 else 0) * Γ x x_1 - …
    refine (B.low u u1 good m v (fun a => max (σ a) 0) vo vu fun a => ⟨le_max_right _ _, max_lt (hσ a) (by norm_num)⟩).trans
      (le_trans (sum_le_sum fun a _ => ?_) (le.trans (le_of_eq (by simp [sub_mul, mul_sum]))))
    --> a : Fin m;  x✝ : a ∈ univ
    --> ⊢ mode (max (σ a) 0) (((hmf z g u) (v a)) (v a) - ε) (((Kx g u) (v a)) (v a)) ≤ mode (σ a) (((hmf z g' u) (v a)) (v a) - η • if True then 1 else 0) (((Kx g u) (v a)) (v a))
    have v1 : ⟪v a, v a⟫ = 1 := (orthonormal_iff_ite.1 vo a a).trans (if_pos rfl)
    have n1 := (abs_le.1 (near (v a))).1
    --> n1 : -(ε / 2 * ⟪v a, v a⟫) ≤ ((hmf z g' u) (v a)) (v a) - ((hmf z g u) (v a)) (v a)
    have n2 := B.gap u u1 good _ (vu a)
    --> n2 : 2 * ε * ⟪v a, v a⟫ ≤ ((hmf z g u) (v a)) (v a)
    rw [v1] at n1 n2
    --> n1 : -(ε / 2 * 1) ≤ ((hmf z g' u) (v a)) (v a) - ((hmf z g u) (v a)) (v a)
    --> n2 : 2 * ε * 1 ≤ ((hmf z g u) (v a)) (v a)
    refine le_trans ?_ (mode_mono _ (hσ a) (h := hmf z g u (v a) (v a) - ε) (by simp; /-> ⊢ ((hmf z g u) (v a)) (v a) ≤ ((hmf z g' u) (v a)) (v a) - η + ε -/ linarith))
    --> ⊢ … ≤ mode (σ a) (((hmf z g u) (v a)) (v a) - ε) (((Kx g u) (v a)) (v a))
    rcases le_total 0 (σ a) with c | c
    --> c : 0 ≤ σ a
    · rw [max_eq_left c]
    --> c : σ a ≤ 0
    rw [max_eq_right c]
    --> ⊢ mode 0 (((hmf z g u) (v a)) (v a) - ε) (((Kx g u) (v a)) (v a)) ≤ …
    refine le_trans ?_ (mode_mono _ (hσ a) (h := 0) (by linarith))
    --> ⊢ mode 0 (((hmf z g u) (v a)) (v a) - ε) (((Kx g u) (v a)) (v a)) ≤ mode (σ a) 0 (((Kx g u) (v a)) (v a))
    simpa [mode] using mul_nonpos_of_nonpos_of_nonneg c (show 0 ≤ Kx g u (v a) (v a) from mul_nonneg hg.le (D4_nonneg _ _))

lemma mode_bounds {ε η K : ℝ} (hε : 0 < ε) (hη : 0 < η) (hK : 0 < K) {σ h k : ℝ} (hσ : σ < 1 / 2) (hh : ε ≤ h) (k0 : 0 ≤ k) (k1 : k ≤ K)
    (m : mode σ h k ≤ -η) : h ≤ K / (η / K) ^ 2 ∧ -K ≤ mode σ h k ∧
      ∃ τ : ℝ, τ ^ 2 ≤ K / (K + ε) ∧ mode σ h k * (1 - τ ^ 2) = h * τ ^ 2 + k * (τ + τ ^ 2) := by
  have X : 0 < 1 - 2 * σ := by linarith
  have Y : 0 < 1 - σ := by linarith
  have h0 := hε.trans_le hh
  --> h0 : 0 < h
  have p : 0 ≤ σ ^ 2 / (1 - 2 * σ) * h := by positivity
  unfold mode at *
  --> m : σ ^ 2 / (1 - 2 * σ) * h - σ * k ≤ -η
  --> ⊢ h ≤ K / (η / K) ^ 2 ∧ -K ≤ σ ^ 2 / (1 - 2 * σ) * h - σ * k ∧ ∃ τ, τ ^ 2 ≤ K / (K + ε) ∧ (σ ^ 2 / (1 - 2 * σ) * h - σ * k) * (1 - τ ^ 2) = h * τ ^ 2 + k * (τ + τ ^ 2)
  have s0 : 0 < σ := pos_of_mul_pos_left (show 0 < σ * k by linarith) k0
  have s1 : σ * k ≤ σ * K := by gcongr
  have s2 : σ * K ≤ K := by nlinarith
  have b : σ ^ 2 * h ≤ K * (1 - 2 * σ) := by rw [← div_le_iff₀ X, mul_div_right_comm]; /-> ⊢ σ ^ 2 / (1 - 2 * σ) * h ≤ K -/ linarith
  refine ⟨?_, by linarith, -σ / (1 - σ), ?_, ?_⟩
  --> ⊢ h ≤ K / (η / K) ^ 2
  · rw [le_div_iff₀' (by positivity)]
    --> ⊢ (η / K) ^ 2 * h ≤ K
    calc _ ≤ σ ^ 2 * h := by gcongr; rw [div_le_iff₀ hK]; /-> ⊢ η ≤ σ * K -/ linarith
      _ ≤ _ := by linarith
  --> ⊢ (-σ / (1 - σ)) ^ 2 ≤ K / (K + ε)
  · rw [div_pow, div_le_div_iff₀ (by positivity) (by positivity)]; /-> ⊢ (-σ) ^ 2 * (K + ε) ≤ K * (1 - σ) ^ 2 -/ linear_combination b + σ ^ 2 * hh
  --> ⊢ (σ ^ 2 / (1 - 2 * σ) * h - σ * k) * (1 - (-σ / (1 - σ)) ^ 2) = h * (-σ / (1 - σ)) ^ 2 + k * (-σ / (1 - σ) + (-σ / (1 - σ)) ^ 2)
  · generalize e : 1 - 2 * σ = x at X
    --> x : ℝ;  e : 1 - 2 * σ = x;  X : 0 < x  ⊢ (σ ^ 2 / x * h - σ * k) * (1 - (-σ / (1 - σ)) ^ 2) = …
    field_simp; rw [← e]; /-> ⊢ (σ * h - (1 - 2 * σ) * k) * ((1 - σ) ^ 2 - σ ^ 2) = (1 - 2 * σ) * (σ * h + k * (-(1 - σ) + σ)) -/ ring

lemma Bog.upper (B : Bog z g Es ε lo hi) (hz : 0 < z) (hg : 0 < g) (hε : 0 < ε) {b : ℝ} (hb : hi < b) :
    ∃ᶠ N : ℕ in atTop, ∃ ψ, IsState N ψ ∧ ∀ φ, IsState N φ → IsCondensate φ → En z (g / N) ψ < En z (g / N) φ + b := by
  classical
  obtain ⟨ι, _, f, s, fb, hs, up⟩ := B.up
  --> ι : Type;  w✝ : Fintype ι;  f : ι → TF;  s : ι → ℝ;  fb : Bessel f;  hs : ∀ (a : ι), s a < 1 / 2
  --> up : ∀ (u : TF), ⟪u, u⟫ = 1 → EH z g u ≤ Es → ∑ a, mode (s a) (((hmf z g u) (f a)) (f a) + ε * ⟪f a, f a⟫) (((Kx g u) (f a - ⟪u, f a⟫ • u)) (f a - ⟪u, f a⟫ • u)) ≤ hi
  obtain ⟨η, hη, eη⟩ : ∃ η > 0, (Fintype.card ι + 2) * η = b - hi := ⟨(b - hi) / (Fintype.card ι + 2), div_pos (by linarith) (by positivity), by field_simp⟩
  obtain ⟨K, hK, eK⟩ : ∃ K > 0, g * (4 * z) = K := ⟨_, by positivity, rfl⟩
  obtain ⟨A, hA, eA⟩ : ∃ A > 0, K / (η / K) ^ 2 = A := ⟨_, by positivity, rfl⟩
  obtain ⟨H, hH, eH⟩ : ∃ H > 0, H ^ 2 = 8 * (A + K) + (4 * z) ^ 2 := ⟨_, by positivity, Real.sq_sqrt (by positivity)⟩
  obtain ⟨C, C1, C2, C3, C4⟩ := ((eventually_ge_atTop (1 + 3 * (g * H) ^ 2)).and ((eventually_ge_atTop A).and ((eventually_ge_atTop K).and
    (eventually_ge_atTop (g * ((1 + 3 * H ^ 2) * (Fintype.card ι + 1) ^ 4)))))).exists
  --> C : ℝ;  C1 : 1 + 3 * (g * H) ^ 2 ≤ C;  C2 : A ≤ C;  C3 : K ≤ C
  --> C4 : g * ((1 + 3 * H ^ 2) * (↑(Fintype.card ι) + 1) ^ 4) ≤ C
  rw [← map_add_atTop_eq_nat 2, frequently_map]
  --> ⊢ ∃ᶠ (a : ℕ) in atTop, ∃ ψ, IsState (a + 2) ψ ∧ ∀ (φ : (Fin (a + 2) → Space) → ℝ), IsState (a + 2) φ → IsCondensate φ → En z (g / ↑(a + 2)) ψ < En z (g / ↑(a + 2)) φ + b
  refine Nat.frequently_even.mp ?_
  --> ⊢ ∀ᶠ (x : ℕ) in atTop, Even x → ∃ ψ, IsState (x + 2) ψ ∧ ∀ (φ : (Fin (x + 2) → Space) → ℝ), IsState (x + 2) φ → IsCondensate φ → En z (g / ↑(x + 2)) ψ < En z (g / ↑(x + 2)) φ + b
  filter_upwards [B.minimiser hz hg hε, fock_upper (C := C) (θ := K / (K + ε)) (Fintype.card ι) (by linarith) (by positivity)
    ((div_lt_one (by positivity)).2 (by linarith)) hη] with N M F ev
  --> N : ℕ
  --> M : ∀ (s : Set TF), s.Finite → ∃ V, ∃ (_ : FiniteDimensional ℝ ↥V), ∃ u ∈ V, s ⊆ ↑V ∧ ⟪u, u⟫ = 1 ∧ ((hone z) u) u ≤ 0 ∧ EH z g u ≤ Es ∧ (∀ f ∈ V, ⟪f, f⟫ = 1 → EH z (g - g / (↑N + 2)) u ≤ EH z (g - g / (↑N + 2)) f) ∧ (∀ f ∈ V, ((hmf z (g - g / (↑N + 2)) u) f) u = 0) ∧ ∀ (e : TF), |((hmf z (g - g / (↑N + 2)) u) e) e - ((hmf z g u) e) e| ≤ ε / 2 * ⟪e, e⟫
  --> ev : Even N
  --> ⊢ ∃ ψ, IsState (N + 2) ψ ∧ ∀ (φ : (Fin (N + 2) → Space) → ℝ), IsState (N + 2) φ → IsCondensate φ → En z (g / ↑(N + 2)) ψ < En z (g / ↑(N + 2)) φ + b
  push_cast
  --> ⊢ ∃ ψ, IsState (N + 2) ψ ∧ ∀ (φ : (Fin (N + 2) → Space) → ℝ), IsState (N + 2) φ → IsCondensate φ → En z (g / (↑N + 2)) ψ < En z (g / (↑N + 2)) φ + b
  have g0 : 0 ≤ g - g / (N + 2) := sub_nonneg.2 (div_le_self hg.le (by linarith [Nat.cast_nonneg (α := ℝ) N]))
  have g1 : g - g / (N + 2) ≤ g := sub_le_self _ (by positivity)
  obtain ⟨w, w1, w2⟩ : ∃ w : TF, ⟪w, w⟫ = 1 ∧ ∀ k : TF, ⟪k, k⟫ = 1 → EH z (g - g / (N + 2)) w < EH z (g - g / (N + 2)) k + η / (N + 2) := by
    obtain ⟨v, v1, -⟩ := B.ex
    --> v : TF;  v1 : ⟪v, v⟫ = 1
    obtain ⟨_, ⟨w, w1, rfl⟩, w2⟩ := Real.lt_sInf_add_pos (s := EH z (g - g / (N + 2)) '' {k | ⟪k, k⟫ = 1}) ⟨_, v, v1, rfl⟩ (show 0 < η / (N + 2) by positivity)
    --> w : TF;  w1 : w ∈ {k | ⟪k, k⟫ = 1}
    --> w2 : EH z (g - g / (↑N + 2)) w < sInf (EH z (g - g / (↑N + 2)) '' {k | ⟪k, k⟫ = 1}) + η / (↑N + 2)
    refine ⟨w, w1, fun k k1 => w2.trans_le (add_le_add_left (csInf_le (s := EH z (g - g / (N + 2)) '' {k | ⟪k, k⟫ = 1}) ⟨-2 * z ^ 2, ?_⟩ ⟨k, k1, rfl⟩) _)⟩
    --> k : TF;  k1 : ⟪k, k⟫ = 1  ⊢ -2 * z ^ 2 ∈ lowerBounds (EH z (g - g / (↑N + 2)) '' {k | ⟪k, k⟫ = 1})
    rintro _ ⟨k, k1, rfl⟩
    --> k1✝ : ⟪k✝, k✝⟫ = 1;  k1 : k ∈ {k | ⟪k, k⟫ = 1}  ⊢ -2 * z ^ 2 ≤ EH z (g - g / (↑N + 2)) k
    unfold EH; /-> ⊢ -2 * z ^ 2 ≤ ((hone z) k) k + (g - g / (↑N + 2)) / 2 * D4 k k k k -/ linarith [kin_le hz k k1, kin_nonneg k, mul_nonneg g0 (D4_nonneg k k)]
  obtain ⟨V, _, u, uV, sV, u1, h0, good, mn, EL, near⟩ := M _ ((Set.finite_range f).insert w)
  --> V : Submodule ℝ TF;  w✝ : FiniteDimensional ℝ ↥V;  u : TF;  uV : u ∈ V
  --> sV : insert w (Set.range f) ⊆ ↑V;  u1 : ⟪u, u⟫ = 1;  h0 : ((hone z) u) u ≤ 0;  good : EH z g u ≤ Es
  --> mn : ∀ f ∈ V, ⟪f, f⟫ = 1 → EH z (g - g / (↑N + 2)) u ≤ EH z (g - g / (↑N + 2)) f
  --> EL : ∀ f ∈ V, ((hmf z (g - g / (↑N + 2)) u) f) u = 0
  --> near : ∀ (e : TF), |((hmf z (g - g / (↑N + 2)) u) e) e - ((hmf z g u) e) e| ≤ ε / 2 * ⟪e, e⟫
  have fV : ∀ a, f a ∈ V := fun a => sV (.inr ⟨a, rfl⟩)
  have h := u.hardy (H := 4 * z) hz (by positivity) u1 (by linarith)
  --> h : Hardy (4 * z) ↑u
  have h' := u.hardy hz hH u1 (by linarith)
  --> h' : Hardy H ↑u
  clear M
  set g' := g - g / (N + 2) with eg
  have gap : ∀ f, ⟪u, f⟫ = 0 → ε * ⟪f, f⟫ ≤ hmf z g' u f f := fun f hf => by
    --> fb : Bessel f✝
    --> up : ∀ (u : TF), ⟪u, u⟫ = 1 → EH z g u ≤ Es → ∑ a, mode (s a) (((hmf z g u) (f✝ a)) (f✝ a) + ε * ⟪f✝ a, f✝ a⟫) (((Kx g u) (f✝ a - ⟪u, f✝ a⟫ • u)) (f✝ a - ⟪u, f✝ a⟫ • u)) ≤ hi
    --> sV : insert w (Set.range f✝) ⊆ ↑V;  fV : ∀ (a : ι), f✝ a ∈ V;  f : TF;  hf : ⟪u, f⟫ = 0
    --> ⊢ ε * ⟪f, f⟫ ≤ ((hmf z g' u) f) f
    linarith only [(abs_le.1 (near f)).1, B.gap u u1 good f hf, mul_nonneg hε.le (real_inner_self_nonneg (x := f))]
  have qb := fb.map (LinearMap.id - (innerₗ TF u).smulRight u) fun x => by
    --> x : TF  ⊢ ‖(LinearMap.id - ((innerₗ TF) u).smulRight u) x‖ ^ 2 ≤ ‖x‖ ^ 2
    show ‖x - ⟪u, x⟫ • u‖ ^ 2 ≤ _
    --> ⊢ ‖x - ⟪u, x⟫ • u‖ ^ 2 ≤ ‖x‖ ^ 2
    simp only [← real_inner_self_eq_norm_sq, inner_sub_left, inner_sub_right, real_inner_smul_left, real_inner_smul_right, u1, real_inner_comm u x]
    --> ⊢ ⟪x, x⟫ - ⟪u, x⟫ * ⟪u, x⟫ - (⟪u, x⟫ * ⟪u, x⟫ - ⟪u, x⟫ * (⟪u, x⟫ * 1)) ≤ ⟪x, x⟫
    linarith only [sq_nonneg ⟪u, x⟫]
  --> qb : Bessel fun a => (LinearMap.id - ((innerₗ TF) u).smulRight u) (f a)
  simp only [LinearMap.sub_apply, LinearMap.id_apply, LinearMap.smulRight_apply, innerₗ_apply_apply] at qb
  --> qb : Bessel fun a => f a - ⟪u, f a⟫ • u
  obtain ⟨m, v, σ, md, vo, vu, hσ, vV, le⟩ := squeeze_modes (fun a => f a - ⟪u, f a⟫ • u) u
    (fun a => by rw [inner_sub_right, real_inner_smul_right, u1]; ring) (fun a b => if a = b then s a ^ 2 / (1 - 2 * s a) else 0)
    (fun a b => if a = b then s a else 0) (fun a b => by by_cases c : a = b <;> simp [c, eq_comm (a := b)]) (hmf z g' u) (Kx g u) (hmf_symm _ _ _)
    (fun x hx => (mul_nonneg hε.le real_inner_self_nonneg).trans (gap x hx)) fun x y => by
      --> x y : TF
      --> ⊢ 0 ≤ ∑ a, ∑ b, (if a = b then s a ^ 2 / (1 - 2 * s a) else 0) * ⟪f a - ⟪u, f a⟫ • u, x⟫ * ⟪f b - ⟪u, f b⟫ • u, x⟫ - 2 * ∑ a, ∑ b, (if a = b then s a else 0) * ⟪f a - ⟪u, f a⟫ • u, x⟫ * ⟪f b - ⟪u, f b⟫ • u, y⟫ - 2 * ∑ a, ∑ b, (if a = b then s a else 0) * ⟪f a - ⟪u, f a⟫ • u, y⟫ * ⟪f b - ⟪u, f b⟫ • u, y⟫ + ‖y‖ ^ 2
      refine le_trans ?_ (add_le_add_right (qb.dual y) _)
      --> ⊢ 0 ≤ … + ∑ a, ⟪f a - ⟪u, f a⟫ • u, y⟫ ^ 2
      simp only [ite_mul, zero_mul, sum_ite_eq, mem_univ, if_true]
      --> ⊢ 0 ≤ ∑ x_1, s x_1 ^ 2 / (1 - 2 * s x_1) * ⟪f x_1 - ⟪u, f x_1⟫ • u, x⟫ * ⟪f x_1 - ⟪u, f x_1⟫ • u, x⟫ - 2 * ∑ x_1, s x_1 * ⟪f x_1 - ⟪u, f x_1⟫ • u, x⟫ * ⟪f x_1 - ⟪u, f x_1⟫ • u, y⟫ - 2 * ∑ x, s x * ⟪f x - ⟪u, f x⟫ • u, y⟫ * ⟪f x - ⟪u, f x⟫ • u, y⟫ + ∑ a, ⟪f a - ⟪u, f a⟫ • u, y⟫ ^ 2
      simp only [mul_sum, ← sum_sub_distrib, ← sum_add_distrib]
      --> ⊢ 0 ≤ ∑ x_1, (… - 2 * (s x_1 * ⟪f x_1 - ⟪u, f x_1⟫ • u, x⟫ * ⟪f x_1 - ⟪u, f x_1⟫ • u, y⟫) - 2 * (s x_1 * ⟪f x_1 - ⟪u, f x_1⟫ • u, y⟫ * ⟪f x_1 - ⟪u, f x_1⟫ • u, y⟫) + ⟪f x_1 - ⟪u, f x_1⟫ • u, y⟫ ^ 2)
      refine sum_nonneg fun a _ => ?_
      --> a : ι;  x✝ : a ∈ univ
      --> ⊢ 0 ≤ s a ^ 2 / (1 - 2 * s a) * ⟪f a - ⟪u, f a⟫ • u, x⟫ * ⟪f a - ⟪u, f a⟫ • u, x⟫ - 2 * (s a * ⟪f a - ⟪u, f a⟫ • u, x⟫ * ⟪f a - ⟪u, f a⟫ • u, y⟫) - 2 * (s a * ⟪f a - ⟪u, f a⟫ • u, y⟫ * ⟪f a - ⟪u, f a⟫ • u, y⟫) + ⟪f a - ⟪u, f a⟫ • u, y⟫ ^ 2
      generalize ⟪f a - _, x⟫ = p; generalize ⟪f a - _, y⟫ = q
      --> p q : ℝ  ⊢ 0 ≤ s a ^ 2 / (1 - 2 * s a) * p * p - 2 * (s a * p * q) - 2 * (s a * q * q) + q ^ 2
      have X : 0 < 1 - 2 * s a := by linarith only [hs a]
      refine (show 0 ≤ (s a * p - (1 - 2 * s a) * q) ^ 2 / (1 - 2 * s a) by positivity).trans (le_of_eq ?_)
      --> ⊢ (s a * p - (1 - 2 * s a) * q) ^ 2 / (1 - 2 * s a) = …
      generalize e : 1 - 2 * s a = x at X
      --> x : ℝ;  e : 1 - 2 * s a = x;  X : 0 < x
      --> ⊢ (s a * p - x * q) ^ 2 / x = s a ^ 2 / x * p * p - 2 * (s a * p * q) - 2 * (s a * q * q) + q ^ 2
      field_simp; rw [← e]; /-> ⊢ (s a * p - (1 - 2 * s a) * q) ^ 2 = s a * (p * (s a * p - (1 - 2 * s a) * q * 2) - (1 - 2 * s a) * q ^ 2 * 2) + (1 - 2 * s a) * q ^ 2 -/ ring
  --> m : ℕ;  v : Fin m → TF;  σ : Fin m → ℝ;  md : m ≤ Fintype.card ι;  vo : Orthonormal ℝ v
  --> vu : ∀ (i : Fin m), ⟪u, v i⟫ = 0;  hσ : ∀ (i : Fin m), σ i < 1 / 2
  --> vV : ∀ (i : Fin m), v i ∈ Submodule.span ℝ (Set.range fun a => f a - ⟪u, f a⟫ • u)
  --> le : ∑ i, mode (σ i) (((hmf z g' u) (v i)) (v i)) (((Kx g u) (v i)) (v i)) ≤ (∑ a, ∑ b, ((hmf z g' u) (f a - ⟪u, f a⟫ • u)) (f b - ⟪u, f b⟫ • u) * if a = b then s a ^ 2 / (1 - 2 * s a) else 0) - ∑ a, ∑ b, ((Kx g u) (f a - ⟪u, f a⟫ • u)) (f b - ⟪u, f b⟫ • u) * if a = b then s a else 0
  replace le := le.trans (le_trans (by
    --> ⊢ ((∑ a, ∑ b, ((hmf z g' u) (f a - ⟪u, f a⟫ • u)) (f b - ⟪u, f b⟫ • u) * if a = b then s a ^ 2 / (1 - 2 * s a) else 0) - ∑ a, ∑ b, ((Kx g u) (f a - ⟪u, f a⟫ • u)) (f b - ⟪u, f b⟫ • u) * if a = b then s a else 0) ≤ ∑ a, mode (s a) (((hmf z g u) (f a)) (f a) + ε * ⟪f a, f a⟫) (((Kx g u) (f a - ⟪u, f a⟫ • u)) (f a - ⟪u, f a⟫ • u))
    simp only [mul_ite, mul_zero, sum_ite_eq, mem_univ, if_true]
    --> ⊢ ∑ x, ((hmf z g' u) (f x - ⟪u, f x⟫ • u)) (f x - ⟪u, f x⟫ • u) * (s x ^ 2 / (1 - 2 * s x)) - ∑ x, ((Kx g u) (f x - ⟪u, f x⟫ • u)) (f x - ⟪u, f x⟫ • u) * s x ≤ …
    rw [← sum_sub_distrib]
    --> ⊢ ∑ x, (((hmf z g' u) (f x - ⟪u, f x⟫ • u)) (f x - ⟪u, f x⟫ • u) * (s x ^ 2 / (1 - 2 * s x)) - ((Kx g u) (f x - ⟪u, f x⟫ • u)) (f x - ⟪u, f x⟫ • u) * s x) ≤ ∑ a, mode (s a) (((hmf z g u) (f a)) (f a) + ε * ⟪f a, f a⟫) (((Kx g u) (f a - ⟪u, f a⟫ • u)) (f a - ⟪u, f a⟫ • u))
    refine sum_le_sum fun a _ => le_trans (le_of_eq ?_) (mode_mono _ (hs a) (h := hmf z g' u (f a) (f a)) ?_)
    --> a : ι;  x✝ : a ∈ univ
    --> ⊢ ((hmf z g' u) (f a - ⟪u, f a⟫ • u)) (f a - ⟪u, f a⟫ • u) * (s a ^ 2 / (1 - 2 * s a)) - ((Kx g u) (f a - ⟪u, f a⟫ • u)) (f a - ⟪u, f a⟫ • u) * s a = mode (s a) (((hmf z g' u) (f a)) (f a)) …
    · generalize Kx g u _ _ = k
      --> k : ℝ  ⊢ … - k * s a = mode (s a) (((hmf z g' u) (f a)) (f a)) k
      simp [mode, hmf_symm z g' u u (f a), EL _ (fV a), EL _ uV, mul_comm]
    --> a : ι;  x✝ : a ∈ univ  ⊢ ((hmf z g' u) (f a)) (f a) ≤ ((hmf z g u) (f a)) (f a) + ε * ⟪f a, f a⟫
    · linarith only [(abs_le.1 (near (f a))).2, mul_nonneg hε.le (real_inner_self_nonneg (x := f a))]) (up u u1 good))
  --> le : ∑ i, mode (σ i) (((hmf z g' u) (v i)) (v i)) (((Kx g u) (v i)) (v i)) ≤ hi
  let E := fun a => mode (σ a) (hmf z g' u (v a) (v a)) (Kx g u (v a) (v a))
  have v1 : ∀ a, ⟪v a, v a⟫ = 1 := fun a => (orthonormal_iff_ite.1 vo a a).trans (if_pos rfl)
  have k0 : ∀ a, 0 ≤ Kx g u (v a) (v a) := fun a => mul_nonneg hg.le (D4_nonneg _ _)
  choose b1 b2 τ b3 b4 using fun a : {a // E a ≤ -η} => mode_bounds hε hη hK (hσ a) (by simpa only [v1, mul_one] using gap _ (vu a)) (k0 a)
    (eK ▸ mul_le_mul_of_nonneg_left (h.K_le (v1 a)) hg.le) a.2
  --> b1 : ∀ (a : { a // E a ≤ -η }), ((hmf z g' u) (v ↑a)) (v ↑a) ≤ K / (η / K) ^ 2
  --> b2 : ∀ (a : { a // E a ≤ -η }), -K ≤ mode (σ ↑a) (((hmf z g' u) (v ↑a)) (v ↑a)) (((Kx g u) (v ↑a)) (v ↑a))
  --> τ : { a // E a ≤ -η } → ℝ;  b3 : ∀ (a : { a // E a ≤ -η }), τ a ^ 2 ≤ K / (K + ε)
  --> b4 : ∀ (a : { a // E a ≤ -η }), mode (σ ↑a) (((hmf z g' u) (v ↑a)) (v ↑a)) (((Kx g u) (v ↑a)) (v ↑a)) * (1 - τ a ^ 2) = ((hmf z g' u) (v ↑a)) (v ↑a) * τ a ^ 2 + ((Kx g u) (v ↑a)) (v ↑a) * (τ a + τ a ^ 2)
  rw [eA] at b1
  --> b1 : ∀ (a : { a // E a ≤ -η }), ((hmf z g' u) (v ↑a)) (v ↑a) ≤ A
  have he := adj_on (e := fun a : {a // E a ≤ -η} => v a) u1 (vo.comp _ Subtype.val_injective) fun a => vu a
  --> he : Orthonormal ℝ (adj u fun a => v ↑a)
  have cd : ∀ (p : Fin m → Prop) [DecidablePred p], Fintype.card {a // p a} ≤ Fintype.card ι := fun p _ => (Fintype.card_subtype_le _).trans (by simpa)
  obtain ⟨Ψ, n1, n2⟩ := F ev _ _ _ (fun a b : {a // E a ≤ -η} => hmf z g' u (v a) (v b)) τ (fun a => E a) (cd _) (pairForm he h' hg C1) (fun X => by
    --> X : M2 { a // E a ≤ -η }  ⊢ ((g • form4 (Wt u (adj u fun a => v ↑a))) X) X ≤ C * sq2 X
    simp only [LinearMap.smul_apply, smul_eq_mul]
    --> ⊢ g * ((form4 (Wt u (adj u fun a => v ↑a))) X) X ≤ C * sq2 X
    refine (mul_le_mul_of_nonneg_left (Wt_above he h' (fun a => ?_) X) hg.le).trans ?_
    --> a : Option { a // E a ≤ -η }  ⊢ Hardy H ↑(adj u (fun a => v ↑a) a)
    · rcases a with _ | a
      --> ⊢ Hardy H ↑(adj u (fun a => v ↑a) none)
      · exact h'
      --> a : { a // E a ≤ -η }  ⊢ Hardy H ↑(adj u (fun a => v ↑a) (some a))
      refine (v a).hardy hz hH (v1 a) ?_
      --> ⊢ 8 * ((hone z) (v ↑a)) (v ↑a) + (4 * z) ^ 2 ≤ H ^ 2
      have t1 := b1 a
      --> t1 : ((hmf z g' u) (v ↑a)) (v ↑a) ≤ A
      have t2 := mul_le_mul g1 (h.D4_le u).2 (D4_nonneg u u) hg.le
      --> t2 : g' * D4 u u u u ≤ g * (4 * z * ⟪u, u⟫)
      rw [hmf_apply, v1] at t1; rw [u1] at t2
      --> t1 : ((hone z) (v ↑a)) (v ↑a) + g' * D4 (v ↑a) (v ↑a) u u - (((hone z) u) u + g' * D4 u u u u) * 1 ≤ A
      --> t2 : g' * D4 u u u u ≤ g * (4 * z * 1)
      linarith only [t1, t2, eK, eH, h0, mul_nonneg g0 (h.D4_le (v a)).1]
    --> ⊢ g * ((1 + 3 * H ^ 2) * ↑(Fintype.card (Option { a // E a ≤ -η })) ^ 4 * sq2 X) ≤ C * sq2 X
    · rw [← mul_assoc]; refine mul_le_mul_of_nonneg_right (le_trans ?_ C4) (sq2_nonneg X)
      --> ⊢ g * ((1 + 3 * H ^ 2) * …) ≤ g * ((1 + 3 * H ^ 2) * (↑(Fintype.card ι) + 1) ^ 4)
      gcongr; rw [Fintype.card_option]; /-> ⊢ ↑(Fintype.card { a // E a ≤ -η } + 1) ≤ ↑(Fintype.card ι) + 1 -/ exact_mod_cast Nat.succ_le_succ (cd _))
    fun a => ⟨b3 a, (b1 a).trans C2, k0 a, (neg_le_neg C3).trans (b2 a), b4 a⟩
  --> Ψ : Fk (Option { a // E a ≤ -η });  n1 : (av (N + 2) fun n => Ψ n * Ψ n) = 1
  --> n2 : Hm (fun a b => ((hmf z g' u) (v ↑a)) (v ↑b)) (g • form4 (Wt u (adj u fun a => v ↑a))) N Ψ Ψ ≤ ∑ a, E ↑a + η
  have drop : ∑ a : {a // E a ≤ -η}, E a ≤ hi + Fintype.card ι * η := by
    have t1 := Fintype.sum_subtype_add_sum_subtype (fun a => E a ≤ -η) E
    --> t1 : ∑ i, E ↑i + ∑ i, E ↑i = ∑ i, E i
    have t2 := card_nsmul_le_sum univ (fun a : {a // ¬E a ≤ -η} => E a) (-η) fun a _ => (not_le.1 a.2).le
    --> t2 : #univ • -η ≤ ∑ a, E ↑a
    have t3 := mul_le_mul_of_nonneg_right (Nat.cast_le.2 (cd fun a => ¬E a ≤ -η)) hη.le
    --> t3 : ↑(Fintype.card { a // ¬E a ≤ -η }) * η ≤ ↑(Fintype.card ι) * η
    rw [card_univ, nsmul_eq_mul] at t2
    --> t2 : ↑(Fintype.card { a // ¬E a ≤ -η }) * -η ≤ ∑ a, E ↑a
    linarith only [t1, t2, t3, show ∑ a, E a ≤ hi from le]
  have en := energy_Hm (z := z) (g := g) (N := N) he (fun a => EL _ (Submodule.span_le.2 (by
    --> a : { a // E a ≤ -η }  ⊢ (Set.range fun a => f a - ⟪u, f a⟫ • u) ⊆ ↑V
    rintro _ ⟨a, rfl⟩; exact V.sub_mem (fV a) (V.smul_mem _ uV)) (vV a))) Ψ
  --> en : En z (g / (↑N + 2)) (wf (adj u fun a => v ↑a) (N + 2) Ψ) = ↑(N + 2).factorial * (Hm (fun a b => ((hmf z (g - g / (↑N + 2)) u) (v ↑a)) (v ↑b)) (g • form4 (Wt u (adj u fun a => v ↑a))) N Ψ Ψ + (↑N + 2) * EH z (g - g / (↑N + 2)) u * av (N + 2) fun n => Ψ n * Ψ n)
  have nm := (wf_ip he (N + 2) Ψ Ψ).2
  --> nm : ∫ (x : Fin (N + 2) → Space), (fun x => wf (adj u fun a => v ↑a) (N + 2) Ψ x * wf (adj u fun a => v ↑a) (N + 2) Ψ x) x = ↑(N + 2).factorial * av (N + 2) fun n => Ψ n * Ψ n
  have ts := wf_tst (adj u fun a : {a // E a ≤ -η} => v a) (N + 2) Ψ
  --> ts : wf (adj u fun a => v ↑a) (N + 2) Ψ ∈ tst (Fin (N + 2) → Space)
  have pm := wf_perm (N := N + 2) (adj u fun a : {a // E a ≤ -η} => v a) Ψ
  --> pm : ∀ (π : Equiv.Perm (Fin (N + 2))) (x : Fin (N + 2) → Space), wf (adj u fun a => v ↑a) (N + 2) Ψ (x ∘ ⇑π) = wf (adj u fun a => v ↑a) (N + 2) Ψ x
  rw [n1] at en nm
  --> en : … = ↑(N + 2).factorial * (… + … * 1);  nm : … = ↑(N + 2).factorial * 1
  generalize wf _ (N + 2) Ψ = ψ at en nm ts pm
  --> ψ : (Fin (N + 2) → Space) → ℝ;  en : En z (g / (↑N + 2)) ψ = …
  --> nm : ∫ (x : Fin (N + 2) → Space), (fun x => ψ x * ψ x) x = ↑(N + 2).factorial * 1
  --> ts : ψ ∈ tst (Fin (N + 2) → Space)
  --> pm : ∀ (π : Equiv.Perm (Fin (N + 2))) (x : Fin (N + 2) → Space), ψ (x ∘ ⇑π) = ψ x
  obtain ⟨c, hc⟩ : ∃ c : ℝ, c ^ 2 * (N + 2).factorial = 1 := ⟨√((N + 2).factorial : ℝ)⁻¹, by rw [Real.sq_sqrt (by positivity)]; /-> ⊢ (↑(N + 2).factorial)⁻¹ * ↑(N + 2).factorial = 1 -/ field_simp⟩
  refine ⟨c • ψ, ⟨((tst _).smul_mem c ts).1, ((tst _).smul_mem c ts).2, fun i j x => congrArg (c * ·) (pm _ x), ?_⟩, fun φ φ1 φ2 => ?_⟩
  --> ⊢ ∫ (x : Fin (N + 2) → Space), (c • ψ) x ^ 2 = 1
  · simp only [Pi.smul_apply, smul_eq_mul, mul_pow, integral_const_mul, sq (ψ _), nm, mul_one, hc]
  --> φ : (Fin (N + 2) → Space) → ℝ;  φ1 : IsState (N + 2) φ;  φ2 : IsCondensate φ
  --> ⊢ En z (g / (↑N + 2)) (c • ψ) < En z (g / (↑N + 2)) φ + b
  obtain ⟨k, k1, rfl⟩ := of_condensate φ1 φ2
  --> k : TF;  k1 : ⟪k, k⟫ = 1;  φ1 : IsState (N + 2) fun x => ∏ i, ↑k (x i)
  --> φ2 : IsCondensate fun x => ∏ i, ↑k (x i)
  --> ⊢ En z (g / (↑N + 2)) (c • ψ) < (En z (g / (↑N + 2)) fun x => ∏ i, ↑k (x i)) + b
  have sc : En z (g / (N + 2)) (c • ψ) = c ^ 2 * En z (g / (N + 2)) ψ := by
    rw [En, En, ← integral_const_mul]; congr 1; ext x
    --> x : Fin (N + 2) → Space
    --> ⊢ 2 * kinetic (c • ψ) x + vtot z (g / (↑N + 2)) x * (c • ψ) x ^ 2 = c ^ 2 * (2 * kinetic ψ x + vtot z (g / (↑N + 2)) x * ψ x ^ 2)
    simp only [kinetic, fderiv_const_smul (ts.1.differentiable (by simp) x), ContinuousLinearMap.smul_apply, Pi.smul_apply, smul_eq_mul, mul_pow, mul_div_assoc, ← mul_sum]
    --> ⊢ 2 * (c ^ 2 * ∑ i, ∑ i_1, (fderiv ℝ ψ x) (Pi.single i (EuclideanSpace.single i_1 1)) ^ 2 / 2) + vtot z (g / (↑N + 2)) x * (c ^ 2 * ψ x ^ 2) = c ^ 2 * (2 * ∑ i, ∑ k, (fderiv ℝ ψ x) (Pi.single i (EuclideanSpace.single k 1)) ^ 2 / 2 + vtot z (g / (↑N + 2)) x * ψ x ^ 2)
    ring
  rw [sc, en, ← mul_assoc, hc, (condensate_of k k1 N z _).2.2.trans (show _ = (N + 2) * EH z g' k by rw [EH, D4_eq, eg]; field_simp; /-> ⊢ (2 * (↑N + 2) * ((hone z) k) k + g * (↑N + 1) * Dc (fun x => ↑k x ^ 2) fun x => ↑k x ^ 2) = 2 * (↑N + 2) * ((hone z) k) k + (g * Dc (fun x => ↑k x ^ 2) fun x => ↑k x ^ 2) * (↑N + 2 - 1) -/ ring)]
  --> ⊢ 1 * (Hm (fun a b => ((hmf z (g - g / (↑N + 2)) u) (v ↑a)) (v ↑b)) (g • form4 (Wt u (adj u fun a => v ↑a))) N Ψ Ψ + (↑N + 2) * EH z (g - g / (↑N + 2)) u * 1) < (↑N + 2) * EH z g' k + b
  have := (mn w (sV (.inl rfl)) w1).trans_lt (w2 k k1)
  --> this : EH z g' u < EH z g' k + η / (↑N + 2)
  rw [← sub_lt_iff_lt_add', lt_div_iff₀ (by positivity)] at this
  --> this : (EH z g' u - EH z g' k) * (↑N + 2) < η
  linarith only [this, n2, drop, eη]

theorem Bog.claims (B : Bog z g Es ε lo hi) (hz : 0 < z) (hg : 0 < g) (hε : 0 < ε) (hf : g = filling * z) {a b : ℝ}
    (ha : a < 2 / z ^ 2 * lo) (hb : 2 / z ^ 2 * hi < b) : Claim a ∧ ¬Claim b := by
  have f0 : 0 < filling := pos_of_mul_pos_left (hf ▸ hg) hz.le
  have go : ∀ {N : ℕ} {ψ}, 0 < N → IsState N ψ → ∃ φ, IsState N φ ∧ (IsCondensate ψ → IsCondensate φ) ∧
      energy [(N / filling, !₂[0, 0, 0])] φ = 2 / z ^ 2 * En z (g / N) ψ * (N / filling) ^ 2 := fun {N ψ} hN h => by
    --> N : ℕ;  ψ : (Fin N → Space) → ℝ;  hN : 0 < N;  h : IsState N ψ
    --> ⊢ ∃ φ, IsState N φ ∧ (IsCondensate ψ → IsCondensate φ) ∧ energy [(↑N / filling, !₂[0, 0, 0])] φ = 2 / z ^ 2 * En z (g / ↑N) ψ * (↑N / filling) ^ 2
    obtain ⟨φ, h1, h2, h3⟩ := rescale (s := 2 * (N / filling) / z) (by positivity) z (g / N) h
    --> φ : (Fin N → Space) → ℝ;  h1 : IsState N φ;  h2 : IsCondensate ψ → IsCondensate φ
    --> h3 : En (2 * (↑N / filling) / z * z) (2 * (↑N / filling) / z * (g / ↑N)) φ = (2 * (↑N / filling) / z) ^ 2 * En z (g / ↑N) ψ
    rw [div_mul_cancel₀ _ hz.ne', show 2 * (N / filling) / z * (g / N) = 2 by rw [hf]; field_simp, ← energy_eq] at h3
    --> h3 : 2 * energy [(↑N / filling, !₂[0, 0, 0])] φ = (2 * (↑N / filling) / z) ^ 2 * En z (g / ↑N) ψ
    exact ⟨φ, h1, h2, by linear_combination h3 / 2⟩
  have back : ∀ {N : ℕ} {ψ}, 0 < N → IsState N ψ → ∃ φ, IsState N φ ∧ (IsCondensate ψ → IsCondensate φ) ∧
      energy [(N / filling, !₂[0, 0, 0])] ψ = 2 / z ^ 2 * En z (g / N) φ * (N / filling) ^ 2 := fun {N ψ} hN h => by
    --> N : ℕ;  ψ : (Fin N → Space) → ℝ;  hN : 0 < N;  h : IsState N ψ
    --> ⊢ ∃ φ, IsState N φ ∧ (IsCondensate ψ → IsCondensate φ) ∧ energy [(↑N / filling, !₂[0, 0, 0])] ψ = 2 / z ^ 2 * En z (g / ↑N) φ * (↑N / filling) ^ 2
    obtain ⟨φ, h1, h2, h3⟩ := rescale (s := g / N / 2) (by positivity) (2 * (N / filling)) 2 h
    --> φ : (Fin N → Space) → ℝ;  h1 : IsState N φ;  h2 : IsCondensate ψ → IsCondensate φ
    --> h3 : En (g / ↑N / 2 * (2 * (↑N / filling))) (g / ↑N / 2 * 2) φ = (g / ↑N / 2) ^ 2 * En (2 * (↑N / filling)) 2 ψ
    rw [div_mul_cancel₀ _ two_ne_zero, show g / N / 2 * (2 * (N / filling)) = z by rw [hf]; field_simp, ← energy_eq] at h3
    --> h3 : En z (g / ↑N) φ = (g / ↑N / 2) ^ 2 * (2 * energy [(↑N / filling, !₂[0, 0, 0])] ψ)
    exact ⟨φ, h1, h2, by rw [h3, hf]; /-> ⊢ … = 2 / z ^ 2 * ((filling * z / ↑N / 2) ^ 2 * (2 * energy [(↑N / filling, !₂[0, 0, 0])] ψ)) * (↑N / filling) ^ 2 -/ field_simp⟩
  have c0 : 0 < 2 / z ^ 2 := by positivity
  generalize 2 / z ^ 2 = c at *
  --> c : ℝ;  ha : a < c * lo;  hb : c * hi < b
  --> go : ∀ {N : ℕ} {ψ : (Fin N → Space) → ℝ}, 0 < N → IsState N ψ → ∃ φ, IsState N φ ∧ (IsCondensate ψ → IsCondensate φ) ∧ … = c * En z (g / ↑N) ψ * (↑N / filling) ^ 2
  --> back : ∀ {N : ℕ} {ψ : (Fin N → Space) → ℝ}, 0 < N → IsState N ψ → ∃ φ, IsState N φ ∧ (IsCondensate ψ → IsCondensate φ) ∧ … = c * En z (g / ↑N) φ * (↑N / filling) ^ 2
  --> c0 : 0 < c
  obtain ⟨a, rfl⟩ := c0.ne'.isUnit.dvd (a := a)
  --> ha : c * a < c * lo  ⊢ Claim (c * a) ∧ ¬Claim b
  obtain ⟨b, rfl⟩ := c0.ne'.isUnit.dvd (a := b)
  --> hb : c * hi < c * b  ⊢ Claim (c * a) ∧ ¬Claim (c * b)
  constructor
  --> ⊢ Claim (c * a)
  · filter_upwards [B.lower hz hg hε (lt_of_mul_lt_mul_left ha c0.le), eventually_gt_atTop 0] with N h hN
    --> N : ℕ
    --> h : ∀ (ψ : (Fin N → Space) → ℝ), IsState N ψ → ∃ φ, IsState N φ ∧ IsCondensate φ ∧ En z (g / ↑N) φ + a ≤ En z (g / ↑N) ψ
    --> hN : 0 < N
    --> ⊢ have Z := ↑N / filling; ∀ (ψ : (Fin N → Space) → ℝ), IsState N ψ → ∃ φ, IsState N φ ∧ IsCondensate φ ∧ energy [(Z, !₂[0, 0, 0])] φ + c * a * Z ^ 2 ≤ energy [(Z, !₂[0, 0, 0])] ψ
    dsimp only; intro ψ hψ
    --> ψ : (Fin N → Space) → ℝ;  hψ : IsState N ψ
    --> ⊢ ∃ φ, IsState N φ ∧ IsCondensate φ ∧ energy [(↑N / filling, !₂[0, 0, 0])] φ + c * a * (↑N / filling) ^ 2 ≤ energy [(↑N / filling, !₂[0, 0, 0])] ψ
    obtain ⟨ψ', p1, -, p2⟩ := back hN hψ
    --> ψ' : (Fin N → Space) → ℝ;  p1 : IsState N ψ'
    --> p2 : energy [(↑N / filling, !₂[0, 0, 0])] ψ = c * En z (g / ↑N) ψ' * (↑N / filling) ^ 2
    obtain ⟨φ', q1, q2, q3⟩ := h ψ' p1
    --> φ' : (Fin N → Space) → ℝ;  q1 : IsState N φ';  q2 : IsCondensate φ'
    --> q3 : En z (g / ↑N) φ' + a ≤ En z (g / ↑N) ψ'
    obtain ⟨φ, r1, r2, r3⟩ := go hN q1
    --> φ : (Fin N → Space) → ℝ;  r1 : IsState N φ;  r2 : IsCondensate φ' → IsCondensate φ
    --> r3 : energy [(↑N / filling, !₂[0, 0, 0])] φ = c * En z (g / ↑N) φ' * (↑N / filling) ^ 2
    exact ⟨φ, r1, r2 q2, by rw [r3, p2]; /-> ⊢ c * En z (g / ↑N) φ' * (↑N / filling) ^ 2 + c * a * (↑N / filling) ^ 2 ≤ c * En z (g / ↑N) ψ' * (↑N / filling) ^ 2 -/ linear_combination c * (N / filling) ^ 2 * q3⟩
  --> ⊢ ¬Claim (c * b)
  intro cl
  --> cl : Claim (c * b)  ⊢ False
  obtain ⟨N, ⟨ψ', p1, p2⟩, h, hN⟩ := ((B.upper hz hg hε (lt_of_mul_lt_mul_left hb c0.le)).and_eventually (cl.and (eventually_gt_atTop 0))).exists
  --> N : ℕ;  ψ' : (Fin N → Space) → ℝ;  p1 : IsState N ψ'
  --> p2 : ∀ (φ : (Fin N → Space) → ℝ), IsState N φ → IsCondensate φ → En z (g / ↑N) ψ' < En z (g / ↑N) φ + b
  --> h : have Z := ↑N / filling; ∀ (ψ : (Fin N → Space) → ℝ), IsState N ψ → ∃ φ, IsState N φ ∧ IsCondensate φ ∧ energy [(Z, !₂[0, 0, 0])] φ + c * b * Z ^ 2 ≤ energy [(Z, !₂[0, 0, 0])] ψ
  --> hN : 0 < N
  obtain ⟨ψ, q1, -, q2⟩ := go hN p1
  --> ψ : (Fin N → Space) → ℝ;  q1 : IsState N ψ
  --> q2 : energy [(↑N / filling, !₂[0, 0, 0])] ψ = c * En z (g / ↑N) ψ' * (↑N / filling) ^ 2
  obtain ⟨φ, r1, r2, r3⟩ := h ψ q1
  --> φ : (Fin N → Space) → ℝ;  r1 : IsState N φ;  r2 : IsCondensate φ
  --> r3 : energy [(↑N / filling, !₂[0, 0, 0])] φ + c * b * (↑N / filling) ^ 2 ≤ energy [(↑N / filling, !₂[0, 0, 0])] ψ
  obtain ⟨φ', s1, s2, s3⟩ := back hN r1
  --> φ' : (Fin N → Space) → ℝ;  s1 : IsState N φ';  s2 : IsCondensate φ → IsCondensate φ'
  --> s3 : energy [(↑N / filling, !₂[0, 0, 0])] φ = c * En z (g / ↑N) φ' * (↑N / filling) ^ 2
  rw [q2, s3] at r3
  --> r3 : c * En z (g / ↑N) φ' * (↑N / filling) ^ 2 + c * b * (↑N / filling) ^ 2 ≤ c * En z (g / ↑N) ψ' * (↑N / filling) ^ 2
  linarith [mul_lt_mul_of_pos_left (p2 φ' s1 (s2 r2)) (show 0 < c * (N / filling) ^ 2 by positivity)]

end

/-! # Sphere -/
section
open MeasureTheory Finset Filter Topology MvPolynomial
open scoped RealInnerProductSpace

/-! Spherical harmonics: integration by parts on the sphere, completeness, and the multipole expansion. -/

lemma sphI {F : S2 → ℝ} (h : Continuous F) : HasInt sph F (∫ ω, F ω ∂sph) :=
  (h.integrable_of_hasCompactSupport (.of_compactSpace _)).hasInt
lemma S2_norm (ω : S2) : ‖(ω : Space)‖ = 1 := by simp
lemma S2_smul (ω : S2) {r : ℝ} (h : 0 < r) : ‖r • (ω : Space)‖ = r := by simp [norm_smul, h.le]
lemma inner_axis (x : Space) (k) : ⟪x, axis k⟫ = x k := by simp [EuclideanSpace.inner_single_right]
noncomputable def area : ℝ := sph.real Set.univ
lemma area_pos : 0 < area := by
  rw [area, Measure.toSphere_real_apply_univ]
  exact mul_pos (by simp) (ENNReal.toReal_pos (Metric.measure_ball_pos _ _ one_pos).ne' measure_ball_lt_top.ne)

lemma total_deriv {f : Space → ℝ} (h : ContDiff ℝ 1 f) (c : HasCompactSupport f) (v) : HasInt volume (fun x => fderiv ℝ f x v) 0 := by
  have i : Integrable fun x => fderiv ℝ f x v :=
    ((h.continuous_fderiv one_ne_zero).clm_apply continuous_const).integrable_of_hasCompactSupport (c.fderiv_apply ℝ v)
  refine ⟨i, ?_⟩
  --> ⊢ ∫ (x : Space), (fun x => (fderiv ℝ f x) v) x = 0
  simpa using integral_mul_fderiv_eq_neg_fderiv_mul_of_integrable (μ := volume) (f := fun _ => (1 : ℝ)) (g := f) (v := v) (by simp) (by simpa)
    (by simpa using h.continuous.integrable_of_hasCompactSupport c) (by simp) fun _ _ => h.differentiable one_ne_zero _

lemma sph_rot {f : Space → ℝ} (h : ContDiff ℝ 1 f) (a b : Space) :
    HasInt sph (fun ω : S2 => ⟪(ω : Space), a⟫ * fderiv ℝ f ω b - ⟪(ω : Space), b⟫ * fderiv ℝ f ω a) 0 := by
  have cd := h.continuous_fderiv one_ne_zero
  --> cd : Continuous (fderiv ℝ f)
  let L : Space → ℝ := fun x => ⟪x, a⟫ * fderiv ℝ f x b - ⟪x, b⟫ * fderiv ℝ f x a
  let m : ℝ → ℝ := fun r => ∫ ω : S2, L (r • (ω : Space)) ∂sph
  have cm : Continuous m := by
    simpa using continuous_parametric_integral_of_continuous (μ := sph) (f := fun (r : ℝ) (ω : S2) => L (r • (ω : Space))) (by fun_prop) isCompact_univ
  suffices m 1 = 0 from (sphI (by fun_prop)).congr (fun _ => rfl) (by simpa [m] using this)
  --> ⊢ m 1 = 0
  by_contra m1
  --> m1 : ¬m 1 = 0  ⊢ False
  obtain ⟨δ, hδ, near⟩ := Metric.eventually_nhds_iff.1 (((cm.tendsto 1).const_mul (m 1)).eventually_const_lt (mul_self_pos.2 m1))
  --> δ : ℝ;  hδ : δ > 0;  near : ∀ ⦃y : ℝ⦄, dist y 1 < δ → 0 < m 1 * m y
  obtain ⟨η, e1, e2, e3, e4, e5⟩ := exists_bump ℝ hδ
  --> η : ℝ → ℝ;  e1 : ContDiff ℝ (↑⊤) η;  e2 : HasCompactSupport η;  e3 : ∀ (x : ℝ), 0 ≤ η x
  --> e4 : ∀ (x : ℝ), ‖x‖ < δ → η x ≠ 0;  e5 : ∀ (x : ℝ), δ ≤ ‖x‖ → η x = 0
  replace e1 : ContDiff ℝ 1 η := e1.of_le (by simp)
  have cs : HasCompactSupport fun x : Space => η (⟪x, x⟫ - 1) := .intro (isCompact_closedBall 0 (1 + δ)) fun x hx => e5 _ (by
    --> x : Space;  hx : x ∉ Metric.closedBall 0 (1 + δ)  ⊢ δ ≤ ‖⟪x, x⟫ - 1‖
    rw [mem_closedBall_zero_iff, not_le] at hx
    --> hx : 1 + δ < ‖x‖
    rw [real_inner_self_eq_norm_sq]; /-> ⊢ δ ≤ ‖‖x‖ ^ 2 - 1‖ -/ exact le_trans (by nlinarith) (le_abs_self _))
  have T := fun a b : Space => total_deriv (f := fun x => η (⟪x, x⟫ - 1) * (⟪x, a⟫ * f x))
    ((e1.comp ((contDiff_id.inner ℝ contDiff_id).sub contDiff_const)).mul ((contDiff_id.inner ℝ contDiff_const).mul h)) cs.mul_right b
  --> T : ∀ (a b : Space), HasInt volume (fun x => (fderiv ℝ (fun x => η (⟪x, x⟫ - 1) * (⟪x, a⟫ * f x)) x) b) 0
  have Z : HasInt volume (fun x => η (⟪x, x⟫ - 1) * L x) 0 := ((T a b).sub (T b a)).congr (fun x => by
    --> x : Space
    --> ⊢ (fderiv ℝ (fun x => η (⟪x, x⟫ - 1) * (⟪x, a⟫ * f x)) x) b - (fderiv ℝ (fun x => η (⟪x, x⟫ - 1) * (⟪x, b⟫ * f x)) x) a = η (⟪x, x⟫ - 1) * L x
    have D := fun a : Space => (show HasFDerivAt (fun x => η (⟪x, x⟫ - 1) * (⟪x, a⟫ * f x)) _ x from
      ((e1.differentiable one_ne_zero _).hasDerivAt.comp_hasFDerivAt x (((hasFDerivAt_id x).inner ℝ (hasFDerivAt_id x)).sub_const 1)).mul
      (((hasFDerivAt_id x).inner ℝ (hasFDerivAt_const a x)).mul (h.differentiable one_ne_zero x).hasFDerivAt)).fderiv
    --> D : ∀ (a : Space), fderiv ℝ (fun x => η (⟪x, x⟫ - 1) * (⟪x, a⟫ * f x)) x = (η ∘ fun x => ⟪id x, id x⟫ - 1) x • (⟪id x, a⟫ • fderiv ℝ f x + f x • fderivInnerCLM ℝ (id x, a) ∘SL (ContinuousLinearMap.id ℝ Space).prod 0) + (⟪x, a⟫ * f x) • deriv η (⟪id x, id x⟫ - 1) • fderivInnerCLM ℝ (id x, id x) ∘SL (ContinuousLinearMap.id ℝ Space).prod (ContinuousLinearMap.id ℝ Space)
    rw [D, D]; simp [L, real_inner_comm x, real_inner_comm a b]; ring) (sub_self 0)
  have Y : HasInt μp (fun r => r ^ 2 * η (r ^ 2 - 1) * (m 1 * m r)) 0 := (Z.polar.inner_fst.cmul (m 1)).on measurableSet_Ioi (fun r hr => by
    --> r : ℝ;  hr : r ∈ Set.Ioi 0
    --> ⊢ m 1 * ∫ (x : ↑S2), (x, r).2 ^ 2 * (η (⟪(x, r).2 • ↑(x, r).1, (x, r).2 • ↑(x, r).1⟫ - 1) * L ((x, r).2 • ↑(x, r).1)) ∂sph = r ^ 2 * η (r ^ 2 - 1) * (m 1 * m r)
    simp only [real_inner_self_eq_norm_sq, S2_smul _ hr, integral_const_mul]; ring) (mul_zero _)
  have ae := (integral_eq_zero_iff_of_nonneg_ae (ae_restrict_of_forall_mem measurableSet_Ioi fun r (hr : 0 < r) => by
    --> r : ℝ;  hr : 0 < r  ⊢ 0 r ≤ r ^ 2 * η (r ^ 2 - 1) * (m 1 * m r)
    rcases lt_or_ge (dist r 1) δ with c | c
    --> c : dist r 1 < δ
    · exact mul_nonneg (mul_nonneg (sq_nonneg _) (e3 _)) (near c).le
    --> c : δ ≤ dist r 1
    · have : η (r ^ 2 - 1) = 0 := e5 _ (c.trans (sq_le_sq.1 (by
        --> ⊢ (r - 1) ^ 2 ≤ (r ^ 2 - 1) ^ 2
        linarith [show 0 ≤ (r - 1) ^ 2 * (r ^ 2 + 2 * r) by positivity])))
      simp [this]) Y.1).1 Y.2
  --> ae : (fun r => r ^ 2 * η (r ^ 2 - 1) * (m 1 * m r)) =ᵐ[volume.restrict (Set.Ioi 0)] 0
  have := e1.continuous
  --> this : Continuous η
  have := Measure.eqOn_open_of_ae_eq ae isOpen_Ioi (by fun_prop) continuousOn_const (Set.mem_Ioi.2 one_pos)
  --> this : (fun r => r ^ 2 * η (r ^ 2 - 1) * (m 1 * m r)) 1 = 0 1
  simp [m1, e4 0 (by simpa)] at this

lemma sph_div {f : Space → ℝ} (h : ContDiff ℝ 1 f) (v : Space) :
    HasInt sph (fun ω : S2 => fderiv ℝ f ω v - ⟪(ω : Space), v⟫ * (fderiv ℝ f ω ω + 2 * f ω)) 0 := by
  refine (HasInt.sum univ fun k _ => sph_rot ((EuclideanSpace.proj k : Space →L[ℝ] ℝ).contDiff.mul h) (axis k) v).congr (fun ω => ?_) (by simp)
  --> ω : ↑S2
  --> ⊢ ∑ i, (⟪↑ω, axis i⟫ * (fderiv ℝ (fun x => (EuclideanSpace.proj i) x * f x) ↑ω) v - ⟪↑ω, v⟫ * (fderiv ℝ (fun x => (EuclideanSpace.proj i) x * f x) ↑ω) (axis i)) = …
  have D := fun k => ((EuclideanSpace.proj k : Space →L[ℝ] ℝ).hasFDerivAt.fun_mul (h.differentiable one_ne_zero ω).hasFDerivAt).fderiv
  --> D : ∀ (k : Fin 3), fderiv ℝ (fun i => (EuclideanSpace.proj k) i * f i) ↑ω = (EuclideanSpace.proj k) ↑ω • fderiv ℝ f ↑ω + f ↑ω • EuclideanSpace.proj k
  have s := S2_sq ω
  --> s : ∑ k, (↑ω).ofLp k ^ 2 = 1
  simp only [D, inner_axis]
  --> ⊢ ∑ x, ((↑ω).ofLp x * ((EuclideanSpace.proj x) ↑ω • fderiv ℝ f ↑ω + f ↑ω • EuclideanSpace.proj x) v - ⟪↑ω, v⟫ * ((EuclideanSpace.proj x) ↑ω • fderiv ℝ f ↑ω + f ↑ω • EuclideanSpace.proj x) (axis x)) = …
  simp [Fin.sum_univ_three, PiLp.inner_apply, clm_axis (fderiv ℝ f ω) ω] at s ⊢
  --> s : (↑ω).ofLp 0 ^ 2 + (↑ω).ofLp 1 ^ 2 + (↑ω).ofLp 2 ^ 2 = 1  ⊢ (long)
  linear_combination fderiv ℝ f ω v * s

abbrev P3 := MvPolynomial (Fin 3) ℝ
noncomputable def pev (p : P3) (x : Space) : ℝ := eval (fun k => x k) p
lemma pev_smooth (p : P3) {n} : ContDiff ℝ n (pev p) := by
  unfold pev
  --> ⊢ ContDiff ℝ n fun x => (eval fun k => x.ofLp k) p
  induction p using MvPolynomial.induction_on with
  --> a : ℝ  ⊢ ContDiff ℝ n fun x => (eval fun k => x.ofLp k) (C a)
  | C a => simpa using contDiff_const
  --> p q : MvPolynomial (Fin 3) ℝ;  h : ContDiff ℝ n fun x => (eval fun k => x.ofLp k) p
  --> k : ContDiff ℝ n fun x => (eval fun k => x.ofLp k) q
  --> ⊢ ContDiff ℝ n fun x => (eval fun k => x.ofLp k) (p + q)
  | add p q h k => simpa using h.add k
  --> p : MvPolynomial (Fin 3) ℝ;  k : Fin 3;  h : ContDiff ℝ n fun x => (eval fun k => x.ofLp k) p
  --> ⊢ ContDiff ℝ n fun x => (eval fun k => x.ofLp k) (p * X k)
  | mul_X p k h => simpa using h.mul (EuclideanSpace.proj k : Space →L[ℝ] ℝ).contDiff
@[fun_prop] lemma pev_cont (p : P3) : Continuous (pev p) := (pev_smooth p (n := 0)).continuous
lemma pev_diff (p : P3) (x) : HasFDerivAt (pev p) (fderiv ℝ (pev p) x) x := ((pev_smooth p).differentiable one_ne_zero x).hasFDerivAt
lemma pev_der (p : P3) (x k) : fderiv ℝ (pev p) x (axis k) = pev (pderiv k p) x := …  -- left out, as it's proved elsewhere
lemma pev_smul {p : P3} {l} (h : p.IsHomogeneous l) (t : ℝ) (x) : pev p (t • x) = t ^ l * pev p x := by
  simp only [pev, eval_eq, mul_sum]
  refine sum_congr rfl fun d hd => ?_
  simp only [PiLp.smul_apply, smul_eq_mul, mul_pow, prod_mul_distrib, prod_pow_eq_pow_sum, ← h.degree_eq_sum_deg_support hd]; ring
lemma pev_euler {p : P3} {l} (h : p.IsHomogeneous l) (x : Space) : ∑ k, x k * pev (pderiv k p) x = l * pev p x := by
  simpa [pev] using congrArg (pev · x) h.sum_X_mul_pderiv
lemma pev_dir (p : P3) (x v) : fderiv ℝ (pev p) x v = ∑ k, v k * pev (pderiv k p) x := by rw [clm_axis]; /-> ⊢ ∑ k, v.ofLp k * (fderiv ℝ (pev p) x) (axis k) = ∑ k, v.ofLp k * pev ((pderiv k) p) x -/ simp only [pev_der]

noncomputable def lap : P3 →ₗ[ℝ] P3 := ∑ k, (pderiv k).toLinearMap ∘ₗ (pderiv k).toLinearMap
lemma lap_apply (p : P3) : lap p = ∑ k, pderiv k (pderiv k p) := by simp [lap]
noncomputable def Harm (l : ℕ) : Submodule ℝ P3 := homogeneousSubmodule (Fin 3) ℝ l ⊓ LinearMap.ker lap

lemma harm_der {p : P3} {l} (h : p ∈ Harm (l + 1)) (k) : pderiv k p ∈ Harm l := by
  have c : ∀ i (p : P3), pderiv i (pderiv k p) = pderiv k (pderiv i p) := fun i p => by
    --> h : p✝ ∈ Harm (l + 1);  i : Fin 3  ⊢ (pderiv i) ((pderiv k) p) = (pderiv k) ((pderiv i) p)
    induction p using MvPolynomial.induction_on with
    --> h : p ∈ Harm (l + 1);  a : ℝ  ⊢ (pderiv i) ((pderiv k) (C a)) = (pderiv k) ((pderiv i) (C a))
    | C a => simp
    --> p q : MvPolynomial (Fin 3) ℝ;  h : (pderiv i) ((pderiv k) p) = (pderiv k) ((pderiv i) p)
    --> j : (pderiv i) ((pderiv k) q) = (pderiv k) ((pderiv i) q)
    --> ⊢ (pderiv i) ((pderiv k) (p + q)) = (pderiv k) ((pderiv i) (p + q))
    | add p q h j => simp [h, j]
    --> p : MvPolynomial (Fin 3) ℝ;  j : Fin 3;  h : (pderiv i) ((pderiv k) p) = (pderiv k) ((pderiv i) p)
    --> ⊢ (pderiv i) ((pderiv k) (p * X j)) = (pderiv k) ((pderiv i) (p * X j))
    | mul_X p j h => simp [h, Pi.single_apply, apply_ite (pderiv _)]; /-> ⊢ (if j = k then (pderiv i) p else 0) + (X j * (pderiv k) ((pderiv i) p) + if j = i then (pderiv k) p else 0) = (if j = i then (pderiv k) p else 0) + (X j * (pderiv k) ((pderiv i) p) + if j = k then (pderiv i) p else 0) -/ ring
  refine ⟨IsHomogeneous.pderiv h.1, show lap _ = 0 from ?_⟩
  --> ⊢ lap ((pderiv k) p) = 0
  rw [lap_apply]; simp only [c]; /-> ⊢ ∑ x, (pderiv k) ((pderiv x) ((pderiv x) p)) = 0 -/ rw [← map_sum, ← lap_apply, show lap p = 0 from h.2, map_zero]

lemma harm_parts {p : P3} {l} (h : p ∈ Harm l) {F : Space → ℝ} (hF : ContDiff ℝ 1 F) : HasInt sph (fun ω : S2 =>
    ∑ k, fderiv ℝ F ω (axis k) * pev (pderiv k p) ω - l * pev p ω * (fderiv ℝ F ω ω + (l + 1) * F ω)) 0 := by
  refine (HasInt.sum univ fun k _ => sph_div (hF.mul (pev_smooth (pderiv k p))) (axis k)).congr (fun ω => ?_) (by simp)
  --> ω : ↑S2
  --> ⊢ ∑ i, ((fderiv ℝ (fun x => F x * pev ((pderiv i) p) x) ↑ω) (axis i) - ⟪↑ω, axis i⟫ * ((fderiv ℝ (fun x => F x * pev ((pderiv i) p) x) ↑ω) ↑ω + 2 * (F ↑ω * pev ((pderiv i) p) ↑ω))) = …
  have D := fun k => ((hF.differentiable one_ne_zero ω).hasFDerivAt.fun_mul (pev_diff (pderiv k p) ω)).fderiv
  --> D : ∀ (k : Fin 3), fderiv ℝ (fun i => F i * pev ((pderiv k) p) i) ↑ω = F ↑ω • fderiv ℝ (pev ((pderiv k) p)) ↑ω + pev ((pderiv k) p) ↑ω • fderiv ℝ F ↑ω
  have e1 := pev_euler h.1 ω
  --> e1 : ∑ k, (↑ω).ofLp k * pev ((pderiv k) p) ↑ω = ↑l * pev p ↑ω
  have e2 : ∑ k, pev (pderiv k (pderiv k p)) ω = 0 := by simpa [pev, lap_apply] using congrArg (pev · ω) (show lap p = 0 from h.2)
  have e3 : ((l - 1 : ℕ) : ℝ) * l = (l - 1) * l := by cases l <;> simp
  simp only [D, ContinuousLinearMap.add_apply, ContinuousLinearMap.smul_apply, smul_eq_mul, pev_der, pev_dir _ _ ω, inner_axis,
    pev_euler (IsHomogeneous.pderiv h.1)]
  --> ⊢ ∑ x, (F ↑ω * pev ((pderiv x) ((pderiv x) p)) ↑ω + pev ((pderiv x) p) ↑ω * (fderiv ℝ F ↑ω) (axis x) - (↑ω).ofLp x * (F ↑ω * (↑(l - 1) * pev ((pderiv x) p) ↑ω) + pev ((pderiv x) p) ↑ω * (fderiv ℝ F ↑ω) ↑ω + 2 * (F ↑ω * pev ((pderiv x) p) ↑ω))) = …
  simp only [Fin.sum_univ_three] at *
  --> e1 : (↑ω).ofLp 0 * pev ((pderiv 0) p) ↑ω + (↑ω).ofLp 1 * pev ((pderiv 1) p) ↑ω + (↑ω).ofLp 2 * pev ((pderiv 2) p) ↑ω = ↑l * pev p ↑ω
  --> e2 : pev ((pderiv 0) ((pderiv 0) p)) ↑ω + pev ((pderiv 1) ((pderiv 1) p)) ↑ω + pev ((pderiv 2) ((pderiv 2) p)) ↑ω = 0
  --> ⊢ (long)
  linear_combination F ω * e2 - (fderiv ℝ F ω ω + ((l - 1 : ℕ) + 2) * F ω) * e1 - F ω * pev p ω * e3

lemma zonal {p : P3} {l} (h : p ∈ Harm l) (x : Space) {g g' : ℝ → ℝ} (d : ∀ c ∈ Set.Iic ‖x‖, HasDerivAt g (g' c) c)
    (ct : ContinuousOn g' (Set.Iic ‖x‖)) :
    HasInt sph (fun ω : S2 => fderiv ℝ (pev p) ω x * g ⟪x, ω⟫ + pev p ω * ((‖x‖ ^ 2 - ⟪x, ω⟫ ^ 2) * g' ⟪x, ω⟫ - (l + 2) * ⟪x, ω⟫ * g ⟪x, ω⟫)) 0 ∧
    HasInt sph (fun ω : S2 => fderiv ℝ (pev p) ω x * g' ⟪x, ω⟫ - l * pev p ω * (⟪x, ω⟫ * g' ⟪x, ω⟫ + (l + 1) * g ⟪x, ω⟫)) 0 := by
  have k : Continuous fun c => g' (min c ‖x‖) := ct.comp_continuous (by fun_prop) fun _ => Set.mem_Iic.2 (min_le_right _ _)
  let G := fun c => g ‖x‖ + ∫ t in ‖x‖..c, g' (min t ‖x‖)
  have dG : ∀ c, HasDerivAt G (g' (min c ‖x‖)) c := fun c => (k.integral_hasStrictDerivAt _ c).hasDerivAt.const_add _
  have cG : ContDiff ℝ 1 fun y => G ⟪x, y⟫ := (contDiff_one_iff_deriv.2 ⟨fun c => (dG c).differentiableAt, k.congr fun c => (dG c).deriv.symm⟩).comp (innerSL ℝ x).contDiff
  have le : ∀ ω : S2, ⟪x, ω⟫ ≤ ‖x‖ := fun ω => by simpa using real_inner_le_norm x ω
  have eG : ∀ ω : S2, G ⟪x, ω⟫ = g ⟪x, ω⟫ := fun ω => by
    --> ω : ↑S2  ⊢ G ⟪x, ↑ω⟫ = g ⟪x, ↑ω⟫
    simp only [G]
    --> ⊢ g ‖x‖ + ∫ (t : ℝ) in ‖x‖..⟪x, ↑ω⟫, g' (min t ‖x‖) = g ⟪x, ↑ω⟫
    rw [intervalIntegral.integral_eq_sub_of_hasDerivAt (f := g) (fun c hc => ?_) (k.intervalIntegrable _ _), add_sub_cancel]
    --> c : ℝ;  hc : c ∈ Set.uIcc ‖x‖ ⟪x, ↑ω⟫  ⊢ HasDerivAt g (g' (min c ‖x‖)) c
    rw [Set.uIcc_of_ge (le ω)] at hc; rw [min_eq_left hc.2]; /-> hc : c ∈ Set.Icc ⟪x, ↑ω⟫ ‖x‖  ⊢ HasDerivAt g (g' c) c -/ exact d c hc.2
  have D := fun y => show HasFDerivAt (fun y => G ⟪x, y⟫) _ y from (dG _).comp_hasFDerivAt y (innerSL ℝ x).hasFDerivAt
  --> D : ∀ (y : Space), HasFDerivAt (fun y => G ⟪x, y⟫) (g' (min ⟪x, y⟫ ‖x‖) • (innerSL ℝ) x) y
  refine ⟨(sph_div (cG.mul (pev_smooth p)) x).congr (fun ω => ?_) rfl, (harm_parts h cG).congr (fun ω => ?_) rfl⟩
  --> ω : ↑S2
  --> ⊢ (fderiv ℝ (fun x_1 => G ⟪x, x_1⟫ * pev p x_1) ↑ω) x - ⟪↑ω, x⟫ * ((fderiv ℝ (fun x_1 => G ⟪x, x_1⟫ * pev p x_1) ↑ω) ↑ω + 2 * (G ⟪x, ↑ω⟫ * pev p ↑ω)) = …
  · rw [((D ω).fun_mul (pev_diff p ω)).fderiv]
    --> ⊢ (G ⟪x, ↑ω⟫ • fderiv ℝ (pev p) ↑ω + pev p ↑ω • g' (min ⟪x, ↑ω⟫ ‖x‖) • (innerSL ℝ) x) x - ⟪↑ω, x⟫ * ((G ⟪x, ↑ω⟫ • fderiv ℝ (pev p) ↑ω + pev p ↑ω • g' (min ⟪x, ↑ω⟫ ‖x‖) • (innerSL ℝ) x) ↑ω + 2 * (G ⟪x, ↑ω⟫ * pev p ↑ω)) = …
    simp [eG, le, pev_dir _ _ ω, pev_euler h.1, real_inner_comm x]; /-> ⊢ g ⟪x, ↑ω⟫ * (fderiv ℝ (pev p) ↑ω) x + pev p ↑ω * (g' ⟪x, ↑ω⟫ * ‖x‖ ^ 2) - ⟪x, ↑ω⟫ * (g ⟪x, ↑ω⟫ * (↑l * pev p ↑ω) + pev p ↑ω * (g' ⟪x, ↑ω⟫ * ⟪x, ↑ω⟫) + 2 * (g ⟪x, ↑ω⟫ * pev p ↑ω)) = … -/ ring
  --> ω : ↑S2
  --> ⊢ ∑ k, (fderiv ℝ (fun y => G ⟪x, y⟫) ↑ω) (axis k) * pev ((pderiv k) p) ↑ω - ↑l * pev p ↑ω * ((fderiv ℝ (fun y => G ⟪x, y⟫) ↑ω) ↑ω + (↑l + 1) * G ⟪x, ↑ω⟫) = …
  · rw [(D ω).fderiv, pev_dir]; simp [eG, le, inner_axis, Fin.sum_univ_three]; /-> ⊢ g' ⟪x, ↑ω⟫ * x.ofLp 0 * pev ((pderiv 0) p) ↑ω + g' ⟪x, ↑ω⟫ * x.ofLp 1 * pev ((pderiv 1) p) ↑ω + g' ⟪x, ↑ω⟫ * x.ofLp 2 * pev ((pderiv 2) p) ↑ω - ↑l * pev p ↑ω * (g' ⟪x, ↑ω⟫ * ⟪x, ↑ω⟫ + (↑l + 1) * g ⟪x, ↑ω⟫) = (x.ofLp 0 * pev ((pderiv 0) p) ↑ω + x.ofLp 1 * pev ((pderiv 1) p) ↑ω + x.ofLp 2 * pev ((pderiv 2) p) ↑ω) * g' ⟪x, ↑ω⟫ - … -/ ring

lemma multipole_in {x : Space} (x0 : 0 < ‖x‖) (x1 : ‖x‖ < 1) {l} {p : P3} (h : p ∈ Harm l) :
    ∫ ω : S2, pev p ω / ‖x - ω‖ ∂sph = area * pev p x / (2 * l + 1) := by
  let d : ℝ → ℝ := fun c => √(1 + ‖x‖ ^ 2 - 2 * c)
  have q0 : ∀ c ∈ Set.Iic ‖x‖, 0 < 1 + ‖x‖ ^ 2 - 2 * c := fun c (hc : c ≤ _) => by nlinarith
  have d0 : ∀ c ∈ Set.Iic ‖x‖, 0 < d c := fun c hc => Real.sqrt_pos.2 (q0 c hc)
  have cd : Continuous d := by fun_prop
  have d1 : ∀ c ∈ Set.Iic ‖x‖, HasDerivAt d (-(d c)⁻¹) c := fun c hc =>
    ((((hasDerivAt_id' c).const_mul 2).const_sub _).sqrt (q0 c hc).ne').congr_deriv (by simp only [d]; /-> c : ℝ;  hc : c ∈ Set.Iic ‖x‖  ⊢ -(2 * 1) / (2 * √(1 + ‖x‖ ^ 2 - 2 * c)) = -(√(1 + ‖x‖ ^ 2 - 2 * c))⁻¹ -/ ring)
  have d2 : ∀ c ∈ Set.Iic ‖x‖, HasDerivAt (fun c => (d c)⁻¹) ((d c)⁻¹ ^ 3) c := fun c hc => ((d1 c hc).inv (d0 c hc).ne').congr_deriv (by ring)
  have ci : ContinuousOn (fun c => (d c)⁻¹) (Set.Iic ‖x‖) := cd.continuousOn.inv₀ fun c hc => (d0 c hc).ne'
  have ec : ∀ ω : S2, ⟪x, ω⟫ = (1 + ‖x‖ ^ 2 - ‖x - ω‖ ^ 2) / 2 := fun ω => by rw [norm_sub_sq_real, S2_norm]; /-> ω : ↑S2  ⊢ ⟪x, ↑ω⟫ = (1 + ‖x‖ ^ 2 - (‖x‖ ^ 2 - 2 * ⟪x, ↑ω⟫ + 1 ^ 2)) / 2 -/ ring
  have ed : ∀ ω : S2, d ⟪x, ω⟫ = ‖x - ω‖ := fun ω => (congrArg Real.sqrt (by rw [ec]; ring)).trans (Real.sqrt_sq (norm_nonneg _))
  have le : ∀ ω : S2, ⟪x, ω⟫ ≤ ‖x‖ := fun ω => by simpa using real_inner_le_norm x ω
  have n0 : ∀ ω : S2, ‖x - ω‖ ≠ 0 := fun ω => ed ω ▸ (d0 _ (le ω)).ne'
  have M : ∀ p : P3, ∃ a b c, HasInt sph (fun ω : S2 => pev p ω / ‖x - ω‖) a ∧ HasInt sph (fun ω : S2 => pev p ω / ‖x - ω‖ ^ 3) b ∧
      HasInt sph (fun ω : S2 => pev p ω * ‖x - ω‖) c := fun p =>
    ⟨_, _, _, sphI (.div (by fun_prop) (by fun_prop) n0), sphI (.div (by fun_prop) (by fun_prop) fun ω => pow_ne_zero 3 (n0 ω)), sphI (by fun_prop)⟩
  suffices (2 * l + 1) * ∫ ω : S2, pev p ω / ‖x - ω‖ ∂sph = area * pev p x ∧ (1 - ‖x‖ ^ 2) * ∫ ω : S2, pev p ω / ‖x - ω‖ ^ 3 ∂sph = area * pev p x by
    --> this : (2 * ↑l + 1) * ∫ (ω : ↑S2), pev p ↑ω / ‖x - ↑ω‖ ∂sph = area * pev p x ∧ (1 - ‖x‖ ^ 2) * ∫ (ω : ↑S2), pev p ↑ω / ‖x - ↑ω‖ ^ 3 ∂sph = area * pev p x
    rw [← this.1]; /-> ⊢ ∫ (ω : ↑S2), pev p ↑ω / ‖x - ↑ω‖ ∂sph = ((2 * ↑l + 1) * ∫ (ω : ↑S2), pev p ↑ω / ‖x - ↑ω‖ ∂sph) / (2 * ↑l + 1) -/ field_simp
  clear_value d
  induction l generalizing p with
  | zero =>
    --> h : p ∈ Harm 0  ⊢ (2 * ↑0 + 1) * … = area * pev p x ∧ …
    obtain ⟨a, b, -, A, B, -⟩ := M p
    --> a b : ℝ;  A : HasInt sph (fun ω => pev p ↑ω / ‖x - ↑ω‖) a
    --> B : HasInt sph (fun ω => pev p ↑ω / ‖x - ↑ω‖ ^ 3) b
    have cp : ∀ y, pev p y = pev p 0 := fun y => by simpa using (pev_smul h.1 0 y).symm
    have dp : ∀ y, fderiv ℝ (pev p) y = 0 := fun y => by rw [funext cp]; /-> y : Space  ⊢ fderiv ℝ (fun x => pev p 0) y = 0 -/ simp
    have C : HasInt sph (fun ω : S2 => pev p ω) (area * pev p x) := (sphI (by fun_prop)).congr (fun _ => rfl) (by rw [funext cp]; /-> ⊢ ∫ (ω : ↑S2), (fun x => pev p 0) ↑ω ∂sph = area * (fun x => pev p 0) x -/ simp [area])
    have k0 : ∀ c ∈ Set.Iic ‖x‖, 1 - c + d c ≠ 0 := fun c hc => by linarith [d0 c hc, Set.mem_Iic.1 hc]
    have ck : ContinuousOn (fun c => (1 - c + d c)⁻¹) (Set.Iic ‖x‖) := .inv₀ (by fun_prop) k0
    have d3 : ∀ c ∈ Set.Iic ‖x‖, HasDerivAt (fun c => (1 - c + d c)⁻¹) ((1 + (d c)⁻¹) * (1 - c + d c)⁻¹ ^ 2) c := fun c hc =>
      ((((hasDerivAt_id' c).const_sub 1).fun_add (d1 c hc)).inv (k0 c hc)).congr_deriv (by rw [inv_pow, div_eq_mul_inv]; /-> c : ℝ;  hc : c ∈ Set.Iic ‖x‖  ⊢ -(-1 + -(d c)⁻¹) * ((1 - c + d c) ^ 2)⁻¹ = (1 + (d c)⁻¹) * ((1 - c + d c) ^ 2)⁻¹ -/ ring)
    have c3 := (continuousOn_const (c := (1 : ℝ)).add ci).mul (ck.pow 2)
    --> c3 : ContinuousOn (((fun x => 1) + fun c => (d c)⁻¹) * (fun c => (1 - c + d c)⁻¹) ^ 2) (Set.Iic ‖x‖)
    have es : ∀ ω : S2, ‖x‖ ^ 2 = ‖x - ω‖ ^ 2 + 2 * ⟪x, ω⟫ - 1 := fun ω => by rw [ec]; /-> ω : ↑S2  ⊢ ‖x‖ ^ 2 = ‖x - ↑ω‖ ^ 2 + 2 * ((1 + ‖x‖ ^ 2 - ‖x - ↑ω‖ ^ 2) / 2) - 1 -/ ring
    have e1 := (zonal h x d3 c3).1.eq (C.sub A) fun ω => by
      --> ω : ↑S2
      --> ⊢ (fderiv ℝ (pev p) ↑ω) x * (1 - ⟪x, ↑ω⟫ + d ⟪x, ↑ω⟫)⁻¹ + pev p ↑ω * ((‖x‖ ^ 2 - ⟪x, ↑ω⟫ ^ 2) * ((1 + (d ⟪x, ↑ω⟫)⁻¹) * (1 - ⟪x, ↑ω⟫ + d ⟪x, ↑ω⟫)⁻¹ ^ 2) - (↑0 + 2) * ⟪x, ↑ω⟫ * (1 - ⟪x, ↑ω⟫ + d ⟪x, ↑ω⟫)⁻¹) = pev p ↑ω - pev p ↑ω / ‖x - ↑ω‖
      have a := k0 _ (le ω); have b := n0 ω
      --> A : HasInt sph (fun ω => pev p ↑ω / ‖x - ↑ω‖) a✝
      --> B : HasInt sph (fun ω => pev p ↑ω / ‖x - ↑ω‖ ^ 3) b✝;  a : 1 - ⟪x, ↑ω⟫ + d ⟪x, ↑ω⟫ ≠ 0
      --> b : ‖x - ↑ω‖ ≠ 0
      simp only [dp, ed, es ω, ContinuousLinearMap.zero_apply] at a ⊢; field_simp; /-> a : 1 - ⟪x, ↑ω⟫ + ‖x - ↑ω‖ ≠ 0  ⊢ 0 * ‖x - ↑ω‖ * (1 - ⟪x, ↑ω⟫ + ‖x - ↑ω‖) + pev p ↑ω * ((‖x - ↑ω‖ ^ 2 + ⟪x, ↑ω⟫ * 2 - 1 - ⟪x, ↑ω⟫ ^ 2) * (‖x - ↑ω‖ + 1) - ⟪x, ↑ω⟫ * ‖x - ↑ω‖ * (1 - ⟪x, ↑ω⟫ + ‖x - ↑ω‖) * (↑0 + 2)) = (1 - ⟪x, ↑ω⟫ + ‖x - ↑ω‖) ^ 2 * pev p ↑ω * (‖x - ↑ω‖ - 1) -/ ring
    --> e1 : 0 = area * pev p x - a
    have e2 := (zonal h x (fun c hc => (d3 c hc).fun_mul (d2 c hc)) ((c3.mul ci).add (ck.mul (ci.pow 3)))).1.eq
        ((A.sub (B.cmul (1 - ‖x‖ ^ 2))).cmul (1 / 2)) fun ω => by
      --> ω : ↑S2
      --> ⊢ (fderiv ℝ (pev p) ↑ω) x * ((1 - ⟪x, ↑ω⟫ + d ⟪x, ↑ω⟫)⁻¹ * (d ⟪x, ↑ω⟫)⁻¹) + pev p ↑ω * ((‖x‖ ^ 2 - ⟪x, ↑ω⟫ ^ 2) * ((1 + (d ⟪x, ↑ω⟫)⁻¹) * (1 - ⟪x, ↑ω⟫ + d ⟪x, ↑ω⟫)⁻¹ ^ 2 * (d ⟪x, ↑ω⟫)⁻¹ + (1 - ⟪x, ↑ω⟫ + d ⟪x, ↑ω⟫)⁻¹ * (d ⟪x, ↑ω⟫)⁻¹ ^ 3) - (↑0 + 2) * ⟪x, ↑ω⟫ * ((1 - ⟪x, ↑ω⟫ + d ⟪x, ↑ω⟫)⁻¹ * (d ⟪x, ↑ω⟫)⁻¹)) = 1 / 2 * (pev p ↑ω / ‖x - ↑ω‖ - (1 - ‖x‖ ^ 2) * (pev p ↑ω / ‖x - ↑ω‖ ^ 3))
      have a := k0 _ (le ω); have b := n0 ω
      --> A : HasInt sph (fun ω => pev p ↑ω / ‖x - ↑ω‖) a✝
      --> B : HasInt sph (fun ω => pev p ↑ω / ‖x - ↑ω‖ ^ 3) b✝;  e1 : 0 = area * pev p x - a✝
      --> a : 1 - ⟪x, ↑ω⟫ + d ⟪x, ↑ω⟫ ≠ 0;  b : ‖x - ↑ω‖ ≠ 0
      simp only [dp, ed, es ω, ContinuousLinearMap.zero_apply] at a ⊢; field_simp; /-> a : 1 - ⟪x, ↑ω⟫ + ‖x - ↑ω‖ ≠ 0  ⊢ 2 * (0 * ‖x - ↑ω‖ ^ 2 * (1 - ⟪x, ↑ω⟫ + ‖x - ↑ω‖) + pev p ↑ω * ((‖x - ↑ω‖ ^ 2 + ⟪x, ↑ω⟫ * 2 - 1 - ⟪x, ↑ω⟫ ^ 2) * (‖x - ↑ω‖ * (‖x - ↑ω‖ + 1) + (1 - ⟪x, ↑ω⟫ + ‖x - ↑ω‖)) - ⟪x, ↑ω⟫ * ‖x - ↑ω‖ ^ 2 * (1 - ⟪x, ↑ω⟫ + ‖x - ↑ω‖) * (↑0 + 2))) = (1 - ⟪x, ↑ω⟫ + ‖x - ↑ω‖) ^ 2 * pev p ↑ω * (‖x - ↑ω‖ ^ 2 - (1 - (‖x - ↑ω‖ ^ 2 + ⟪x, ↑ω⟫ * 2 - 1))) -/ ring
    --> e2 : 0 = 1 / 2 * (a - (1 - ‖x‖ ^ 2) * b)
    rw [A.2, B.2]; push_cast; /-> ⊢ (2 * 0 + 1) * a = area * pev p x ∧ (1 - ‖x‖ ^ 2) * b = area * pev p x -/ constructor <;> linarith
  | succ l ih =>
    --> ih : ∀ {p : P3}, p ∈ Harm l → (2 * ↑l + 1) * ∫ (ω : ↑S2), pev p ↑ω / ‖x - ↑ω‖ ∂sph = area * pev p x ∧ (1 - ‖x‖ ^ 2) * ∫ (ω : ↑S2), pev p ↑ω / ‖x - ↑ω‖ ^ 3 ∂sph = area * pev p x
    --> h : p ∈ Harm (l + 1)  ⊢ (2 * ↑(l + 1) + 1) * … = area * pev p x ∧ …
    obtain ⟨a, b, c, A, B, C⟩ := M p
    --> a b c : ℝ;  A : HasInt sph (fun ω => pev p ↑ω / ‖x - ↑ω‖) a
    --> B : HasInt sph (fun ω => pev p ↑ω / ‖x - ↑ω‖ ^ 3) b;  C : HasInt sph (fun ω => pev p ↑ω * ‖x - ↑ω‖) c
    obtain ⟨a', b', -, A', B', -⟩ := M (∑ k, x k • pderiv k p)
    --> a' b' : ℝ;  A' : HasInt sph (fun ω => pev (∑ k, x.ofLp k • (pderiv k) p) ↑ω / ‖x - ↑ω‖) a'
    --> B' : HasInt sph (fun ω => pev (∑ k, x.ofLp k • (pderiv k) p) ↑ω / ‖x - ↑ω‖ ^ 3) b'
    obtain ⟨i1, i2⟩ := ih (p := ∑ k, x k • pderiv k p) (Submodule.sum_mem _ fun k _ => Submodule.smul_mem _ _ (harm_der h k))
    --> i1 : (2 * ↑l + 1) * ∫ (ω : ↑S2), pev (∑ k, x.ofLp k • (pderiv k) p) ↑ω / ‖x - ↑ω‖ ∂sph = area * pev (∑ k, x.ofLp k • (pderiv k) p) x
    --> i2 : (1 - ‖x‖ ^ 2) * ∫ (ω : ↑S2), pev (∑ k, x.ofLp k • (pderiv k) p) ↑ω / ‖x - ↑ω‖ ^ 3 ∂sph = area * pev (∑ k, x.ofLp k • (pderiv k) p) x
    have dp : ∀ y, pev (∑ k, x k • pderiv k p) y = fderiv ℝ (pev p) y x := fun y => by rw [pev_dir]; /-> y : Space  ⊢ pev (∑ k, x.ofLp k • (pderiv k) p) y = ∑ k, x.ofLp k * pev ((pderiv k) p) y -/ simp [pev]
    rw [A'.2] at i1; rw [B'.2] at i2
    --> i1 : (2 * ↑l + 1) * a' = area * pev (∑ k, x.ofLp k • (pderiv k) p) x
    --> i2 : (1 - ‖x‖ ^ 2) * b' = area * pev (∑ k, x.ofLp k • (pderiv k) p) x
    rw [dp, pev_dir, pev_euler h.1] at i1 i2
    --> i1 : (2 * ↑l + 1) * a' = area * (↑(l + 1) * pev p x)
    --> i2 : (1 - ‖x‖ ^ 2) * b' = area * (↑(l + 1) * pev p x)
    have z2 := zonal h x d2 (ci.pow 3)
    --> z2 : HasInt sph (fun ω => (fderiv ℝ (pev p) ↑ω) x * (d ⟪x, ↑ω⟫)⁻¹ + pev p ↑ω * ((‖x‖ ^ 2 - ⟪x, ↑ω⟫ ^ 2) * (d ⟪x, ↑ω⟫)⁻¹ ^ 3 - (↑(l + 1) + 2) * ⟪x, ↑ω⟫ * (d ⟪x, ↑ω⟫)⁻¹)) 0 ∧ HasInt sph (fun ω => (fderiv ℝ (pev p) ↑ω) x * (d ⟪x, ↑ω⟫)⁻¹ ^ 3 - ↑(l + 1) * pev p ↑ω * (⟪x, ↑ω⟫ * (d ⟪x, ↑ω⟫)⁻¹ ^ 3 + (↑(l + 1) + 1) * (d ⟪x, ↑ω⟫)⁻¹)) 0
    have e1 := z2.2.eq (B'.sub (((B.cmul (1 + ‖x‖ ^ 2)).add (A.cmul (2 * l + 3))).cmul ((l + 1) / 2))) fun ω => by
      --> ω : ↑S2
      --> ⊢ (fderiv ℝ (pev p) ↑ω) x * (d ⟪x, ↑ω⟫)⁻¹ ^ 3 - ↑(l + 1) * pev p ↑ω * (⟪x, ↑ω⟫ * (d ⟪x, ↑ω⟫)⁻¹ ^ 3 + (↑(l + 1) + 1) * (d ⟪x, ↑ω⟫)⁻¹) = pev (∑ k, x.ofLp k • (pderiv k) p) ↑ω / ‖x - ↑ω‖ ^ 3 - (↑l + 1) / 2 * ((1 + ‖x‖ ^ 2) * (pev p ↑ω / ‖x - ↑ω‖ ^ 3) + (2 * ↑l + 3) * (pev p ↑ω / ‖x - ↑ω‖))
      have := n0 ω
      --> this : ‖x - ↑ω‖ ≠ 0
      simp only [dp, ed]; rw [ec]; push_cast; field_simp; /-> ⊢ (fderiv ℝ (pev p) ↑ω) x * 2 - (↑l + 1) * pev p ↑ω * (1 + ‖x‖ ^ 2 - ‖x - ↑ω‖ ^ 2 + ‖x - ↑ω‖ ^ 2 * 2 * (↑l + 1 + 1)) = (fderiv ℝ (pev p) ↑ω) x * 2 - (↑l + 1) * pev p ↑ω * (1 + ‖x‖ ^ 2 + ‖x - ↑ω‖ ^ 2 * (↑l * 2 + 3)) -/ ring
    --> e1 : 0 = b' - (↑l + 1) / 2 * ((1 + ‖x‖ ^ 2) * b + (2 * ↑l + 3) * a)
    have e2 := ((z2.1.cmul (4 * (l + 1))).add ((zonal h x d1 ci.neg).2.cmul 2)).eq ((A'.cmul (4 * l + 2)).sub
        (((A.cmul ((2 * l + 3) * (1 + ‖x‖ ^ 2))).add (B.cmul ((1 - ‖x‖ ^ 2) ^ 2))).cmul (l + 1))) fun ω => by
      --> ω : ↑S2  ⊢ (long)
      have := n0 ω
      --> this : ‖x - ↑ω‖ ≠ 0  ⊢ (long)
      simp only [dp, ed]; rw [ec]; push_cast; field_simp; ring
    --> e2 : 4 * (↑l + 1) * 0 + 2 * 0 = (4 * ↑l + 2) * a' - (↑l + 1) * ((2 * ↑l + 3) * (1 + ‖x‖ ^ 2) * a + (1 - ‖x‖ ^ 2) ^ 2 * b)
    rw [A.2, B.2]; push_cast at i1 i2 ⊢
    --> i1 : (2 * ↑l + 1) * a' = area * ((↑l + 1) * pev p x)
    --> i2 : (1 - ‖x‖ ^ 2) * b' = area * ((↑l + 1) * pev p x)
    --> ⊢ (2 * (↑l + 1) + 1) * a = area * pev p x ∧ (1 - ‖x‖ ^ 2) * b = area * pev p x
    have r : (2 * (l + 1) + 1) * a = area * pev p x := by
      apply mul_left_cancel₀ (show 4 * (l + 1) * ‖x‖ ^ 2 ≠ 0 by positivity)
      --> ⊢ 4 * (↑l + 1) * ‖x‖ ^ 2 * ((2 * (↑l + 1) + 1) * a) = 4 * (↑l + 1) * ‖x‖ ^ 2 * (area * pev p x)
      linear_combination (1 + ‖x‖ ^ 2) * (e2 + 2 * i1) - 2 * (1 - ‖x‖ ^ 2) * ((1 - ‖x‖ ^ 2) * e1 + i2)
    refine ⟨r, mul_left_cancel₀ (show (l + 1) * (1 + ‖x‖ ^ 2) ≠ 0 by positivity) ?_⟩
    --> ⊢ (↑l + 1) * (1 + ‖x‖ ^ 2) * ((1 - ‖x‖ ^ 2) * b) = (↑l + 1) * (1 + ‖x‖ ^ 2) * (area * pev p x)
    linear_combination 2 * ((1 - ‖x‖ ^ 2) * e1 + i2) - (l + 1) * (1 - ‖x‖ ^ 2) * r

/-- The Coulomb kernel in the partial wave `l`. -/
noncomputable def Kc (l : ℕ) (r s : ℝ) : ℝ := (min r s / max r s) ^ l / max r s / (2 * l + 1)
lemma Kc_symm (l r s) : Kc l r s = Kc l s r := by rw [Kc, min_comm, max_comm, Kc]

lemma multipole {l} {p : P3} (h : p ∈ Harm l) {r s : ℝ} (hr : 0 < r) (hs : 0 < s) (ne : r ≠ s) (η : S2) :
    ∫ ω : S2, pev p ω / ‖r • (η : Space) - s • (ω : Space)‖ ∂sph = area * Kc l r s * pev p η := by
  wlog lt : r < s generalizing r s
  --> this : ∀ {r s : ℝ}, 0 < r → 0 < s → r ≠ s → r < s → ∫ (ω : ↑S2), pev p ↑ω / ‖r • ↑η - s • ↑ω‖ ∂sph = area * Kc l r s * pev p ↑η
  --> lt : ¬r < s
  · rw [Kc_symm, ← this hs hr ne.symm (lt_of_le_of_ne (not_lt.1 lt) ne.symm)]
    --> ⊢ ∫ (ω : ↑S2), pev p ↑ω / ‖r • ↑η - s • ↑ω‖ ∂sph = ∫ (ω : ↑S2), pev p ↑ω / ‖s • ↑η - r • ↑ω‖ ∂sph
    congr 1; ext ω; congr 1
    --> ω : ↑S2  ⊢ ‖r • ↑η - s • ↑ω‖ = ‖s • ↑η - r • ↑ω‖
    rw [← sq_eq_sq₀ (norm_nonneg _) (norm_nonneg _)]
    --> ⊢ ‖r • ↑η - s • ↑ω‖ ^ 2 = ‖s • ↑η - r • ↑ω‖ ^ 2
    simp only [norm_sub_sq_real, S2_smul _ hr, S2_smul _ hs, real_inner_smul_left, real_inner_smul_right]; /-> ⊢ r ^ 2 - 2 * (s * (r * ⟪↑η, ↑ω⟫)) + s ^ 2 = s ^ 2 - 2 * (r * (s * ⟪↑η, ↑ω⟫)) + r ^ 2 -/ ring
  --> lt : r < s
  have n := S2_smul η (div_pos hr hs)
  --> n : ‖(r / s) • ↑η‖ = r / s
  have e : ∀ ω : S2, ‖r • (η : Space) - s • (ω : Space)‖ = ‖(r / s) • (η : Space) - ω‖ * s := fun ω => by
    --> ω : ↑S2  ⊢ ‖r • ↑η - s • ↑ω‖ = ‖(r / s) • ↑η - ↑ω‖ * s
    rw [mul_comm, ← norm_smul_of_nonneg hs.le, smul_sub, smul_smul, mul_div_cancel₀ _ hs.ne']
  simp only [e, ← div_div, integral_div]
  --> ⊢ (∫ (a : ↑S2), pev p ↑a / ‖(r / s) • ↑η - ↑a‖ ∂sph) / s = area * Kc l r s * pev p ↑η
  rw [multipole_in (by rw [n]; positivity) (by rwa [n, div_lt_one hs]) h, pev_smul h.1, Kc, min_eq_left lt.le, max_eq_right lt.le]; /-> ⊢ area * ((r / s) ^ l * pev p ↑η) / (2 * ↑l + 1) / s = area * ((r / s) ^ l / s / (2 * ↑l + 1)) * pev p ↑η -/ ring

noncomputable def rsq : P3 := ∑ k, X k * X k
lemma rsq_hom : rsq.IsHomogeneous 2 := IsHomogeneous.sum _ _ _ fun k _ => (isHomogeneous_X ℝ k).mul (isHomogeneous_X ℝ k)
lemma lap_hom {p : P3} {l} (h : p.IsHomogeneous l) : (lap p).IsHomogeneous (l - 2) := by
  rw [lap_apply]; /-> ⊢ (∑ k, (pderiv k) ((pderiv k) p)).IsHomogeneous (l - 2) -/ exact IsHomogeneous.sum _ _ _ fun _ _ => h.pderiv.pderiv
lemma lap_low {p : P3} {l} (h : p.IsHomogeneous l) (hl : l < 2) : lap p = 0 := by
  rw [lap_apply]; refine sum_eq_zero fun k _ => ?_
  --> k : Fin 3;  x✝ : k ∈ univ  ⊢ (pderiv k) ((pderiv k) p) = 0
  rw [totalDegree_eq_zero_iff_eq_C.1 (show (pderiv k p).totalDegree = 0 by have := (h.pderiv (i := k)).totalDegree_le; omega), pderiv_C]
lemma lap_rsq {p : P3} {l} (h : p.IsHomogeneous l) : lap (rsq * p) = (6 + 4 * l) • p + rsq * lap p := by
  have := h.sum_X_mul_pderiv
  --> this : ∑ i, X i * (pderiv i) p = l • p
  simp [lap_apply, rsq, Fin.sum_univ_three] at this ⊢
  --> this : X 0 * (pderiv 0) p + X 1 * (pderiv 1) p + X 2 * (pderiv 2) p = ↑l * p  ⊢ (long)
  linear_combination 4 * this
lemma lap_inj {l} : ∀ {p : P3} {c : ℕ}, p.IsHomogeneous l → c ≠ 0 → c • p + rsq * lap p = 0 → p = 0 := by
  induction l using Nat.strong_induction_on with | _ l ih => ?_
  --> ih : ∀ m < l, ∀ {p : P3} {c : ℕ}, IsHomogeneous p m → c ≠ 0 → c • p + rsq * lap p = 0 → p = 0
  intro p c h c0 e
  --> p : P3;  c : ℕ;  h : IsHomogeneous p l;  c0 : c ≠ 0;  e : c • p + rsq * lap p = 0
  suffices lap p = 0 by simpa [this, c0] using e
  by_cases hl : l < 2
  --> hl : l < 2
  · exact lap_low h hl
  --> hl : ¬l < 2
  refine ih (l - 2) (by omega) (c := c + (6 + 4 * (l - 2))) (lap_hom h) (by omega) ?_
  --> ⊢ (c + (6 + 4 * (l - 2))) • lap p + rsq * lap (lap p) = 0
  rw [add_smul, add_assoc, ← lap_rsq (lap_hom h), ← map_nsmul, ← map_add, e, map_zero]

lemma hom_rank (l : ℕ) : Module.finrank ℝ (homogeneousSubmodule (Fin 3) ℝ l) = (l + 2).choose 2 := by
  have e : homogeneousSubmodule (Fin 3) ℝ l = restrictSupport ℝ ((univ : Finset (Fin 3)).finsuppAntidiag l : Set (Fin 3 →₀ ℕ)) := by
    rw [homogeneousSubmodule_eq_finsupp_supported, restrictSupport]; congr 1; ext d; /-> d : Fin 3 →₀ ℕ  ⊢ d ∈ {d | Finsupp.degree d = l} ↔ d ∈ ↑(univ.finsuppAntidiag l) -/ simp [Finsupp.degree_eq_sum]
  rw [e, Module.finrank_eq_nat_card_basis (basisRestrictSupport ℝ _), Nat.card_coe_set_eq, Set.ncard_coe_finset,
    card_finsuppAntidiag_nat_eq_choose, ← Nat.choose_symm_add]
  --> ⊢ (#univ + l - 1).choose l = (l + 2).choose l
  congr 1; simp; /-> ⊢ 2 + l = l + 2 -/ omega
instance (l : ℕ) : FiniteDimensional ℝ (homogeneousSubmodule (Fin 3) ℝ l) := .of_finrank_pos (hom_rank l ▸ Nat.choose_pos (by omega))

lemma lap_surj {q : P3} {l} (h : q.IsHomogeneous l) : ∃ p : P3, p.IsHomogeneous l ∧ lap (rsq * p) = q := by
  let T := (lap ∘ₗ LinearMap.mulLeft ℝ rsq).restrict (p := homogeneousSubmodule (Fin 3) ℝ l) (q := homogeneousSubmodule (Fin 3) ℝ l)
    fun p hp => by simpa using lap_hom (rsq_hom.mul hp)
  obtain ⟨p, hp⟩ := T.surjective_of_injective ((injective_iff_map_eq_zero T).2 fun p hp =>
    Subtype.ext (lap_inj (c := 6 + 4 * l) p.2 (by omega) ((lap_rsq p.2).symm.trans (congrArg Subtype.val hp)))) ⟨q, h⟩
  --> p : ↥(homogeneousSubmodule (Fin 3) ℝ l);  hp : T p = ⟨q, h⟩
  exact ⟨p, p.2, congrArg Subtype.val hp⟩

lemma harm_rank (l : ℕ) : Module.finrank ℝ (Harm l) = 2 * l + 1 := by
  by_cases hl : l < 2
  --> hl : l < 2
  · rw [show Harm l = _ from inf_eq_left.2 fun p hp => lap_low hp hl, hom_rank]; /-> ⊢ (l + 2).choose 2 = 2 * l + 1 -/ interval_cases l <;> rfl
  --> hl : ¬l < 2
  obtain ⟨l, rfl⟩ := Nat.exists_eq_add_of_le' (not_lt.1 hl)
  --> hl : ¬l + 2 < 2  ⊢ Module.finrank ℝ ↥(Harm (l + 2)) = 2 * (l + 2) + 1
  have := (lap.domRestrict (homogeneousSubmodule (Fin 3) ℝ (l + 2))).finrank_range_add_finrank_ker
  --> this : Module.finrank ℝ ↥(lap.domRestrict (homogeneousSubmodule (Fin 3) ℝ (l + 2))).range + Module.finrank ℝ ↥(lap.domRestrict (homogeneousSubmodule (Fin 3) ℝ (l + 2))).ker = Module.finrank ℝ ↥(homogeneousSubmodule (Fin 3) ℝ (l + 2))
  have r : LinearMap.range (lap.domRestrict (homogeneousSubmodule (Fin 3) ℝ (l + 2))) = homogeneousSubmodule (Fin 3) ℝ l := by
    refine le_antisymm (by rintro _ ⟨p, rfl⟩; exact lap_hom p.2) fun q hq => ?_
    --> q : P3;  hq : q ∈ homogeneousSubmodule (Fin 3) ℝ l
    --> ⊢ q ∈ (lap.domRestrict (homogeneousSubmodule (Fin 3) ℝ (l + 2))).range
    obtain ⟨p, h1, h2⟩ := lap_surj hq
    --> p : P3;  h1 : IsHomogeneous p l;  h2 : lap (rsq * p) = q
    exact ⟨⟨rsq * p, add_comm 2 l ▸ rsq_hom.mul h1⟩, h2⟩
  rw [r, ← Submodule.finrank_map_subtype_eq _ (LinearMap.ker _), LinearMap.ker_domRestrict, Submodule.map_comap_subtype, hom_rank, hom_rank] at this
  --> this : (l + 2).choose 2 + Module.finrank ℝ ↥(homogeneousSubmodule (Fin 3) ℝ (l + 2) ⊓ lap.ker) = (l + 2 + 2).choose 2
  simp only [Nat.choose_succ_succ, Nat.choose_one_right, Nat.choose_zero_right, Nat.succ_eq_add_one, zero_add] at this
  --> this : 1 + l + (l + l.choose (1 + 1)) + … = 1 + (1 + (1 + l)) + (1 + (1 + l) + (1 + l + (l + l.choose (1 + 1))))
  unfold Harm; /-> ⊢ Module.finrank ℝ ↥(homogeneousSubmodule (Fin 3) ℝ (l + 2) ⊓ lap.ker) = 2 * (l + 2) + 1 -/ omega

abbrev Jx := (l : ℕ) × Fin (2 * l + 1)

lemma Bdm.memLp {α} [MeasurableSpace α] {μ : Measure α} [IsFiniteMeasure μ] {f : α → ℝ} (h : Bdm f) : MemLp f 2 μ :=
  .of_bound h.1.aestronglyMeasurable h.2.choose (.of_forall h.2.choose_spec)
lemma inner_ae {α} [MeasurableSpace α] {μ : Measure α} {F G : Lp ℝ 2 μ} {f g : α → ℝ} (h : F =ᵐ[μ] f) (k : G =ᵐ[μ] g) :
    ⟪F, G⟫ = ∫ x, f x * g x ∂μ := by
  rw [L2.inner_def]; refine integral_congr_ae ?_
  filter_upwards [h, k] with x a b; simp [a, b, mul_comm]

lemma exists_harmonics : ∃ Y : Jx → P3, (∀ j, Y j ∈ Harm j.1) ∧ (∀ i j, ∫ ω : S2, pev (Y i) ω * pev (Y j) ω ∂sph = if i = j then 1 else 0) ∧
    ∀ F G : S2 → ℝ, Bdm F → Bdm G → HasSum (fun j => (∫ ω : S2, pev (Y j) ω * F ω ∂sph) * ∫ ω : S2, pev (Y j) ω * G ω ∂sph) (∫ ω, F ω * G ω ∂sph) := by
  let R : P3 →ₐ[ℝ] C(S2, ℝ) := aeval fun k => ⟨fun ω => (ω : Space) k, by fun_prop⟩
  have hR : ∀ p ω, R p ω = pev p ω := fun p ω => by
    --> p : P3;  ω : ↑S2  ⊢ (R p) ω = pev p ↑ω
    induction p using MvPolynomial.induction_on <;> simp_all [R, pev]
  let T : P3 →ₗ[ℝ] Lp ℝ 2 sph := (ContinuousMap.toLp 2 sph ℝ).toLinearMap ∘ₗ R.toLinearMap
  have hT : ∀ p, T p =ᵐ[sph] fun ω => pev p ω := fun p => (ContinuousMap.coeFn_toLp (𝕜 := ℝ) sph (R p)).trans (.of_forall (hR p))
  have each : ∀ l, ∃ Y : Fin (2 * l + 1) → P3, (∀ m, Y m ∈ Harm l) ∧ Orthonormal ℝ (fun m => T (Y m)) ∧
      ∀ p ∈ Harm l, ∃ c : Fin (2 * l + 1) → ℝ, ∑ m, c m • T (Y m) = T p := fun l => by
    --> l : ℕ
    --> ⊢ ∃ Y, (∀ (m : Fin (2 * l + 1)), Y m ∈ Harm l) ∧ (Orthonormal ℝ fun m => T (Y m)) ∧ ∀ p ∈ Harm l, ∃ c, ∑ m, c m • T (Y m) = T p
    have inj : Function.Injective (T.domRestrict (Harm l)) := (injective_iff_map_eq_zero _).2 fun p hp => by
      --> p : ↥(Harm l);  hp : (T.domRestrict (Harm l)) p = 0  ⊢ p = 0
      have z : R p = 0 := ContinuousMap.toLp_injective (p := 2) (𝕜 := ℝ) sph (hp.trans (map_zero _).symm)
      refine Subtype.ext (MvPolynomial.funext fun x => ?_)
      --> x : Fin 3 → ℝ  ⊢ (eval x) ↑p = (eval x) ↑0
      obtain ⟨t, ω, e⟩ : ∃ (t : ℝ) (ω : S2), (WithLp.toLp 2 x : Space) = t • (ω : Space) := by
        generalize (WithLp.toLp 2 x : Space) = y
        --> y : WithLp 2 ((i : Fin 3) → (fun x => ℝ) i)  ⊢ ∃ t ω, y = t • ↑ω
        by_cases y0 : y = 0
        --> y0 : y = 0
        · exact ⟨0, ⟨axis 0, by simp⟩, by simp [y0]⟩
        --> y0 : ¬y = 0
        · exact ⟨‖y‖, ⟨‖y‖⁻¹ • y, by simp [norm_smul, y0]⟩, by simp [y0]⟩
      show pev p (WithLp.toLp 2 x) = _
      --> ⊢ pev (↑p) (WithLp.toLp 2 x) = (eval x) ↑0
      rw [e, pev_smul p.2.1, ← hR, z]; /-> ⊢ t ^ l * 0 ω = (eval x) ↑0 -/ simp
    have rk := (LinearMap.finrank_range_of_inj inj).trans (harm_rank l)
    --> rk : Module.finrank ℝ ↥(T.domRestrict (Harm l)).range = 2 * l + 1
    have := FiniteDimensional.of_finrank_eq_succ rk
    --> this : FiniteDimensional ℝ ↥(T.domRestrict (Harm l)).range
    let b := (stdOrthonormalBasis ℝ (LinearMap.range (T.domRestrict (Harm l)))).reindex (finCongr rk)
    choose Y hY using fun m => show ∃ p : Harm l, T p = b m from (b m).2
    --> Y : Fin (2 * l + 1) → ↥(Harm l);  hY : ∀ (m : Fin (2 * l + 1)), T ↑(Y m) = ↑(b m)
    refine ⟨fun m => Y m, fun m => (Y m).2, ?_, fun p hp => ?_⟩ <;> simp only [hY]
    --> ⊢ Orthonormal ℝ fun m => ↑(b m)
    · exact b.orthonormal.comp_linearIsometry (Submodule.subtypeₗᵢ _)
    --> p : P3;  hp : p ∈ Harm l  ⊢ ∃ c, ∑ x, c x • ↑(b x) = T p
    · exact ⟨_, by simpa only [Submodule.coe_sum, Submodule.coe_smul] using congrArg Subtype.val (b.sum_repr ⟨T p, ⟨p, hp⟩, rfl⟩)⟩
  choose Y y1 y2 y3 using each
  --> Y : (l : ℕ) → Fin (2 * l + 1) → P3;  y1 : ∀ (l : ℕ) (m : Fin (2 * l + 1)), Y l m ∈ Harm l
  --> y2 : ∀ (l : ℕ), Orthonormal ℝ fun m => T (Y l m)
  --> y3 : ∀ (l : ℕ), ∀ p ∈ Harm l, ∃ c, ∑ m, c m • T (Y l m) = T p
  have on : Orthonormal ℝ fun j : Jx => T (Y j.1 j.2) := ⟨fun j => (y2 _).1 _, by
    --> ⊢ Pairwise fun i j => ⟪(fun j => T (Y j.fst j.snd)) i, (fun j => T (Y j.fst j.snd)) j⟫ = 0
    rintro ⟨l, m⟩ ⟨l', m'⟩ ne
    --> l : ℕ;  m : Fin (2 * l + 1);  l' : ℕ;  m' : Fin (2 * l' + 1);  ne : ⟨l, m⟩ ≠ ⟨l', m'⟩
    --> ⊢ ⟪(fun j => T (Y j.fst j.snd)) ⟨l, m⟩, (fun j => T (Y j.fst j.snd)) ⟨l', m'⟩⟫ = 0
    by_cases e : l = l'
    --> e : l = l'
    · subst e; /-> m' : Fin (2 * l + 1);  ne : ⟨l, m⟩ ≠ ⟨l, m'⟩  ⊢ ⟪(fun j => T (Y j.fst j.snd)) ⟨l, m⟩, (fun j => T (Y j.fst j.snd)) ⟨l, m'⟩⟫ = 0 -/ exact (y2 l).2 fun c => ne (congrArg (Sigma.mk l) c)
    --> e : ¬l = l'
    refine (inner_ae (hT _) (hT _)).trans ?_
    --> ⊢ ∫ (x : ↑S2), pev (Y ⟨l, m⟩.fst ⟨l, m⟩.snd) ↑x * pev (Y ⟨l', m'⟩.fst ⟨l', m'⟩.snd) ↑x ∂sph = 0
    have := ((harm_parts (y1 l m) (pev_smooth (Y l' m'))).sub (harm_parts (y1 l' m') (pev_smooth (Y l m)))).eq
      ((sphI (F := fun ω => pev (Y l m) ω * pev (Y l' m') ω) (by fun_prop)).cmul ((l' - l) * (l + l' + 1))) fun ω => by
        --> ω : ↑S2
        --> ⊢ ∑ k, (fderiv ℝ (pev (Y l' m')) ↑ω) (axis k) * pev ((pderiv k) (Y l m)) ↑ω - ↑l * pev (Y l m) ↑ω * ((fderiv ℝ (pev (Y l' m')) ↑ω) ↑ω + (↑l + 1) * pev (Y l' m') ↑ω) - (∑ k, (fderiv ℝ (pev (Y l m)) ↑ω) (axis k) * pev ((pderiv k) (Y l' m')) ↑ω - ↑l' * pev (Y l' m') ↑ω * ((fderiv ℝ (pev (Y l m)) ↑ω) ↑ω + (↑l' + 1) * pev (Y l m) ↑ω)) = (↑l' - ↑l) * (↑l + ↑l' + 1) * (pev (Y l m) ↑ω * pev (Y l' m') ↑ω)
        simp only [pev_der, pev_dir _ _ ω, pev_euler (y1 _ _).1]; simp only [Fin.sum_univ_three]; ring
    --> this : 0 - 0 = (↑l' - ↑l) * (↑l + ↑l' + 1) * ∫ (ω : ↑S2), pev (Y l m) ↑ω * pev (Y l' m') ↑ω ∂sph
    exact (mul_eq_zero.1 (this.symm.trans (sub_self 0))).resolve_left (mul_ne_zero (sub_ne_zero.2 (by exact_mod_cast Ne.symm e)) (by positivity))⟩
  let S := Submodule.span ℝ (Set.range fun j : Jx => T (Y j.1 j.2))
  have hS : ∀ l, ∀ p ∈ Harm l, T p ∈ S := fun l p hp => by
    --> l : ℕ;  p : P3;  hp : p ∈ Harm l  ⊢ T p ∈ S
    obtain ⟨c, hc⟩ := y3 l p hp
    --> c : Fin (2 * l + 1) → ℝ;  hc : ∑ m, c m • T (Y l m) = T p
    exact hc ▸ S.sum_mem fun m _ => S.smul_mem _ (Submodule.subset_span ⟨⟨l, m⟩, rfl⟩)
  have hom : ∀ l (p : P3), p.IsHomogeneous l → T p ∈ S := fun l => by
    --> l : ℕ  ⊢ ∀ (p : P3), IsHomogeneous p l → T p ∈ S
    induction l using Nat.strong_induction_on with | _ l ih => ?_
    --> ih : ∀ m < l, ∀ (p : P3), IsHomogeneous p m → T p ∈ S
    intro p hp
    --> p : P3;  hp : IsHomogeneous p l
    by_cases hl : l < 2
    --> hl : l < 2
    · exact hS l p ⟨hp, lap_low hp hl⟩
    --> hl : ¬l < 2
    obtain ⟨q, q1, q2⟩ := lap_surj (lap_hom hp)
    --> q : P3;  q1 : IsHomogeneous q (l - 2);  q2 : lap (rsq * q) = lap p
    have e : T (rsq * q) = T q := congrArg (ContinuousMap.toLp 2 sph ℝ) (show R (rsq * q) = R q by
      ext ω; rw [hR, hR]; /-> ω : ↑S2  ⊢ pev (rsq * q) ↑ω = pev q ↑ω -/ simp [pev, rsq, ← sq, S2_sq])
    have := S.add_mem (hS l (p - rsq * q) ⟨hp.sub ((show 2 + (l - 2) = l by omega) ▸ rsq_hom.mul q1), show lap _ = 0 by rw [map_sub, q2, sub_self]⟩)
      (ih _ (by omega) q q1)
    --> this : T (p - rsq * q) + T q ∈ S
    rwa [map_sub, e, sub_add_cancel] at this
  have dR : DenseRange R := fun f => ContinuousMap.continuousMap_mem_subalgebra_closure_of_separatesPoints R.range (fun x y ne => by
    --> f : C(↑S2, ℝ);  x y : ↑S2;  ne : x ≠ y  ⊢ ∃ f ∈ (fun f => ⇑f) '' ↑R.range, f x ≠ f y
    obtain ⟨k, hk⟩ : ∃ k, (x : Space) k ≠ (y : Space) k := by by_contra! c; /-> c : ∀ (k : Fin 3), (↑x).ofLp k = (↑y).ofLp k  ⊢ False -/ exact ne (by ext k; /-> k : Fin 3  ⊢ (↑x).ofLp k = (↑y).ofLp k -/ exact c k)
    exact ⟨_, ⟨R (X k), ⟨_, rfl⟩, rfl⟩, by simpa [hR, pev] using hk⟩) f
  have dT : DenseRange T := (ContinuousMap.toLp_denseRange ℝ sph ℝ (p := 2) (by simp)).comp dR (ContinuousLinearMap.continuous _)
  let b := HilbertBasis.mk on fun f _ => closure_mono (s := Set.range T) (t := S) (by
    --> f : ↥(Lp ℝ 2 sph);  x✝ : f ∈ ⊤  ⊢ Set.range ⇑T ⊆ ↑S
    rintro _ ⟨p, rfl⟩
    --> p : P3  ⊢ T p ∈ ↑S
    rw [← sum_homogeneousComponent p, map_sum]
    --> ⊢ ∑ x ∈ range (totalDegree p + 1), T ((homogeneousComponent x) p) ∈ ↑S
    exact S.sum_mem fun l _ => hom l _ (homogeneousComponent_isHomogeneous l p)) (dT f)
  refine ⟨fun j => Y j.1 j.2, fun j => y1 _ _, fun i j => (inner_ae (hT _) (hT _)).symm.trans (orthonormal_iff_ite.1 on i j), fun F G hF hG => ?_⟩
  --> F G : ↑S2 → ℝ;  hF : Bdm F;  hG : Bdm G
  --> ⊢ HasSum (fun j => (∫ (ω : ↑S2), pev ((fun j => Y j.fst j.snd) j) ↑ω * F ω ∂sph) * ∫ (ω : ↑S2), pev ((fun j => Y j.fst j.snd) j) ↑ω * G ω ∂sph) (∫ (ω : ↑S2), F ω * G ω ∂sph)
  have f := (hF.memLp (μ := sph)).coeFn_toLp
  --> f : ↑↑(MemLp.toLp F ⋯) =ᵐ[sph] F
  have g := (hG.memLp (μ := sph)).coeFn_toLp
  --> g : ↑↑(MemLp.toLp G ⋯) =ᵐ[sph] G
  rw [← inner_ae f g]
  --> ⊢ HasSum … ⟪MemLp.toLp F ⋯, MemLp.toLp G ⋯⟫
  refine (b.hasSum_inner_mul_inner _ _).congr_fun fun j => ?_
  --> j : Jx  ⊢ … = ⟪MemLp.toLp F ⋯, b j⟫ * ⟪b j, MemLp.toLp G ⋯⟫
  rw [real_inner_comm, show b j = T (Y j.1 j.2) from congrFun (HilbertBasis.coe_mk on _) j, inner_ae (hT _) f, inner_ae (hT _) g]

end

/-! # Waves -/
section
open MeasureTheory Finset Filter Topology
open scoped RealInnerProductSpace

/-! The partial waves of an orbital, and of its energies. -/

/-- The radial functions on which the forms are defined. -/
structure Rad (f : ℝ → ℝ) : Prop where
  meas : Measurable f
  der : ∀ r > 0, HasDerivAt f (deriv f r) r
  cont : ContinuousOn (deriv f) (Set.Ioi 0)
  bd : ∃ C, ∀ r > 0, |f r / r| ≤ C ∧ |deriv f r| ≤ C
  far : ∃ B, ∀ r ≥ B, f r = 0

section
variable {f g P : ℝ → ℝ}
lemma Rad.of {f' : ℝ → ℝ} (m : Measurable f) (d : ∀ r > 0, HasDerivAt f (f' r) r) (c : ContinuousOn f' (Set.Ioi 0))
    (b1 : ∃ C, ∀ r > 0, |f r / r| ≤ C) (b2 : ∃ C, ∀ r > 0, |f' r| ≤ C) (far : ∃ B, ∀ r ≥ B, f r = 0) : Rad f := by
  obtain ⟨A, a⟩ := b1; obtain ⟨B, b⟩ := b2
  --> A : ℝ;  a : ∀ r > 0, |f r / r| ≤ A;  B : ℝ;  b : ∀ r > 0, |f' r| ≤ B
  exact ⟨m, fun r h => (d r h).differentiableAt.hasDerivAt, c.congr fun r h => (d r h).deriv,
    ⟨max A B, fun r h => ⟨le_max_of_le_left (a r h), (d r h).deriv ▸ le_max_of_le_right (b r h)⟩⟩, far⟩
lemma Rad.comb (h : Rad f) (k : Rad g) (s t : ℝ) : Rad fun r => s * f r + t * g r := by
  obtain ⟨A, a⟩ := h.bd; obtain ⟨B, b⟩ := k.bd; obtain ⟨A', a'⟩ := h.far; obtain ⟨B', b'⟩ := k.far
  --> A : ℝ;  a : ∀ r > 0, |f r / r| ≤ A ∧ |deriv f r| ≤ A;  B : ℝ
  --> b : ∀ r > 0, |g r / r| ≤ B ∧ |deriv g r| ≤ B;  A' : ℝ;  a' : ∀ r ≥ A', f r = 0;  B' : ℝ
  --> b' : ∀ r ≥ B', g r = 0
  have ab : ∀ {x y}, |x| ≤ A → |y| ≤ B → |s * x + t * y| ≤ |s| * A + |t| * B := fun _ _ => (abs_add_le _ _).trans (by rw [abs_mul, abs_mul]; /-> x✝¹ : |x✝²| ≤ A;  x✝ : |y✝| ≤ B  ⊢ |s| * |x✝²| + |t| * |y✝| ≤ |s| * A + |t| * B -/ gcongr)
  exact .of ((h.meas.const_mul s).add (k.meas.const_mul t)) (fun r hr => ((h.der r hr).const_mul s).add ((k.der r hr).const_mul t))
    ((continuousOn_const.mul h.cont).add (continuousOn_const.mul k.cont))
    ⟨|s| * A + |t| * B, fun r hr => by simpa only [add_div, mul_div_assoc] using ab (a r hr).1 (b r hr).1⟩ ⟨_, fun r hr => ab (a r hr).2 (b r hr).2⟩
    ⟨max A' B', fun r hr => by simp [a' r (le_of_max_le_left hr), b' r (le_of_max_le_right hr)]⟩
lemma deriv_far {B r : ℝ} (h : ∀ r ≥ B, f r = 0) (hr : B < r) : deriv f r = 0 :=
  (EventuallyEq.deriv_eq (f := fun _ => 0) ((eventually_ge_nhds hr).mono h)).trans (deriv_const _ _)
lemma box_int (B C : ℝ) : Integrable ((Set.Icc 0 B).indicator fun _ => C) μp :=
  (IntegrableOn.integrable_indicator (μ := volume) (integrableOn_const (by simp)) measurableSet_Icc).integrableOn
lemma box_le {B C : ℝ} (b : ∀ r > 0, r ≤ B → |f r| ≤ C) (far : ∀ r > 0, B < r → f r = 0) : ∀ᵐ r ∂μp, ‖f r‖ ≤ (Set.Icc 0 B).indicator (fun _ => C) r :=
  ae_restrict_of_forall_mem measurableSet_Ioi fun r (hr : 0 < r) => by
    --> ⊢ ‖f r‖ ≤ (Set.Icc 0 B).indicator (fun x => C) r
    rcases le_or_gt r B with c | c
    --> c : r ≤ B
    · simpa [hr.le, c] using b r hr c
    --> c : B < r
    · simp [far r hr c, c.not_ge]
lemma Rad.memLp (h : Rad f) : MemLp f 2 μp ∧ MemLp (fun r => f r / r) 2 μp ∧ MemLp (deriv f) 2 μp := by
  obtain ⟨C, b⟩ := h.bd; obtain ⟨B, far⟩ := h.far
  --> C : ℝ;  b : ∀ r > 0, |f r / r| ≤ C ∧ |deriv f r| ≤ C;  B : ℝ;  far : ∀ r ≥ B, f r = 0
  have i : ∀ C : ℝ, MemLp ((Set.Icc 0 B).indicator fun _ => C) 2 μp := fun C =>
    (memLp_indicator_const (μ := volume) 2 measurableSet_Icc C (.inr (by simp))).restrict _
  --> i : ∀ (C : ℝ), MemLp ((Set.Icc 0 B).indicator fun x => C) 2 μp
  refine ⟨(i (C * B)).mono' h.meas.aestronglyMeasurable (box_le (fun r hr c => ?_) fun r _ c => far r c.le),
    (i C).mono' (h.meas.div measurable_id).aestronglyMeasurable (box_le (fun r hr _ => (b r hr).1) fun r _ c => by simp [far r c.le]),
    (i C).mono' (measurable_deriv f).aestronglyMeasurable (box_le (fun r hr _ => (b r hr).2) fun r _ => deriv_far far)⟩
  --> r : ℝ;  hr : r > 0;  c : r ≤ B  ⊢ |f r| ≤ C * B
  rw [← div_mul_cancel₀ (f r) hr.ne', abs_mul, abs_of_pos hr]
  --> ⊢ |f r / r| * r ≤ C * B
  exact mul_le_mul (b r hr).1 c hr.le ((abs_nonneg _).trans (b r hr).1)

noncomputable def ipR (f g : ℝ → ℝ) : ℝ := ∫ r, f r * g r ∂μp
noncomputable def veff (z : ℝ) (P : ℝ → ℝ) (l : ℕ) (r : ℝ) : ℝ := l * (l + 1) / r ^ 2 - z / r + P r
/-- The form of `-d²/dr² + l(l+1)/r² - z/r + P`. -/
noncomputable def Bf (z : ℝ) (P : ℝ → ℝ) (l : ℕ) (f g : ℝ → ℝ) : ℝ := ∫ r, (deriv f r * deriv g r + veff z P l r * (f r * g r)) ∂μp
lemma Rad.ipI (h : Rad f) (k : Rad g) : HasInt μp (fun r => f r * g r) (ipR f g) := (h.memLp.1.integrable_mul k.memLp.1).hasInt
lemma Rad.divI (h : Rad f) (k : Rad g) : HasInt μp (fun r => f r / r * (g r / r)) (ipR (fun r => f r / r) fun r => g r / r) :=
  (h.memLp.2.1.integrable_mul k.memLp.2.1).hasInt
lemma Rad.BfI (h : Rad f) (k : Rad g) (z) (hP : Bdm P) (l) :
    HasInt μp (fun r => deriv f r * deriv g r + veff z P l r * (f r * g r)) (Bf z P l f g) :=
  ((((h.memLp.2.2.integrable_mul k.memLp.2.2).add ((h.divI k).1.const_mul (l * (l + 1)))).sub ((h.memLp.2.1.integrable_mul k.memLp.1).const_mul z)).add
    (hP.mulInt (h.ipI k).1)).congr (.of_forall fun r => by simp [veff]; ring) |>.hasInt
lemma Bf_symm (z P l f g) : Bf z P l f g = Bf z P l g f := by simp only [Bf, mul_comm (f _), mul_comm (deriv f _)]
lemma ipR_symm (f g) : ipR f g = ipR g f := by simp only [ipR, mul_comm]
lemma ipR_nonneg (f) : 0 ≤ ipR f f := integral_nonneg fun _ => mul_self_nonneg _
lemma Rad.Bf_comb (h : Rad f) (k : Rad g) (z) (hP : Bdm P) (l) (s t : ℝ) : Bf z P l (fun r => s * f r + t * g r) (fun r => s * f r + t * g r) =
    s ^ 2 * Bf z P l f f + 2 * s * t * Bf z P l f g + t ^ 2 * Bf z P l g g :=
  (((((h.BfI h z hP l).cmul _).add ((h.BfI k z hP l).cmul _)).add ((k.BfI k z hP l).cmul _)).on measurableSet_Ioi (fun r hr => by
    --> ⊢ s ^ 2 * (deriv f r * deriv f r + veff z P l r * (f r * f r)) + 2 * s * t * (deriv f r * deriv g r + veff z P l r * (f r * g r)) + t ^ 2 * (deriv g r * deriv g r + veff z P l r * (g r * g r)) = deriv (fun r => s * f r + t * g r) r * deriv (fun r => s * f r + t * g r) r + veff z P l r * ((fun r => s * f r + t * g r) r * (fun r => s * f r + t * g r) r)
    rw [(((h.der r hr).const_mul s).fun_add ((k.der r hr).const_mul t)).deriv]; ring) rfl).2
lemma Rad.ip_comb (h : Rad f) (k : Rad g) (s t : ℝ) : ipR (fun r => s * f r + t * g r) (fun r => s * f r + t * g r) =
    s ^ 2 * ipR f f + 2 * s * t * ipR f g + t ^ 2 * ipR g g :=
  (((((h.ipI h).cmul _).add ((h.ipI k).cmul _)).add ((k.ipI k).cmul _)).congr (fun r => by ring) rfl).2
lemma Bf_congr (z P l) (e : ∀ r > 0, f r = g r) : Bf z P l f f = Bf z P l g g :=
  setIntegral_congr_fun measurableSet_Ioi fun r hr => by simp only [e r hr, EventuallyEq.deriv_eq ((eventually_gt_nhds hr).mono e)]
lemma ipR_congr {f' g' : ℝ → ℝ} (e : ∀ r > 0, f r = f' r) (e' : ∀ r > 0, g r = g' r) : ipR f g = ipR f' g' :=
  setIntegral_congr_fun measurableSet_Ioi fun r hr => by simp only [e r hr, e' r hr]

lemma rad_mul {f' : ℝ → ℝ} (d : ∀ r, HasDerivAt f (f' r) r) (c : Continuous f') (s : HasCompactSupport f) (l : ℕ) : Rad (fun r => r * f r) ∧
    HasInt μp (fun r => (r * f' r) ^ 2 + l * (l + 1) * f r ^ 2) (Bf 0 (fun _ => 0) l (fun r => r * f r) fun r => r * f r) := by
  have cf : Continuous f := continuous_iff_continuousAt.2 fun r => (d r).continuousAt
  have s' : HasCompactSupport f' := (funext fun r => (d r).deriv) ▸ s.deriv
  obtain ⟨R, hR⟩ := vanish_far s
  --> R : ℝ;  hR : ∀ (x : ℝ), R ≤ ‖x‖ → f x = 0
  have far : ∀ r ≥ R, f r = 0 := fun r hr => hR r (hr.trans (le_abs_self r))
  have D := fun r => (hasDerivAt_id' r).fun_mul (d r)
  --> D : ∀ (r : ℝ), HasDerivAt (fun i => i * f i) (1 * f r + r * f' r) r
  have rad : Rad fun r => r * f r := .of (by fun_prop) (fun r _ => D r) (by fun_prop)
    ((cf.bounded_above_of_compact_support s).imp fun C h r hr => by rw [mul_div_cancel_left₀ _ hr.ne']; /-> C : ℝ;  h : ∀ (x : ℝ), ‖f x‖ ≤ C;  r : ℝ;  hr : r > 0  ⊢ |f r| ≤ C -/ exact h r)
    ((Continuous.bounded_above_of_compact_support (f := fun r => 1 * f r + r * f' r) (by fun_prop) (s.mul_left.add s'.mul_left)).imp fun C h r _ => h r)
    ⟨R, fun r hr => by simp [far r hr]⟩
  have i : Integrable fun r => (f r + 2 * r * f' r) * f r := Continuous.integrable_of_hasCompactSupport (by fun_prop) s.mul_left
  have Z := integral_Ioi_of_hasDerivAt_of_tendsto' (a := 0) (m := 0) (fun r _ => ((D r).fun_mul (d r)).congr_deriv (by ring)) i.integrableOn
    (tendsto_const_nhds.congr' (by filter_upwards [eventually_ge_atTop R] with r hr; /-> r : ℝ;  hr : R ≤ r  ⊢ 0 = r * f r * f r -/ simp [far r hr]))
  --> Z : ∫ (x : ℝ) in Set.Ioi 0, (f x + 2 * x * f' x) * f x = 0 - 0 * f 0 * f 0
  refine ⟨rad, ((rad.BfI rad 0 (.const 0) l).sub ⟨i.integrableOn, Z⟩).on measurableSet_Ioi (fun r (hr : 0 < r) => ?_) (by simp)⟩
  --> r : ℝ;  hr : 0 < r
  --> ⊢ deriv (fun r => r * f r) r * deriv (fun r => r * f r) r + veff 0 (fun x => 0) l r * (r * f r * (r * f r)) - (f r + 2 * r * f' r) * f r = …
  rw [(D r).deriv, veff]; field_simp; /-> ⊢ (f r + r * f' r) ^ 2 + f r ^ 2 * (↑l * (↑l + 1) - r * 0 + r ^ 2 * 0) - f r * (f r + r * f' r * 2) = r ^ 2 * f' r ^ 2 + f r ^ 2 * ↑l * (↑l + 1) -/ ring
end

noncomputable def Yp : Jx → P3 := exists_harmonics.choose
lemma Yp_harm (j : Jx) : Yp j ∈ Harm j.1 := exists_harmonics.choose_spec.1 j
lemma Yp_on (i j) : HasInt sph (fun ω : S2 => pev (Yp i) ω * pev (Yp j) ω) (if i = j then 1 else 0) :=
  (sphI (by fun_prop)).congr (fun _ => rfl) (exists_harmonics.choose_spec.2.1 i j)
lemma sph_bdm {F : S2 → ℝ} (h : Continuous F) : Bdm F := ⟨h.measurable, h.bounded_above_of_compact_support (.of_compactSpace _)⟩
noncomputable def coef (j : Jx) (F : S2 → ℝ) : ℝ := ∫ ω : S2, pev (Yp j) ω * F ω ∂sph
lemma coef_sum {F G : S2 → ℝ} (h : Bdm F) (k : Bdm G) : HasSum (fun j => coef j F * coef j G) (∫ ω, F ω * G ω ∂sph) :=
  exists_harmonics.choose_spec.2.2 F G h k
lemma coef_le {F : S2 → ℝ} (h : Bdm F) (s : Finset Jx) : ∑ j ∈ s, coef j F ^ 2 ≤ ∫ ω, F ω * F ω ∂sph := by
  simpa only [sq] using sum_le_hasSum s (fun _ _ => mul_self_nonneg _) (coef_sum h h)
lemma coef_mul (j) (c : ℝ) (F : S2 → ℝ) : coef j (fun ω => c * F ω) = c * coef j F := by simp only [coef, mul_left_comm _ c, integral_const_mul]

/-- The radial function of `f` in the channel `j`. -/
noncomputable def pw (j : Jx) (f : Space → ℝ) (r : ℝ) : ℝ := r * coef j fun ω => f (r • (ω : Space))

variable {f g : Space → ℝ} {P : ℝ → ℝ}

lemma pw_mul (j) (w : ℝ → ℝ) (f : Space → ℝ) {r : ℝ} (hr : 0 < r) : pw j (fun x => w ‖x‖ * f x) r = w r * pw j f r := by
  simp only [pw, S2_smul _ hr, coef_mul]; /-> ⊢ r * (w r * coef j fun ω => f (r • ↑ω)) = w r * (r * coef j fun ω => f (r • ↑ω)) -/ ring
lemma pw_single {j : Jx} {r c : ℝ} (h : ∀ ω : S2, r * f (r • (ω : Space)) = c * pev (Yp j) ω) (i) : pw i f r = if i = j then c else 0 := by
  rw [pw, ← coef_mul]; simp only [h]; rw [coef_mul, coef, (Yp_on i j).2]; /-> ⊢ (c * if i = j then 1 else 0) = if i = j then c else 0 -/ simp
lemma pw_meas (j) (h : Measurable f) : Measurable (pw j f) :=
  measurable_id.mul (StronglyMeasurable.integral_prod_right' (ν := sph) (f := fun p : ℝ × S2 => pev (Yp j) p.2 * f (p.1 • (p.2 : Space)))
    (Measurable.stronglyMeasurable (by fun_prop))).measurable

lemma pw_sum (h : Bdm f) (k : Bdm g) (cs : HasCompactSupport g) (hP : Bdm P) {z c : ℝ}
    (I : HasInt volume (fun x => (P ‖x‖ - z / ‖x‖) * (f x * g x)) c) :
    HasSum (fun j => ∫ r, (P r - z / r) * (pw j f r * pw j g r) ∂μp) c := by
  have on : ∀ {f : Space → ℝ}, Bdm f → ∀ r : ℝ, Bdm fun ω : S2 => f (r • (ω : Space)) := fun h r => h.comp (by fun_prop)
  have bd : ∀ {f : Space → ℝ}, Bdm f → ∃ C, ∀ (r : ℝ) s, ∑ j ∈ s, (coef j fun ω => f (r • (ω : Space))) ^ 2 ≤ C := fun h => by
    --> h : Bdm f✝  ⊢ ∃ C, ∀ (r : ℝ) (s : Finset Jx), ∑ j ∈ s, (coef j fun ω => f✝ (r • ↑ω)) ^ 2 ≤ C
    obtain ⟨C, hC⟩ := (h.mul h).2
    --> C : ℝ;  hC : ∀ (x : Space), |(fun x => f✝ x * f✝ x) x| ≤ C
    exact ⟨_, fun r s => (coef_le (on h r) s).trans (integral_mono (on (h.mul h) r).int (integrable_const C) fun _ => le_of_abs_le (hC _))⟩
  obtain ⟨A, a⟩ := bd h; obtain ⟨B, b⟩ := bd k; obtain ⟨R, hR⟩ := vanish_far cs; obtain ⟨mP, C, hC⟩ := hP
  --> A : ℝ;  a : ∀ (r : ℝ) (s : Finset Jx), ∑ j ∈ s, (coef j fun ω => f (r • ↑ω)) ^ 2 ≤ A;  B : ℝ
  --> b : ∀ (r : ℝ) (s : Finset Jx), ∑ j ∈ s, (coef j fun ω => g (r • ↑ω)) ^ 2 ≤ B;  R : ℝ
  --> hR : ∀ (x : Space), R ≤ ‖x‖ → g x = 0;  mP : Measurable P;  C : ℝ;  hC : ∀ (x : ℝ), |P x| ≤ C
  have e : ∀ (s : Finset Jx), ∀ r > 0, ∑ j ∈ s, (P r - z / r) * (pw j f r * pw j g r) =
      r * (r * P r - z) * ∑ j ∈ s, (coef j fun ω => f (r • (ω : Space))) * coef j fun ω => g (r • (ω : Space)) := fun s r hr => by
    --> s : Finset Jx;  r : ℝ;  hr : r > 0
    --> ⊢ ∑ j ∈ s, … = r * (r * P r - z) * ∑ j ∈ s, (coef j fun ω => f (r • ↑ω)) * coef j fun ω => g (r • ↑ω)
    rw [mul_sum]; /-> ⊢ … = ∑ i ∈ s, r * (r * P r - z) * ((coef i fun ω => f (r • ↑ω)) * coef i fun ω => g (r • ↑ω)) -/ exact sum_congr rfl fun _ _ => by unfold pw; /-> x✝¹ : Jx;  x✝ : x✝¹ ∈ s  ⊢ (P r - z / r) * ((r * coef x✝¹ fun ω => f (r • ↑ω)) * (r * coef x✝¹ fun ω => g (r • ↑ω))) = r * (r * P r - z) * ((coef x✝¹ fun ω => f (r • ↑ω)) * coef x✝¹ fun ω => g (r • ↑ω)) -/ field_simp
  have dom := fun s : Finset Jx => box_le (f := fun r => ∑ j ∈ s, (P r - z / r) * (pw j f r * pw j g r)) (B := R) (C := R * (R * C + |z|) * √(A * B))
    (fun r hr le => by
      --> s : Finset Jx;  r : ℝ;  hr : r > 0;  le : r ≤ R
      --> ⊢ |∑ j ∈ s, (P r - z / r) * (pw j f r * pw j g r)| ≤ R * (R * C + |z|) * √(A * B)
      have R0 := hr.le.trans le
      --> R0 : 0 ≤ R
      have C0 := (abs_nonneg _).trans (hC r)
      --> C0 : 0 ≤ C
      rw [e s r hr, abs_mul, abs_mul, abs_of_pos hr]; gcongr
      --> ⊢ |r * P r - z| ≤ R * C + |z|
      · refine (abs_sub _ _).trans ?_; rw [abs_mul, abs_of_pos hr]; gcongr; /-> ⊢ |P r| ≤ C -/ exact hC r
      --> ⊢ |∑ j ∈ s, (coef j fun ω => f (r • ↑ω)) * coef j fun ω => g (r • ↑ω)| ≤ √(A * B)
      · exact Real.abs_le_sqrt ((sum_mul_sq_le_sq_mul_sq _ _ _).trans (mul_le_mul (a r s) (b r s) (by positivity) (by simpa using a r ∅))))
    fun r hr lt => by simp [pw, coef, fun ω => hR _ (lt.le.trans (S2_smul ω hr).ge)]
  --> dom : ∀ (s : Finset Jx), ∀ᵐ (r : ℝ) ∂μp, ‖∑ j ∈ s, (P r - z / r) * (pw j f r * pw j g r)‖ ≤ (Set.Icc 0 R).indicator (fun x => R * (R * C + |z|) * √(A * B)) r
  have m : ∀ s : Finset Jx, AEStronglyMeasurable (fun r => ∑ j ∈ s, (P r - z / r) * (pw j f r * pw j g r)) μp := fun s =>
    (Finset.measurable_fun_sum _ fun j _ => by have := pw_meas j h.1; have := pw_meas j k.1; fun_prop).aestronglyMeasurable
  rw [← I.polar.inner_fst.2]
  --> ⊢ HasSum … (∫ (x : ℝ), (fun y => ∫ (x : ↑S2), (x, y).2 ^ 2 * ((P ‖(x, y).2 • ↑(x, y).1‖ - z / ‖(x, y).2 • ↑(x, y).1‖) * (f ((x, y).2 • ↑(x, y).1) * g ((x, y).2 • ↑(x, y).1))) ∂sph) x ∂μp)
  refine (tendsto_integral_filter_of_dominated_convergence (l := atTop) _ (.of_forall m) (.of_forall dom) (box_int _ _)
    (ae_restrict_of_forall_mem measurableSet_Ioi fun r (hr : 0 < r) => ?_)).congr fun s =>
    integral_finset_sum s fun j _ => by simpa only [sum_singleton] using (box_int _ _).mono' (m {j}) (dom {j})
  --> r : ℝ;  hr : 0 < r
  --> ⊢ Tendsto (fun n => ∑ j ∈ n, …) atTop (𝓝 (∫ (x : ↑S2), (x, r).2 ^ 2 * ((P ‖(x, r).2 • ↑(x, r).1‖ - z / ‖(x, r).2 • ↑(x, r).1‖) * (f ((x, r).2 • ↑(x, r).1) * g ((x, r).2 • ↑(x, r).1))) ∂sph))
  simp only [e _ r hr, S2_smul _ hr, integral_const_mul]
  --> ⊢ Tendsto (fun n => r * (r * P r - z) * ∑ j ∈ n, (coef j fun ω => f (r • ↑ω)) * coef j fun ω => g (r • ↑ω)) atTop (𝓝 (r ^ 2 * ((P r - z / r) * ∫ (a : ↑S2), f (r • ↑a) * g (r • ↑a) ∂sph)))
  rw [← mul_assoc, show r ^ 2 * (P r - z / r) = r * (r * P r - z) by field_simp]
  --> ⊢ Tendsto … atTop (𝓝 (r * (r * P r - z) * …))
  exact Tendsto.const_mul _ (coef_sum (on h r) (on k r))

lemma pw_ip (h : Bdm f) (k : BM g) (cs : HasCompactSupport g) : HasSum (fun j => ipR (pw j f) (pw j g)) (∫ x, f x * g x) := by
  simpa [ipR] using pw_sum h k.1 cs (.const 1) (z := 0) (c := ∫ x, f x * g x) (by simpa using (h.bm k).2.hasInt)
lemma pw_norm (e e' : TF) : HasSum (fun j => ipR (pw j e) (pw j e')) ⟪e, e'⟫ := pw_ip e.bm.1 e'.bm e'.supp

lemma pw_pot (j : Jx) (h : BM f) {r : ℝ} (hr : 0 < r) : pw j (pot f) r = ∫ s, area * r * s * Kc j.1 r s * pw j f s ∂μp := by
  have Y := sph_bdm (F := fun ω => pev (Yp j) ω) (by fun_prop)
  --> Y : Bdm fun ω => pev (Yp j) ↑ω
  have I := (h.prodInt (μ := sph) (T := fun ω : S2 => r • (ω : Space)) Y.1 Y.int (by fun_prop) one_le_two one_ne_zero).hasInt
  --> I : HasInt (sph.prod volume) (fun q => f q.2 / ‖r • ↑q.1 - q.2‖ ^ 1 * pev (Yp j) ↑q.1) (∫ (x : ↑S2 × Space), f x.2 / ‖r • ↑x.1 - x.2‖ ^ 1 * pev (Yp j) ↑x.1 ∂sph.prod volume)
  have A := (I.inner_snd.congr (g := fun ω : S2 => pev (Yp j) ω * pot f (r • (ω : Space))) (fun ω => by
    --> ω : ↑S2
    --> ⊢ ∫ (y : Space), f (ω, y).2 / ‖r • ↑(ω, y).1 - (ω, y).2‖ ^ 1 * pev (Yp j) ↑(ω, y).1 = pev (Yp j) ↑ω * pot f (r • ↑ω)
    simp only [integral_mul_const, pow_one]; exact mul_comm _ _) rfl).2
  --> A : ∫ (x : ↑S2), (fun ω => pev (Yp j) ↑ω * pot f (r • ↑ω)) x ∂sph = ∫ (x : ↑S2 × Space), f x.2 / ‖r • ↑x.1 - x.2‖ ^ 1 * pev (Yp j) ↑x.1 ∂sph.prod volume
  rw [pw, coef, A]
  --> ⊢ r * ∫ (x : ↑S2 × Space), f x.2 / ‖r • ↑x.1 - x.2‖ ^ 1 * pev (Yp j) ↑x.1 ∂sph.prod volume = …
  refine (((I.inner_fst.polar.inner_fst).cmul r).ae ?_ rfl).2.symm
  --> ⊢ ∀ᵐ (x : ℝ) ∂μp, r * ∫ (x_1 : ↑S2), (x_1, x).2 ^ 2 * ∫ (x_2 : ↑S2), f (x_2, (x_1, x).2 • ↑(x_1, x).1).2 / ‖r • ↑(x_2, (x_1, x).2 • ↑(x_1, x).1).1 - (x_2, (x_1, x).2 • ↑(x_1, x).1).2‖ ^ 1 * pev (Yp j) ↑(x_2, (x_1, x).2 • ↑(x_1, x).1).1 ∂sph ∂sph = area * r * x * Kc j.fst r x * pw j f x
  filter_upwards [ae_restrict_mem measurableSet_Ioi, ae_restrict_of_ae (show ∀ᵐ s : ℝ, r ≠ s by simp [ae_iff])] with s hs ne
  --> s : ℝ;  hs : s ∈ Set.Ioi 0;  ne : r ≠ s
  --> ⊢ r * ∫ (x : ↑S2), s ^ 2 * ∫ (x_1 : ↑S2), f (s • ↑x) / ‖r • ↑x_1 - s • ↑x‖ ^ 1 * pev (Yp j) ↑x_1 ∂sph ∂sph = area * r * s * Kc j.fst r s * pw j f s
  have : ∀ η : S2, ∫ ω : S2, f (s • (η : Space)) / ‖r • (ω : Space) - s • (η : Space)‖ ^ 1 * pev (Yp j) ω ∂sph =
      area * Kc j.1 r s * (pev (Yp j) η * f (s • (η : Space))) := fun η => by
    --> η : ↑S2
    --> ⊢ ∫ (ω : ↑S2), f (s • ↑η) / ‖r • ↑ω - s • ↑η‖ ^ 1 * pev (Yp j) ↑ω ∂sph = area * Kc j.fst r s * (pev (Yp j) ↑η * f (s • ↑η))
    simp only [pow_one, div_mul_eq_mul_div, mul_div_assoc, integral_const_mul, norm_sub_rev (r • _)]
    --> ⊢ f (s • ↑η) * ∫ (a : ↑S2), pev (Yp j) ↑a / ‖s • ↑η - r • ↑a‖ ∂sph = …
    rw [multipole (Yp_harm j) hs hr ne.symm, Kc_symm]; /-> ⊢ f (s • ↑η) * (area * Kc j.fst r s * pev (Yp j) ↑η) = area * Kc j.fst r s * (pev (Yp j) ↑η * f (s • ↑η)) -/ ring
  simp only [this, integral_const_mul, pw, coef]; /-> ⊢ r * (s ^ 2 * (area * Kc j.fst r s * ∫ (a : ↑S2), pev (Yp j) ↑a * f (s • ↑a) ∂sph)) = area * r * s * Kc j.fst r s * (s * ∫ (a : ↑S2), pev (Yp j) ↑a * f (s • ↑a) ∂sph) -/ ring

lemma sph_bessel {F : Space → ℝ} (h : ContDiff ℝ 1 F) (s : Finset Jx) :
    ∑ j ∈ s, ((coef j fun ω => fderiv ℝ F ω ω) ^ 2 + j.1 * (j.1 + 1) * (coef j fun ω => F ω) ^ 2) ≤ ∫ ω : S2, ∑ k, fderiv ℝ F ω (axis k) ^ 2 ∂sph := by
  have c := h.continuous
  --> c : Continuous F
  have cd := h.continuous_fderiv one_ne_zero
  --> cd : Continuous (fderiv ℝ F)
  let t := fun (F : Space → ℝ) (ω : S2) (k : Fin 3) => fderiv ℝ F ω (axis k) - (ω : Space) k * fderiv ℝ F ω ω
  have tt : ∀ F G ω, ∑ k, t F ω k * t G ω k = ∑ k, fderiv ℝ F ω (axis k) * fderiv ℝ G ω (axis k) - fderiv ℝ F ω ω * fderiv ℝ G ω ω := fun F G ω => by
    --> h : ContDiff ℝ 1 F✝;  c : Continuous F✝;  cd : Continuous (fderiv ℝ F✝);  G : Space → ℝ;  ω : ↑S2
    --> ⊢ ∑ k, t F ω k * t G ω k = ∑ k, (fderiv ℝ F ↑ω) (axis k) * (fderiv ℝ G ↑ω) (axis k) - (fderiv ℝ F ↑ω) ↑ω * (fderiv ℝ G ↑ω) ↑ω
    have a := clm_axis (fderiv ℝ F ω) ω; have b := clm_axis (fderiv ℝ G ω) ω; have c := S2_sq ω
    --> a : (fderiv ℝ F ↑ω) ↑ω = ∑ k, (↑ω).ofLp k * (fderiv ℝ F ↑ω) (axis k)
    --> b : (fderiv ℝ G ↑ω) ↑ω = ∑ k, (↑ω).ofLp k * (fderiv ℝ G ↑ω) (axis k);  c : ∑ k, (↑ω).ofLp k ^ 2 = 1
    simp only [t, Fin.sum_univ_three] at a b c ⊢
    --> a : (fderiv ℝ F ↑ω) ↑ω = (↑ω).ofLp 0 * (fderiv ℝ F ↑ω) (axis 0) + (↑ω).ofLp 1 * (fderiv ℝ F ↑ω) (axis 1) + (↑ω).ofLp 2 * (fderiv ℝ F ↑ω) (axis 2)
    --> b : (fderiv ℝ G ↑ω) ↑ω = (↑ω).ofLp 0 * (fderiv ℝ G ↑ω) (axis 0) + (↑ω).ofLp 1 * (fderiv ℝ G ↑ω) (axis 1) + (↑ω).ofLp 2 * (fderiv ℝ G ↑ω) (axis 2)
    --> c : (↑ω).ofLp 0 ^ 2 + (↑ω).ofLp 1 ^ 2 + (↑ω).ofLp 2 ^ 2 = 1  ⊢ (long)
    linear_combination fderiv ℝ G ω ω * a + fderiv ℝ F ω ω * b + fderiv ℝ F ω ω * fderiv ℝ G ω ω * c
  have key : ∀ {F : Space → ℝ}, ContDiff ℝ 1 F → ∀ j, HasInt sph (fun ω => ∑ k, t F ω k * t (pev (Yp j)) ω k) (j.1 * (j.1 + 1) * coef j fun ω => F ω) :=
    fun {F} h j => ((harm_parts (Yp_harm j) h).add ((sphI (F := fun ω => pev (Yp j) ω * F ω) (by have := h.continuous; fun_prop)).cmul (j.1 * (j.1 + 1)))).congr
      (fun ω => by simp only [tt, pev_der, pev_dir _ _ ω, pev_euler (Yp_harm j).1]; ring) (zero_add _)
  let b := fun j => coef j fun ω => F ω
  have := ((((sphI (F := fun ω => ∑ k, fderiv ℝ F ω (axis k) ^ 2) (by fun_prop)).sub (sphI (F := fun ω => fderiv ℝ F ω ω * fderiv ℝ F ω ω) (by fun_prop))).sub
    ((HasInt.sum s fun j _ => (key h j).cmul (b j)).cmul 2)).add
    (HasInt.sum s fun i _ => HasInt.sum s fun j _ => (key (pev_smooth (Yp i)) j).cmul (b i * b j))).nonneg fun ω => by
      --> ω : ↑S2
      --> ⊢ 0 ≤ ∑ k, (fderiv ℝ F ↑ω) (axis k) ^ 2 - (fderiv ℝ F ↑ω) ↑ω * (fderiv ℝ F ↑ω) ↑ω - 2 * ∑ i ∈ s, b i * ∑ k, t F ω k * t (pev (Yp i)) ω k + ∑ i ∈ s, ∑ i_1 ∈ s, b i * b i_1 * ∑ k, t (pev (Yp i)) ω k * t (pev (Yp i_1)) ω k
      refine (show 0 ≤ ∑ k, (t F ω k - ∑ j ∈ s, b j * t (pev (Yp j)) ω k) ^ 2 by positivity).trans (le_of_eq ?_)
      --> ⊢ ∑ k, (t F ω k - ∑ j ∈ s, b j * t (pev (Yp j)) ω k) ^ 2 = …
      simp only [sub_sq, sum_add_distrib, sum_sub_distrib]
      --> ⊢ ∑ x, t F ω x ^ 2 - ∑ x, 2 * t F ω x * ∑ j ∈ s, b j * t (pev (Yp j)) ω x + ∑ x, (∑ j ∈ s, b j * t (pev (Yp j)) ω x) ^ 2 = …
      simp only [sq, ← tt, sum_mul_sum]; simp only [mul_sum]
      --> ⊢ ∑ x, t F ω x * t F ω x - ∑ x, ∑ i ∈ s, 2 * t F ω x * (b i * t (pev (Yp i)) ω x) + ∑ x, ∑ i ∈ s, ∑ j ∈ s, b i * t (pev (Yp i)) ω x * (b j * t (pev (Yp j)) ω x) = ∑ k, t F ω k * t F ω k - ∑ x ∈ s, ∑ i, 2 * (b x * (t F ω i * t (pev (Yp x)) ω i)) + ∑ x ∈ s, ∑ x_1 ∈ s, ∑ i, b x * b x_1 * (t (pev (Yp x)) ω i * t (pev (Yp x_1)) ω i)
      congr 1
      --> ⊢ ∑ x, t F ω x * t F ω x - ∑ x, ∑ i ∈ s, 2 * t F ω x * (b i * t (pev (Yp i)) ω x) = ∑ k, t F ω k * t F ω k - ∑ x ∈ s, ∑ i, 2 * (b x * (t F ω i * t (pev (Yp x)) ω i))
      · congr 1; rw [sum_comm]; /-> ⊢ ∑ y ∈ s, ∑ x, 2 * t F ω x * (b y * t (pev (Yp y)) ω x) = … -/ exact sum_congr rfl fun _ _ => sum_congr rfl fun _ _ => by ring
      --> ⊢ ∑ x, ∑ i ∈ s, ∑ j ∈ s, b i * t (pev (Yp i)) ω x * (b j * t (pev (Yp j)) ω x) = ∑ x ∈ s, ∑ x_1 ∈ s, ∑ i, b x * b x_1 * (t (pev (Yp x)) ω i * t (pev (Yp x_1)) ω i)
      · rw [sum_comm]; refine sum_congr rfl fun _ _ => ?_
        --> x✝¹ : Jx;  x✝ : x✝¹ ∈ s
        --> ⊢ ∑ x, ∑ j ∈ s, b x✝¹ * t (pev (Yp x✝¹)) ω x * (b j * t (pev (Yp j)) ω x) = ∑ x ∈ s, ∑ i, b x✝¹ * b x * (t (pev (Yp x✝¹)) ω i * t (pev (Yp x)) ω i)
        rw [sum_comm]; /-> ⊢ ∑ y ∈ s, ∑ x, b x✝¹ * t (pev (Yp x✝¹)) ω x * (b y * t (pev (Yp y)) ω x) = … -/ exact sum_congr rfl fun _ _ => sum_congr rfl fun _ _ => by ring
  --> this : 0 ≤ ∫ (ω : ↑S2), ∑ k, (fderiv ℝ F ↑ω) (axis k) ^ 2 ∂sph - ∫ (ω : ↑S2), (fderiv ℝ F ↑ω) ↑ω * (fderiv ℝ F ↑ω) ↑ω ∂sph - 2 * ∑ i ∈ s, b i * (↑i.fst * (↑i.fst + 1) * coef i fun ω => F ↑ω) + ∑ i ∈ s, ∑ i_1 ∈ s, b i * b i_1 * (↑i_1.fst * (↑i_1.fst + 1) * coef i_1 fun ω => pev (Yp i) ↑ω)
  have e : ∑ i ∈ s, ∑ j ∈ s, b i * b j * (j.1 * (j.1 + 1) * coef j fun ω => pev (Yp i) ω) = ∑ j ∈ s, j.1 * (j.1 + 1) * b j ^ 2 :=
    sum_congr rfl fun i hi => by simp only [coef, (Yp_on _ _).2, mul_ite, mul_zero, sum_ite_eq', hi, if_true]; /-> i : Jx;  hi : i ∈ s  ⊢ b i * b i * (↑i.fst * (↑i.fst + 1) * 1) = ↑i.fst * (↑i.fst + 1) * b i ^ 2 -/ ring
  rw [e, show ∑ j ∈ s, b j * (j.1 * (j.1 + 1) * coef j fun ω => F ω) = ∑ j ∈ s, j.1 * (j.1 + 1) * b j ^ 2 from sum_congr rfl fun _ _ => by ring] at this
  --> this : 0 ≤ … - 2 * ∑ j ∈ s, ↑j.fst * (↑j.fst + 1) * b j ^ 2 + ∑ j ∈ s, ↑j.fst * (↑j.fst + 1) * b j ^ 2
  rw [sum_add_distrib]; /-> ⊢ ∑ x ∈ s, (coef x fun ω => (fderiv ℝ F ↑ω) ↑ω) ^ 2 + ∑ x ∈ s, ↑x.fst * (↑x.fst + 1) * (coef x fun ω => F ↑ω) ^ 2 ≤ … -/ linarith [coef_le (sph_bdm (F := fun ω => fderiv ℝ F ω ω) (by fun_prop)) s]

lemma pw_kin (j : Jx) (e : TF) : Rad (pw j e) ∧ HasInt μp (fun r => (r * coef j fun ω => fderiv ℝ e.fn (r • (ω : Space)) ω) ^ 2 +
    j.1 * (j.1 + 1) * (coef j fun ω => e (r • (ω : Space))) ^ 2) (Bf 0 (fun _ => 0) j.1 (pw j e) (pw j e)) := by
  obtain ⟨R, hR⟩ := vanish_far e.supp
  --> R : ℝ;  hR : ∀ (x : Space), R ≤ ‖x‖ → ↑e x = 0
  have c : Continuous fun p : ℝ × S2 => pev (Yp j) p.2 * fderiv ℝ e.fn (p.1 • (p.2 : Space)) p.2 := by fun_prop
  refine rad_mul (fun r => ?_) ?_ (.intro (isCompact_closedBall 0 R) fun r hr => ?_) _
  --> r : ℝ
  --> ⊢ HasDerivAt (fun r => coef j fun ω => ↑e (r • ↑ω)) (coef j fun ω => (fderiv ℝ (↑e) (r • ↑ω)) ↑ω) r
  · obtain ⟨C, hC⟩ := ((isCompact_closedBall r 1).prod isCompact_univ).exists_bound_of_continuousOn c.continuousOn
    --> C : ℝ
    --> hC : ∀ x ∈ Metric.closedBall r 1 ×ˢ Set.univ, ‖pev (Yp j) ↑x.2 * (fderiv ℝ (↑e) (x.1 • ↑x.2)) ↑x.2‖ ≤ C
    exact (hasDerivAt_integral_of_dominated_loc_of_deriv_le (μ := sph) (F := fun (r : ℝ) (ω : S2) => pev (Yp j) ω * e (r • (ω : Space)))
      (F' := fun (r : ℝ) (ω : S2) => pev (Yp j) ω * fderiv ℝ e.fn (r • (ω : Space)) ω) (Metric.closedBall_mem_nhds r one_pos)
      (.of_forall fun r => (sphI (by fun_prop)).1.1) (sphI (by fun_prop)).1 (sphI (by fun_prop)).1.1
      (.of_forall fun ω x hx => hC (x, ω) ⟨hx, trivial⟩) (integrable_const C) (.of_forall fun ω x _ => HasDerivAt.const_mul _
      ((e.diff _).hasFDerivAt.comp_hasDerivAt x (by simpa using (hasDerivAt_id x).smul_const (ω : Space))))).2
  --> ⊢ Continuous fun r => coef j fun ω => (fderiv ℝ (↑e) (r • ↑ω)) ↑ω
  · simpa [coef] using continuous_parametric_integral_of_continuous (μ := sph) (f := fun (r : ℝ) (ω : S2) => pev (Yp j) ω * fderiv ℝ e.fn (r • (ω : Space)) ω) c isCompact_univ
  --> r : ℝ;  hr : r ∉ Metric.closedBall 0 R  ⊢ (coef j fun ω => ↑e (r • ↑ω)) = 0
  · simp [coef, fun ω : S2 => hR (r • (ω : Space)) (le_of_lt (by simpa [norm_smul] using hr))]
lemma pw_rad (j : Jx) (e : TF) : Rad (pw j e) := (pw_kin j e).1

/-- The energy of an orbital in the potential `-z/r + P`. -/
noncomputable def qP (z : ℝ) (P : ℝ → ℝ) (e : TF) : ℝ := hone z e e + ∫ x, P ‖x‖ * (e x * e x)

lemma pw_potential (z) (hP : Bdm P) (e : TF) :
    HasSum (fun j => Bf z P j.1 (pw j e) (pw j e) - Bf 0 (fun _ => 0) j.1 (pw j e) (pw j e)) (qP z P e - kin e e) := by
  refine (pw_sum e.bm.1 e.bm.1 e.supp hP (z := z) ((((hP.comp measurable_norm).bm (e.bm.mul e.bm)).2.hasInt.sub ((nucI e e).cmul z)).congr
    (fun _ => by ring) (by rw [qP, hone_apply]; ring))).congr_fun fun j => ?_
  --> j : Jx  ⊢ … = ∫ (r : ℝ), (P r - z / r) * (pw j (↑e) r * pw j (↑e) r) ∂μp
  have h := pw_rad j e
  --> h : Rad (pw j ↑e)
  exact (((h.BfI h z hP _).sub (h.BfI h 0 (.const 0) _)).congr (fun r => by simp only [veff]; ring) rfl).2.symm

lemma pw_energy (z) (hP : Bdm P) (e : TF) : ∃ t ≤ qP z P e, HasSum (fun j => Bf z P j.1 (pw j e) (pw j e)) t := by
  have le : ∀ s : Finset Jx, ∑ j ∈ s, Bf 0 (fun _ => 0) j.1 (pw j e) (pw j e) ≤ kin e e := fun s =>
    (HasInt.sum s fun j _ => (pw_kin j e).2).le (kinI e).polar.inner_fst fun r => by
      --> s : Finset Jx;  r : ℝ
      --> ⊢ ∑ i ∈ s, ((r * coef i fun ω => (fderiv ℝ (↑e) (r • ↑ω)) ↑ω) ^ 2 + ↑i.fst * (↑i.fst + 1) * (coef i fun ω => ↑e (r • ↑ω)) ^ 2) ≤ ∫ (x : ↑S2), (x, r).2 ^ 2 * ∑ k, (fderiv ℝ (↑e) ((x, r).2 • ↑(x, r).1)) (axis k) ^ 2 ∂sph
      have := sph_bessel (F := fun x => e (r • x)) ((e.smooth.of_le (by simp)).comp (contDiff_const_smul r)) s
      --> this : ∑ j ∈ s, ((coef j fun ω => (fderiv ℝ (fun x => ↑e (r • x)) ↑ω) ↑ω) ^ 2 + ↑j.fst * (↑j.fst + 1) * (coef j fun ω => ↑e (r • ↑ω)) ^ 2) ≤ ∫ (ω : ↑S2), ∑ k, (fderiv ℝ (fun x => ↑e (r • x)) ↑ω) (axis k) ^ 2 ∂sph
      simpa only [fderiv_comp_smul, ContinuousLinearMap.smul_apply, smul_eq_mul, coef_mul, mul_pow, mul_sum] using this
  --> le : ∀ (s : Finset Jx), ∑ j ∈ s, Bf 0 (fun x => 0) j.fst (pw j ↑e) (pw j ↑e) ≤ (kin e) e
  have S := summable_of_sum_le (fun j => (pw_kin j e).2.nonneg fun _ => by positivity) le
  --> S : Summable fun j => Bf 0 (fun x => 0) j.fst (pw j ↑e) (pw j ↑e)
  exact ⟨_, by linarith [S.tsum_le_of_sum_le le], ((pw_potential z hP e).add S.hasSum).congr_fun fun _ => by ring⟩

lemma exists_lift (j : Jx) {φ : ℝ → ℝ} (h : φ ∈ tst ℝ) (h0 : ∃ a > 0, ∀ r < a, φ r = 0) :
    ∃ e : TF, (∀ i, ∀ r > 0, pw i e r = if i = j then φ r else 0) ∧ ∀ z P, Bdm P → qP z P e = Bf z P j.1 φ φ := by
  obtain ⟨a, a0, ha⟩ := h0
  --> a : ℝ;  a0 : a > 0;  ha : ∀ r < a, φ r = 0
  obtain ⟨ψ, sm, cs, z0, eψ⟩ : ∃ ψ : ℝ → ℝ, ContDiff ℝ (⊤ : ℕ∞) ψ ∧ HasCompactSupport ψ ∧ (∀ r < a, ψ r = 0) ∧ ∀ r > 0, φ r = r * (r ^ j.1 * ψ r) := by
    refine ⟨fun r => φ r * (r ^ (j.1 + 1))⁻¹, contDiff_iff_contDiffAt.2 fun r => ?_, h.2.mul_right, fun r hr => by simp [ha r hr], fun r hr => by field_simp; /-> r : ℝ;  hr : r > 0  ⊢ φ r * r ^ (j.fst + 1) = φ r * r * r ^ j.fst -/ ring⟩
    --> r : ℝ  ⊢ ContDiffAt ℝ (↑⊤) (fun r => φ r * (r ^ (j.fst + 1))⁻¹) r
    rcases lt_or_ge r a with c | c
    --> c : r < a
    · exact (contDiffAt_const (c := 0)).congr_of_eventuallyEq ((eventually_lt_nhds c).mono fun r hr => by simp [ha r hr])
    --> c : a ≤ r
    · exact h.1.contDiffAt.mul ((contDiffAt_id.pow _).inv (pow_ne_zero _ (a0.trans_le c).ne'))
  obtain ⟨R, hR⟩ := vanish_far cs
  --> R : ℝ;  hR : ∀ (x : ℝ), R ≤ ‖x‖ → ψ x = 0
  let e : TF := .mk (fun x => ψ ‖x‖ * pev (Yp j) x) ⟨ContDiff.mul (contDiff_iff_contDiffAt.2 fun x => by
    --> x : Space  ⊢ ContDiffAt ℝ (↑⊤) (fun x => ψ ‖x‖) x
    rcases lt_or_ge ‖x‖ a with c | c
    --> c : ‖x‖ < a
    · exact (contDiffAt_const (c := 0)).congr_of_eventuallyEq ((tendsto_norm.eventually_lt_const c).mono fun _ => z0 _)
    --> c : a ≤ ‖x‖
    · exact sm.contDiffAt.comp x (contDiffAt_norm ℝ (norm_pos_iff.1 (a0.trans_le c)))) (pev_smooth _),
    .intro (isCompact_closedBall 0 R) fun x hx => by simp [hR ‖x‖ (le_of_lt (by simpa using hx))]⟩
  have ee : ∀ x, e x = ψ ‖x‖ * pev (Yp j) x := fun _ => rfl
  clear_value e
  have p : ∀ i, ∀ r > 0, pw i e r = if i = j then φ r else 0 := fun i r hr => pw_single (fun ω => by
    --> i : Jx;  r : ℝ;  hr : r > 0;  ω : ↑S2  ⊢ r * ↑e (r • ↑ω) = φ r * pev (Yp j) ↑ω
    simp only [ee, S2_smul _ hr, pev_smul (Yp_harm j).1, eψ r hr]; ring) i
  refine ⟨e, p, fun z P hP => ?_⟩
  --> z : ℝ;  P : ℝ → ℝ;  hP : Bdm P
  have u := (pw_potential z hP e).unique (hasSum_single j fun i hi => by
    --> i : Jx;  hi : i ≠ j
    --> ⊢ Bf z P i.fst (pw i ↑e) (pw i ↑e) - Bf 0 (fun x => 0) i.fst (pw i ↑e) (pw i ↑e) = 0
    simp only [Bf_congr (f := pw i e) (g := fun _ => 0) _ _ _ fun r hr => (p i r hr).trans (if_neg hi)]; /-> ⊢ ((Bf z P i.fst (fun x => 0) fun x => 0) - Bf 0 (fun x => 0) i.fst (fun x => 0) fun x => 0) = 0 -/ simp [Bf])
  --> u : qP z P e - (kin e) e = Bf z P j.fst (pw j ↑e) (pw j ↑e) - Bf 0 (fun x => 0) j.fst (pw j ↑e) (pw j ↑e)
  simp only [Bf_congr (f := pw j e) (g := φ) _ _ _ fun r hr => (p j r hr).trans (if_pos rfl)] at u
  --> u : qP z P e - (kin e) e = Bf z P j.fst φ φ - Bf 0 (fun x => 0) j.fst φ φ
  suffices kin e e = Bf 0 (fun _ => 0) j.1 φ φ by linarith
  --> ⊢ (kin e) e = Bf 0 (fun x => 0) j.fst φ φ
  have d := fun r => (sm.differentiable (by simp) r).hasDerivAt
  --> d : ∀ (r : ℝ), HasDerivAt ψ (deriv ψ r) r
  have c0 := sm.continuous
  --> c0 : Continuous ψ
  have c1 := sm.continuous_deriv (by simp)
  --> c1 : Continuous (deriv ψ)
  rw [Bf_congr _ _ _ eψ, ← (rad_mul (fun r => (hasDerivAt_pow j.1 r).fun_mul (d r)) (by fun_prop) cs.mul_left j.1).2.2, ← (kinI e).polar.inner_fst.2]
  --> ⊢ ∫ (x : ℝ), (fun y => ∫ (x : ↑S2), (x, y).2 ^ 2 * ∑ k, (fderiv ℝ (↑e) ((x, y).2 • ↑(x, y).1)) (axis k) ^ 2 ∂sph) x ∂μp = ∫ (x : ℝ), (fun r => (r * (↑j.fst * r ^ (j.fst - 1) * ψ r + r ^ j.fst * deriv ψ r)) ^ 2 + ↑j.fst * (↑j.fst + 1) * (r ^ j.fst * ψ r) ^ 2) x ∂μp
  refine setIntegral_congr_fun measurableSet_Ioi fun r (hr : 0 < r) => ?_
  --> r : ℝ;  hr : 0 < r
  --> ⊢ ∫ (x : ↑S2), (x, r).2 ^ 2 * ∑ k, (fderiv ℝ (↑e) ((x, r).2 • ↑(x, r).1)) (axis k) ^ 2 ∂sph = …
  have D : ∀ (ω : S2) k, r * fderiv ℝ e.fn (r • (ω : Space)) (axis k) =
      r ^ j.1 * (r * deriv ψ r * (ω : Space) k * pev (Yp j) ω + ψ r * pev (MvPolynomial.pderiv k (Yp j)) ω) := fun ω k => by
    --> ω : ↑S2;  k : Fin 3
    --> ⊢ r * (fderiv ℝ (↑e) (r • ↑ω)) (axis k) = r ^ j.fst * (r * deriv ψ r * (↑ω).ofLp k * pev (Yp j) ↑ω + ψ r * pev ((MvPolynomial.pderiv k) (Yp j)) ↑ω)
    have e1 : (fun x => e (r • x)) = fun x => r ^ j.1 * (ψ (r * √(‖x‖ ^ 2)) * pev (Yp j) x) := by
      ext x; simp only [ee, norm_smul_of_nonneg hr.le, pev_smul (Yp_harm j).1, Real.sqrt_sq (norm_nonneg x)]; /-> x : Space  ⊢ ψ (r * ‖x‖) * (r ^ j.fst * pev (Yp j) x) = r ^ j.fst * (ψ (r * ‖x‖) * pev (Yp j) x) -/ ring
    have e2 : HasFDerivAt (fun x => r ^ j.1 * (ψ (r * √(‖x‖ ^ 2)) * pev (Yp j) x)) _ (ω : Space) :=
      (((d _).comp_hasFDerivAt (ω : Space) (((hasStrictFDerivAt_norm_sq (ω : Space)).hasFDerivAt.sqrt (by simp)).const_mul r)).mul (pev_diff _ _)).const_mul _
    --> e2 : HasFDerivAt (fun x => r ^ j.fst * (ψ (r * √(‖x‖ ^ 2)) * pev (Yp j) x)) (r ^ j.fst • ((ψ ∘ fun y => r * √(‖y‖ ^ 2)) ↑ω • fderiv ℝ (pev (Yp j)) ↑ω + pev (Yp j) ↑ω • deriv ψ (r * √(‖↑ω‖ ^ 2)) • r • (1 / (2 * √(‖↑ω‖ ^ 2))) • 2 • (innerSL ℝ) ↑ω)) ↑ω
    have := congrArg (· (axis k)) (fderiv_comp_smul (𝕜 := ℝ) (f := e.fn) (x := ω) r)
    --> this : (fderiv ℝ (fun x => ↑e (r • x)) ↑ω) (axis k) = (r • fderiv ℝ (↑e) (r • ↑ω)) (axis k)
    simp only [e1, e2.fderiv] at this
    --> this : (r ^ j.fst • ((ψ ∘ fun y => r * √(‖y‖ ^ 2)) ↑ω • fderiv ℝ (pev (Yp j)) ↑ω + pev (Yp j) ↑ω • deriv ψ (r * √(‖↑ω‖ ^ 2)) • r • (1 / (2 * √(‖↑ω‖ ^ 2))) • 2 • (innerSL ℝ) ↑ω)) (axis k) = …
    refine this.symm.trans ?_
    --> ⊢ (r ^ j.fst • ((ψ ∘ fun y => r * √(‖y‖ ^ 2)) ↑ω • fderiv ℝ (pev (Yp j)) ↑ω + pev (Yp j) ↑ω • deriv ψ (r * √(‖↑ω‖ ^ 2)) • r • (1 / (2 * √(‖↑ω‖ ^ 2))) • 2 • (innerSL ℝ) ↑ω)) (axis k) = …
    simp [pev_der, inner_axis]; /-> ⊢ r ^ j.fst * (ψ r * …) + r ^ j.fst * (pev (Yp j) ↑ω * (deriv ψ r * (r * (↑ω).ofLp k))) = r ^ j.fst * (r * deriv ψ r * (↑ω).ofLp k * pev (Yp j) ↑ω + ψ r * pev ((MvPolynomial.pderiv k) (Yp j)) ↑ω) -/ ring
  have pl : r * (j.1 * r ^ (j.1 - 1)) = j.1 * r ^ j.1 := by cases j.1 <;> simp; /-> n✝ : ℕ  ⊢ r * ((↑n✝ + 1) * r ^ n✝) = (↑n✝ + 1) * r ^ (n✝ + 1) -/ ring
  refine ((((harm_parts (Yp_harm j) (pev_smooth (Yp j))).cmul ((r ^ j.1 * ψ r) ^ 2)).add ((Yp_on j j).cmul
    ((r ^ j.1) ^ 2 * ((r * deriv ψ r + j.1 * ψ r) ^ 2 + j.1 * (j.1 + 1) * ψ r ^ 2)))).congr (fun ω => ?_) ?_).2
  --> ω : ↑S2
  --> ⊢ (r ^ j.fst * ψ r) ^ 2 * (∑ k, (fderiv ℝ (pev (Yp j)) ↑ω) (axis k) * pev ((MvPolynomial.pderiv k) (Yp j)) ↑ω - ↑j.fst * pev (Yp j) ↑ω * ((fderiv ℝ (pev (Yp j)) ↑ω) ↑ω + (↑j.fst + 1) * pev (Yp j) ↑ω)) + (r ^ j.fst) ^ 2 * ((r * deriv ψ r + ↑j.fst * ψ r) ^ 2 + ↑j.fst * (↑j.fst + 1) * ψ r ^ 2) * (pev (Yp j) ↑ω * pev (Yp j) ↑ω) = (ω, r).2 ^ 2 * ∑ k, (fderiv ℝ (↑e) ((ω, r).2 • ↑(ω, r).1)) (axis k) ^ 2
  · simp only [mul_sum _ _ (r ^ 2), ← mul_pow r, D, pev_der, pev_dir _ _ ω, pev_euler (Yp_harm j).1]
    --> ⊢ (r ^ j.fst * ψ r) ^ 2 * (∑ x, pev ((MvPolynomial.pderiv x) (Yp j)) ↑ω * pev ((MvPolynomial.pderiv x) (Yp j)) ↑ω - ↑j.fst * pev (Yp j) ↑ω * (↑j.fst * pev (Yp j) ↑ω + (↑j.fst + 1) * pev (Yp j) ↑ω)) + … = ∑ x, (r ^ j.fst * (r * deriv ψ r * (↑ω).ofLp x * pev (Yp j) ↑ω + ψ r * pev ((MvPolynomial.pderiv x) (Yp j)) ↑ω)) ^ 2
    have a := S2_sq ω; have b := pev_euler (Yp_harm j).1 ω
    --> a0 : a✝ > 0;  ha : ∀ r < a✝, φ r = 0;  z0 : ∀ r < a✝, ψ r = 0;  a : ∑ k, (↑ω).ofLp k ^ 2 = 1
    --> b : ∑ k, (↑ω).ofLp k * pev ((MvPolynomial.pderiv k) (Yp j)) ↑ω = ↑j.fst * pev (Yp j) ↑ω
    simp only [Fin.sum_univ_three] at a b ⊢
    --> a : (↑ω).ofLp 0 ^ 2 + (↑ω).ofLp 1 ^ 2 + (↑ω).ofLp 2 ^ 2 = 1
    --> b : (↑ω).ofLp 0 * pev ((MvPolynomial.pderiv 0) (Yp j)) ↑ω + (↑ω).ofLp 1 * pev ((MvPolynomial.pderiv 1) (Yp j)) ↑ω + (↑ω).ofLp 2 * pev ((MvPolynomial.pderiv 2) (Yp j)) ↑ω = ↑j.fst * pev (Yp j) ↑ω
    --> ⊢ (long)
    linear_combination -(r ^ j.1 * r * deriv ψ r * pev (Yp j) ω) ^ 2 * a - 2 * (r ^ j.1) ^ 2 * r * deriv ψ r * ψ r * pev (Yp j) ω * b
  --> ⊢ ((r ^ j.fst * ψ r) ^ 2 * 0 + (r ^ j.fst) ^ 2 * ((r * deriv ψ r + ↑j.fst * ψ r) ^ 2 + ↑j.fst * (↑j.fst + 1) * ψ r ^ 2) * if j = j then 1 else 0) = …
  · simp only [if_true]; rw [mul_add r, ← mul_assoc r, pl]; /-> ⊢ (r ^ j.fst * ψ r) ^ 2 * 0 + … * 1 = (↑j.fst * r ^ j.fst * ψ r + r * (r ^ j.fst * deriv ψ r)) ^ 2 + … -/ ring

end

/-! # Cert -/
section
open Finset Filter Topology
open scoped RealInnerProductSpace

/-! An approximate solution of Riccati's equation `hG + Gh + 2GhG = K` bounds Bogoliubov's energy on both sides,
with errors of second order in the residual. -/

variable {H : Type} [NormedAddCommGroup H] [InnerProductSpace ℝ H] [CompleteSpace H] {ι α : Type} [Fintype α]

/-- A bound on the Hilbert-Schmidt norm of the operator with columns `v`. -/
def HSle (v : ι → H) (c : ℝ) : Prop := 0 ≤ c ∧ ∀ s : Finset ι, ∑ i ∈ s, ‖v i‖ ^ 2 ≤ c ^ 2

section
variable {v w : ι → H} {c d t : ℝ}
lemma HSle.of (h : HasSum (fun i => ⟪v i, v i⟫) t) : HSle v √t :=
  ⟨Real.sqrt_nonneg _, fun s => by
    --> ⊢ ∑ i ∈ s, ‖v i‖ ^ 2 ≤ √t ^ 2
    rw [Real.sq_sqrt (h.nonneg fun _ => real_inner_self_nonneg)]
    --> ⊢ ∑ i ∈ s, ‖v i‖ ^ 2 ≤ t
    simpa using sum_le_hasSum s (fun _ _ => real_inner_self_nonneg) h⟩
lemma HSle.cs (h : HSle v c) (k : HSle w d) (s : Finset ι) : |∑ i ∈ s, ⟪v i, w i⟫| ≤ c * d :=
  (abs_sum_le_sum_abs _ _).trans ((sum_le_sum fun _ _ => abs_real_inner_le_norm _ _).trans (le_of_sq_le_sq
    ((sum_mul_sq_le_sq_mul_sq _ _ _).trans (by rw [mul_pow]; exact mul_le_mul (h.2 s) (k.2 s) (by positivity) (by positivity))) (mul_nonneg h.1 k.1)))
lemma HSle.abs (h : HSle v c) (k : HSle w d) (s : HasSum (fun i => ⟪v i, w i⟫) t) : |t| ≤ c * d := le_of_tendsto' (Tendsto.abs s) (h.cs k)
lemma HSle.add (h : HSle v c) (k : HSle w d) : HSle (fun i => v i + w i) (c + d) :=
  ⟨add_nonneg h.1 k.1, fun s => by
    --> ⊢ ∑ i ∈ s, ‖(fun i => v i + w i) i‖ ^ 2 ≤ (c + d) ^ 2
    simp only [norm_add_sq_real, sum_add_distrib, ← mul_sum]; /-> ⊢ ∑ x ∈ s, ‖v x‖ ^ 2 + 2 * ∑ i ∈ s, ⟪v i, w i⟫ + ∑ x ∈ s, ‖w x‖ ^ 2 ≤ (c + d) ^ 2 -/ linarith [h.2 s, k.2 s, le_of_abs_le (h.cs k s)]⟩
lemma HSle.mono (h : HSle v c) (t0 : 0 ≤ t) (le : ∀ i, ‖w i‖ ≤ t * ‖v i‖) : HSle w (t * c) :=
  ⟨mul_nonneg t0 h.1, fun s => (sum_le_sum fun i _ => pow_le_pow_left₀ (norm_nonneg _) (le i) 2).trans (by
    --> ⊢ ∑ i ∈ s, (t * ‖v i‖) ^ 2 ≤ (t * c) ^ 2
    simp only [mul_pow, ← mul_sum]; gcongr; /-> ⊢ ∑ i ∈ s, ‖v i‖ ^ 2 ≤ c ^ 2 -/ exact h.2 s)⟩
end

lemma trace_bessel (b : HilbertBasis ι ℝ H) (Q A : H →L[ℝ] H) (sy : ∀ x y, ⟪x, Q y⟫ = ⟪y, Q x⟫) (pos : ∀ x, 0 ≤ ⟪x, Q x⟫) {t : ℝ}
    (ht : HasSum (fun i => ⟪A (b i), Q (A (b i))⟫) t) {e : α → H} (he : Bessel e) (c : α → H) :
    ∃ t' ≤ ∑ a, ⟪c a, Q (c a)⟫ - 2 * ∑ a, ⟪c a, Q (A (e a))⟫ + t,
      HasSum (fun i => ⟪∑ a, ⟪b i, e a⟫ • c a - A (b i), Q (∑ a, ⟪b i, e a⟫ • c a - A (b i))⟫) t' := by
  have bs : ∀ x : α → ℝ, ⟪∑ a, x a • c a, Q (∑ a, x a • c a)⟫ = ∑ a, ∑ a', ⟪c a, Q (c a')⟫ * x a * x a' := fun x =>
    bilin_sum ((innerₗ H).compl₂ Q.toLinearMap) c x x
  have s1 := hasSum_sum (s := univ) fun a _ => hasSum_sum (s := univ) fun a' _ => (b.hasSum_inner_mul_inner (e a) (e a')).mul_left ⟪c a, Q (c a')⟫
  --> s1 : HasSum (fun b_1 => ∑ i, ∑ i_1, ⟪c i, Q (c i_1)⟫ * (⟪e i, b b_1⟫ * ⟪b b_1, e i_1⟫)) (∑ i, ∑ i_1, ⟪c i, Q (c i_1)⟫ * ⟪e i, e i_1⟫)
  have s2 := hasSum_sum (s := univ) fun a _ => (innerSL ℝ (c a) ∘L Q ∘L A).hasSum (b.hasSum_repr (e a))
  --> s2 : HasSum (fun b_1 => ∑ i, ((innerSL ℝ) (c i) ∘SL Q ∘SL A) (↑(b.repr (e i)) b_1 • b b_1)) (∑ i, ((innerSL ℝ) (c i) ∘SL Q ∘SL A) (e i))
  refine ⟨_, ?_, ((s1.sub (s2.mul_left 2)).add ht).congr_fun fun i => ?_⟩
  --> ⊢ ∑ i, ∑ i_1, ⟪c i, Q (c i_1)⟫ * ⟪e i, e i_1⟫ - 2 * ∑ i, ((innerSL ℝ) (c i) ∘SL Q ∘SL A) (e i) + t ≤ …
  · classical
    have := trace_nonneg (A := fun a a' => ⟪c a, Q (c a')⟫) (B := fun a a' => (if a = a' then 1 else 0) - ⟪e a, e a'⟫) (fun _ _ => sy _ _)
      (fun a a' => by simp only [eq_comm (a := a), real_inner_comm (e a)]) (fun x => bs x ▸ pos _) fun x => by
        --> x : α → ℝ  ⊢ 0 ≤ ∑ a, ∑ b, ((if a = b then 1 else 0) - ⟪e a, e b⟫) * x a * x b
        have := he x
        --> this : ‖∑ a, x a • e a‖ ^ 2 ≤ ∑ a, x a ^ 2
        rw [← real_inner_self_eq_norm_sq, ← innerₗ_apply_apply, bilin_sum] at this
        --> this : ∑ a, ∑ b, ((innerₗ H) (e a)) (e b) * x a * x b ≤ ∑ a, x a ^ 2
        simpa [sub_mul, sq] using this
    --> this : 0 ≤ ∑ a, ∑ b, ⟪c a, Q (c b)⟫ * ((if a = b then 1 else 0) - ⟪e a, e b⟫)
    simpa [mul_sub] using this
  --> i : ι
  --> ⊢ … = ∑ i_1, ∑ i_2, ⟪c i_1, Q (c i_2)⟫ * (⟪e i_1, b i⟫ * ⟪b i, e i_2⟫) - 2 * ∑ i_1, ((innerSL ℝ) (c i_1) ∘SL Q ∘SL A) (↑(b.repr (e i_1)) i • b i) + ⟪A (b i), Q (A (b i))⟫
  · rw [map_sub, inner_sub_left, inner_sub_right, inner_sub_right, bs, sy (A _) (∑ _, _)]
    --> ⊢ ∑ a, ∑ a', ⟪c a, Q (c a')⟫ * ⟪b i, e a⟫ * ⟪b i, e a'⟫ - ⟪∑ a, ⟪b i, e a⟫ • c a, Q (A (b i))⟫ - (⟪∑ x, ⟪b i, e x⟫ • c x, Q (A (b i))⟫ - ⟪A (b i), Q (A (b i))⟫) = …
    simp [sum_inner, real_inner_smul_left, b.repr_apply_apply, real_inner_comm (b i), mul_assoc]; /-> ⊢ ∑ x, ∑ x_1, ⟪c x, Q (c x_1)⟫ * (⟪b i, e x⟫ * ⟪b i, e x_1⟫) - ∑ x, ⟪b i, e x⟫ * ⟪c x, Q (A (b i))⟫ - (∑ x, ⟪b i, e x⟫ * ⟪c x, Q (A (b i))⟫ - ⟪A (b i), Q (A (b i))⟫) = ∑ x, ∑ x_1, ⟪c x, Q (c x_1)⟫ * (⟪b i, e x⟫ * ⟪b i, e x_1⟫) - 2 * ∑ i_1, ⟪b i, e i_1⟫ * ⟪c i_1, Q (A (b i))⟫ + ⟪A (b i), Q (A (b i))⟫ -/ ring

structure Cert (b : HilbertBasis ι ℝ H) (G W K R S : H →L[ℝ] H) (e0 rs nG nR nD : ℝ) : Prop where
  Gs : ∀ x y, ⟪G x, y⟫ = ⟪x, G y⟫
  Qs : ∀ x y, ⟪G x, W y⟫ = ⟪G y, W x⟫
  res : ∀ x, ⟪x, R x⟫ = 2 * ⟪x, W x⟫ + 2 * ⟪G x, W x⟫ - ⟪x, K x⟫
  he0 : HasSum (fun i => ⟪G (b i), W (b i)⟫) e0
  hrs : HasSum (fun i => ⟪S (b i), R (b i)⟫) rs
  hG : HasSum (fun i => ⟪G (b i), G (b i)⟫) (nG ^ 2)
  G0 : 0 ≤ nG
  G1 : 2 * nG < 1
  hR : HSle (fun i => R (b i)) nR
  hD : HSle (fun i => S (b i) + (2 : ℝ) • G (S (b i)) - G (b i)) nD

variable {b : HilbertBasis ι ℝ H} {G W K R S : H →L[ℝ] H} {e0 rs nG nR nD : ℝ}

lemma hs_op (Gs : ∀ x y, ⟪G x, y⟫ = ⟪x, G y⟫) (hG : HasSum (fun i => ⟪G (b i), G (b i)⟫) (nG ^ 2)) (G0 : 0 ≤ nG) (x) : ‖G x‖ ≤ nG * ‖x‖ := by
  refine le_of_sq_le_sq ?_ (by positivity)
  --> ⊢ ‖G x‖ ^ 2 ≤ (nG * ‖x‖) ^ 2
  rw [mul_pow, ← real_inner_self_eq_norm_sq, ← real_inner_self_eq_norm_sq]
  --> ⊢ ⟪G x, G x⟫ ≤ nG ^ 2 * ⟪x, x⟫
  refine hasSum_le (fun i => ?_) (b.hasSum_inner_mul_inner _ _) (hG.mul_right _)
  --> i : ι  ⊢ ⟪G x, b i⟫ * ⟪b i, G x⟫ ≤ ⟪G (b i), G (b i)⟫ * ⟪x, x⟫
  rw [real_inner_comm (b i), ← Gs]; /-> ⊢ ⟪G (b i), x⟫ * ⟪G (b i), x⟫ ≤ ⟪G (b i), G (b i)⟫ * ⟪x, x⟫ -/ exact real_inner_mul_inner_self_le _ _

/-- The trace of the positive operator `GhG` bounds its Hilbert-Schmidt norm. -/
lemma hs_trace (Gs : ∀ x y, ⟪G x, y⟫ = ⟪x, G y⟫) (Qs : ∀ x y, ⟪G x, W y⟫ = ⟪G y, W x⟫) (pos : ∀ x, 0 ≤ ⟪G x, W x⟫)
    (h : HasSum (fun i => ⟪G (b i), W (b i)⟫) e0) : HSle (fun i => G (W (b i))) e0 := by
  have p := h.nonneg fun _ => pos _
  --> p : 0 ≤ e0
  have k : ∀ x, ‖G (W x)‖ ^ 2 ≤ e0 * ⟪G x, W x⟫ := fun x => by
    --> x : H  ⊢ ‖G (W x)‖ ^ 2 ≤ e0 * ⟪G x, W x⟫
    rw [← real_inner_self_eq_norm_sq]
    --> ⊢ ⟪G (W x), G (W x)⟫ ≤ e0 * ⟪G x, W x⟫
    refine hasSum_le (fun i => ?_) (b.hasSum_inner_mul_inner _ _) (h.mul_right _)
    --> i : ι  ⊢ ⟪G (W x), b i⟫ * ⟪b i, G (W x)⟫ ≤ ⟪G (b i), W (b i)⟫ * ⟪G x, W x⟫
    rw [real_inner_comm (b i), ← Gs]
    --> ⊢ ⟪G (b i), W x⟫ * ⟪G (b i), W x⟫ ≤ ⟪G (b i), W (b i)⟫ * ⟪G x, W x⟫
    have : discrim ⟪G x, W x⟫ (2 * ⟪G (b i), W x⟫) ⟪G (b i), W (b i)⟫ ≤ 0 := discrim_le_zero fun t => by
      --> t : ℝ  ⊢ 0 ≤ ⟪G x, W x⟫ * (t * t) + 2 * ⟪G (b i), W x⟫ * t + ⟪G (b i), W (b i)⟫
      have := pos (t • x + b i)
      --> this : 0 ≤ ⟪G (t • x + b i), W (t • x + b i)⟫
      simp only [map_add, map_smul, inner_add_left, inner_add_right, real_inner_smul_left, real_inner_smul_right, Qs x (b i)] at this
      --> this : 0 ≤ t * (t * ⟪G x, W x⟫) + t * ⟪G (b i), W x⟫ + (t * ⟪G (b i), W x⟫ + ⟪G (b i), W (b i)⟫)
      linarith
    unfold discrim at this; /-> this : (2 * ⟪G (b i), W x⟫) ^ 2 - 4 * ⟪G x, W x⟫ * ⟪G (b i), W (b i)⟫ ≤ 0 -/ linarith
  refine ⟨p, fun s => (sum_le_sum fun i _ => k _).trans ?_⟩
  --> s : Finset ι  ⊢ ∑ i ∈ s, e0 * ⟪G (b i), W (b i)⟫ ≤ e0 ^ 2
  rw [← mul_sum, sq]; /-> ⊢ e0 * ∑ i ∈ s, ⟪G (b i), W (b i)⟫ ≤ e0 * e0 -/ exact mul_le_mul_of_nonneg_left (sum_le_hasSum s (fun _ _ => pos _) h) p

lemma Cert.core (C : Cert b G W K R S e0 rs nG nR nD) {e : α → H} (he : Bessel e) (σ : α → ℝ) :
    ∃ d, d ^ 2 ≤ ∑ a, (‖σ a • e a - (1 - 2 * σ a) • G (e a)‖ ^ 2 - ‖G (e a)‖ ^ 2) + nG ^ 2 ∧
      |∑ a, σ a * ⟪e a, R (e a)⟫ - rs| ≤ nR / (1 - 2 * nG) * (d + nD) := by
  obtain ⟨t, le, s⟩ := trace_bessel b 1 G (fun x y => real_inner_comm y x) (fun x => real_inner_self_nonneg (x := x)) C.hG he
    fun a => σ a • (e a + (2 : ℝ) • G (e a))
  --> t : ℝ
  --> le : t ≤ ∑ a, ⟪σ a • (e a + 2 • G (e a)), 1 (σ a • (e a + 2 • G (e a)))⟫ - 2 * ∑ a, ⟪σ a • (e a + 2 • G (e a)), 1 (G (e a))⟫ + nG ^ 2
  --> s : HasSum (fun i => ⟪∑ a, ⟪b i, e a⟫ • σ a • (e a + 2 • G (e a)) - G (b i), 1 (∑ a, ⟪b i, e a⟫ • σ a • (e a + 2 • G (e a)) - G (b i))⟫) t
  simp only [ContinuousLinearMap.one_apply] at le s
  --> le : t ≤ ∑ x, ⟪σ x • (e x + 2 • G (e x)), σ x • (e x + 2 • G (e x))⟫ - 2 * ∑ x, ⟪σ x • (e x + 2 • G (e x)), G (e x)⟫ + nG ^ 2
  --> s : HasSum (fun i => ⟪…, … - G (b i)⟫) t
  refine ⟨√t, ?_, ?_⟩
  --> ⊢ √t ^ 2 ≤ ∑ a, (‖σ a • e a - (1 - 2 * σ a) • G (e a)‖ ^ 2 - ‖G (e a)‖ ^ 2) + nG ^ 2
  · rw [Real.sq_sqrt (s.nonneg fun _ => real_inner_self_nonneg)]
    --> ⊢ t ≤ ∑ a, (‖σ a • e a - (1 - 2 * σ a) • G (e a)‖ ^ 2 - ‖G (e a)‖ ^ 2) + nG ^ 2
    refine le.trans (le_of_eq ?_)
    --> ⊢ ∑ x, ⟪σ x • (e x + 2 • G (e x)), σ x • (e x + 2 • G (e x))⟫ - 2 * ∑ x, ⟪σ x • (e x + 2 • G (e x)), G (e x)⟫ + nG ^ 2 = …
    rw [mul_sum, ← sum_sub_distrib]; congr 2; ext a
    --> a : α
    --> ⊢ ⟪σ a • (e a + 2 • G (e a)), σ a • (e a + 2 • G (e a))⟫ - 2 * ⟪σ a • (e a + 2 • G (e a)), G (e a)⟫ = … - ‖G (e a)‖ ^ 2
    rw [show σ a • e a - (1 - 2 * σ a) • G (e a) = σ a • (e a + (2 : ℝ) • G (e a)) - G (e a) by module, norm_sub_sq_real, real_inner_self_eq_norm_sq]; /-> ⊢ ‖σ a • (e a + 2 • G (e a))‖ ^ 2 - … = ‖σ a • (e a + 2 • G (e a))‖ ^ 2 - 2 * ⟪σ a • (e a + 2 • G (e a)), G (e a)⟫ + ‖G (e a)‖ ^ 2 - ‖G (e a)‖ ^ 2 -/ ring
  --> ⊢ |∑ a, σ a * ⟪e a, R (e a)⟫ - rs| ≤ nR / (1 - 2 * nG) * (√t + nD)
  have X : 0 < 1 - 2 * nG := by linarith [C.G1]
  have D := ((HSle.of s).add (C.hD.mono (w := fun i => -(S (b i) + (2 : ℝ) • G (S (b i)) - G (b i))) zero_le_one fun _ => by rw [norm_neg, one_mul])).mono
    (w := fun i => ∑ a, ⟪b i, e a⟫ • σ a • e a - S (b i)) (inv_pos.2 X).le fun i => by
      --> i : ι
      --> ⊢ ‖∑ a, ⟪b i, e a⟫ • σ a • e a - S (b i)‖ ≤ (1 - 2 * nG)⁻¹ * ‖∑ a, ⟪b i, e a⟫ • σ a • (e a + 2 • G (e a)) - G (b i) + -(S (b i) + 2 • G (S (b i)) - G (b i))‖
      have : ∀ y : H, ‖y‖ ≤ (1 - 2 * nG)⁻¹ * ‖y + (2 : ℝ) • G y‖ := fun y => by
        --> y : H  ⊢ ‖y‖ ≤ (1 - 2 * nG)⁻¹ * ‖y + 2 • G y‖
        have := norm_le_add_norm_add y ((2 : ℝ) • G y)
        --> this : ‖y‖ ≤ ‖y + 2 • G y‖ + ‖2 • G y‖
        rw [norm_smul, Real.norm_two] at this
        --> this : ‖y‖ ≤ ‖y + 2 • G y‖ + 2 * ‖G y‖
        rw [le_inv_mul_iff₀ X]; /-> ⊢ (1 - 2 * nG) * ‖y‖ ≤ ‖y + 2 • G y‖ -/ linarith [hs_op C.Gs C.hG C.G0 y]
      refine (this _).trans (le_of_eq ?_); congr 2
      --> ⊢ … + 2 • G (∑ a, ⟪b i, e a⟫ • σ a • e a - S (b i)) = …
      simp only [smul_add, sum_add_distrib, map_sub, map_sum, map_smul, smul_comm _ (2 : ℝ), ← smul_sum]; /-> ⊢ … + 2 • (∑ x, ⟪b i, e x⟫ • σ x • G (e x) - G (S (b i))) = ∑ a, ⟪b i, e a⟫ • σ a • e a + 2 • ∑ x, ⟪b i, e x⟫ • σ x • G (e x) - G (b i) + … -/ module
  --> D : HSle (fun i => ∑ a, ⟪b i, e a⟫ • σ a • e a - S (b i)) ((1 - 2 * nG)⁻¹ * (√t + 1 * nD))
  refine (D.abs C.hR (((hasSum_sum (s := univ) fun a _ => ((innerSL ℝ (e a) ∘L R).hasSum (b.hasSum_repr (e a))).mul_left (σ a)).sub C.hrs).congr_fun
    fun i => ?_)).trans (le_of_eq (by ring))
  --> i : ι
  --> ⊢ ⟪∑ a, ⟪b i, e a⟫ • σ a • e a - S (b i), R (b i)⟫ = ∑ i_1, σ i_1 * ((innerSL ℝ) (e i_1) ∘SL R) (↑(b.repr (e i_1)) i • b i) - ⟪S (b i), R (b i)⟫
  simp [inner_sub_left, sum_inner, real_inner_smul_left, b.repr_apply_apply, mul_left_comm]

theorem Cert.lower (C : Cert b G W K R S e0 rs nG nR nD) {γ κ c : ℝ} (k0 : 0 ≤ κ) (k1 : 4 * κ < γ) (c0 : 0 ≤ c) (U : H)
    (gapG : ∀ f, γ * ‖G f‖ ^ 2 ≤ ⟪G f, W f⟫ + c * ⟪U, G f⟫ ^ 2) {e : α → H} (he : Bessel e) (σ h : α → ℝ) (hσ : ∀ a, 0 ≤ σ a ∧ σ a < 1 / 2)
    (gap : ∀ a (t : ℝ) f, γ * ‖t • e a - G f‖ ^ 2 ≤ t ^ 2 * h a - 2 * t * ⟪e a, W f⟫ + ⟪G f, W f⟫ + c * ⟪U, t • e a - G f⟫ ^ 2) :
    rs - e0 - nR / (1 - 2 * nG) * nD - 4 * κ * nG ^ 2 - (nR / (1 - 2 * nG)) ^ 2 / (4 * (γ - 4 * κ)) - 3 * c * ‖G U‖ ^ 2 ≤
      ∑ a, mode (σ a) (h a + 2 * c * ⟪U, e a⟫ ^ 2 - 2 * κ * ‖e a‖ ^ 2) ⟪e a, K (e a)⟫ := by
  obtain ⟨d, d1, d2⟩ := C.core he σ
  --> d : ℝ;  d1 : d ^ 2 ≤ ∑ a, (‖σ a • e a - (1 - 2 * σ a) • G (e a)‖ ^ 2 - ‖G (e a)‖ ^ 2) + nG ^ 2
  --> d2 : |∑ a, σ a * ⟪e a, R (e a)⟫ - rs| ≤ nR / (1 - 2 * nG) * (d + nD)
  obtain ⟨Q, hQ⟩ : ∃ Q : H →L[ℝ] H, ∀ x y, ⟪x, Q y⟫ = ⟪G x, W y⟫ - γ * ⟪G x, G y⟫ + c * (⟪x, G U⟫ * ⟪y, G U⟫) :=
    ⟨G ∘L W - γ • G ∘L G + c • (innerSL ℝ (G U)).smulRight (G U), fun x y => by
      --> x y : H
      --> ⊢ ⟪x, (G ∘SL W - γ • G ∘SL G + c • ((innerSL ℝ) (G U)).smulRight (G U)) y⟫ = ⟪G x, W y⟫ - γ * ⟪G x, G y⟫ + c * (⟪x, G U⟫ * ⟪y, G U⟫)
      simp [inner_add_right, inner_sub_right, real_inner_smul_right, C.Gs x, real_inner_comm y, mul_comm]⟩
  have GU : ∀ x, ⟪U, G x⟫ = ⟪x, G U⟫ := fun x => by rw [← C.Gs, real_inner_comm]
  obtain ⟨t, t1, t2⟩ := trace_bessel b Q 1 (fun x y => by rw [hQ, hQ, C.Qs, real_inner_comm (G x) (G y)]; /-> x y : H  ⊢ ⟪G y, W x⟫ - γ * ⟪G x, G y⟫ + c * (⟪x, G U⟫ * ⟪y, G U⟫) = ⟪G y, W x⟫ - γ * ⟪G x, G y⟫ + c * (⟪y, G U⟫ * ⟪x, G U⟫) -/ ring)
    (fun x => by rw [hQ, real_inner_self_eq_norm_sq, ← GU]; /-> x : H  ⊢ 0 ≤ ⟪G x, W x⟫ - γ * ‖G x‖ ^ 2 + c * (⟪U, G x⟫ * ⟪U, G x⟫) -/ linarith [gapG x])
    (((C.he0.sub (C.hG.mul_left γ)).add ((b.hasSum_inner_mul_inner (G U) (G U)).mul_left c)).congr_fun fun i => by
      --> i : ι
      --> ⊢ ⟪1 (b i), Q (1 (b i))⟫ = ⟪G (b i), W (b i)⟫ - γ * ⟪G (b i), G (b i)⟫ + c * (⟪G U, b i⟫ * ⟪b i, G U⟫)
      rw [hQ, real_inner_comm (b i)]; rfl) he e
  --> t : ℝ
  --> t1 : t ≤ ∑ a, ⟪e a, Q (e a)⟫ - 2 * ∑ a, ⟪e a, Q (1 (e a))⟫ + (e0 - γ * nG ^ 2 + c * ⟪G U, G U⟫)
  --> t2 : HasSum (fun i => ⟪∑ a, ⟪b i, e a⟫ • e a - 1 (b i), Q (∑ a, ⟪b i, e a⟫ • e a - 1 (b i))⟫) t
  have t0 := t2.nonneg fun i => by
    --> i : ι  ⊢ 0 ≤ ⟪∑ a, ⟪b i, e a⟫ • e a - 1 (b i), Q (∑ a, ⟪b i, e a⟫ • e a - 1 (b i))⟫
    generalize ∑ a, ⟪b i, e a⟫ • e a - _ = x
    --> x : H  ⊢ 0 ≤ ⟪x, Q x⟫
    rw [hQ, real_inner_self_eq_norm_sq, ← GU]; /-> ⊢ 0 ≤ ⟪G x, W x⟫ - γ * ‖G x‖ ^ 2 + c * (⟪U, G x⟫ * ⟪U, G x⟫) -/ linarith [gapG x]
  --> t0 : 0 ≤ t
  have each : ∀ a, (γ - 4 * κ) * (‖σ a • e a - (1 - 2 * σ a) • G (e a)‖ ^ 2 - ‖G (e a)‖ ^ 2) + σ a * ⟪e a, R (e a)⟫ - ⟪e a, Q (e a)⟫ - c * ⟪e a, G U⟫ ^ 2 - 8 * κ * ‖G (e a)‖ ^ 2 ≤
      mode (σ a) (h a + 2 * c * ⟪U, e a⟫ ^ 2 - 2 * κ * ‖e a‖ ^ 2) ⟪e a, K (e a)⟫ := fun a => by
    --> a : α
    --> ⊢ (γ - 4 * κ) * (‖σ a • e a - (1 - 2 * σ a) • G (e a)‖ ^ 2 - ‖G (e a)‖ ^ 2) + σ a * ⟪e a, R (e a)⟫ - ⟪e a, Q (e a)⟫ - c * ⟪e a, G U⟫ ^ 2 - 8 * κ * ‖G (e a)‖ ^ 2 ≤ …
    obtain ⟨s0, s1⟩ := hσ a
    --> s0 : 0 ≤ σ a;  s1 : σ a < 1 / 2
    replace gap := gap a
    --> gap : ∀ (t : ℝ) (f : H), …
    rw [hQ, C.res, mode, real_inner_self_eq_norm_sq, ← GU]
    --> ⊢ … + σ a * (2 * ⟪e a, W (e a)⟫ + 2 * ⟪G (e a), W (e a)⟫ - ⟪e a, K (e a)⟫) - (⟪G (e a), W (e a)⟫ - γ * ‖G (e a)‖ ^ 2 + c * (⟪U, G (e a)⟫ * ⟪U, G (e a)⟫)) - c * ⟪U, G (e a)⟫ ^ 2 - 8 * κ * ‖G (e a)‖ ^ 2 ≤ σ a ^ 2 / (1 - 2 * σ a) * … - σ a * ⟪e a, K (e a)⟫
    generalize σ a = s at s0 s1; generalize e a = x at gap
    --> s : ℝ;  s0 : 0 ≤ s;  s1 : s < 1 / 2;  x : H
    --> gap : ∀ (t : ℝ) (f : H), γ * ‖t • x - G f‖ ^ 2 ≤ t ^ 2 * h a - 2 * t * ⟪x, W f⟫ + ⟪G f, W f⟫ + c * ⟪U, t • x - G f⟫ ^ 2
    --> ⊢ (γ - 4 * κ) * (‖s • x - (1 - 2 * s) • G x‖ ^ 2 - ‖G x‖ ^ 2) + s * (2 * ⟪x, W x⟫ + 2 * ⟪G x, W x⟫ - ⟪x, K x⟫) - (⟪G x, W x⟫ - γ * ‖G x‖ ^ 2 + c * (⟪U, G x⟫ * ⟪U, G x⟫)) - c * ⟪U, G x⟫ ^ 2 - 8 * κ * ‖G x‖ ^ 2 ≤ s ^ 2 / (1 - 2 * s) * (h a + 2 * c * ⟪U, x⟫ ^ 2 - 2 * κ * ‖x‖ ^ 2) - s * ⟪x, K x⟫
    obtain ⟨X, X0, eX⟩ : ∃ X > 0, 1 - 2 * s = X := ⟨_, by linarith only [s1], rfl⟩
    obtain ⟨t, rfl⟩ := X0.ne'.isUnit.dvd (a := s)
    --> t1 : t✝ ≤ ∑ a, ⟪e a, Q (e a)⟫ - 2 * ∑ a, ⟪e a, Q (1 (e a))⟫ + (e0 - γ * nG ^ 2 + c * ⟪G U, G U⟫)
    --> t2 : HasSum (fun i => ⟪∑ a, ⟪b i, e a⟫ • e a - 1 (b i), Q (∑ a, ⟪b i, e a⟫ • e a - 1 (b i))⟫) t✝
    --> t0 : 0 ≤ t✝;  s0 : 0 ≤ X * t;  s1 : X * t < 1 / 2;  eX : 1 - 2 * (X * t) = X
    --> ⊢ (γ - 4 * κ) * (‖(X * t) • x - (1 - 2 * (X * t)) • G x‖ ^ 2 - ‖G x‖ ^ 2) + X * t * … - … - c * ⟪U, G x⟫ ^ 2 - 8 * κ * ‖G x‖ ^ 2 ≤ (X * t) ^ 2 / (1 - 2 * (X * t)) * … - X * t * ⟪x, K x⟫
    rw [eX, mul_smul, ← smul_sub, norm_smul_of_nonneg X0.le, show (X * t) ^ 2 / X = X * t ^ 2 by field_simp]
    --> ⊢ (γ - 4 * κ) * ((X * ‖t • x - G x‖) ^ 2 - ‖G x‖ ^ 2) + … - … - c * ⟪U, G x⟫ ^ 2 - 8 * κ * ‖G x‖ ^ 2 ≤ X * t ^ 2 * … - X * t * ⟪x, K x⟫
    have g := gap t x
    --> g : γ * ‖t • x - G x‖ ^ 2 ≤ t ^ 2 * h a - 2 * t * ⟪x, W x⟫ + ⟪G x, W x⟫ + c * ⟪U, t • x - G x⟫ ^ 2
    rw [inner_sub_right, real_inner_smul_right] at g
    --> g : γ * ‖t • x - G x‖ ^ 2 ≤ t ^ 2 * h a - 2 * t * ⟪x, W x⟫ + ⟪G x, W x⟫ + c * (t * ⟪U, x⟫ - ⟪U, G x⟫) ^ 2
    have m : t ^ 2 * ‖x‖ ^ 2 ≤ 2 * ‖t • x - G x‖ ^ 2 + 2 * ‖G x‖ ^ 2 := by
      have := parallelogram_law_with_norm ℝ (t • x - G x) (G x)
      --> this : ‖t • x - G x + G x‖ ^ 2 + ‖t • x - G x - G x‖ ^ 2 = 2 * (‖t • x - G x‖ ^ 2 + ‖G x‖ ^ 2)
      rw [sub_add_cancel, norm_smul, mul_pow, Real.norm_eq_abs, sq_abs] at this
      --> this : t ^ 2 * ‖x‖ ^ 2 + ‖t • x - G x - G x‖ ^ 2 = 2 * (‖t • x - G x‖ ^ 2 + ‖G x‖ ^ 2)
      linarith only [this, sq_nonneg ‖t • x - G x - G x‖]
    have k2 := sub_pos.2 k1
    --> k2 : 0 < γ - 4 * κ
    have X1 : 0 ≤ 1 - X := by linarith only [eX, s0]
    have p : 0 ≤ (1 - X) * ((γ - 4 * κ) * X * ‖t • x - G x‖ ^ 2 + 2 * c * ⟪U, G x⟫ ^ 2 + 4 * κ * ‖G x‖ ^ 2) + X * c * (t * ⟪U, x⟫ + ⟪U, G x⟫) ^ 2 := by positivity
    linear_combination X * g + 2 * κ * X * m + p - ⟪G x, W x⟫ * eX
  refine le_trans ?_ (sum_le_sum fun a _ => each a)
  --> ⊢ … ≤ ∑ i, ((γ - 4 * κ) * (‖σ i • e i - (1 - 2 * σ i) • G (e i)‖ ^ 2 - ‖G (e i)‖ ^ 2) + σ i * ⟪e i, R (e i)⟫ - ⟪e i, Q (e i)⟫ - c * ⟪e i, G U⟫ ^ 2 - 8 * κ * ‖G (e i)‖ ^ 2)
  rw [sum_sub_distrib, sum_sub_distrib, sum_sub_distrib, sum_add_distrib, ← mul_sum, ← mul_sum, ← mul_sum]
  --> ⊢ … ≤ (γ - 4 * κ) * ∑ i, … + ∑ x, σ x * ⟪e x, R (e x)⟫ - ∑ x, ⟪e x, Q (e x)⟫ - c * ∑ i, ⟪e i, G U⟫ ^ 2 - 8 * κ * ∑ i, ‖G (e i)‖ ^ 2
  obtain ⟨u, u1, u2⟩ := trace_bessel b 1 G (fun x y => real_inner_comm y x) (fun x => real_inner_self_nonneg (x := x)) C.hG he fun a => G (e a)
  --> u : ℝ;  u1 : u ≤ ∑ a, ⟪G (e a), 1 (G (e a))⟫ - 2 * ∑ a, ⟪G (e a), 1 (G (e a))⟫ + nG ^ 2
  --> u2 : HasSum (fun i => ⟪∑ a, ⟪b i, e a⟫ • G (e a) - G (b i), 1 (∑ a, ⟪b i, e a⟫ • G (e a) - G (b i))⟫) u
  replace u1 := (u2.nonneg fun _ => real_inner_self_nonneg).trans u1
  --> u1 : 0 ≤ ∑ a, ⟪G (e a), 1 (G (e a))⟫ - 2 * ∑ a, ⟪G (e a), 1 (G (e a))⟫ + nG ^ 2
  simp only [ContinuousLinearMap.one_apply, real_inner_self_eq_norm_sq] at t1 u1
  --> t1 : t ≤ ∑ a, ⟪e a, Q (e a)⟫ - 2 * ∑ a, ⟪e a, Q (e a)⟫ + (e0 - γ * nG ^ 2 + c * ‖G U‖ ^ 2)
  --> u1 : 0 ≤ ∑ x, ‖G (e x)‖ ^ 2 - 2 * ∑ x, ‖G (e x)‖ ^ 2 + nG ^ 2
  have k2 := sub_pos.2 k1
  --> k2 : 0 < γ - 4 * κ
  generalize nR / (1 - 2 * nG) = ρ at *
  --> ρ : ℝ;  d2 : |∑ a, σ a * ⟪e a, R (e a)⟫ - rs| ≤ ρ * (d + nD)
  --> ⊢ rs - e0 - ρ * nD - 4 * κ * nG ^ 2 - ρ ^ 2 / (4 * (γ - 4 * κ)) - 3 * c * ‖G U‖ ^ 2 ≤ …
  have am := amgm (x := ρ * d / 2) (a := d ^ 2 / 4) (b := ρ ^ 2) (s := 4 * (γ - 4 * κ)) (le_of_eq (by ring)) (by positivity) (by positivity) (by positivity)
  --> am : 2 * (ρ * d / 2) ≤ 4 * (γ - 4 * κ) * (d ^ 2 / 4) + ρ ^ 2 / (4 * (γ - 4 * κ))
  linarith only [am, t0, t1, mul_nonneg k0 u1, (abs_le.1 d2).1, mul_le_mul_of_nonneg_left d1 k2.le, mul_le_mul_of_nonneg_left (he.dual (G U)) c0,
    mul_nonneg c0 (sq_nonneg ‖G U‖)]

theorem Cert.upper (C : Cert b G W K R S e0 rs nG nR nD) {g : ι → ℝ} (hg : ∀ i, G (b i) = g i • b i) {κ E : ℝ} (k0 : 0 ≤ κ)
    (hE : rs - e0 + nR / (1 - 2 * nG) * nD + 4 * κ * (nG / (1 - 2 * nG)) ^ 2 < E) :
    ∃ (α : Type) (_ : Fintype α) (f : α → H) (σ : α → ℝ), Orthonormal ℝ (fun a => G (f a)) ∧ (∀ a, σ a < 1 / 2) ∧
      ∑ a, (mode (σ a) (⟪G (f a), W (f a)⟫ + κ) ⟪G (f a), K (G (f a))⟫ + κ * σ a ^ 2) < E := by
  classical
  have X : 0 < 1 - 2 * nG := by linarith [C.G1]
  have gb : ∀ i, 1 - 2 * nG ≤ 1 + 2 * g i := fun i => by
    --> i : ι  ⊢ 1 - 2 * nG ≤ 1 + 2 * g i
    have := hs_op C.Gs C.hG C.G0 (b i)
    --> this : ‖G (b i)‖ ≤ nG * ‖b i‖
    rw [hg, norm_smul, b.orthonormal.1, mul_one, mul_one] at this
    --> this : ‖g i‖ ≤ nG
    linarith [(abs_le.1 this).1]
  have T := (((Tendsto.const_sub rs C.he0).add (((Tendsto.const_sub (nG ^ 2) C.hG).sqrt.add_const nD).const_mul (nR / (1 - 2 * nG)))).add_const
    (4 * κ * (nG / (1 - 2 * nG)) ^ 2))
  --> T : Tendsto (fun x => rs - ∑ b_1 ∈ x, (fun i => ⟪G (b i), W (b i)⟫) b_1 + nR / (1 - 2 * nG) * (√(nG ^ 2 - ∑ b_1 ∈ x, (fun i => ⟪G (b i), G (b i)⟫) b_1) + nD) + 4 * κ * (nG / (1 - 2 * nG)) ^ 2) (SummationFilter.unconditional ι).filter (𝓝 (rs - e0 + nR / (1 - 2 * nG) * (√(nG ^ 2 - nG ^ 2) + nD) + 4 * κ * (nG / (1 - 2 * nG)) ^ 2))
  obtain ⟨s, hs⟩ := (T.eventually_lt_const (u := E) (by simpa using hE)).exists
  --> s : Finset ι
  --> hs : rs - ∑ b_1 ∈ s, (fun i => ⟪G (b i), W (b i)⟫) b_1 + nR / (1 - 2 * nG) * (√(nG ^ 2 - ∑ b_1 ∈ s, (fun i => ⟪G (b i), G (b i)⟫) b_1) + nD) + 4 * κ * (nG / (1 - 2 * nG)) ^ 2 < E
  let α := s.filter (g · ≠ 0)
  have sm : ∀ F : ι → H, ∑ i ∈ s, ⟪G (b i), F i⟫ = ∑ a : α, ⟪G (b a), F a⟫ := fun F => by
    --> F : ι → H  ⊢ ∑ i ∈ s, ⟪G (b i), F i⟫ = ∑ a, ⟪G (b ↑a), F ↑a⟫
    rw [sum_coe_sort α fun i => ⟪G (b i), F i⟫]; /-> ⊢ ∑ i ∈ s, ⟪G (b i), F i⟫ = ∑ i ∈ α, ⟪G (b i), F i⟫ -/ exact (sum_filter_of_ne (p := (g · ≠ 0)) (f := fun i => ⟪G (b i), F i⟫) fun i _ h (c : g i = 0) => h (by simp [hg, c])).symm
  have e : ∀ a : α, G ((g a)⁻¹ • b a) = b a := fun a => by rw [map_smul, hg, inv_smul_smul₀ (mem_filter.1 a.2).2]
  have on := b.orthonormal.comp (Subtype.val : α → ι) Subtype.val_injective
  --> on : Orthonormal ℝ (⇑b ∘ Subtype.val)
  refine ⟨α, inferInstance, fun a => (g a)⁻¹ • b a, fun a => g a / (1 + 2 * g a), by simpa only [e] using! on,
    fun a => by rw [div_lt_iff₀ (X.trans_le (gb a))]; linarith, lt_of_le_of_lt ?_ hs⟩
  --> ⊢ ∑ a, (mode ((fun a => g ↑a / (1 + 2 * g ↑a)) a) (⟪G ((fun a => (g ↑a)⁻¹ • b ↑a) a), W ((fun a => (g ↑a)⁻¹ • b ↑a) a)⟫ + κ) ⟪G ((fun a => (g ↑a)⁻¹ • b ↑a) a), K (G ((fun a => (g ↑a)⁻¹ • b ↑a) a))⟫ + κ * (fun a => g ↑a / (1 + 2 * g ↑a)) a ^ 2) ≤ rs - ∑ b_1 ∈ s, (fun i => ⟪G (b i), W (b i)⟫) b_1 + nR / (1 - 2 * nG) * (√(nG ^ 2 - ∑ b_1 ∈ s, (fun i => ⟪G (b i), G (b i)⟫) b_1) + nD) + 4 * κ * (nG / (1 - 2 * nG)) ^ 2
  obtain ⟨d, d1, d2⟩ := C.core on.bessel fun a => g a / (1 + 2 * g a)
  --> d : ℝ
  --> d1 : d ^ 2 ≤ ∑ a, (‖(g ↑a / (1 + 2 * g ↑a)) • (⇑b ∘ Subtype.val) a - (1 - 2 * (g ↑a / (1 + 2 * g ↑a))) • G ((⇑b ∘ Subtype.val) a)‖ ^ 2 - ‖G ((⇑b ∘ Subtype.val) a)‖ ^ 2) + nG ^ 2
  --> d2 : |∑ a, g ↑a / (1 + 2 * g ↑a) * ⟪(⇑b ∘ Subtype.val) a, R ((⇑b ∘ Subtype.val) a)⟫ - rs| ≤ nR / (1 - 2 * nG) * (d + nD)
  replace d1 : d ≤ √(nG ^ 2 - ∑ a : α, ⟪G (b a), G (b a)⟫) := Real.le_sqrt_of_sq_le (d1.trans (le_of_eq (by
    --> ⊢ ∑ a, (‖(g ↑a / (1 + 2 * g ↑a)) • (⇑b ∘ Subtype.val) a - (1 - 2 * (g ↑a / (1 + 2 * g ↑a))) • G ((⇑b ∘ Subtype.val) a)‖ ^ 2 - ‖G ((⇑b ∘ Subtype.val) a)‖ ^ 2) + nG ^ 2 = nG ^ 2 - ∑ a, ⟪G (b ↑a), G (b ↑a)⟫
    rw [sub_eq_neg_add, ← sum_neg_distrib]; congr 2; ext a
    --> a : ↥α  ⊢ … - ‖G ((⇑b ∘ Subtype.val) a)‖ ^ 2 = -⟪G (b ↑a), G (b ↑a)⟫
    have := X.trans_le (gb a)
    --> this : 0 < 1 + 2 * g ↑a
    simp only [Function.comp, hg, smul_smul]
    --> ⊢ ‖(g ↑a / (1 + 2 * g ↑a)) • b ↑a - ((1 - 2 * (g ↑a / (1 + 2 * g ↑a))) * g ↑a) • b ↑a‖ ^ 2 - ‖g ↑a • b ↑a‖ ^ 2 = -⟪g ↑a • b ↑a, g ↑a • b ↑a⟫
    rw [show (1 - 2 * (g a / (1 + 2 * g a))) * g a = g a / (1 + 2 * g a) by field_simp; ring]; /-> ⊢ ‖(g ↑a / (1 + 2 * g ↑a)) • b ↑a - (g ↑a / (1 + 2 * g ↑a)) • b ↑a‖ ^ 2 - ‖g ↑a • b ↑a‖ ^ 2 = -⟪g ↑a • b ↑a, g ↑a • b ↑a⟫ -/ simp)))
  have each : ∀ a : α, mode (g a / (1 + 2 * g a)) (⟪b a, W ((g a)⁻¹ • b a)⟫ + κ) ⟪b a, K (b a)⟫ + κ * (g a / (1 + 2 * g a)) ^ 2 ≤
      g a / (1 + 2 * g a) * ⟪b a, R (b a)⟫ - ⟪G (b a), W (b a)⟫ + 4 * κ / (1 - 2 * nG) ^ 2 * ⟪G (b a), G (b a)⟫ := fun a => by
    --> a : ↥α
    --> ⊢ mode (g ↑a / (1 + 2 * g ↑a)) (⟪b ↑a, W ((g ↑a)⁻¹ • b ↑a)⟫ + κ) ⟪b ↑a, K (b ↑a)⟫ + κ * (g ↑a / (1 + 2 * g ↑a)) ^ 2 ≤ g ↑a / (1 + 2 * g ↑a) * ⟪b ↑a, R (b ↑a)⟫ - ⟪G (b ↑a), W (b ↑a)⟫ + 4 * κ / (1 - 2 * nG) ^ 2 * ⟪G (b ↑a), G (b ↑a)⟫
    have p := X.trans_le (gb a)
    --> p : 0 < 1 + 2 * g ↑a
    have n := (mem_filter.1 a.2).2
    --> n : g ↑a ≠ 0
    have m1 : g a ^ 2 / (1 + 2 * g a) ≤ g a ^ 2 / (1 - 2 * nG) ^ 2 := by gcongr; /-> ⊢ (1 - 2 * nG) ^ 2 ≤ 1 + 2 * g ↑a -/ nlinarith only [gb a, X, C.G0]
    have m2 : g a ^ 2 / (1 + 2 * g a) ^ 2 ≤ g a ^ 2 / (1 - 2 * nG) ^ 2 := by have := gb a; /-> this : 1 - 2 * nG ≤ 1 + 2 * g ↑a -/ gcongr _ / ?_ ^ 2
    have m3 : 0 ≤ g a ^ 2 / (1 - 2 * nG) ^ 2 := by positivity
    simp only [C.res, hg, map_smul, real_inner_smul_left, real_inner_smul_right, real_inner_self_eq_norm_sq (b a), b.orthonormal.1 _, mode]
    --> ⊢ (g ↑a / (1 + 2 * g ↑a)) ^ 2 / (1 - 2 * (g ↑a / (1 + 2 * g ↑a))) * ((g ↑a)⁻¹ * ⟪b ↑a, W (b ↑a)⟫ + κ) - g ↑a / (1 + 2 * g ↑a) * ⟪b ↑a, K (b ↑a)⟫ + κ * (g ↑a / (1 + 2 * g ↑a)) ^ 2 ≤ g ↑a / (1 + 2 * g ↑a) * (2 * ⟪b ↑a, W (b ↑a)⟫ + 2 * (g ↑a * ⟪b ↑a, W (b ↑a)⟫) - ⟪b ↑a, K (b ↑a)⟫) - g ↑a * ⟪b ↑a, W (b ↑a)⟫ + 4 * κ / (1 - 2 * nG) ^ 2 * (g ↑a * (g ↑a * 1 ^ 2))
    rw [show 1 - 2 * (g a / (1 + 2 * g a)) = 1 / (1 + 2 * g a) by field_simp; /-> ⊢ 1 + 2 * g ↑a - 2 * g ↑a = 1 -/ ring]
    --> ⊢ (g ↑a / (1 + 2 * g ↑a)) ^ 2 / (1 / (1 + 2 * g ↑a)) * ((g ↑a)⁻¹ * ⟪b ↑a, W (b ↑a)⟫ + κ) - … + κ * (g ↑a / (1 + 2 * g ↑a)) ^ 2 ≤ …
    generalize eY : 1 + 2 * g a = Y at p m1 m2
    --> Y : ℝ;  eY : 1 + 2 * g ↑a = Y;  p : 0 < Y;  m1 : g ↑a ^ 2 / Y ≤ g ↑a ^ 2 / (1 - 2 * nG) ^ 2
    --> m2 : g ↑a ^ 2 / Y ^ 2 ≤ g ↑a ^ 2 / (1 - 2 * nG) ^ 2
    --> ⊢ (g ↑a / Y) ^ 2 / (1 / Y) * ((g ↑a)⁻¹ * ⟪b ↑a, W (b ↑a)⟫ + κ) - g ↑a / Y * ⟪b ↑a, K (b ↑a)⟫ + κ * (g ↑a / Y) ^ 2 ≤ g ↑a / Y * … - g ↑a * ⟪b ↑a, W (b ↑a)⟫ + …
    have q : (g a / Y) ^ 2 / (1 / Y) * ((g a)⁻¹ * ⟪b a, W (b a)⟫ + κ) = (g a / Y * (2 + 2 * g a) - g a) * ⟪b a, W (b a)⟫ + κ * (g a ^ 2 / Y) := by
      field_simp; rw [← eY]; /-> ⊢ ⟪b ↑a, W (b ↑a)⟫ + g ↑a * κ = ⟪b ↑a, W (b ↑a)⟫ * (2 * (1 + g ↑a) - (1 + 2 * g ↑a)) + g ↑a * κ -/ ring
    rw [q]; /-> ⊢ (g ↑a / Y * (2 + 2 * g ↑a) - g ↑a) * ⟪b ↑a, W (b ↑a)⟫ + κ * (g ↑a ^ 2 / Y) - g ↑a / Y * ⟪b ↑a, K (b ↑a)⟫ + κ * (g ↑a / Y) ^ 2 ≤ … -/ linear_combination κ * m1 + κ * m2 + 2 * κ * m3
  simp only [e]
  --> ⊢ ∑ x, (mode (g ↑x / (1 + 2 * g ↑x)) (⟪b ↑x, W ((g ↑x)⁻¹ • b ↑x)⟫ + κ) ⟪b ↑x, K (b ↑x)⟫ + κ * (g ↑x / (1 + 2 * g ↑x)) ^ 2) ≤ rs - ∑ x ∈ s, ⟪G (b x), W (b x)⟫ + nR / (1 - 2 * nG) * (√(nG ^ 2 - ∑ x ∈ s, ⟪G (b x), G (b x)⟫) + nD) + 4 * κ * (nG / (1 - 2 * nG)) ^ 2
  refine (sum_le_sum fun a _ => each a).trans ?_
  --> ⊢ ∑ i, (g ↑i / (1 + 2 * g ↑i) * ⟪b ↑i, R (b ↑i)⟫ - ⟪G (b ↑i), W (b ↑i)⟫ + 4 * κ / (1 - 2 * nG) ^ 2 * ⟪G (b ↑i), G (b ↑i)⟫) ≤ …
  have le := sum_le_hasSum s (fun _ _ => real_inner_self_nonneg) C.hG
  --> le : ∑ i ∈ s, ⟪G (b i), G (b i)⟫ ≤ nG ^ 2
  rw [sum_add_distrib, sum_sub_distrib, ← mul_sum, div_pow]; simp only [sm] at le ⊢
  --> le : ∑ a, ⟪G (b ↑a), G (b ↑a)⟫ ≤ nG ^ 2
  --> ⊢ ∑ x, g ↑x / (1 + 2 * g ↑x) * ⟪b ↑x, R (b ↑x)⟫ - ∑ x, ⟪G (b ↑x), W (b ↑x)⟫ + 4 * κ / (1 - 2 * nG) ^ 2 * ∑ i, ⟪G (b ↑i), G (b ↑i)⟫ ≤ rs - ∑ x, ⟪G (b ↑x), W (b ↑x)⟫ + nR / (1 - 2 * nG) * (√(nG ^ 2 - ∑ i, ⟪G (b ↑i), G (b ↑i)⟫) + nD) + 4 * κ * (nG ^ 2 / (1 - 2 * nG) ^ 2)
  have := C.hR.1
  --> this : 0 ≤ nR
  simp only [Function.comp] at d2
  --> d2 : |∑ x, g ↑x / (1 + 2 * g ↑x) * ⟪b ↑x, R (b ↑x)⟫ - rs| ≤ nR / (1 - 2 * nG) * (d + nD)
  linear_combination le_of_abs_le d2 + nR / (1 - 2 * nG) * d1 + 4 * κ / (1 - 2 * nG) ^ 2 * le

lemma exists_eigenbasis (Gs : ∀ x y, ⟪G x, y⟫ = ⟪x, G y⟫) {t : ℝ} (hG : ∀ (ι : Type) (b : HilbertBasis ι ℝ H), HasSum (fun i => ⟪G (b i), G (b i)⟫) t) :
    ∃ (ι : Type) (b : HilbertBasis ι ℝ H) (g : ι → ℝ), ∀ i, G (b i) = g i • b i := by
  classical
  have cp : IsCompactOperator G := by
    obtain ⟨w, b, -⟩ := exists_hilbertBasis ℝ H
    --> w : Set H;  b : HilbertBasis ↑w ℝ H
    refine isCompactOperator_of_tendsto (l := atTop) (F := fun s : Finset w => ∑ i ∈ s, (innerSL ℝ (G (b i))).smulRight (b i)) ?_ (.of_forall fun s =>
      (compactOperator (RingHom.id ℝ) H H).sum_mem fun i _ =>
        (isCompactOperator_of_locallyCompactSpace_dom (innerSL ℝ (G (b i)))).continuous_comp (g := fun t : ℝ => t • b i) (by fun_prop))
    --> ⊢ Tendsto (fun s => ∑ i ∈ s, ((innerSL ℝ) (G (b i))).smulRight (b i)) atTop (𝓝 G)
    rw [tendsto_iff_norm_sub_tendsto_zero]
    --> ⊢ Tendsto (fun e => ‖∑ i ∈ e, ((innerSL ℝ) (G (b i))).smulRight (b i) - G‖) atTop (𝓝 0)
    refine squeeze_zero (fun _ => norm_nonneg _) (fun s => ?_) (by simpa only [sub_self, Real.sqrt_zero] using! (Tendsto.const_sub t (hG w b)).sqrt)
    --> s : Finset ↑w
    --> ⊢ ‖∑ i ∈ s, ((innerSL ℝ) (G (b i))).smulRight (b i) - G‖ ≤ √(t - ∑ x ∈ s, ⟪G (b x), G (b x)⟫)
    refine ContinuousLinearMap.opNorm_le_bound _ (Real.sqrt_nonneg _) fun x => ?_
    --> x : H
    --> ⊢ ‖(∑ i ∈ s, ((innerSL ℝ) (G (b i))).smulRight (b i) - G) x‖ ≤ √(t - ∑ x ∈ s, ⟪G (b x), G (b x)⟫) * ‖x‖
    rw [norm_eq_sqrt_real_inner, norm_eq_sqrt_real_inner x, ← Real.sqrt_mul' _ real_inner_self_nonneg]
    --> ⊢ √⟪…, (∑ i ∈ s, ((innerSL ℝ) (G (b i))).smulRight (b i) - G) x⟫ ≤ √((t - ∑ x ∈ s, ⟪G (b x), G (b x)⟫) * ⟪x, x⟫)
    refine Real.sqrt_le_sqrt (hasSum_le (fun i => ?_) (b.hasSum_inner_mul_inner _ _)
      (((hG w b).sub (hasSum_subtype_iff_indicator.1 (s.hasSum _))).mul_right _))
    --> i : ↑w
    --> ⊢ ⟪…, b i⟫ * ⟪b i, …⟫ ≤ (⟪G (b i), G (b i)⟫ - (↑s).indicator (fun x => ⟪G (b x), G (b x)⟫) i) * ⟪x, x⟫
    rw [real_inner_comm (b i)]
    --> ⊢ … * ⟪b i, (∑ i ∈ s, ((innerSL ℝ) (G (b i))).smulRight (b i) - G) x⟫ ≤ …
    by_cases hi : i ∈ s <;> simp [inner_sub_right, inner_sum, real_inner_smul_right, orthonormal_iff_ite.1 b.orthonormal, hi, ← Gs]
    --> hi : i ∉ s  ⊢ ⟪G (b i), x⟫ * ⟪G (b i), x⟫ ≤ ‖G (b i)‖ ^ 2 * ‖x‖ ^ 2
    simpa using real_inner_mul_inner_self_le (G (b i)) x
  have sy : (G : H →ₗ[ℝ] H).IsSymmetric := Gs
  have : ∀ μ, CompleteSpace (Module.End.eigenspace (G : H →ₗ[ℝ] H) μ) := fun μ => IsClosed.completeSpace_coe (hs := by
    --> μ : ℝ
    --> ⊢ IsClosed[PseudoMetricSpace.toUniformSpace.toTopologicalSpace] ↑(Module.End.eigenspace (↑G) μ)
    convert isClosed_eq G.continuous (continuous_const_smul μ); ext x; /-> x : H  ⊢ x ∈ ↑(Module.End.eigenspace (↑G) μ) ↔ x ∈ {y | G y = μ • y} -/ exact Module.End.mem_eigenspace_iff)
  choose w b _ using fun μ => exists_hilbertBasis ℝ (Module.End.eigenspace (G : H →ₗ[ℝ] H) μ)
  --> w : (μ : ℝ) → Set ↥(Module.End.eigenspace (↑G) μ)
  --> b : (μ : ℝ) → HilbertBasis ↑(w μ) ℝ ↥(Module.End.eigenspace (↑G) μ)
  --> x✝ : ∀ (μ : ℝ), ⇑(b μ) = Subtype.val
  refine ⟨_, .mkOfOrthogonalEqBot (sy.orthogonalFamily_eigenspaces.orthonormal_sigma_orthonormal fun μ => (b μ).orthonormal) ?_, Sigma.fst, fun i => ?_⟩
  --> ⊢ (Submodule.span ℝ (Set.range fun a => (Module.End.eigenspace (↑G) a.fst).subtypeₗᵢ ((b a.fst) a.snd)))ᗮ = ⊥
  · rw [eq_bot_iff, ← ContinuousLinearMap.orthogonalComplement_iSup_eigenspaces_eq_bot cp sy, ← Submodule.iInf_orthogonal]
    --> ⊢ … ≤ ⨅ i, (Module.End.eigenspace (↑G) i)ᗮ
    refine le_iInf fun μ x hx y hy => ?_
    --> μ : ℝ;  x : H
    --> hx : x ∈ (Submodule.span ℝ (Set.range fun a => (Module.End.eigenspace (↑G) a.fst).subtypeₗᵢ ((b a.fst) a.snd)))ᗮ
    --> y : H;  hy : y ∈ Module.End.eigenspace (↑G) μ  ⊢ ⟪y, x⟫ = 0
    rw [real_inner_comm]
    --> ⊢ ⟪x, y⟫ = 0
    refine ((innerSL ℝ x ∘L Submodule.subtypeL _).hasSum ((b μ).hasSum_repr ⟨y, hy⟩)).unique (hasSum_zero.congr_fun fun i => ?_)
    --> i : ↑(w μ)
    --> ⊢ ((innerSL ℝ) x ∘SL (Module.End.eigenspace (↑G) μ).subtypeL) (↑((b μ).repr ⟨y, hy⟩) i • (b μ) i) = 0
    rw [map_smul]; /-> ⊢ ↑((b μ).repr ⟨y, hy⟩) i • ((innerSL ℝ) x ∘SL (Module.End.eigenspace (↑G) μ).subtypeL) ((b μ) i) = 0 -/ exact mul_eq_zero_of_right _ ((real_inner_comm _ _).trans (hx _ (Submodule.subset_span ⟨⟨μ, i⟩, rfl⟩)))
  --> i : (i : ℝ) × ↑(w i)
  --> ⊢ G ((HilbertBasis.mkOfOrthogonalEqBot ⋯ ⋯) i) = i.fst • (HilbertBasis.mkOfOrthogonalEqBot ⋯ ⋯) i
  · rw [HilbertBasis.coe_mkOfOrthogonalEqBot]; /-> ⊢ G ((Module.End.eigenspace (↑G) i.fst).subtypeₗᵢ ((b i.fst) i.snd)) = i.fst • (Module.End.eigenspace (↑G) i.fst).subtypeₗᵢ ((b i.fst) i.snd) -/ exact Module.End.mem_eigenspace_iff.1 (b i.1 i.2).2

end

/-! # Kernel -/
section
open MeasureTheory Finset Filter Topology
open scoped RealInnerProductSpace

/-! Integral operators on the unit interval, whose kernels are given on the two triangles. -/

noncomputable abbrev μ1 : Measure ℝ := volume.restrict (Set.Ioo 0 1)
noncomputable def μt : Measure (ℝ × ℝ) := (μ1.prod μ1).restrict {p | p.1 < p.2}
noncomputable abbrev H1 : Type := Lp ℝ 2 μ1
lemma H1_int (f : H1) : Integrable f μ1 := (Lp.memLp f).integrable one_le_two
lemma ae_sq : ∀ᵐ p ∂μ1.prod μ1, p.1 ∈ Set.Ioo (0 : ℝ) 1 ∧ p.2 ∈ Set.Ioo (0 : ℝ) 1 ∧ p.1 ≠ p.2 := by
  refine (Measure.ae_prod_iff_ae_ae (by measurability)).2 (ae_restrict_of_forall_mem measurableSet_Ioo fun x hx => ?_)
  --> x : ℝ;  hx : x ∈ Set.Ioo 0 1
  --> ⊢ ∀ᵐ (y : ℝ) ∂μ1, (x, y).1 ∈ Set.Ioo 0 1 ∧ (x, y).2 ∈ Set.Ioo 0 1 ∧ (x, y).1 ≠ (x, y).2
  filter_upwards [ae_restrict_mem measurableSet_Ioo, ae_restrict_of_ae (show ∀ᵐ s : ℝ, x ≠ s by simp [ae_iff])] with y a b using ⟨hx, a, b⟩
lemma ms_lt : MeasurableSet {p : ℝ × ℝ | p.1 < p.2} := measurableSet_lt measurable_fst measurable_snd
lemma ae_tri : ∀ᵐ p ∂μt, 0 < p.1 ∧ p.1 < p.2 ∧ p.2 < 1 := by
  filter_upwards [ae_restrict_mem ms_lt, ae_restrict_of_ae ae_sq] with p a b using ⟨b.1.1, a, b.2.1.2⟩

abbrev F2 := ℝ → ℝ → ℝ
noncomputable def tri (F G : F2) : ℝ := ∫ p, F p.1 p.2 * G p.1 p.2 ∂μt
noncomputable def kap (A : F2) (f : ℝ → ℝ) (x : ℝ) : ℝ := ∫ y, A x y * f y ∂μ1
def Bd2 (A : F2) : Prop := Bdm fun p : ℝ × ℝ => A p.1 p.2
def IsK (T : H1 →L[ℝ] H1) (A : F2) : Prop := Bd2 A ∧ ∀ f : H1, T f =ᵐ[μ1] kap A f

variable {A B F F' G G' : F2} {T S : H1 →L[ℝ] H1} {ι : Type}

lemma Bd2.row (h : Bd2 A) (x) : Bdm fun y => A x y := Bdm.comp h (T := fun y => (x, y)) (by fun_prop)
lemma Bd2.flip (h : Bd2 A) : Bd2 fun x y => A y x := Bdm.comp h measurable_swap
lemma Bdm.integral {α} [MeasurableSpace α] {A : α × ℝ → ℝ} (h : Bdm A) {f : ℝ → ℝ} (m : Measurable f) (i : Integrable f μ1) :
    Bdm fun x => ∫ y, A (x, y) * f y ∂μ1 := by
  obtain ⟨a, C, hC⟩ := h
  --> a : Measurable A;  C : ℝ;  hC : ∀ (x : α × ℝ), |A x| ≤ C
  exact ⟨(a.mul (m.comp measurable_snd)).stronglyMeasurable.integral_prod_right'.measurable, _, fun x =>
    norm_integral_le_of_norm_le (f := fun y => A (x, y) * f y) (i.norm.const_mul C) (.of_forall fun y => by
      --> x : α;  y : ℝ  ⊢ ‖A (x, y) * f y‖ ≤ C * ‖f y‖
      rw [norm_mul]; /-> ⊢ ‖A (x, y)‖ * ‖f y‖ ≤ C * ‖f y‖ -/ exact mul_le_mul_of_nonneg_right (hC _) (norm_nonneg _))⟩
lemma Bd2.kap (h : Bd2 A) (f : H1) : Bdm (kap A f) := Bdm.integral h (Lp.stronglyMeasurable f).measurable (H1_int f)
lemma Bd2.fubini (h : Bd2 A) {u f : ℝ → ℝ} (hu : Integrable u μ1) (hf : Integrable f μ1) :
    ∃ c, HasInt μ1 (fun x => u x * _root_.kap A f x) c ∧ HasInt μ1 (fun y => _root_.kap (fun x y => A y x) u y * f y) c := by
  have I := (Bdm.mulInt h (hu.mul_prod hf)).hasInt
  --> I : HasInt (μ1.prod μ1) (fun x => A x.1 x.2 * (u x.1 * f x.2)) (∫ (x : ℝ × ℝ), A x.1 x.2 * (u x.1 * f x.2) ∂μ1.prod μ1)
  exact ⟨_, I.inner_snd.congr (fun x => by simp only [mul_left_comm _ (u x), integral_const_mul]; rfl) rfl,
    I.inner_fst.congr (fun y => by simp only [← mul_assoc, integral_mul_const]; rfl) rfl⟩

lemma Bd2.exists (h : Bd2 A) : ∃ T, IsK T A := by
  have e := fun f : H1 => ((h.kap f).memLp (μ := μ1)).coeFn_toLp
  --> e : ∀ (f : H1), ↑↑(MemLp.toLp (_root_.kap A ↑↑f) ⋯) =ᵐ[μ1] _root_.kap A ↑↑f
  have r : ∀ (f : H1) x, _root_.kap A f x = ⟪((h.row x).memLp (μ := μ1)).toLp, f⟫ := fun f x => (inner_ae (MemLp.coeFn_toLp _) .rfl).symm
  let T : H1 →ₗ[ℝ] H1 :=
    { toFun := fun f => ((h.kap f).memLp (μ := μ1)).toLp
      map_add' := fun f g => by rw [← MemLp.toLp_add]; congr 1; ext x; /-> f g : H1;  x : ℝ  ⊢ _root_.kap A (↑↑(f + g)) x = (_root_.kap A ↑↑f + _root_.kap A ↑↑g) x -/ simp only [Pi.add_apply, r, inner_add_right]
      map_smul' := fun c f => by rw [← MemLp.toLp_const_smul]; congr 1; ext x; simp only [Pi.smul_apply, r, real_inner_smul_right]; rfl }
  obtain ⟨C, hC⟩ := h.2
  --> C : ℝ;  hC : ∀ (x : ℝ × ℝ), |(fun p => A p.1 p.2) x| ≤ C
  have nm : ∀ {F : H1} {g : ℝ → ℝ} {C}, F =ᵐ[μ1] g → (∀ x, |g x| ≤ C) → ‖F‖ ≤ C := fun {F g C} e b => by
    --> hC : ∀ (x : ℝ × ℝ), |(fun p => A p.1 p.2) x| ≤ C✝;  F : H1;  g : ℝ → ℝ;  e : ↑↑F =ᵐ[μ1] g
    --> b : ∀ (x : ℝ), |g x| ≤ C  ⊢ ‖F‖ ≤ C
    simpa [measureUnivNNReal] using Lp.norm_le_of_ae_bound (f := F) ((abs_nonneg _).trans (b 0)) (e.mono fun x hx => hx ▸ b x)
  exact ⟨T.mkContinuous C fun f => nm (e f) fun x => r f x ▸ (abs_real_inner_le_norm _ _).trans
    (mul_le_mul_of_nonneg_right (nm (MemLp.coeFn_toLp _) fun y => hC (x, y)) (norm_nonneg _)), h, e⟩

lemma IsK.hasSum (h : IsK T A) (k : IsK S B) (b : HilbertBasis ι ℝ H1) :
    HasSum (fun i => ⟪T (b i), S (b i)⟫) (∫ p, A p.1 p.2 * B p.1 p.2 ∂μ1.prod μ1) := by
  have : Fact ((2 : ENNReal) ≠ ⊤) := ⟨by simp⟩
  have : Countable ι := Pairwise.countable_of_isOpen_disjoint (s := fun i => Metric.ball (b i) (1 / 2))
    (fun i j ne => Metric.ball_disjoint_ball (by
      --> i j : ι;  ne : i ≠ j  ⊢ 1 / 2 + 1 / 2 ≤ dist (b i) (b j)
      refine le_of_sq_le_sq ?_ dist_nonneg
      --> ⊢ (1 / 2 + 1 / 2) ^ 2 ≤ dist (b i) (b j) ^ 2
      rw [dist_eq_norm, norm_sub_sq_real, b.orthonormal.1, b.orthonormal.1, b.orthonormal.2 ne]; /-> ⊢ (1 / 2 + 1 / 2) ^ 2 ≤ 1 ^ 2 - 2 * 0 + 1 ^ 2 -/ norm_num))
    (fun _ => Metric.isOpen_ball) fun _ => Metric.nonempty_ball.2 (by norm_num)
  have par : ∀ {A B}, Bd2 A → Bd2 B → ∀ x, HasSum (fun i => kap A (b i) x * kap B (b i) x) (∫ y, A x y * B x y ∂μ1) := fun h k x => by
    --> h : Bd2 A✝;  k : Bd2 B✝;  x : ℝ
    --> ⊢ HasSum (fun i => kap A✝ (↑↑(b i)) x * kap B✝ (↑↑(b i)) x) (∫ (y : ℝ), A✝ x y * B✝ x y ∂μ1)
    have f := ((h.row x).memLp (μ := μ1)).coeFn_toLp
    --> f : ↑↑(MemLp.toLp (fun y => A✝ x y) ⋯) =ᵐ[μ1] fun y => A✝ x y
    have g := ((k.row x).memLp (μ := μ1)).coeFn_toLp
    --> g : ↑↑(MemLp.toLp (fun y => B✝ x y) ⋯) =ᵐ[μ1] fun y => B✝ x y
    rw [← inner_ae f g]
    --> ⊢ HasSum … ⟪MemLp.toLp (fun y => A✝ x y) ⋯, MemLp.toLp (fun y => B✝ x y) ⋯⟫
    exact (b.hasSum_inner_mul_inner _ _).congr_fun fun i => by rw [real_inner_comm _ (b i), inner_ae f .rfl, inner_ae g .rfl]; /-> i : ι  ⊢ … = (∫ (x_1 : ℝ), A✝ x x_1 * ↑↑(b i) x_1 ∂μ1) * ∫ (x_1 : ℝ), B✝ x x_1 * ↑↑(b i) x_1 ∂μ1 -/ rfl
  have i := fun i => ((h.1.kap (b i)).mul (k.1.kap (b i))).int (μ := μ1)
  --> i : ∀ (i : ι), Integrable (fun x => kap A (↑↑(b i)) x * kap B (↑↑(b i)) x) μ1
  rw [integral_prod _ (Bdm.mul h.1 k.1).int]
  --> ⊢ HasSum (fun i => ⟪T (b i), S (b i)⟫) (∫ (x : ℝ), ∫ (y : ℝ), A (x, y).1 (x, y).2 * B (x, y).1 (x, y).2 ∂μ1 ∂μ1)
  refine (tendsto_integral_filter_of_dominated_convergence (l := atTop) (F := fun (s : Finset ι) x => ∑ i ∈ s, kap A (b i) x * kap B (b i) x) _
    (.of_forall fun s => (integrable_finset_sum s fun j _ => i j).1) (.of_forall fun s => .of_forall fun x => ?_)
    (((Bdm.mul h.1 h.1).int (μ := μ1.prod μ1)).integral_prod_left.add ((Bdm.mul k.1 k.1).int (μ := μ1.prod μ1)).integral_prod_left)
    (.of_forall (par h.1 k.1))).congr fun s => (integral_finset_sum s fun j _ => i j).trans (sum_congr rfl fun i _ => (inner_ae (h.2 _) (k.2 _)).symm)
  --> s : Finset ι;  x : ℝ
  --> ⊢ ‖∑ i ∈ s, kap A (↑↑(b i)) x * kap B (↑↑(b i)) x‖ ≤ ((fun x => ∫ (y : ℝ), A (x, y).1 (x, y).2 * A (x, y).1 (x, y).2 ∂μ1) + fun x => ∫ (y : ℝ), B (x, y).1 (x, y).2 * B (x, y).1 (x, y).2 ∂μ1) x
  refine (norm_sum_le_of_le s fun i _ => ?_).trans (sum_le_hasSum s (fun _ _ => add_nonneg (mul_self_nonneg _) (mul_self_nonneg _)) ((par h.1 h.1 x).add (par k.1 k.1 x)))
  --> i : ι;  x✝ : i ∈ s
  --> ⊢ ‖…‖ ≤ kap A (↑↑(b i)) x * kap A (↑↑(b i)) x + kap B (↑↑(b i)) x * kap B (↑↑(b i)) x
  exact abs_le.2 ⟨by nlinarith [sq_nonneg (kap A (b i) x + kap B (b i) x)], by nlinarith [sq_nonneg (kap A (b i) x - kap B (b i) x)]⟩

/-- The kernel of `T` is `F x y` at `(x, y)` and `F' x y` at `(y, x)`, for `x < y`. -/
def IsT (T : H1 →L[ℝ] H1) (F F' : F2) : Prop := ∃ A, IsK T A ∧ ∀ x y, 0 < x → x < y → y < 1 → A x y = F x y ∧ A y x = F' x y

lemma IsT.congr (h : IsT T F F') (e : ∀ x y, 0 < x → x < y → y < 1 → F x y = G x y ∧ F' x y = G' x y) : IsT T G G' :=
  h.imp fun _ h => ⟨h.1, fun x y a b c => ⟨(h.2 x y a b c).1.trans (e x y a b c).1, (h.2 x y a b c).2.trans (e x y a b c).2⟩⟩

lemma IsT.hasSum (h : IsT T F F') (k : IsT S G G') (b : HilbertBasis ι ℝ H1) : HasSum (fun i => ⟪T (b i), S (b i)⟫) (tri F G + tri F' G') := by
  obtain ⟨A, h, a⟩ := h; obtain ⟨B, k, a'⟩ := k
  --> A : F2;  h : IsK T A;  a : ∀ (x y : ℝ), 0 < x → x < y → y < 1 → A x y = F x y ∧ A y x = F' x y
  --> B : F2;  k : IsK S B;  a' : ∀ (x y : ℝ), 0 < x → x < y → y < 1 → B x y = G x y ∧ B y x = G' x y
  have i := (Bdm.mul h.1 k.1).int (μ := μ1.prod μ1)
  --> i : Integrable (fun x => A x.1 x.2 * B x.1 x.2) (μ1.prod μ1)
  refine (congrArg (HasSum _) ?_).mp (h.hasSum k b)
  --> ⊢ ∫ (p : ℝ × ℝ), A p.1 p.2 * B p.1 p.2 ∂μ1.prod μ1 = tri F G + tri F' G'
  rw [← integral_add_compl ms_lt i]; congr 1
  --> ⊢ ∫ (x : ℝ × ℝ) in {p | p.1 < p.2}, A x.1 x.2 * B x.1 x.2 ∂μ1.prod μ1 = tri F G
  · exact integral_congr_ae (ae_tri.mono fun p ⟨x, y, z⟩ => by simp only [(a _ _ x y z).1, (a' _ _ x y z).1])
  --> ⊢ ∫ (x : ℝ × ℝ) in {p | p.1 < p.2}ᶜ, A x.1 x.2 * B x.1 x.2 ∂μ1.prod μ1 = tri F' G'
  rw [tri, μt, ← integral_indicator ms_lt, ← integral_indicator ms_lt.compl, ← integral_prod_swap]
  --> ⊢ ∫ (z : ℝ × ℝ), {p | p.1 < p.2}ᶜ.indicator (fun x => A x.1 x.2 * B x.1 x.2) z.swap ∂μ1.prod μ1 = ∫ (x : ℝ × ℝ), {p | p.1 < p.2}.indicator (fun p => F' p.1 p.2 * G' p.1 p.2) x ∂μ1.prod μ1
  refine integral_congr_ae (ae_sq.mono fun p ⟨x, y, z⟩ => ?_)
  --> p : ℝ × ℝ;  x✝ : p.1 ∈ Set.Ioo 0 1 ∧ p.2 ∈ Set.Ioo 0 1 ∧ p.1 ≠ p.2;  x : p.1 ∈ Set.Ioo 0 1
  --> y : p.2 ∈ Set.Ioo 0 1;  z : p.1 ≠ p.2
  --> ⊢ (fun z => …) p = {p | p.1 < p.2}.indicator (fun p => F' p.1 p.2 * G' p.1 p.2) p
  rcases z.lt_or_gt with c | c
  --> c : p.1 < p.2
  · simp [c, c.le, (a _ _ x.1 c y.2).2, (a' _ _ x.1 c y.2).2]
  --> c : p.2 < p.1
  · simp [c, c.le]

lemma IsT.add (h : IsT T F F') (k : IsT S G G') (c : ℝ) :
    IsT (T + c • S) (fun x y => F x y + c * G x y) fun x y => F' x y + c * G' x y := by
  obtain ⟨A, h, a⟩ := h; obtain ⟨B, k, a'⟩ := k
  --> A : F2;  h : IsK T A;  a : ∀ (x y : ℝ), 0 < x → x < y → y < 1 → A x y = F x y ∧ A y x = F' x y
  --> B : F2;  k : IsK S B;  a' : ∀ (x y : ℝ), 0 < x → x < y → y < 1 → B x y = G x y ∧ B y x = G' x y
  refine ⟨fun x y => A x y + c * B x y, ⟨Bdm.add h.1 (Bdm.cmul k.1 c), fun f => ?_⟩, fun x y p q r => by simp only [a x y p q r, a' x y p q r, and_self]⟩
  --> f : H1  ⊢ ↑↑((T + c • S) f) =ᵐ[μ1] kap (fun x y => A x y + c * B x y) ↑↑f
  filter_upwards [h.2 f, k.2 f, Lp.coeFn_add (T f) (c • S f), Lp.coeFn_smul c (S f)] with x e1 e2 e3 e4
  --> x : ℝ;  e1 : ↑↑(T f) x = kap A (↑↑f) x;  e2 : ↑↑(S f) x = kap B (↑↑f) x
  --> e3 : ↑↑(T f + c • S f) x = (↑↑(T f) + ↑↑(c • S f)) x;  e4 : ↑↑(c • S f) x = (c • ↑↑(S f)) x
  --> ⊢ ↑↑((T + c • S) f) x = kap (fun x y => A x y + c * B x y) (↑↑f) x
  refine e3.trans ?_
  --> ⊢ (↑↑(T f) + ↑↑(c • S f)) x = kap (fun x y => A x y + c * B x y) (↑↑f) x
  rw [Pi.add_apply, e4, Pi.smul_apply, e1, e2]
  --> ⊢ kap A (↑↑f) x + c • kap B (↑↑f) x = kap (fun x y => A x y + c * B x y) (↑↑f) x
  exact ((((h.1.row x).mulInt (H1_int f)).hasInt.add (((k.1.row x).mulInt (H1_int f)).hasInt.cmul c)).congr (fun _ => by ring) rfl).2.symm

lemma IsT.adj (h : IsT T F F') (e : ∀ f g, ⟪S f, g⟫ = ⟪f, T g⟫) : IsT S F' F := by
  obtain ⟨A, h, a⟩ := h
  --> A : F2;  h : IsK T A;  a : ∀ (x y : ℝ), 0 < x → x < y → y < 1 → A x y = F x y ∧ A y x = F' x y
  obtain ⟨S', k⟩ := h.1.flip.exists
  --> S' : H1 →L[ℝ] H1;  k : IsK S' fun x y => A y x
  refine ⟨_, (show S' = S from ContinuousLinearMap.ext fun f => ext_inner_right ℝ fun g => ?_) ▸ k, fun x y p q r => (a x y p q r).symm⟩
  --> f g : H1  ⊢ ⟪S' f, g⟫ = ⟪S f, g⟫
  obtain ⟨c, c1, c2⟩ := h.1.fubini (H1_int f) (H1_int g)
  --> c : ℝ;  c1 : HasInt μ1 (fun x => ↑↑f x * kap A (↑↑g) x) c
  --> c2 : HasInt μ1 (fun y => kap (fun x y => A y x) (↑↑f) y * ↑↑g y) c
  rw [e, inner_ae (k.2 f) .rfl, inner_ae .rfl (h.2 g), c1.2, c2.2]

lemma IsT.symm_tri (h : IsT T F F') (e : ∀ f g, ⟪T f, g⟫ = ⟪f, T g⟫) (k : IsT S G G') : tri F' G = tri F G := by
  obtain ⟨B, k, a⟩ := k
  --> B : F2;  k : IsK S B;  a : ∀ (x y : ℝ), 0 < x → x < y → y < 1 → B x y = G x y ∧ B y x = G' x y
  obtain ⟨S', k'⟩ := Bd2.exists (A := fun x y => (if x < y then 1 else 0) * B x y)
    (Bdm.mul ⟨Measurable.ite ms_lt measurable_const measurable_const, 1, fun p => by dsimp only; split_ifs <;> simp⟩ k.1)
  --> S' : H1 →L[ℝ] H1;  k' : IsK S' fun x y => (if x < y then 1 else 0) * B x y
  have t : IsT S' G fun _ _ => 0 := ⟨_, k', fun x y p q r => by simp [q, q.not_gt, a x y p q r]⟩
  --> t : IsT S' G fun x x_1 => 0
  obtain ⟨w, b, -⟩ := exists_hilbertBasis ℝ H1
  --> w : Set H1;  b : HilbertBasis ↑w ℝ H1
  simpa [tri] using ((h.adj e).hasSum t b).unique (h.hasSum t b)
lemma tri_comm (F G) : tri F G = tri G F := by simp only [tri, mul_comm]

lemma IsT.hasSum_symm (h : IsT T F F') (e : ∀ f g, ⟪T f, g⟫ = ⟪f, T g⟫) (b : HilbertBasis ι ℝ H1) :
    HasSum (fun i => ⟪T (b i), T (b i)⟫) (2 * tri F F) := by
  have := h.hasSum (h.adj e) b
  --> this : HasSum (fun i => ⟪T (b i), T (b i)⟫) (tri F F' + tri F' F)
  rwa [tri_comm F F', h.symm_tri e h, ← two_mul] at this

lemma IsT.selfadj (h : IsT T F F) (f g : H1) : ⟪T f, g⟫ = ⟪f, T g⟫ := by
  have k := h.add (h.adj (S := T.adjoint) fun f g => T.adjoint_inner_left g f) (-1)
  --> k : IsT (T + -1 • ContinuousLinearMap.adjoint T) (fun x y => F x y + -1 * F x y) fun x y => F x y + -1 * F x y
  obtain ⟨w, b, -⟩ := exists_hilbertBasis ℝ H1
  --> w : Set H1;  b : HilbertBasis ↑w ℝ H1
  have s := k.hasSum k b
  --> s : HasSum (fun i => ⟪(T + -1 • ContinuousLinearMap.adjoint T) (b i), (T + -1 • ContinuousLinearMap.adjoint T) (b i)⟫) ((tri (fun x y => F x y + -1 * F x y) fun x y => F x y + -1 * F x y) + tri (fun x y => F x y + -1 * F x y) fun x y => F x y + -1 * F x y)
  rw [show tri _ _ = 0 by simp [tri], add_zero, hasSum_zero_iff_of_nonneg fun _ => real_inner_self_nonneg] at s
  --> s : (fun x => ⟪… (b x), … (b x)⟫) = 0
  have := ((T + (-1 : ℝ) • T.adjoint).hasSum (b.hasSum_repr f)).unique (hasSum_zero.congr_fun fun i => by
    --> i : ↑w  ⊢ (T + -1 • ContinuousLinearMap.adjoint T) (↑(b.repr f) i • b i) = 0
    rw [map_smul, inner_self_eq_zero.1 (congrFun s i), smul_zero])
  --> this : (T + -1 • ContinuousLinearMap.adjoint T) f = 0
  rw [← T.adjoint_inner_left]; congr 1; /-> ⊢ T f = (ContinuousLinearMap.adjoint T) f -/ simpa [add_neg_eq_zero] using this

/-- The integral over the middle variable, in its three ranges. -/
noncomputable def cmp3 (F F' G G' : F2) (x y : ℝ) : ℝ :=
  (∫ z in Set.Ioo 0 x, F' z x * G z y) + (∫ z in Set.Ioo x y, F x z * G z y) + ∫ z in Set.Ioo y 1, F x z * G' y z

lemma ioo_int {a b : ℝ} (h : a ≤ b) (f : ℝ → ℝ) : ∫ z in Set.Ioo a b, f z = ∫ z in a..b, f z := by
  rw [intervalIntegral.integral_of_le h, integral_Ioc_eq_integral_Ioo]

lemma IsT.comp (h : IsT T F F') (k : IsT S G G') : IsT (T ∘L S) (cmp3 F F' G G') (cmp3 G' G F' F) := by
  obtain ⟨A, h, a⟩ := h; obtain ⟨B, k, a'⟩ := k
  --> A : F2;  h : IsK T A;  a : ∀ (x y : ℝ), 0 < x → x < y → y < 1 → A x y = F x y ∧ A y x = F' x y
  --> B : F2;  k : IsK S B;  a' : ∀ (x y : ℝ), 0 < x → x < y → y < 1 → B x y = G x y ∧ B y x = G' x y
  have key : ∀ {A B F F' G G' : F2}, Bd2 A → Bd2 B → (∀ x y, 0 < x → x < y → y < 1 → A x y = F x y ∧ A y x = F' x y) →
      (∀ x y, 0 < x → x < y → y < 1 → B x y = G x y ∧ B y x = G' x y) → ∀ x y, 0 < x → x < y → y < 1 → ∫ z, A x z * B z y ∂μ1 = cmp3 F F' G G' x y := by
    intro A B F F' G G' h k a a' x y p q r
    --> h✝ : IsK T A✝;  a✝ : ∀ (x y : ℝ), 0 < x → x < y → y < 1 → A✝ x y = F✝ x y ∧ A✝ y x = F'✝ x y
    --> k✝ : IsK S B✝;  a'✝ : ∀ (x y : ℝ), 0 < x → x < y → y < 1 → B✝ x y = G✝ x y ∧ B✝ y x = G'✝ x y
    --> h : Bd2 A;  k : Bd2 B;  x y : ℝ;  p : 0 < x;  q : x < y;  r : y < 1
    have i : ∀ s t, IntervalIntegrable (fun z => A x z * B z y) volume s t := fun s t => ⟨((h.row x).mul (k.flip.row y)).int, ((h.row x).mul (k.flip.row y)).int⟩
    rw [ioo_int zero_le_one, ← intervalIntegral.integral_add_adjacent_intervals (i 0 y) (i y 1), ← intervalIntegral.integral_add_adjacent_intervals (i 0 x) (i x y),
      ← ioo_int p.le, ← ioo_int q.le, ← ioo_int r.le]
    --> ⊢ ((∫ (z : ℝ) in Set.Ioo 0 x, A x z * B z y) + ∫ (z : ℝ) in Set.Ioo x y, A x z * B z y) + ∫ (z : ℝ) in Set.Ioo y 1, A x z * B z y = cmp3 F F' G G' x y
    refine congrArg₂ _ (congrArg₂ _ ?_ ?_) ?_ <;> refine setIntegral_congr_fun measurableSet_Ioo fun z hz => congrArg₂ _ ?_ ?_
    --> z : ℝ;  hz : z ∈ Set.Ioo 0 x  ⊢ A x z = F' z x
    exacts [(a z x hz.1 hz.2 (q.trans r)).2, (a' z y hz.1 (hz.2.trans q) r).1, (a x z p hz.1 (hz.2.trans r)).1, (a' z y (p.trans hz.1) hz.2 r).1,
      (a x z p (q.trans hz.1) hz.2).1, (a' y z (p.trans q) hz.1 hz.2).2]
  refine ⟨fun x y => ∫ z, A x z * B z y ∂μ1, ⟨?_, fun f => (h.2 (S f)).trans (.of_forall fun x => ?_)⟩, fun x y p q r => ⟨key h.1 k.1 a a' x y p q r, ?_⟩⟩
  --> ⊢ Bd2 fun x y => ∫ (z : ℝ), A x z * B z y ∂μ1
  · simpa [Bd2] using ((Bdm.comp h.1 (T := fun p : (ℝ × ℝ) × ℝ => (p.1.1, p.2)) (by fun_prop)).mul
      (Bdm.comp k.1 (T := fun p : (ℝ × ℝ) × ℝ => (p.2, p.1.2)) (by fun_prop))).integral measurable_const (integrable_const 1)
  --> f : H1;  x : ℝ  ⊢ kap A (↑↑(S f)) x = kap (fun x y => ∫ (z : ℝ), A x z * B z y ∂μ1) (↑↑f) x
  · obtain ⟨c, c1, c2⟩ := k.1.fubini (h.1.row x).int (H1_int f)
    --> c : ℝ;  c1 : HasInt μ1 (fun x_1 => A x x_1 * kap B (↑↑f) x_1) c
    --> c2 : HasInt μ1 (fun y => kap (fun x y => B y x) (fun y => A x y) y * ↑↑f y) c
    exact (c1.ae ((k.2 f).mono fun z hz => by rw [hz]) rfl).2.trans (c2.congr (fun y => by simp only [kap, mul_comm (B _ _)]) rfl).2.symm
  --> x y : ℝ;  p : 0 < x;  q : x < y;  r : y < 1
  --> ⊢ (fun x y => ∫ (z : ℝ), A x z * B z y ∂μ1) y x = cmp3 G' G F' F x y
  · simp only [mul_comm (A _ _)]
    --> ⊢ ∫ (z : ℝ), B z x * A y z ∂μ1 = cmp3 G' G F' F x y
    exact key k.1.flip h.1.flip (fun x y p q r => (a' x y p q r).symm) (fun x y p q r => (a x y p q r).symm) x y p q r

/-- Measurable, and bounded on the triangle. -/
def TB (F : F2) : Prop := Measurable (fun p : ℝ × ℝ => F p.1 p.2) ∧ ∃ C, ∀ x y, 0 < x → x ≤ y → y < 1 → |F x y| ≤ C
noncomputable def glue (F F' : F2) (x y : ℝ) : ℝ := (if 0 < x ∧ x ≤ y ∧ y < 1 then F x y else 0) + if 0 < y ∧ y < x ∧ x < 1 then F' y x else 0

lemma TB.glue (h : TB F) (k : TB F') : Bd2 (glue F F') := by
  obtain ⟨m, C, hC⟩ := h; obtain ⟨m', D, hD⟩ := k
  --> m : Measurable fun p => F p.1 p.2;  C : ℝ;  hC : ∀ (x y : ℝ), 0 < x → x ≤ y → y < 1 → |F x y| ≤ C
  --> m' : Measurable fun p => F' p.1 p.2;  D : ℝ;  hD : ∀ (x y : ℝ), 0 < x → x ≤ y → y < 1 → |F' x y| ≤ D
  refine Bdm.add ⟨Measurable.ite (by measurability) m measurable_const, |C|, fun p => ?_⟩
    ⟨Measurable.ite (by measurability) (m'.comp measurable_swap) measurable_const, |D|, fun p => ?_⟩ <;> dsimp only <;> split_ifs with c
  --> p : ℝ × ℝ;  c : 0 < p.1 ∧ p.1 ≤ p.2 ∧ p.2 < 1  ⊢ |F p.1 p.2| ≤ |C|
  exacts [(hC _ _ c.1 c.2.1 c.2.2).trans (le_abs_self _), by simp, (hD _ _ c.1 c.2.1.le c.2.2).trans (le_abs_self _), by simp]
lemma IsK.isT (h : IsK T (glue F F')) : IsT T F F' := ⟨_, h, fun x y p q r => by simp [glue, p, q, q.le, r, q.not_gt, q.not_ge]⟩
lemma TB.exists (h : TB F) (k : TB F') : ∃ T, IsT T F F' := (h.glue k).exists.imp fun _ => IsK.isT

lemma rank_one {u v : ℝ → ℝ} (hu : Bdm u) (hv : Bdm v) {U V : H1} (eu : U =ᵐ[μ1] u) (ev : V =ᵐ[μ1] v) :
    IsT ((innerSL ℝ V).smulRight U) (fun x y => u x * v y) fun x y => u y * v x := by
  refine ⟨fun x y => u x * v y, ⟨(hu.comp measurable_fst).mul (hv.comp measurable_snd), fun f => ?_⟩, fun _ _ _ _ _ => ⟨rfl, rfl⟩⟩
  --> f : H1  ⊢ ↑↑((((innerSL ℝ) V).smulRight U) f) =ᵐ[μ1] kap (fun x y => u x * v y) ↑↑f
  filter_upwards [eu, Lp.coeFn_smul ⟪V, f⟫ U] with x a b
  --> x : ℝ;  a : ↑↑U x = u x;  b : ↑↑(⟪V, f⟫ • U) x = (⟪V, f⟫ • ↑↑U) x
  --> ⊢ ↑↑((((innerSL ℝ) V).smulRight U) f) x = kap (fun x y => u x * v y) (↑↑f) x
  refine b.trans ?_
  --> ⊢ (⟪V, f⟫ • ↑↑U) x = kap (fun x y => u x * v y) (↑↑f) x
  simp only [Pi.smul_apply, a, inner_ae ev .rfl, kap, mul_assoc, integral_const_mul]; /-> ⊢ (∫ (x : ℝ), v x * ↑↑f x ∂μ1) • u x = u x * ∫ (a : ℝ), v a * ↑↑f a ∂μ1 -/ exact mul_comm _ _

end

/-! # Radial -/
section
open MeasureTheory Finset Filter Topology
open scoped RealInnerProductSpace

/-! The radial forms: their domain, the density of smooth functions, and the spectral gap. -/

variable {f g P : ℝ → ℝ} {z : ℝ} {l : ℕ}

lemma μ1_le : μ1 ≤ μp := Measure.restrict_mono Set.Ioo_subset_Ioi_self le_rfl
lemma int_cut {F : ℝ → ℝ} (h : ∀ r > 1, F r = 0) : ∫ r, F r ∂μp = ∫ r, F r ∂μ1 := by
  rw [← integral_Ioc_eq_integral_Ioo]
  --> ⊢ ∫ (r : ℝ), F r ∂μp = ∫ (t : ℝ) in Set.Ioc 0 1, F t ∂volume
  exact setIntegral_eq_of_subset_of_forall_diff_eq_zero measurableSet_Ioi Set.Ioc_subset_Ioi_self fun r hr => h r (not_le.1 fun c => hr.2 ⟨hr.1, c⟩)

open Classical in
noncomputable def toH (f : ℝ → ℝ) : H1 := if h : MemLp f 2 μ1 then h.toLp else 0
lemma Rad.toH (h : Rad f) : toH f =ᵐ[μ1] f := by
  rw [_root_.toH, dif_pos (h.memLp.1.mono_measure μ1_le)]; /-> ⊢ ↑↑(MemLp.toLp f ⋯) =ᵐ[μ1] f -/ exact MemLp.coeFn_toLp _
lemma Rad.inner (h : Rad f) (k : Rad g) (e : ∀ r > 1, f r = 0) : ⟪_root_.toH f, _root_.toH g⟫ = ipR f g := by
  rw [inner_ae h.toH k.toH, ipR, int_cut fun r hr => by simp [e r hr]]
lemma Rad.norm_le (h : Rad f) : ‖_root_.toH f‖ ^ 2 ≤ ipR f f := by
  rw [← real_inner_self_eq_norm_sq, inner_ae h.toH h.toH]
  --> ⊢ ∫ (x : ℝ), f x * f x ∂μ1 ≤ ipR f f
  exact integral_mono_measure μ1_le (.of_forall fun _ => mul_self_nonneg _) (h.ipI h).1
lemma Rad.toH_comb (h : Rad f) (k : Rad g) (s t : ℝ) : _root_.toH (fun r => s * f r + t * g r) = s • _root_.toH f + t • _root_.toH g := by
  ext1; filter_upwards [(h.comb k s t).toH, h.toH, k.toH, Lp.coeFn_add (s • _root_.toH f) (t • _root_.toH g), Lp.coeFn_smul s (_root_.toH f),
    Lp.coeFn_smul t (_root_.toH g)] with x a b c d e e'
  --> x : ℝ;  a : ↑↑(_root_.toH fun r => s * f r + t * g r) x = s * f x + t * g x
  --> b : ↑↑(_root_.toH f) x = f x;  c : ↑↑(_root_.toH g) x = g x
  --> d : ↑↑(s • _root_.toH f + t • _root_.toH g) x = (↑↑(s • _root_.toH f) + ↑↑(t • _root_.toH g)) x
  --> e : ↑↑(s • _root_.toH f) x = (s • ↑↑(_root_.toH f)) x
  --> e' : ↑↑(t • _root_.toH g) x = (t • ↑↑(_root_.toH g)) x
  --> ⊢ ↑↑(_root_.toH fun r => s * f r + t * g r) x = ↑↑(s • _root_.toH f + t • _root_.toH g) x
  rw [a, d, Pi.add_apply, e, e', Pi.smul_apply, Pi.smul_apply, b, c]; /-> ⊢ s * f x + t * g x = s • f x + t • g x -/ rfl
lemma Rad.at_zero (h : Rad f) (b : ∃ C, ∀ r > 0, |g r| ≤ C) : Tendsto (fun r => f r * g r) (𝓝[>] 0) (𝓝 0) := by
  obtain ⟨C, c⟩ := h.bd; obtain ⟨D, d⟩ := b
  --> C : ℝ;  c : ∀ r > 0, |f r / r| ≤ C ∧ |deriv f r| ≤ C;  D : ℝ;  d : ∀ r > 0, |g r| ≤ D
  refine squeeze_zero_norm' (a := fun r => r * (C * D)) (eventually_nhdsWithin_of_forall fun r (hr : 0 < r) => ?_)
    (tendsto_nhdsWithin_of_tendsto_nhds (Continuous.tendsto' (by fun_prop) _ _ (zero_mul _)))
  --> r : ℝ;  hr : 0 < r  ⊢ ‖f r * g r‖ ≤ r * (C * D)
  rw [show f r * g r = r * (f r / r * g r) by field_simp, norm_mul, norm_mul, Real.norm_of_nonneg hr.le]
  --> ⊢ r * (‖f r / r‖ * ‖g r‖) ≤ r * (C * D)
  exact mul_le_mul_of_nonneg_left (mul_le_mul (c r hr).1 (d r hr) (norm_nonneg _) ((abs_nonneg _).trans (c r hr).1)) hr.le

/-- A kernel `A` that is continuously differentiable in its first variable, and to which `h` applied gives `M`, maps into the form domain. -/
lemma kernel_form {A A' A₀ M : F2} (hP : Bdm P) (a : Bd2 A) (a' : Bd2 A') (a0 : Bd2 A₀) (m : Bd2 M) (e0 : ∀ x y, A x y = x * A₀ x y)
    (far : ∀ x ≥ 1, ∀ y, A₀ x y = 0 ∧ A' x y = 0)
    (d1 : ∀ y ∈ Set.Ioo (0 : ℝ) 1, ∀ x > 0, HasDerivAt (A · y) (A' x y) x ∧ ContinuousAt (A' · y) x)
    (d2 : ∀ y ∈ Set.Ioo (0 : ℝ) 1, ∀ x ∈ Set.Ioo (0 : ℝ) 1, x ≠ y → HasDerivAt (A' · y) (veff z P l x * A x y - M x y) x) (u : H1) :
    Rad (kap A u) ∧ (∀ r > 1, kap A u r = 0) ∧ ∀ f, Rad f → Bf z P l f (kap A u) = ∫ x, f x * kap M u x ∂μ1 := by
  obtain ⟨C, hC⟩ := a'.2
  --> C : ℝ;  hC : ∀ (x : ℝ × ℝ), |(fun p => A' p.1 p.2) x| ≤ C
  have dom : ∀ x y, ‖A' x y * u y‖ ≤ C * ‖u y‖ := fun x y => by rw [norm_mul]; /-> x y : ℝ  ⊢ ‖A' x y‖ * ‖↑↑u y‖ ≤ C * ‖↑↑u y‖ -/ exact mul_le_mul_of_nonneg_right (hC (x, y)) (norm_nonneg _)
  have D : ∀ x > 0, HasDerivAt (kap A u) (kap A' u x) x := fun x hx =>
    (hasDerivAt_integral_of_dominated_loc_of_deriv_le (μ := μ1) (F := fun x y => A x y * u y) (F' := fun x y => A' x y * u y) (Ioi_mem_nhds hx)
      (.of_forall fun x => ((a.row x).mulInt (H1_int u)).1) ((a.row x).mulInt (H1_int u)) ((a'.row x).mulInt (H1_int u)).1
      (.of_forall fun y x _ => dom x y) ((H1_int u).norm.const_mul C) (ae_restrict_of_forall_mem measurableSet_Ioo fun y hy x hx => (d1 y hy x hx).1.mul_const _)).2
  have e1 : ∀ x, kap A u x = x * kap A₀ u x := fun x => by simp only [kap, e0, mul_assoc, integral_const_mul]
  have z1 : ∀ r ≥ 1, kap A u r = 0 := fun r hr => by simp [kap, e0, far r hr]
  refine ⟨.of (a.kap u).1 D (fun x hx => (continuousAt_of_dominated (.of_forall fun x => ((a'.row x).mulInt (H1_int u)).1) (.of_forall fun x => .of_forall (dom x))
    ((H1_int u).norm.const_mul C) (ae_restrict_of_forall_mem measurableSet_Ioo fun y hy => (d1 y hy x hx).2.mul continuousAt_const)).continuousWithinAt)
    ((a0.kap u).2.imp fun C h r hr => by rw [e1, mul_div_cancel_left₀ _ hr.ne']; exact h r) ((a'.kap u).2.imp fun C h r _ => h r) ⟨1, z1⟩, fun r hr => z1 r hr.le, fun f h => ?_⟩
  --> f : ℝ → ℝ;  h : Rad f
  have i : ∀ {g : ℝ → ℝ}, MemLp g 2 μp → Integrable g μ1 := fun h => (h.mono_measure μ1_le).integrable one_le_two
  have i0 := i h.memLp.1
  --> i0 : Integrable f μ1
  have i1 := i h.memLp.2.2
  --> i1 : Integrable (deriv f) μ1
  have i2 : Integrable (fun x => veff z P l x * x * f x) μ1 := ((((i h.memLp.2.1).const_mul (l * (l + 1))).sub (i0.const_mul z)).add
    ((hP.mulInt i0).bdd_mul (f := id) (c := 1) aestronglyMeasurable_id (ae_restrict_of_forall_mem measurableSet_Ioo fun x hx => (abs_of_pos hx.1).le.trans hx.2.le))).congr
    (ae_restrict_of_forall_mem measurableSet_Ioo fun x hx => by have := hx.1; simp [veff]; /-> x : ℝ;  hx : x ∈ Set.Ioo 0 1;  this : 0 < x  ⊢ ↑l * (↑l + 1) * (f x / x) - z * f x + x * (P x * f x) = (↑l * (↑l + 1) / x ^ 2 - z / x + P x) * x * f x -/ field_simp)
  obtain ⟨c1, p1, q1⟩ := a'.fubini i1 (H1_int u)
  --> c1 : ℝ;  p1 : HasInt μ1 (fun x => deriv f x * kap A' (↑↑u) x) c1
  --> q1 : HasInt μ1 (fun y => kap (fun x y => A' y x) (deriv f) y * ↑↑u y) c1
  obtain ⟨c2, p2, q2⟩ := a0.fubini i2 (H1_int u)
  --> c2 : ℝ;  p2 : HasInt μ1 (fun x => veff z P l x * x * f x * kap A₀ (↑↑u) x) c2
  --> q2 : HasInt μ1 (fun y => kap (fun x y => A₀ y x) (fun x => veff z P l x * x * f x) y * ↑↑u y) c2
  obtain ⟨c3, p3, q3⟩ := m.fubini i0 (H1_int u)
  --> c3 : ℝ;  p3 : HasInt μ1 (fun x => f x * kap M (↑↑u) x) c3
  --> q3 : HasInt μ1 (fun y => kap (fun x y => M y x) f y * ↑↑u y) c3
  rw [p3.2, Bf, int_cut fun r hr => by simp [z1 r hr.le, deriv_far z1 hr]]
  --> ⊢ ∫ (r : ℝ), deriv f r * deriv (kap A ↑↑u) r + veff z P l r * (f r * kap A (↑↑u) r) ∂μ1 = c3
  refine ((p1.add p2).on measurableSet_Ioo (fun x hx => by rw [(D x hx.1).deriv, e1]; ring) ?_).2
  --> ⊢ c1 + c2 = c3
  refine sub_eq_zero.1 ((((q1.add q2).sub q3).on (g := fun _ => 0) measurableSet_Ioo (fun y hy => ?_) rfl).2.symm.trans (by simp))
  --> y : ℝ;  hy : y ∈ Set.Ioo 0 1
  --> ⊢ kap (fun x y => A' y x) (deriv f) y * ↑↑u y + kap (fun x y => A₀ y x) (fun x => veff z P l x * x * f x) y * ↑↑u y - kap (fun x y => M y x) f y * ↑↑u y = 0
  rw [← add_mul, ← sub_mul]; refine mul_eq_zero_of_left ?_ _
  --> ⊢ kap (fun x y => A' y x) (deriv f) y + … - kap (fun x y => M y x) f y = 0
  have I := (((a'.flip.row y).mulInt i1).hasInt.add ((a0.flip.row y).mulInt i2).hasInt).sub ((m.flip.row y).mulInt i0).hasInt
  --> I : HasInt μ1 (fun x => A' x y * deriv f x + A₀ x y * (veff z P l x * x * f x) - M x y * f x) (∫ (x : ℝ), A' x y * deriv f x ∂μ1 + ∫ (x : ℝ), A₀ x y * (veff z P l x * x * f x) ∂μ1 - ∫ (x : ℝ), M x y * f x ∂μ1)
  have J := (intervalIntegrable_iff_integrableOn_Ioo_of_le zero_le_one).2 I.1
  --> J : IntervalIntegrable (fun x => A' x y * deriv f x + A₀ x y * (veff z P l x * x * f x) - M x y * f x) volume 0 1
  have J1 := J.mono_set (Set.uIcc_subset_uIcc_left (Set.mem_uIcc_of_le hy.1.le hy.2.le))
  --> J1 : IntervalIntegrable (fun x => A' x y * deriv f x + A₀ x y * (veff z P l x * x * f x) - M x y * f x) volume 0 y
  have J2 := J1.symm.trans J
  --> J2 : IntervalIntegrable (fun x => A' x y * deriv f x + A₀ x y * (veff z P l x * x * f x) - M x y * f x) volume y 1
  have ct : ∀ x > 0, ∀ s, Tendsto (fun x => f x * A' x y) (𝓝[s] x) (𝓝 (f x * A' x y)) := fun x hx s =>
    ((h.der x hx).continuousAt.mul (d1 y hy x hx).2).continuousWithinAt
  refine I.2.symm.trans ?_
  --> ⊢ ∫ (x : ℝ), (fun x => A' x y * deriv f x + A₀ x y * (veff z P l x * x * f x) - M x y * f x) x ∂μ1 = 0
  rw [ioo_int zero_le_one, ← intervalIntegral.integral_add_adjacent_intervals J1 J2,
    intervalIntegral.integral_eq_sub_of_hasDerivAt_of_tendsto hy.1 (fun x hx => ((h.der x hx.1).fun_mul (d2 y hy x ⟨hx.1, hx.2.trans hy.2⟩ hx.2.ne)).congr_deriv (by rw [e0]; /-> x : ℝ;  hx : x ∈ Set.Ioo 0 y  ⊢ deriv f x * A' x y + f x * (veff z P l x * (x * A₀ x y) - M x y) = … -/ ring))
      J1 (h.at_zero ⟨C, fun r _ => hC (r, y)⟩) (ct y hy.1 _),
    intervalIntegral.integral_eq_sub_of_hasDerivAt_of_tendsto hy.2 (fun x hx => ((h.der x (hy.1.trans hx.1)).fun_mul (d2 y hy x ⟨hy.1.trans hx.1, hx.2⟩ hx.1.ne')).congr_deriv (by rw [e0]; /-> x : ℝ;  hx : x ∈ Set.Ioo y 1  ⊢ deriv f x * A' x y + f x * (veff z P l x * (x * A₀ x y) - M x y) = … -/ ring))
      J2 (ct y hy.1 _) (ct 1 one_pos _), (far 1 le_rfl y).2]
  --> ⊢ f y * A' y y - 0 + (f 1 * 0 - f y * A' y y) = 0
  ring

/-- Bounded pointwise convergence, together with the derivative. -/
structure Conv (φ : ℕ → ℝ → ℝ) (f : ℝ → ℝ) : Prop where
  rad : ∀ n, Rad (φ n)
  bd : ∃ C, ∀ n, ∀ r > 0, |φ n r / r| ≤ C ∧ |deriv (φ n) r| ≤ C
  far : ∀ n, ∀ r ≥ 3, φ n r = 0
  lim : ∀ r > 0, Tendsto (φ · r) atTop (𝓝 (f r)) ∧ Tendsto (fun n => deriv (φ n) r) atTop (𝓝 (deriv f r))

lemma Rad.const_conv (h : Rad f) (e : ∀ r > 1, f r = 0) : Conv (fun _ => f) f :=
  ⟨fun _ => h, h.bd.imp fun _ c _ => c, fun _ r hr => e r (by linarith), fun _ _ => ⟨tendsto_const_nhds, tendsto_const_nhds⟩⟩

lemma Conv.tendsto {φ ψ} (h : Conv φ f) (k : Conv ψ g) (hP : Bdm P) (c z : ℝ) (l) :
    Tendsto (fun n => ∫ r, (c * (deriv (φ n) r * deriv (ψ n) r) + veff z P l r * (φ n r * ψ n r)) ∂μp) atTop
      (𝓝 (∫ r, (c * (deriv f r * deriv g r) + veff z P l r * (f r * g r)) ∂μp)) := by
  obtain ⟨A, a⟩ := h.bd; obtain ⟨B, b⟩ := k.bd; obtain ⟨m, C, hC⟩ := hP
  --> A : ℝ;  a : ∀ (n : ℕ), ∀ r > 0, |φ n r / r| ≤ A ∧ |deriv (φ n) r| ≤ A;  B : ℝ
  --> b : ∀ (n : ℕ), ∀ r > 0, |ψ n r / r| ≤ B ∧ |deriv (ψ n) r| ≤ B;  m : Measurable P;  C : ℝ
  --> hC : ∀ (x : ℝ), |P x| ≤ C
  refine tendsto_integral_of_dominated_convergence _ (fun n => Measurable.aestronglyMeasurable (by
    --> n : ℕ  ⊢ Measurable fun r => c * (deriv (φ n) r * deriv (ψ n) r) + veff z P l r * (φ n r * ψ n r)
    have := (h.rad n).meas; have := (k.rad n).meas; have := measurable_deriv (φ n); have := measurable_deriv (ψ n); unfold veff; /-> this✝² : Measurable (φ n);  this✝¹ : Measurable (ψ n);  this✝ : Measurable (deriv (φ n));  this : Measurable (deriv (ψ n))  ⊢ Measurable fun r => c * (deriv (φ n) r * deriv (ψ n) r) + (↑l * (↑l + 1) / r ^ 2 - z / r + P r) * (φ n r * ψ n r) -/ fun_prop))
    (box_int 3 (‖c‖ * (A * B) + (‖(l * (l + 1) : ℝ)‖ + ‖z‖ * 3 + C * 3 * 3) * (A * B))) (fun n => box_le (fun r hr le => ?_) fun r _ hr => by
      --> n : ℕ;  r : ℝ;  x✝ : r > 0;  hr : 3 < r
      --> ⊢ c * (deriv (φ n) r * deriv (ψ n) r) + veff z P l r * (φ n r * ψ n r) = 0
      simp [h.far n r hr.le, deriv_far (h.far n) hr]) (ae_restrict_of_forall_mem measurableSet_Ioi fun r hr =>
    (((h.lim r hr).2.mul (k.lim r hr).2).const_mul c).add (((h.lim r hr).1.mul (k.lim r hr).1).const_mul _))
  --> n : ℕ;  r : ℝ;  hr : r > 0;  le : r ≤ 3
  --> ⊢ |…| ≤ ‖c‖ * (A * B) + (‖↑l * (↑l + 1)‖ + ‖z‖ * 3 + C * 3 * 3) * (A * B)
  rw [show veff z P l r * (φ n r * ψ n r) = (l * (l + 1) - z * r + P r * r * r) * (φ n r / r * (ψ n r / r)) by unfold veff; field_simp, ← Real.norm_eq_abs]
  --> ⊢ ‖c * (deriv (φ n) r * deriv (ψ n) r) + (↑l * (↑l + 1) - z * r + P r * r * r) * (φ n r / r * (ψ n r / r))‖ ≤ …
  have r3 : ‖r‖ ≤ 3 := (abs_of_pos hr).le.trans le
  exact norm_add_le_of_le (norm_mul_le_of_le le_rfl (norm_mul_le_of_le (a n r hr).2 (b n r hr).2)) (norm_mul_le_of_le
    (norm_add_le_of_le (norm_sub_le_of_le le_rfl (norm_mul_le_of_le le_rfl r3)) (norm_mul_le_of_le (norm_mul_le_of_le (hC r) r3) r3))
    (norm_mul_le_of_le (a n r hr).1 (b n r hr).1))
lemma Conv.ip {φ ψ} (h : Conv φ f) (k : Conv ψ g) : Tendsto (fun n => ipR (φ n) (ψ n)) atTop (𝓝 (ipR f g)) := by
  simpa [veff, ipR] using h.tendsto k (.const 1) 0 0 0
lemma Conv.form {φ} (h : Conv φ f) (hP : Bdm P) (z l) : Tendsto (fun n => Bf z P l (φ n) (φ n)) atTop (𝓝 (Bf z P l f f)) := by
  simpa only [one_mul, Bf] using h.tendsto h hP 1 z l
lemma Conv.toH {φ} (h : Conv φ f) (k : Rad f) (e : ∀ r > 1, f r = 0) : Tendsto (fun n => toH (φ n)) atTop (𝓝 (toH f)) := by
  rw [tendsto_iff_norm_sub_tendsto_zero]
  --> ⊢ Tendsto (fun e => ‖_root_.toH (φ e) - _root_.toH f‖) atTop (𝓝 0)
  have := (((h.ip h).sub (((k.const_conv e).ip h).const_mul 2)).add_const (ipR f f)).sqrt
  --> this : Tendsto (fun x => √(ipR (φ x) (φ x) - 2 * ipR f (φ x) + ipR f f)) atTop (𝓝 √(ipR f f - 2 * ipR f f + ipR f f))
  rw [show ipR f f - 2 * ipR f f + ipR f f = 0 by ring, Real.sqrt_zero] at this
  --> this : Tendsto (fun x => √(ipR (φ x) (φ x) - 2 * ipR f (φ x) + ipR f f)) atTop (𝓝 0)
  refine squeeze_zero (fun _ => norm_nonneg _) (fun n => Real.le_sqrt_of_sq_le ?_) this
  --> n : ℕ  ⊢ ‖_root_.toH (φ n) - _root_.toH f‖ ^ 2 ≤ ipR (φ n) (φ n) - 2 * ipR f (φ n) + ipR f f
  rw [norm_sub_sq_real, real_inner_comm, k.inner (h.rad n) e]; /-> ⊢ ‖_root_.toH (φ n)‖ ^ 2 - 2 * ipR f (φ n) + ‖_root_.toH f‖ ^ 2 ≤ ipR (φ n) (φ n) - 2 * ipR f (φ n) + ipR f f -/ linarith [k.norm_le, (h.rad n).norm_le]

/-- Smooth, and supported away from the origin and infinity. -/
def Smo (φ : ℝ → ℝ) : Prop := φ ∈ tst ℝ ∧ ∃ a > 0, ∀ r < a, φ r = 0

lemma Rad.dense (h : Rad f) (e : ∀ r > 1, f r = 0) : ∃ φ, Conv φ f ∧ ∀ n, Smo (φ n) := by
  obtain ⟨C, hC⟩ := h.bd
  --> C : ℝ;  hC : ∀ r > 0, |f r / r| ≤ C ∧ |deriv f r| ≤ C
  have C0 := (abs_nonneg _).trans (hC 1 one_pos).1
  --> C0 : 0 ≤ C
  let b : ContDiffBump (0 : ℝ) := ⟨3, 4, by norm_num, by norm_num⟩
  have b1 : ContDiff ℝ 1 b := b.contDiff
  obtain ⟨D, hD⟩ := Continuous.bounded_above_of_compact_support (f := fun t => t * deriv b t) (continuous_id.mul (b1.continuous_deriv le_rfl)) b.hasCompactSupport.deriv.mul_left
  --> D : ℝ;  hD : ∀ (x : ℝ), ‖x * deriv (↑b) x‖ ≤ D
  have step : ∀ ε > 0, ε ≤ 1 → ∃ φ, Smo φ ∧ (∀ r ≥ 3, φ r = 0) ∧ (∀ r > 0, |φ r / r| ≤ D * C + C + 1 ∧ |deriv φ r| ≤ D * C + C + 1) ∧
      ∀ r > 4 * ε, ‖φ r - f r‖ ≤ ε ∧ ‖deriv φ r - deriv f r‖ ≤ ε := fun ε hε ε1 => by
    --> ε : ℝ;  hε : ε > 0;  ε1 : ε ≤ 1
    --> ⊢ ∃ φ, Smo φ ∧ (∀ r ≥ 3, φ r = 0) ∧ (∀ r > 0, |φ r / r| ≤ D * C + C + 1 ∧ |deriv φ r| ≤ D * C + C + 1) ∧ ∀ r > 4 * ε, ‖φ r - f r‖ ≤ ε ∧ ‖deriv φ r - deriv f r‖ ≤ ε
    let k := fun r => (1 - b (r / ε)) * if 0 < r then f r else 0
    have k0 : ∀ r < 3 * ε, k r = 0 := fun r hr => by
      --> r : ℝ;  hr : r < 3 * ε  ⊢ k r = 0
      by_cases c : 0 < r
      --> c : 0 < r
      · simp [k, b.one_of_mem_closedBall (x := r / ε) (mem_closedBall_zero_iff.2 (by rw [Real.norm_of_nonneg (by positivity), div_le_iff₀ hε]; /-> ⊢ r ≤ b.rIn * ε -/ exact hr.le))]
      --> c : ¬0 < r
      · simp [k, c]
    have kf : ∀ r > 0, k =ᶠ[𝓝 r] fun r => (1 - b (r / ε)) * f r := fun r hr => (eventually_gt_nhds hr).mono fun r hr => by simp [k, hr]
    have k4 : ∀ r > 4 * ε, k r = f r := fun r hr => by
      --> r : ℝ;  hr : r > 4 * ε  ⊢ k r = f r
      simp [k, show 0 < r by linarith, b.zero_of_le_dist (x := r / ε) (by rw [dist_zero_right]; /-> ⊢ b.rOut ≤ ‖r / ε‖ -/ exact ((le_div_iff₀ hε).2 hr.le).trans (le_abs_self _))]
    have ks : tsupport k ⊆ Set.Icc (3 * ε) 1 := closure_minimal (fun r hr => ⟨not_lt.1 fun c => hr (k0 r c), not_lt.1 fun c => hr (by simp [k, e r c])⟩) isClosed_Icc
    obtain ⟨φ, p1, near, p2⟩ := dense_C1 (tst ℝ) (fun δ hδ => by
      --> δ : ℝ;  hδ : δ > 0
      --> ⊢ ∃ η, ContDiff ℝ 1 η ∧ (∀ (x : ℝ), 0 ≤ η x) ∧ η 0 ≠ 0 ∧ (∀ (x : ℝ), δ ≤ ‖x‖ → η x = 0) ∧ ∀ (y : ℝ), (fun x => η (x - y)) ∈ tst ℝ
      obtain ⟨η, h1, h2, h3, h4, h5⟩ := exists_bump ℝ hδ
      --> η : ℝ → ℝ;  h1 : ContDiff ℝ (↑⊤) η;  h2 : HasCompactSupport η;  h3 : ∀ (x : ℝ), 0 ≤ η x
      --> h4 : ∀ (x : ℝ), ‖x‖ < δ → η x ≠ 0;  h5 : ∀ (x : ℝ), δ ≤ ‖x‖ → η x = 0
      exact ⟨η, h1.of_le (by simp), h3, h4 0 (by simpa), h5, fun y => ⟨h1.comp (by fun_prop), h2.comp_homeomorph (Homeomorph.subRight y)⟩⟩) (f := k)
      (contDiff_iff_contDiffAt.2 fun r => by
        --> r : ℝ  ⊢ ContDiffAt ℝ 1 k r
        rcases lt_or_ge 0 r with c | c
        --> c : 0 < r
        · refine ContDiffAt.congr_of_eventuallyEq (.mul (by fun_prop) ?_) (kf r c)
          --> ⊢ ContDiffAt ℝ 1 f r
          exact ((contDiffOn_succ_iff_deriv_of_isOpen (n := 0) isOpen_Ioi).2 ⟨fun r hr => (h.der r hr).differentiableAt.differentiableWithinAt, by simp,
            contDiffOn_zero.2 h.cont⟩).contDiffAt (Ioi_mem_nhds c)
        --> c : r ≤ 0
        · exact (contDiffAt_const (c := 0)).congr_of_eventuallyEq ((eventually_lt_nhds (by linarith)).mono k0))
      (isCompact_Icc.of_isClosed_subset (isClosed_tsupport _) ks) hε
    --> φ : ℝ → ℝ;  p1 : φ ∈ tst ℝ;  near : ∀ (x : ℝ), ‖jet φ x - jet k x‖ ≤ ε
    --> p2 : ∀ x ∉ Metric.cthickening ε (tsupport k), φ x = 0
    have out : ∀ r, r < ε ∨ 3 ≤ r → φ r = 0 := fun r hr => p2 r fun c => by
      --> r : ℝ;  hr : r < ε ∨ 3 ≤ r;  c : r ∈ Metric.cthickening ε (tsupport k)  ⊢ False
      have := Metric.cthickening_subset_of_subset ε ks c
      --> this : r ∈ Metric.cthickening ε (Set.Icc (3 * ε) 1)
      rw [isCompact_Icc.cthickening_eq_biUnion_closedBall hε.le] at this
      --> this : r ∈ ⋃ x ∈ Set.Icc (3 * ε) 1, Metric.closedBall x ε
      obtain ⟨x, ⟨x1, x2⟩, hx⟩ := Set.mem_iUnion₂.1 this
      --> x : ℝ;  hx : r ∈ Metric.closedBall x ε;  x1 : 3 * ε ≤ x;  x2 : x ≤ 1
      rw [Real.closedBall_eq_Icc] at hx; /-> hx : r ∈ Set.Icc (x - ε) (x + ε) -/ rcases hr with hr | hr <;> linarith [hx.1, hx.2]
    have n1 : ∀ r, |φ r - k r| ≤ ε := fun r => (norm_prod_le_iff.1 (near r)).1
    have n2 : ∀ r, |deriv φ r - deriv k r| ≤ ε := fun r => (ContinuousLinearMap.unit_le_opNorm (fderiv ℝ φ r - fderiv ℝ k r) 1 (by simp)).trans (norm_prod_le_iff.1 (near r)).2
    refine ⟨φ, ⟨p1, ε, hε, fun r hr => out r (.inl hr)⟩, fun r hr => out r (.inr hr), fun r hr => ?_, fun r hr =>
      ⟨k4 r hr ▸ n1 r, EventuallyEq.deriv_eq ((eventually_gt_nhds hr).mono k4) ▸ n2 r⟩⟩
    --> r : ℝ;  hr : r > 0  ⊢ |φ r / r| ≤ D * C + C + 1 ∧ |deriv φ r| ≤ D * C + C + 1
    have c1 : ‖1 - b (r / ε)‖ ≤ 1 := abs_le.2 ⟨by linarith [b.le_one (x := r / ε)], by linarith [b.nonneg' (r / ε)]⟩
    have DC := mul_nonneg ((norm_nonneg _).trans (hD 0)) C0
    --> DC : 0 ≤ D * C
    constructor
    --> ⊢ |φ r / r| ≤ D * C + C + 1
    · rcases lt_or_ge r ε with c | c
      --> c : r < ε
      · simp [out r (.inl c)]; /-> ⊢ 0 ≤ D * C + C + 1 -/ positivity
      --> c : ε ≤ r
      have t1 : |k r / r| ≤ 1 * C := by rw [(kf r hr).eq_of_nhds, mul_div_assoc]; /-> ⊢ |(1 - ↑b (r / ε)) * (f r / r)| ≤ 1 * C -/ exact norm_mul_le_of_le c1 (hC r hr).1
      have t2 : |φ r / r - k r / r| ≤ 1 := by rw [← sub_div, abs_div, abs_of_pos hr, div_le_one hr]; /-> ⊢ |φ r - k r| ≤ r -/ exact (n1 r).trans c
      linarith [abs_sub_abs_le_abs_sub (φ r / r) (k r / r)]
    --> ⊢ |deriv φ r| ≤ D * C + C + 1
    have d : deriv k r = (1 - b (r / ε)) * deriv f r - r / ε * deriv b (r / ε) * (f r / r) :=
      (((((b1.differentiable one_ne_zero _).hasDerivAt.comp r ((hasDerivAt_id' r).div_const ε)).const_sub 1).mul (h.der r hr)).congr_of_eventuallyEq (kf r hr)).deriv.trans (by
        --> ⊢ -(deriv (↑b) (r / ε) * (1 / ε)) * f r + (1 - (↑b ∘ fun x => x / ε) r) * deriv f r = (1 - ↑b (r / ε)) * deriv f r - r / ε * deriv (↑b) (r / ε) * (f r / r)
        simp only [Function.comp]; field_simp; /-> ⊢ -(deriv (↑b) (r / ε) * f r) + ε * (1 - ↑b (r / ε)) * deriv f r = ε * (1 - ↑b (r / ε)) * deriv f r - deriv (↑b) (r / ε) * f r -/ ring)
    have t : |deriv k r| ≤ _ := d ▸ norm_sub_le_of_le (norm_mul_le_of_le c1 (hC r hr).2) (norm_mul_le_of_le (hD (r / ε)) (hC r hr).1)
    --> t : |deriv k r| ≤ 1 * C + D * C
    linarith [abs_sub_abs_le_abs_sub (deriv φ r) (deriv k r), n2 r]
  choose φ s far bd near using fun n : ℕ => step (1 / (n + 1)) Nat.one_div_pos_of_nat (div_le_self zero_le_one (by simp))
  --> φ : ℕ → ℝ → ℝ;  s : ∀ (n : ℕ), Smo (φ n);  far : ∀ (n : ℕ), ∀ r ≥ 3, φ n r = 0
  --> bd : ∀ (n : ℕ), ∀ r > 0, |φ n r / r| ≤ D * C + C + 1 ∧ |deriv (φ n) r| ≤ D * C + C + 1
  --> near : ∀ (n : ℕ), ∀ r > 4 * (1 / (↑n + 1)), ‖φ n r - f r‖ ≤ 1 / (↑n + 1) ∧ ‖deriv (φ n) r - deriv f r‖ ≤ 1 / (↑n + 1)
  refine ⟨φ, ⟨fun n => ⟨(s n).1.1.continuous.measurable, fun r _ => ((s n).1.1.differentiable (by simp) r).hasDerivAt,
    ((s n).1.1.continuous_deriv (by simp)).continuousOn, ⟨_, bd n⟩, ⟨_, far n⟩⟩, ⟨_, bd⟩, far, fun r hr => ?_⟩, s⟩
  --> r : ℝ;  hr : r > 0
  --> ⊢ Tendsto (fun x => φ x r) atTop (𝓝 (f r)) ∧ Tendsto (fun n => deriv (φ n) r) atTop (𝓝 (deriv f r))
  have t := tendsto_one_div_add_atTop_nhds_zero_nat (𝕜 := ℝ)
  --> t : Tendsto (fun n => 1 / (↑n + 1)) atTop (𝓝 0)
  have ev := (t.const_mul 4).eventually_lt_const (u := r) (by simpa)
  --> ev : ∀ᶠ (a : ℕ) in atTop, 4 * (1 / (↑a + 1)) < r
  constructor <;> refine tendsto_sub_nhds_zero_iff.1 (squeeze_zero_norm' (ev.mono fun n hn => ?_) t)
  --> n : ℕ;  hn : 4 * (1 / (↑n + 1)) < r  ⊢ ‖φ n r - f r‖ ≤ 1 / (↑n + 1)
  exacts [(near n r hn).1, (near n r hn).2]

/-- The energy inside the radius `r`. Adding `a f(r)²` makes it nonnegative if `a` lies above a solution of Riccati's equation. -/
noncomputable def inside (z : ℝ) (P : ℝ → ℝ) (l : ℕ) (f : ℝ → ℝ) (r : ℝ) : ℝ := ∫ r in 0..r, (deriv f r * deriv f r + veff z P l r * (f r * f r))

lemma Rad.cell (h : Rad f) (hP : Bdm P) {r s : ℝ} (r0 : 0 < r) (rs : r ≤ s) {a a' : ℝ → ℝ}
    (d : ∀ x ∈ Set.Icc r s, HasDerivAt a (a' x) x ∧ a x ^ 2 ≤ veff z P l x + a' x) :
    inside z P l f r + a r * (f r * f r) ≤ inside z P l f s + a s * (f s * f s) := by
  have i : IntegrableOn _ _ _ := (h.BfI h z hP l).1
  --> i : IntegrableOn (fun r => deriv f r * deriv f r + veff z P l r * (f r * f r)) (Set.Ioi 0) volume
  have j := fun (t : ℝ) (ht : 0 ≤ t) => (intervalIntegrable_iff_integrableOn_Ioc_of_le ht).2 (i.mono_set Set.Ioc_subset_Ioi_self)
  --> j : ∀ (t : ℝ), 0 ≤ t → IntervalIntegrable (fun r => deriv f r * deriv f r + veff z P l r * (f r * f r)) volume 0 t
  have D := fun x (hx : x ∈ Set.Icc r s) => ((d x hx).1.fun_mul ((h.der x (r0.trans_le hx.1)).fun_mul (h.der x (r0.trans_le hx.1)))).fun_neg
  --> D : ∀ x ∈ Set.Icc r s, HasDerivAt (fun i => -(a i * (f i * f i))) (-(a' x * (f x * f x) + a x * (deriv f x * f x + f x * deriv f x))) x
  have := intervalIntegral.sub_le_integral_of_hasDeriv_right_of_le rs (fun x hx => (D x hx).continuousAt.continuousWithinAt)
    (fun x hx => (D x (Set.Ioo_subset_Icc_self hx)).hasDerivWithinAt) (i.mono_set fun x hx => r0.trans_le hx.1) fun x hx => by
      --> x : ℝ;  hx : x ∈ Set.Ioo r s
      --> ⊢ -(a' x * (f x * f x) + a x * (deriv f x * f x + f x * deriv f x)) ≤ deriv f x * deriv f x + veff z P l x * (f x * f x)
      linear_combination f x ^ 2 * (d x (Set.Ioo_subset_Icc_self hx)).2 + sq_nonneg (deriv f x + a x * f x)
  --> this : -(a s * (f s * f s)) - -(a r * (f r * f r)) ≤ ∫ (y : ℝ) in r..s, deriv f y * deriv f y + veff z P l y * (f y * f y)
  rw [← intervalIntegral.integral_interval_sub_left (j s (r0.le.trans rs)) (j r r0.le)] at this
  --> this : … ≤ (∫ (x : ℝ) in 0..s, deriv f x * deriv f x + veff z P l x * (f x * f x)) - ∫ (x : ℝ) in 0..r, deriv f x * deriv f x + veff z P l x * (f x * f x)
  unfold inside; /-> ⊢ (∫ (r : ℝ) in 0..r, deriv f r * deriv f r + veff z P l r * (f r * f r)) + a r * (f r * f r) ≤ (∫ (r : ℝ) in 0..s, deriv f r * deriv f r + veff z P l r * (f r * f r)) + a s * (f s * f s) -/ linarith

lemma Rad.positive (h : Rad f) (hP : Bdm P) {n : ℕ} {r L R : ℕ → ℝ} (r0 : 0 < r 0) (rn : r n = 1) (mono : ∀ i < n, r i < r (i + 1))
    (core : ∀ x > 0, x ≤ r 0 → -1 / (4 * x ^ 2) ≤ veff z P l x) (out : ∀ x > 1, 0 ≤ veff z P l x) (R0 : -1 / (2 * r 0) ≤ R 0) (Rn : R n ≤ 0)
    (join : ∀ i < n, R i ≤ L i ∨ f (r i) = 0)
    (cell : ∀ i < n, 0 < r i → ∀ x ∈ Set.Icc (r i) (r (i + 1)), max (L i ^ 2) (R (i + 1) ^ 2) ≤ veff z P l x + (R (i + 1) - L i) / (r (i + 1) - r i)) :
    0 ≤ Bf z P l f f := by
  have I : IntegrableOn _ _ _ := (h.BfI h z hP l).1
  --> I : IntegrableOn (fun r => deriv f r * deriv f r + veff z P l r * (f r * f r)) (Set.Ioi 0) volume
  have : ∀ i ≤ n, 0 < r i ∧ 0 ≤ inside z P l f (r i) + R i * (f (r i) * f (r i)) := fun i hi => by
    --> i : ℕ;  hi : i ≤ n  ⊢ 0 < r i ∧ 0 ≤ inside z P l f (r i) + R i * (f (r i) * f (r i))
    induction i with
    | zero =>
      --> hi : 0 ≤ n  ⊢ 0 < r 0 ∧ 0 ≤ inside z P l f (r 0) + R 0 * (f (r 0) * f (r 0))
      refine ⟨r0, le_trans ?_ (add_le_add_right (mul_le_mul_of_nonneg_right R0 (mul_self_nonneg _)) _)⟩
      --> ⊢ 0 ≤ inside z P l f (r 0) + -1 / (2 * r 0) * (f (r 0) * f (r 0))
      have t1 : Tendsto (inside z P l f) (𝓝[>] 0) (𝓝 (inside z P l f 0)) := (intervalIntegral.continuousOn_primitive_interval'
        ((intervalIntegrable_iff_integrableOn_Ioc_of_le zero_le_one).2 (I.mono_set Set.Ioc_subset_Ioi_self)) Set.left_mem_uIcc 0 Set.left_mem_uIcc).mono_of_mem_nhdsWithin
        (by simpa using Icc_mem_nhdsGT (zero_lt_one' ℝ))
      refine le_trans (by simp [inside]) (le_of_tendsto (t1.add ((h.at_zero (g := fun r => f r / r) (h.bd.imp fun _ c r hr => (c r hr).1)).const_mul (-1 / 2))) ?_)
      --> ⊢ ∀ᶠ (c : ℝ) in 𝓝[>] 0, inside z P l f c + -1 / 2 * (f c * (f c / c)) ≤ …
      filter_upwards [Ioc_mem_nhdsGT r0] with t ht
      --> t : ℝ;  ht : t ∈ Set.Ioc 0 (r 0)
      --> ⊢ inside z P l f t + -1 / 2 * (f t * (f t / t)) ≤ inside z P l f (r 0) + -1 / (2 * r 0) * (f (r 0) * f (r 0))
      refine le_trans (le_of_eq (by ring)) (h.cell (z := z) (l := l) hP ht.1 ht.2 (a := fun x => -1 / (2 * x)) (a' := fun x => 1 / (2 * x ^ 2)) fun x hx => ?_)
      --> x : ℝ;  hx : x ∈ Set.Icc t (r 0)
      --> ⊢ HasDerivAt (fun x => -1 / (2 * x)) (1 / (2 * x ^ 2)) x ∧ (-1 / (2 * x)) ^ 2 ≤ veff z P l x + 1 / (2 * x ^ 2)
      have x0 := ht.1.trans_le hx.1
      --> x0 : 0 < x
      exact ⟨((hasDerivAt_const x (-1 : ℝ)).div ((hasDerivAt_id' x).const_mul 2) (by positivity)).congr_deriv (by ring), by linear_combination core x x0 hx.2⟩
    | succ i ih =>
      --> ih : i ≤ n → 0 < r i ∧ 0 ≤ inside z P l f (r i) + R i * (f (r i) * f (r i));  hi : i + 1 ≤ n
      --> ⊢ 0 < r (i + 1) ∧ 0 ≤ inside z P l f (r (i + 1)) + R (i + 1) * (f (r (i + 1)) * f (r (i + 1)))
      obtain ⟨p, q⟩ := ih (Nat.le_of_succ_le hi)
      --> p : 0 < r i;  q : 0 ≤ inside z P l f (r i) + R i * (f (r i) * f (r i))
      have d := sub_pos.2 (mono i hi)
      --> d : 0 < r (i + 1) - r i
      have c := h.cell (z := z) (l := l) hP p (mono i hi).le (a := fun x => L i + (R (i + 1) - L i) * ((x - r i) / (r (i + 1) - r i)))
        (a' := fun _ => (R (i + 1) - L i) / (r (i + 1) - r i)) fun x hx =>
        ⟨(((((hasDerivAt_id' x).sub_const _).div_const _).const_mul _).const_add _).congr_deriv (by ring), le_trans (by
          --> x : ℝ;  hx : x ∈ Set.Icc (r i) (r (i + 1))
          --> ⊢ (L i + (R (i + 1) - L i) * ((x - r i) / (r (i + 1) - r i))) ^ 2 ≤ max (L i ^ 2) (R (i + 1) ^ 2)
          have t0 := div_nonneg (sub_nonneg.2 hx.1) d.le
          --> t0 : 0 ≤ (x - r i) / (r (i + 1) - r i)
          have t1 := sub_nonneg.2 ((div_le_one d).2 (sub_le_sub_right hx.2 (r i)))
          --> t1 : 0 ≤ 1 - (x - r i) / (r (i + 1) - r i)
          generalize (x - r i) / (r (i + 1) - r i) = t at t0 t1
          --> t : ℝ;  t0 : 0 ≤ t;  t1 : 0 ≤ 1 - t
          --> ⊢ (L i + (R (i + 1) - L i) * t) ^ 2 ≤ max (L i ^ 2) (R (i + 1) ^ 2)
          linear_combination (1 - t) * le_max_left (L i ^ 2) (R (i + 1) ^ 2) + t * le_max_right (L i ^ 2) (R (i + 1) ^ 2) + t * (1 - t) * sq_nonneg (L i - R (i + 1)))
          (cell i hi p x hx)⟩
      --> c : inside z P l f (r i) + (L i + (R (i + 1) - L i) * ((r i - r i) / (r (i + 1) - r i))) * (f (r i) * f (r i)) ≤ inside z P l f (r (i + 1)) + (L i + (R (i + 1) - L i) * ((r (i + 1) - r i) / (r (i + 1) - r i))) * (f (r (i + 1)) * f (r (i + 1)))
      simp only [sub_self, zero_div, div_self d.ne'] at c
      --> c : inside z P l f (r i) + (L i + (R (i + 1) - L i) * 0) * (f (r i) * f (r i)) ≤ inside z P l f (r (i + 1)) + (L i + (R (i + 1) - L i) * 1) * (f (r (i + 1)) * f (r (i + 1)))
      refine ⟨p.trans (mono i hi), ?_⟩
      --> ⊢ 0 ≤ inside z P l f (r (i + 1)) + R (i + 1) * (f (r (i + 1)) * f (r (i + 1)))
      rcases join i hi with j | j
      --> j : R i ≤ L i
      · linear_combination q + c + f (r i) ^ 2 * j
      --> j : f (r i) = 0
      · rw [j] at q c; /-> q : 0 ≤ inside z P l f (r i) + R i * (0 * 0);  c : inside z P l f (r i) + (L i + (R (i + 1) - L i) * 0) * (0 * 0) ≤ … -/ linarith
  have q := (this n le_rfl).2
  --> q : 0 ≤ inside z P l f (r n) + R n * (f (r n) * f (r n))
  rw [rn] at q
  --> q : 0 ≤ inside z P l f 1 + R n * (f 1 * f 1)
  rw [Bf, ← intervalIntegral.integral_interval_add_Ioi (b := 1) I (I.mono_set (Set.Ioi_subset_Ioi zero_le_one))]
  --> ⊢ 0 ≤ (∫ (x : ℝ) in 0..1, deriv f x * deriv f x + veff z P l x * (f x * f x)) + ∫ (x : ℝ) in Set.Ioi 1, deriv f x * deriv f x + veff z P l x * (f x * f x) ∂volume
  exact add_nonneg (show 0 ≤ inside z P l f 1 by linear_combination q + f 1 ^ 2 * Rn)
    (setIntegral_nonneg measurableSet_Ioi fun x hx => add_nonneg (mul_self_nonneg _) (mul_nonneg (out x hx) (mul_self_nonneg _)))

lemma Rad.Bf_shift (h : Rad f) (hP : Bdm P) (z γ : ℝ) (l k : ℕ) : Bf z P l f f =
    Bf z (fun r => P r - γ) k f f + γ * ipR f f + (l * (l + 1) - k * (k + 1)) * ipR (fun r => f r / r) fun r => f r / r :=
  ((((h.BfI h z (hP.sub (.const γ)) k).add ((h.ipI h).cmul γ)).add ((h.divI h).cmul _)).congr (fun r => by simp only [veff]; ring) rfl).2

/-- A gap in codimension one and an approximate null vector `U` give a gap on the complement of `U`. -/
lemma gap_orth {U : ℝ → ℝ} (hP : Bdm P) (u : Rad U) (u1 : ipR U U = 1) {γ η t : ℝ} (η0 : 0 < η) (η1 : 100 * η ≤ γ)
    (gap : ∀ f, Rad f → f t = 0 → γ * ipR f f ≤ Bf z P 0 f f) (res : ∀ f, Rad f → Bf z P 0 f U ^ 2 ≤ η ^ 2 * ipR f f) (h : Rad f) :
    |Bf z P 0 U U| ≤ η ∧ (Bf z P 0 U U - 25 * η ^ 2 / γ) * ipR f f + 9 / 10 * γ * (ipR f f - ipR U f ^ 2) ≤ Bf z P 0 f f := by
  have q : |Bf z P 0 U U| ≤ η := abs_le_of_sq_le_sq (by simpa only [u1, mul_one] using res U u) η0.le
  have q1 := le_of_abs_le q
  --> q1 : Bf z P 0 U U ≤ η
  have γ0 : 0 < γ := by linarith
  have ut : U t ≠ 0 := fun c => by have := gap U u c; rw [u1] at this; /-> c : U t = 0;  this : γ * 1 ≤ Bf z P 0 U U  ⊢ False -/ linarith
  have g := gap _ (h.comb u 1 (-(f t / U t))) (by field_simp; /-> ⊢ f t * (1 + -1) = 0 -/ ring)
  --> g : (γ * ipR (fun r => 1 * f r + -(f t / U t) * U r) fun r => 1 * f r + -(f t / U t) * U r) ≤ Bf z P 0 (fun r => 1 * f r + -(f t / U t) * U r) fun r => 1 * f r + -(f t / U t) * U r
  have r := res _ (h.comb u 1 (-ipR f U))
  --> r : Bf z P 0 (fun r => 1 * f r + -ipR f U * U r) U ^ 2 ≤ η ^ 2 * ipR (fun r => 1 * f r + -ipR f U * U r) fun r => 1 * f r + -ipR f U * U r
  have d := ipR_nonneg fun r => 1 * f r + -ipR f U * U r
  --> d : 0 ≤ ipR (fun r => 1 * f r + -ipR f U * U r) fun r => 1 * f r + -ipR f U * U r
  have e := (h.comb u 1 (-ipR f U)).Bf_comb u z hP 0 1 1
  --> e : (Bf z P 0 (fun r => 1 * (1 * f r + -ipR f U * U r) + 1 * U r) fun r => 1 * (1 * f r + -ipR f U * U r) + 1 * U r) = (1 ^ 2 * Bf z P 0 (fun r => 1 * f r + -ipR f U * U r) fun r => 1 * f r + -ipR f U * U r) + 2 * 1 * 1 * Bf z P 0 (fun r => 1 * f r + -ipR f U * U r) U + 1 ^ 2 * Bf z P 0 U U
  rw [show (fun r => 1 * (1 * f r + -ipR f U * U r) + 1 * U r) = fun r => 1 * f r + (1 - ipR f U) * U r by ext; ring, h.Bf_comb u z hP, h.Bf_comb u z hP] at e
  --> e : 1 ^ 2 * Bf z P 0 f f + 2 * 1 * (1 - ipR f U) * Bf z P 0 f U + (1 - ipR f U) ^ 2 * Bf z P 0 U U = 1 ^ 2 * (1 ^ 2 * Bf z P 0 f f + 2 * 1 * -ipR f U * Bf z P 0 f U + (-ipR f U) ^ 2 * Bf z P 0 U U) + … + 1 ^ 2 * Bf z P 0 U U
  rw [show Bf z P 0 (fun r => 1 * f r + -ipR f U * U r) U = Bf z P 0 f U - ipR f U * Bf z P 0 U U by linarith only [e]] at r
  --> r : (Bf z P 0 f U - ipR f U * Bf z P 0 U U) ^ 2 ≤ …
  rw [h.Bf_comb u z hP] at g
  --> g : … ≤ 1 ^ 2 * Bf z P 0 f f + 2 * 1 * -(f t / U t) * Bf z P 0 f U + (-(f t / U t)) ^ 2 * Bf z P 0 U U
  rw [h.ip_comb u, u1] at g r d
  --> g : γ * (1 ^ 2 * ipR f f + 2 * 1 * -(f t / U t) * ipR f U + (-(f t / U t)) ^ 2 * 1) ≤ …
  --> r : … ≤ η ^ 2 * (1 ^ 2 * ipR f f + 2 * 1 * -ipR f U * ipR f U + (-ipR f U) ^ 2 * 1)
  --> d : 0 ≤ 1 ^ 2 * ipR f f + 2 * 1 * -ipR f U * ipR f U + (-ipR f U) ^ 2 * 1
  refine ⟨q, ?_⟩
  --> ⊢ (Bf z P 0 U U - 25 * η ^ 2 / γ) * ipR f f + 9 / 10 * γ * (ipR f f - ipR U f ^ 2) ≤ Bf z P 0 f f
  rw [ipR_symm U]
  --> ⊢ (Bf z P 0 U U - 25 * η ^ 2 / γ) * ipR f f + 9 / 10 * γ * (ipR f f - ipR f U ^ 2) ≤ Bf z P 0 f f
  generalize f t / U t = c at g; generalize ipR f U = p at g r d; generalize ipR f f = n at g r d
  --> c p n : ℝ
  --> g : γ * (1 ^ 2 * n + 2 * 1 * -c * p + (-c) ^ 2 * 1) ≤ 1 ^ 2 * Bf z P 0 f f + 2 * 1 * -c * Bf z P 0 f U + (-c) ^ 2 * Bf z P 0 U U
  --> r : (Bf z P 0 f U - p * Bf z P 0 U U) ^ 2 ≤ η ^ 2 * (1 ^ 2 * n + 2 * 1 * -p * p + (-p) ^ 2 * 1)
  --> d : 0 ≤ 1 ^ 2 * n + 2 * 1 * -p * p + (-p) ^ 2 * 1
  --> ⊢ (Bf z P 0 U U - 25 * η ^ 2 / γ) * n + 9 / 10 * γ * (n - p ^ 2) ≤ Bf z P 0 f f
  have d' : 0 ≤ n - p ^ 2 := by linarith only [d]
  have am := amgm (x := -c * (Bf z P 0 f U - p * Bf z P 0 U U)) (a := n - p ^ 2) (b := c ^ 2 * η ^ 2) (s := 2 / 25 * γ)
    (by linear_combination c ^ 2 * r) d' (by positivity) (by positivity)
  --> am : 2 * (-c * (Bf z P 0 f U - p * Bf z P 0 U U)) ≤ 2 / 25 * γ * (n - p ^ 2) + c ^ 2 * η ^ 2 / (2 / 25 * γ)
  have sm : η ^ 2 / γ ≤ γ / 100 := by rw [div_le_iff₀ γ0]; /-> ⊢ η ^ 2 ≤ γ / 100 * γ -/ nlinarith only [η0, η1]
  linear_combination g + am + (n - p ^ 2 + (c - p) ^ 2) * (q1 + η1 / 100) + 25 / 2 * (η ^ 2 / γ) * (sq_nonneg (c - 2 * p) + 2 * d') +
    (c - p) ^ 2 * (25 * sm + 74 / 100 * γ0.le) + γ / 100 * d'

end

/-! # Hartree -/
section
open MeasureTheory Finset Filter Topology
open scoped RealInnerProductSpace

/-! Every near-minimiser of Hartree's energy is close to the computed orbital `w`, and so are its Bogoliubov operators. -/

section
variable {α : Type*} [MeasurableSpace α] {μ : Measure α} {f g : α → ℝ} {a b : ℝ}
/-- A bound on the `L²` norm. -/
def Nle (μ : Measure α) (f : α → ℝ) (a : ℝ) : Prop := MemLp f 2 μ ∧ 0 ≤ a ∧ ∫ x, f x * f x ∂μ ≤ a ^ 2
lemma MeasureTheory.MemLp.ip (h : MemLp f 2 μ) (k : MemLp g 2 μ) : HasInt μ (fun x => f x * g x) (∫ x, f x * g x ∂μ) := (h.integrable_mul k).hasInt
lemma Nle.cs (h : Nle μ f a) (k : MemLp g 2 μ) : (∫ x, f x * g x ∂μ) ^ 2 ≤ a ^ 2 * ∫ x, g x * g x ∂μ :=
  (HasInt.cs ((h.1.ip h.1).congr (fun _ => (sq _).symm) rfl) ((k.ip k).congr (fun _ => (sq _).symm) rfl) (h.1.ip k)).trans
    (mul_le_mul_of_nonneg_right h.2.2 (integral_nonneg fun _ => mul_self_nonneg _))
lemma Nle.add (h : Nle μ f a) (k : Nle μ g b) : Nle μ (fun x => f x + g x) (a + b) := by
  refine ⟨h.1.add k.1, add_nonneg h.2.1 k.2.1, ?_⟩
  --> ⊢ ∫ (x : α), (fun x => f x + g x) x * (fun x => f x + g x) x ∂μ ≤ (a + b) ^ 2
  rw [((((h.1.ip h.1).add (k.1.ip k.1)).add ((h.1.ip k.1).cmul 2)).congr (g := fun x => (f x + g x) * (f x + g x)) (fun _ => by ring) rfl).2]
  --> ⊢ ∫ (x : α), f x * f x ∂μ + ∫ (x : α), g x * g x ∂μ + 2 * ∫ (x : α), f x * g x ∂μ ≤ (a + b) ^ 2
  have : ∫ x, f x * g x ∂μ ≤ a * b := le_of_sq_le_sq (by linear_combination h.cs k.1 + a ^ 2 * k.2.2) (mul_nonneg h.2.1 k.2.1)
  linarith [h.2.2, k.2.2]
lemma Nle.mul (h : Nle μ f a) (m : Measurable g) (b0 : 0 ≤ b) (k : ∀ᵐ x ∂μ, |g x| ≤ b) : Nle μ (fun x => g x * f x) (b * a) := by
  have M : MemLp (fun x => g x * f x) 2 μ := h.1.mul' (memLp_top_of_bound m.aestronglyMeasurable b k)
  refine ⟨M, mul_nonneg b0 h.2.1, ((M.ip M).le_ae ((h.1.ip h.1).cmul (b ^ 2)) (k.mono fun x hx => ?_)).trans (by linear_combination b ^ 2 * h.2.2)⟩
  --> x : α;  hx : |g x| ≤ b  ⊢ g x * f x * (g x * f x) ≤ b ^ 2 * (f x * f x)
  linear_combination f x ^ 2 * sq_le_sq' (abs_le.1 hx).1 (abs_le.1 hx).2
lemma Nle.mono (h : Nle μ f a) (e : ∀ᵐ x ∂μ, f x = g x) (le : a ≤ b) : Nle μ g b :=
  ⟨h.1.ae_eq e, h.2.1.trans le, ((h.1.ip h.1).ae (e.mono fun x hx => by rw [hx]) rfl).2.le.trans (h.2.2.trans (pow_le_pow_left₀ h.2.1 le 2))⟩
end

variable {w f k : Space → ℝ} {H δ z g : ℝ}

lemma BM.memLp (h : BM f) : MemLp f 2 := (memLp_two_iff_integrable_sq h.2.1).2 h.sq.2
lemma Hardy.nle (h : Hardy H f) : Nle volume f 1 := ⟨h.bm.memLp, zero_le_one, by rw [h.one.2, one_pow]⟩
noncomputable def ovl (f : Space → ℝ) (e : TF) : ℝ := ∫ x, f x * e x
lemma ovlI (h : MemLp f 2) (e : TF) : HasInt volume (fun x => f x * e x) (ovl f e) := h.ip e.bm.memLp

lemma Bessel.ovl {α} [Fintype α] {e : α → TF} (he : Bessel e) (h : MemLp f 2) : ∑ a, ovl f (e a) ^ 2 ≤ ∫ x, f x * f x := by
  have := (((h.ip h).sub ((HasInt.sum univ fun a _ => (ovlI h (e a)).cmul (_root_.ovl f (e a))).cmul 2)).add
    (TF.ip (∑ a, _root_.ovl f (e a) • e a) (∑ a, _root_.ovl f (e a) • e a))).nonneg fun x => by
      --> x : Space
      --> ⊢ 0 ≤ f x * f x - 2 * ∑ i, _root_.ovl f (e i) * (f x * ↑(e i) x) + ↑(∑ a, _root_.ovl f (e a) • e a) x * ↑(∑ a, _root_.ovl f (e a) • e a) x
      simp only [TF.sum_apply, TF.smul_apply, mul_left_comm _ (f x), ← mul_sum]
      --> ⊢ 0 ≤ f x * f x - f x * (2 * ∑ i, _root_.ovl f (e i) * ↑(e i) x) + (∑ i, _root_.ovl f (e i) * ↑(e i) x) * ∑ i, _root_.ovl f (e i) * ↑(e i) x
      linarith [sq_nonneg (f x - ∑ a, _root_.ovl f (e a) * e a x)]
  --> this : 0 ≤ (∫ (x : Space), f x * f x) - 2 * ∑ i, _root_.ovl f (e i) * _root_.ovl f (e i) + ⟪∑ a, _root_.ovl f (e a) • e a, ∑ a, _root_.ovl f (e a) • e a⟫
  rw [real_inner_self_eq_norm_sq] at this
  --> this : 0 ≤ … + ‖∑ a, _root_.ovl f (e a) • e a‖ ^ 2
  have b := he fun a => _root_.ovl f (e a)
  --> b : ‖∑ a, _root_.ovl f (e a) • e a‖ ^ 2 ≤ ∑ a, _root_.ovl f (e a) ^ 2
  simp only [sq] at *; /-> this : 0 ≤ … + ‖∑ a, _root_.ovl f (e a) • e a‖ * ‖∑ a, _root_.ovl f (e a) • e a‖;  b : ‖∑ a, _root_.ovl f (e a) • e a‖ * ‖∑ a, _root_.ovl f (e a) • e a‖ ≤ ∑ x, _root_.ovl f (e x) * _root_.ovl f (e x)  ⊢ ∑ x, _root_.ovl f (e x) * _root_.ovl f (e x) ≤ ∫ (x : Space), f x * f x -/ linarith

/-- `F` acts like the form of an operator with Hilbert-Schmidt norm at most `c`. -/
def Slight (c : ℝ) (F : TF → ℝ) : Prop := ∀ (α : Type) [Fintype α] (e : α → TF) (σ : α → ℝ), Bessel e →
  ∑ a, σ a * F (e a) ≤ c / 2 * (∑ a, σ a ^ 2 * ⟪e a, e a⟫ + 1)
lemma Slight.of {c : ℝ} {F d : TF → ℝ} (c0 : 0 < c) (d0 : ∀ e, 0 ≤ d e) (h : ∀ e, F e ^ 2 ≤ d e * ⟪e, e⟫)
    (k : ∀ (α : Type) [Fintype α] (e : α → TF), Bessel e → ∑ a, d (e a) ≤ c ^ 2) : Slight c F := fun α _ e σ he => by
  --> ⊢ ∑ a, σ a * F (e a) ≤ c / 2 * (∑ a, σ a ^ 2 * ⟪e a, e a⟫ + 1)
  have := sum_le_sum (s := univ) fun a _ => amgm (x := σ a * F (e a)) (a := σ a ^ 2 * ⟪e a, e a⟫) (by linear_combination σ a ^ 2 * h (e a))
    (mul_nonneg (sq_nonneg _) real_inner_self_nonneg) (d0 (e a)) c0
  --> this : ∑ i, 2 * (σ i * F (e i)) ≤ ∑ i, (c * (σ i ^ 2 * ⟪e i, e i⟫) + d (e i) / c)
  rw [sum_add_distrib, ← mul_sum, ← mul_sum, ← sum_div] at this
  --> this : 2 * ∑ i, σ i * F (e i) ≤ c * ∑ i, σ i ^ 2 * ⟪e i, e i⟫ + (∑ i, d (e i)) / c
  linarith [(div_le_iff₀ c0).2 ((k α e he).trans (sq c).le)]
lemma Slight.add {c d : ℝ} {F G : TF → ℝ} (h : Slight c F) (k : Slight d G) : Slight (c + d) fun e => F e + G e := fun α _ e σ he => by
  --> ⊢ ∑ a, σ a * (fun e => F e + G e) (e a) ≤ (c + d) / 2 * (∑ a, σ a ^ 2 * ⟪e a, e a⟫ + 1)
  simp only [mul_add (σ _), sum_add_distrib]; /-> ⊢ ∑ x, σ x * F (e x) + ∑ x, σ x * G (e x) ≤ (c + d) / 2 * (∑ a, σ a ^ 2 * ⟪e a, e a⟫ + 1) -/ linarith [h α e σ he, k α e σ he]
lemma Slight.mono {c d : ℝ} {F G : TF → ℝ} (h : Slight c F) (e : ∀ e, F e = G e) (le : c ≤ d) : Slight d G := fun α _ v σ he =>
  funext e ▸ (h α v σ he).trans (by simp only [real_inner_self_eq_norm_sq]; /-> ⊢ c / 2 * (∑ x, σ x ^ 2 * ‖v x‖ ^ 2 + 1) ≤ d / 2 * (∑ x, σ x ^ 2 * ‖v x‖ ^ 2 + 1) -/ gcongr)
lemma Slight.rank {a b : ℝ} (h : Nle volume f a) (j : Nle volume k b) (p : 0 < a * b) : Slight (a * b) fun e => ovl f e * ovl k e :=
  .of (d := fun e => a ^ 2 * ovl k e ^ 2) p (fun _ => by positivity) (fun e => by
    --> ⊢ (ovl f e * ovl k e) ^ 2 ≤ a ^ 2 * ovl k e ^ 2 * ⟪e, e⟫
    have : ovl f e ^ 2 ≤ a ^ 2 * ⟪e, e⟫ := h.cs e.bm.memLp
    linear_combination ovl k e ^ 2 * this) fun α _ e he => by rw [← mul_sum]; /-> ⊢ a ^ 2 * ∑ i, ovl k (e i) ^ 2 ≤ (a * b) ^ 2 -/ linear_combination a ^ 2 * (he.ovl j.1).trans j.2.2
lemma Slight.exch (b : BM f) (h : Nle volume f δ) (δ0 : 0 < δ) (j : Hardy H k) : Slight (H * δ) fun e => Dc (fun x => f x * e x) fun x => k x * e x := by
  have I := fun e : TF => ((j.bm.mul e.bm).potB.bm b).sq.2.hasInt
  --> I : ∀ (e : TF), HasInt volume (fun x => (pot (fun x => k x * ↑e x) x * f x) ^ 2) (∫ (x : Space), (pot (fun x => k x * ↑e x) x * f x) ^ 2)
  refine .of (mul_pos j.pos δ0) (fun e => (I e).nonneg fun _ => sq_nonneg _) (fun e => (I e).cs ((e.ip e).congr (fun _ => (sq _).symm) rfl)
    (((b.mul e.bm).DcI (j.bm.mul e.bm)).congr (fun _ => by ring) rfl)) fun α _ e he => ?_
  --> α : Type;  x✝ : Fintype α;  e : α → TF;  he : Bessel e
  --> ⊢ ∑ a, ∫ (x : Space), (pot (fun x => k x * ↑(e a) x) x * f x) ^ 2 ≤ (H * δ) ^ 2
  refine ((HasInt.sum univ fun a _ => I (e a)).le ((h.1.ip h.1).cmul (H ^ 2)) fun x => ?_).trans (by linear_combination H ^ 2 * h.2.2)
  --> x : Space  ⊢ ∑ i, (pot (fun x => k x * ↑(e i) x) x * f x) ^ 2 ≤ H ^ 2 * (f x * f x)
  have m := j.bm.1.1
  --> m : Measurable k
  have := he.ovl (f := fun y => k y / ‖x - y‖) ((memLp_two_iff_integrable_sq (Measurable.aestronglyMeasurable (by fun_prop))).2
    (((j.bm.mul j.bm).int2 x).congr (.of_forall fun _ => by ring)))
  --> this : ∑ a, ovl (fun y => k y / ‖x - y‖) (e a) ^ 2 ≤ ∫ (x_1 : Space), k x_1 / ‖x - x_1‖ * (k x_1 / ‖x - x_1‖)
  simp only [mul_pow, ← sum_mul, ← sq]
  --> ⊢ (∑ i, pot (fun x => k x * ↑(e i) x) x ^ 2) * f x ^ 2 ≤ H ^ 2 * f x ^ 2
  refine mul_le_mul_of_nonneg_right (le_trans ?_ (j.le x)) (sq_nonneg _)
  --> ⊢ ∑ i, pot (fun x => k x * ↑(e i) x) x ^ 2 ≤ ∫ (y : Space), k y * k y / ‖x - y‖ ^ 2
  simpa only [ovl, pot, div_mul_div_comm, div_mul_eq_mul_div _ _ (TF.fn _ _), sq ‖_‖] using this

lemma pot_near (h : Hardy H f) (j : Hardy H w) (d : Nle volume (fun x => f x - w x) δ) (x) :
    |pot (fun y => f y * f y) x - pot (fun y => w y * w y) x| ≤ 2 * (H * δ) := by
  have b := h.bm.sub j.bm
  --> b : BM fun x => f x - w x
  have c : ∀ {k}, Hardy H k → |pot (fun y => k y * (f y - w y)) x| ≤ H * δ := fun h => abs_le_of_sq_le_sq ((pot_cs h.bm b x).trans (by
    --> h : Hardy H k✝
    --> ⊢ (∫ (y : Space), k✝ y * k✝ y / ‖x - y‖ ^ 2) * ∫ (y : Space), (f y - w y) * (f y - w y) ≤ (H * δ) ^ 2
    rw [mul_pow]; exact mul_le_mul (h.le x) d.2.2 (integral_nonneg fun _ => mul_self_nonneg _) (sq_nonneg _))) (mul_nonneg h.pos.le d.2.1)
  rw [(((h.bm.mul h.bm).potI x).sub ((j.bm.mul j.bm).potI x)).eq (((h.bm.mul b).potI x).add ((j.bm.mul b).potI x)) fun _ => by ring]
  --> ⊢ |pot (fun x => f x * (f x - w x)) x + pot (fun x => w x * (f x - w x)) x| ≤ 2 * (H * δ)
  exact (abs_add_le _ _).trans (by linarith [c h, c j])
lemma Dc_near (h : Hardy H f) (j : Hardy H w) (d : Nle volume (fun x => f x - w x) δ) (b : BM k) :
    |Dc (fun y => k y * k y) (fun y => f y * f y) - Dc (fun y => k y * k y) fun y => w y * w y| ≤ 2 * (H * δ) * ∫ y, k y * k y := by
  rw [← (((b.mul b).DcI (h.bm.mul h.bm)).sub ((b.mul b).DcI (j.bm.mul j.bm))).2, ← integral_const_mul]
  --> ⊢ |∫ (x : Space), (fun x => pot (fun x => f x * f x) x * (k x * k x) - pot (fun x => w x * w x) x * (k x * k x)) x| ≤ ∫ (a : Space), 2 * (H * δ) * (k a * k a)
  refine norm_integral_le_of_norm_le (G := ℝ) ((b.mul b).2.const_mul _) (.of_forall fun x => ?_)
  --> x : Space  ⊢ ‖…‖ ≤ 2 * (H * δ) * (k x * k x)
  rw [← sub_mul]; /-> ⊢ ‖(pot (fun x => f x * f x) x - pot (fun x => w x * w x) x) * (k x * k x)‖ ≤ 2 * (H * δ) * (k x * k x) -/ exact norm_mul_le_of_le (pot_near h j d x) (abs_mul_self _).le
lemma dist_nle (b : BM w) (w1 : HasInt volume (fun x => w x * w x) 1) {u : TF} (u1 : ⟪u, u⟫ = 1) :
    Nle volume (fun x => u x - w x) √(2 - 2 * ovl w u) := by
  have I := (((u.ip u).add w1).sub ((ovlI b.memLp u).cmul 2)).congr (g := fun x => (u x - w x) * (u x - w x)) (b := 2 - 2 * ovl w u) (fun _ => by ring) (by rw [u1]; /-> ⊢ 1 + 1 - 2 * ovl w u = 2 - 2 * ovl w u -/ ring)
  --> I : HasInt volume (fun x => (↑u x - w x) * (↑u x - w x)) (2 - 2 * ovl w u)
  exact ⟨(u.bm.sub b).memLp, Real.sqrt_nonneg _, by rw [I.2, Real.sq_sqrt (I.nonneg fun _ => mul_self_nonneg _)]⟩

/-- The mean-field form of the computed orbital. -/
noncomputable def qw (z g μ : ℝ) (w : Space → ℝ) (e : TF) : ℝ := hone z e e + g * Dc (fun x => e x * e x) (fun x => w x * w x) - μ * ⟪e, e⟫

theorem stability {μ γ η q : ℝ} (hz : 0 < z) (hg : 0 < g) (η0 : 0 < η) (η1 : 100 * η ≤ γ) (hμ : μ + γ ≤ 0) (b : BM w)
    (w1 : HasInt volume (fun x => w x * w x) 1) (hq : |q| ≤ η)
    (gap : ∀ e : TF, (q - 25 * η ^ 2 / γ) * ⟪e, e⟫ + 9 / 10 * γ * (⟪e, e⟫ - ovl w e ^ 2) ≤ qw z g μ w e)
    {v : ℕ → TF} (v1 : ∀ᶠ n in atTop, ⟪v n, v n⟫ = 1) (v2 : Tendsto (fun n => ovl w (v n)) atTop (𝓝 1)) (v3 : Tendsto (fun n => qw z g μ w (v n)) atTop (𝓝 q)) :
    Hardy (4 * z) w ∧ ∃ Es ≤ 0, (∃ u : TF, ⟪u, u⟫ = 1 ∧ EH z g u < Es) ∧
      ∀ u : TF, ⟪u, u⟫ = 1 → EH z g u ≤ Es → Hardy (4 * z) u ∧ |qw z g μ w u| ≤ 2 * η ∧ √(2 - 2 * |ovl w u|) ≤ 8 * η / γ := by
  have γ0 : 0 < γ := by linarith
  obtain ⟨ε, ε0, eε⟩ : ∃ ε > 0, η ^ 2 / γ = ε := ⟨_, by positivity, rfl⟩
  have ε1 : ε ≤ η / 100 := by rw [← eε, div_le_iff₀ γ0]; /-> ⊢ η ^ 2 ≤ η / 100 * γ -/ nlinarith only [η0, η1]
  obtain ⟨q1, q2⟩ := abs_le.1 hq
  --> q1 : -η ≤ q;  q2 : q ≤ η
  rw [mul_div_assoc, eε] at gap
  --> gap : ∀ (e : TF), (q - 25 * ε) * ⟪e, e⟫ + 9 / 10 * γ * (⟪e, e⟫ - ovl w e ^ 2) ≤ qw z g μ w e
  have hd : ∀ u : TF, ⟪u, u⟫ = 1 → qw z g μ w u ≤ q + 3 * ε → Hardy (4 * z) u := fun u u1 h => u.hardy hz (by positivity) u1 (by
    --> u : TF;  u1 : ⟪u, u⟫ = 1;  h : qw z g μ w u ≤ q + 3 * ε
    --> ⊢ 8 * ((hone z) u) u + (4 * z) ^ 2 ≤ (4 * z) ^ 2
    have : 0 ≤ g * Dc (fun x => u x * u x) fun x => w x * w x := mul_nonneg hg.le (integral_nonneg fun _ => mul_nonneg (pot_sq_nonneg _ _) (mul_self_nonneg _))
    rw [qw, u1] at h; /-> h : (((hone z) u) u + g * Dc (fun x => ↑u x * ↑u x) fun x => w x * w x) - μ * 1 ≤ q + 3 * ε -/ linarith)
  have ev := (v1.and (v3.eventually_le_const (show q < q + 3 * ε by linarith))).mono fun n h => hd _ h.1 h.2
  --> ev : ∀ᶠ (x : ℕ) in atTop, Hardy (4 * z) ↑(v x)
  have t : Tendsto (fun n => √(2 - 2 * ovl w (v n))) atTop (𝓝 0) := by simpa using ((v2.const_mul 2).const_sub 2).sqrt
  have hw : Hardy (4 * z) w := ⟨b, by positivity, w1, fun a => by
    --> a : Space  ⊢ ∫ (y : Space), w y * w y / ‖a - y‖ ^ 2 ≤ (4 * z) ^ 2
    have m := b.1.1
    --> m : Measurable w
    have each : ∀ k : ℕ, ∫ y, min ‖a - y‖⁻¹ k * w y * (min ‖a - y‖⁻¹ k * w y) ≤ (4 * z) ^ 2 := fun k => by
      --> k : ℕ  ⊢ ∫ (y : Space), min ‖a - y‖⁻¹ ↑k * w y * (min ‖a - y‖⁻¹ ↑k * w y) ≤ (4 * z) ^ 2
      have bd : ∀ y, |min ‖a - y‖⁻¹ k| ≤ k := fun y => by rw [abs_of_nonneg (by positivity)]; /-> y : Space  ⊢ min ‖a - y‖⁻¹ ↑k ≤ ↑k -/ exact min_le_right _ _
      refine ge_of_tendsto (by simpa using ((t.const_mul (k : ℝ)).const_add (4 * z)).pow 2) (ev.mono fun n h => ?_)
      --> n : ℕ;  h : Hardy (4 * z) ↑(v n)
      --> ⊢ ∫ (y : Space), min ‖a - y‖⁻¹ ↑k * w y * (min ‖a - y‖⁻¹ ↑k * w y) ≤ (4 * z + ↑k * √(2 - 2 * ovl w (v n))) ^ 2
      have B := Bdm.bm ⟨by fun_prop, _, bd⟩ (v n).bm
      --> B : BM fun x => min ‖a - x‖⁻¹ ↑k * ↑(v n) x
      have N : Nle volume (fun y => min ‖a - y‖⁻¹ k * v n y) (4 * z) := ⟨B.memLp, h.pos.le,
        ((B.mul B).2.hasInt.le ((h.bm.mul h.bm).int2 a).hasInt fun y => by
          --> y : Space
          --> ⊢ min ‖a - y‖⁻¹ ↑k * ↑(v n) y * (min ‖a - y‖⁻¹ ↑k * ↑(v n) y) ≤ ↑(v n) y * ↑(v n) y / ‖a - y‖ ^ 2
          linear_combination v n y ^ 2 * pow_le_pow_left₀ (by positivity) (min_le_left ‖a - y‖⁻¹ k) 2).trans (h.le a)⟩
      exact ((N.add ((dist_nle b w1 h.unit).mul (g := fun y => -min ‖a - y‖⁻¹ k) (by fun_prop) k.cast_nonneg (.of_forall fun y => (abs_neg _).le.trans (bd y)))).mono
        (g := fun y => min ‖a - y‖⁻¹ k * w y) (.of_forall fun _ => by ring) le_rfl).2.2
    refine le_of_tendsto' (tendsto_integral_of_dominated_convergence _ (fun _ => Measurable.aestronglyMeasurable (by fun_prop)) ((b.mul b).int2 a)
      (fun k => .of_forall fun y => ?_) (.of_forall fun y => tendsto_const_nhds.congr' ?_)) each
    --> k : ℕ;  y : Space  ⊢ ‖min ‖a - y‖⁻¹ ↑k * w y * (min ‖a - y‖⁻¹ ↑k * w y)‖ ≤ w y * w y / ‖a - y‖ ^ 2
    · rw [Real.norm_of_nonneg (mul_self_nonneg _)]
      --> ⊢ min ‖a - y‖⁻¹ ↑k * w y * (min ‖a - y‖⁻¹ ↑k * w y) ≤ w y * w y / ‖a - y‖ ^ 2
      linear_combination w y ^ 2 * pow_le_pow_left₀ (by positivity) (min_le_left ‖a - y‖⁻¹ k) 2
    --> y : Space
    --> ⊢ (fun x => w y * w y / ‖a - y‖ ^ 2) =ᶠ[atTop] fun n => min ‖a - y‖⁻¹ ↑n * w y * (min ‖a - y‖⁻¹ ↑n * w y)
    · filter_upwards [tendsto_natCast_atTop_atTop.eventually_ge_atTop ‖a - y‖⁻¹] with k hk; rw [min_eq_left hk]; /-> k : ℕ;  hk : ‖a - y‖⁻¹ ≤ ↑k  ⊢ w y * w y / ‖a - y‖ ^ 2 = ‖a - y‖⁻¹ * w y * (‖a - y‖⁻¹ * w y) -/ ring⟩
  have ρ := b.mul b
  --> ρ : BM fun x => w x * w x
  refine ⟨hw, q + μ - g / 2 * Dc (fun x => w x * w x) (fun x => w x * w x) + 3 * ε, by linarith [mul_nonneg hg.le (hw.Dc_le b).1], ?_, fun u u1 h => ?_⟩
  --> ⊢ ∃ u, ⟪u, u⟫ = 1 ∧ EH z g u < (q + μ - g / 2 * Dc (fun x => w x * w x) fun x => w x * w x) + 3 * ε
  · obtain ⟨n, h, lt⟩ := (ev.and ((v3.add (t.const_mul (g * 8 * z))).eventually_lt_const (u := q + 3 * ε) (by linarith))).exists
    --> n : ℕ;  h : Hardy (4 * z) ↑(v n)
    --> lt : qw z g μ w (v n) + g * 8 * z * √(2 - 2 * ovl w (v n)) < q + 3 * ε
    have d := dist_nle b w1 h.unit
    --> d : Nle volume (fun x => ↑(v n) x - w x) √(2 - 2 * ovl w (v n))
    have a1 := (abs_le.1 (Dc_near h hw d h.bm)).2
    --> a1 : ((Dc (fun y => ↑(v n) y * ↑(v n) y) fun y => ↑(v n) y * ↑(v n) y) - Dc (fun y => ↑(v n) y * ↑(v n) y) fun y => w y * w y) ≤ 2 * (4 * z * √(2 - 2 * ovl w (v n))) * ∫ (y : Space), ↑(v n) y * ↑(v n) y
    have a2 := (abs_le.1 (Dc_near h hw d b)).1
    --> a2 : -(2 * (4 * z * √(2 - 2 * ovl w (v n))) * ∫ (y : Space), w y * w y) ≤ (Dc (fun y => w y * w y) fun y => ↑(v n) y * ↑(v n) y) - Dc (fun y => w y * w y) fun y => w y * w y
    rw [h.one.2] at a1; rw [w1.2, Dc_symm ρ (h.bm.mul h.bm)] at a2; rw [qw, h.unit] at lt
    --> lt : (((hone z) (v n)) (v n) + g * Dc (fun x => ↑(v n) x * ↑(v n) x) fun x => w x * w x) - μ * 1 + g * 8 * z * √(2 - 2 * ovl w (v n)) < q + 3 * ε
    --> a1 : ((Dc (fun y => ↑(v n) y * ↑(v n) y) fun y => ↑(v n) y * ↑(v n) y) - Dc (fun y => ↑(v n) y * ↑(v n) y) fun y => w y * w y) ≤ 2 * (4 * z * √(2 - 2 * ovl w (v n))) * 1
    --> a2 : -(… * 1) ≤ (Dc (fun x => ↑(v n) x * ↑(v n) x) fun x => w x * w x) - …
    exact ⟨v n, h.unit, by rw [EH, D4_eq]; /-> ⊢ (((hone z) (v n)) (v n) + g / 2 * Dc (fun x => ↑(v n) x * ↑(v n) x) fun x => ↑(v n) x * ↑(v n) x) < … -/ linear_combination lt + g / 2 * (a1 + a2)⟩
  --> u : TF;  u1 : ⟪u, u⟫ = 1
  --> h : EH z g u ≤ (q + μ - g / 2 * Dc (fun x => w x * w x) fun x => w x * w x) + 3 * ε
  have r := u.bm.mul u.bm
  --> r : BM fun x => ↑u x * ↑u x
  have pos := Dc_nonneg (r.sub ρ)
  --> pos : 0 ≤ Dc (fun x => ↑u x * ↑u x - w x * w x) fun x => ↑u x * ↑u x - w x * w x
  rw [((r.sub ρ).DcI (r.sub ρ)).eq ((((r.DcI r).sub (r.DcI ρ)).sub (ρ.DcI r)).add (ρ.DcI ρ)) fun x => by
    --> x : Space
    --> ⊢ pot (fun x => ↑u x * ↑u x - w x * w x) x * (↑u x * ↑u x - w x * w x) = pot (fun x => ↑u x * ↑u x) x * (↑u x * ↑u x) - pot (fun x => w x * w x) x * (↑u x * ↑u x) - pot (fun x => ↑u x * ↑u x) x * (w x * w x) + pot (fun x => w x * w x) x * (w x * w x)
    rw [((r.sub ρ).potI x).eq ((r.potI x).sub (ρ.potI x)) fun _ => sub_div _ _ _]; ring, Dc_symm ρ r] at pos
  --> pos : 0 ≤ (((Dc (fun x => ↑u x * ↑u x) fun x => ↑u x * ↑u x) - Dc (fun x => ↑u x * ↑u x) fun x => w x * w x) - Dc (fun x => ↑u x * ↑u x) fun x => w x * w x) + Dc (fun x => w x * w x) fun x => w x * w x
  have up : qw z g μ w u ≤ q + 3 * ε := by rw [EH, D4_eq] at h; rw [qw, u1]; /-> h : (((hone z) u) u + g / 2 * Dc (fun x => ↑u x * ↑u x) fun x => ↑u x * ↑u x) ≤ …  ⊢ (((hone z) u) u + g * Dc (fun x => ↑u x * ↑u x) fun x => w x * w x) - μ * 1 ≤ q + 3 * ε -/ linear_combination h + g / 2 * pos
  have p1 : ovl w u ^ 2 ≤ 1 ^ 2 * ⟪u, u⟫ := hw.nle.cs u.bm.memLp
  have lo := gap u
  --> lo : (q - 25 * ε) * ⟪u, u⟫ + 9 / 10 * γ * (⟪u, u⟫ - ovl w u ^ 2) ≤ qw z g μ w u
  rw [u1] at lo p1
  --> p1 : ovl w u ^ 2 ≤ 1 ^ 2 * 1;  lo : (q - 25 * ε) * 1 + 9 / 10 * γ * (1 - ovl w u ^ 2) ≤ qw z g μ w u
  refine ⟨hd u u1 up, abs_le.2 ⟨by linarith [mul_le_mul_of_nonneg_left p1 γ0.le], by linarith⟩, Real.sqrt_le_iff.2 ⟨by positivity, ?_⟩⟩
  --> ⊢ 2 - 2 * |ovl w u| ≤ (8 * η / γ) ^ 2
  have p2 : ovl w u ^ 2 ≤ |ovl w u| := by
    rw [← sq_abs]; /-> ⊢ |ovl w u| ^ 2 ≤ |ovl w u| -/ exact pow_le_of_le_one (abs_nonneg _) (abs_le_of_sq_le_sq (by linarith) zero_le_one) two_ne_zero
  rw [show (8 * η / γ) ^ 2 = 64 * ε / γ by rw [← eε]; ring, le_div_iff₀ γ0]
  --> ⊢ (2 - 2 * |ovl w u|) * γ ≤ 64 * ε
  linarith [mul_le_mul_of_nonneg_left p2 γ0.le]

theorem perturbation {μ : ℝ} {u : TF} {v : Space → ℝ} (hg : 0 < g) (δ0 : 0 < δ) (h : Hardy H u) (j : Hardy H w) (near : √(2 - 2 * |ovl w u|) ≤ δ)
    (hq : |qw z g μ w u| ≤ g * H * δ)
    (hv : Nle volume (fun x => v x - g * (pot (fun y => w y * w y) x - Dc (fun y => w y * w y) (fun y => w y * w y) / 2) * w x) (3 * (g * H * δ))) :
    (∀ e, |hmf z g u e e - qw z g μ w e| ≤ 5 * (g * H * δ) * ⟪e, e⟫) ∧ Slight (24 * (g * H * δ)) fun e =>
      Kx g u (e - ⟪u, e⟫ • u) (e - ⟪u, e⟫ • u) - (g * Dc (fun x => w x * e x) (fun x => w x * e x) - 2 * (ovl w e * ovl v e)) := by
  wlog p : 0 ≤ ovl w u generalizing w v
  --> p : ¬0 ≤ ovl w u
  · have n : ∀ (f : Space → ℝ) e, ovl (fun x => -f x) e = -ovl f e := fun f e => by simp only [ovl, neg_mul, integral_neg]
    have m : ∀ f : Space → ℝ, Dc (fun x => -f x) (fun x => -f x) = Dc f f := fun f => by simp only [Dc, pot, neg_div, integral_neg, neg_mul_neg]
    have := this (w := fun x => -w x) (v := fun x => -v x) ⟨by simpa using (Bdm.const (-1)).bm j.bm, j.pos, by simpa using j.one, by simpa using j.le⟩
      (by rwa [n, abs_neg]) (by simpa only [qw, neg_mul_neg] using hq)
      ((hv.mul (g := fun _ => -1) measurable_const zero_le_one (by simp)).mono (.of_forall fun x => by simp only [neg_mul_neg]; ring) (one_mul _).le) (by rw [n]; /-> ⊢ 0 ≤ -ovl w u -/ linarith)
    --> this : (∀ (e : TF), |((hmf z g u) e) e - qw z g μ (fun x => -w x) e| ≤ 5 * (g * H * δ) * ⟪e, e⟫) ∧ Slight (24 * (g * H * δ)) fun e => ((Kx g u) (e - ⟪u, e⟫ • u)) (e - ⟪u, e⟫ • u) - ((g * Dc (fun x => -w x * ↑e x) fun x => -w x * ↑e x) - 2 * (ovl (fun x => -w x) e * ovl (fun x => -v x) e))
    simpa only [qw, n, mul_neg, neg_mul, neg_neg, m] using this
  --> p : 0 ≤ ovl w u
  have H0 := h.pos
  --> H0 : 0 < H
  have d := (dist_nle j.bm j.one h.unit).mono (.of_forall fun _ => rfl) (abs_of_nonneg p ▸ near)
  --> d : Nle volume (fun x => ↑u x - w x) δ
  have a1 := Dc_near h j d h.bm
  --> a1 : |(Dc (fun y => ↑u y * ↑u y) fun y => ↑u y * ↑u y) - Dc (fun y => ↑u y * ↑u y) fun y => w y * w y| ≤ 2 * (H * δ) * ∫ (y : Space), ↑u y * ↑u y
  have a2 := Dc_near h j d j.bm
  --> a2 : |(Dc (fun y => w y * w y) fun y => ↑u y * ↑u y) - Dc (fun y => w y * w y) fun y => w y * w y| ≤ 2 * (H * δ) * ∫ (y : Space), w y * w y
  rw [h.one.2, abs_le] at a1; rw [j.one.2, Dc_symm (j.bm.mul j.bm) (h.bm.mul h.bm), abs_le] at a2
  --> a1 : (-(2 * (H * δ) * 1) ≤ …) ∧ ((Dc (fun y => ↑u y * ↑u y) fun y => ↑u y * ↑u y) - Dc (fun y => ↑u y * ↑u y) fun y => w y * w y) ≤ 2 * (H * δ) * 1
  --> a2 : (-(2 * (H * δ) * 1) ≤ (Dc (fun x => ↑u x * ↑u x) fun x => w x * w x) - …) ∧ ((Dc (fun x => ↑u x * ↑u x) fun x => w x * w x) - Dc (fun y => w y * w y) fun y => w y * w y) ≤ 2 * (H * δ) * 1
  refine ⟨fun e => ?_, ?_⟩
  --> e : TF  ⊢ |((hmf z g u) e) e - qw z g μ w e| ≤ 5 * (g * H * δ) * ⟪e, e⟫
  · have a3 := Dc_near h j d e.bm
    --> a3 : |(Dc (fun y => ↑e y * ↑e y) fun y => ↑u y * ↑u y) - Dc (fun y => ↑e y * ↑e y) fun y => w y * w y| ≤ 2 * (H * δ) * ∫ (y : Space), ↑e y * ↑e y
    rw [(e.ip e).2, abs_le] at a3; rw [qw, h.unit, abs_le] at hq
    --> hq : -(g * H * δ) ≤ (((hone z) u) u + g * Dc (fun x => ↑u x * ↑u x) fun x => w x * w x) - μ * 1 ∧ (((hone z) u) u + g * Dc (fun x => ↑u x * ↑u x) fun x => w x * w x) - μ * 1 ≤ g * H * δ
    --> a3 : (-(2 * (H * δ) * ⟪e, e⟫) ≤ …) ∧ ((Dc (fun y => ↑e y * ↑e y) fun y => ↑u y * ↑u y) - Dc (fun y => ↑e y * ↑e y) fun y => w y * w y) ≤ 2 * (H * δ) * ⟪e, e⟫
    have : 0 ≤ ⟪e, e⟫ := real_inner_self_nonneg
    rw [hmf_apply, qw, D4_eq, D4_eq, abs_le]
    exact ⟨by linear_combination g * a3.1 + ⟪e, e⟫ * (hq.2 + g * a1.2), by linear_combination g * a3.2 + ⟪e, e⟫ * (hq.1 + g * a1.1)⟩
  --> ⊢ Slight (24 * (g * H * δ)) fun e => ((Kx g u) (e - ⟪u, e⟫ • u)) (e - ⟪u, e⟫ • u) - ((g * Dc (fun x => w x * ↑e x) fun x => w x * ↑e x) - 2 * (ovl w e * ovl v e))
  have r := h.bm.mul h.bm
  --> r : BM fun x => ↑u x * ↑u x
  have m1 := r.potB.1
  --> m1 : Measurable (pot fun x => ↑u x * ↑u x)
  have m2 := (j.bm.mul j.bm).potB.1
  --> m2 : Measurable (pot fun x => w x * w x)
  have D := h.Dc_le h.bm
  --> D : (0 ≤ Dc (fun y => ↑u y * ↑u y) fun y => ↑u y * ↑u y) ∧ (Dc (fun y => ↑u y * ↑u y) fun y => ↑u y * ↑u y) ≤ H * ∫ (y : Space), ↑u y * ↑u y
  rw [h.one.2] at D
  --> D : (0 ≤ Dc (fun y => ↑u y * ↑u y) fun y => ↑u y * ↑u y) ∧ (Dc (fun y => ↑u y * ↑u y) fun y => ↑u y * ↑u y) ≤ H * 1
  obtain ⟨A, eA⟩ : ∃ A : Space → ℝ, A = fun x => 2 * g * (pot (fun y => u y * u y) x - Dc (fun y => u y * u y) (fun y => u y * u y) / 2) := ⟨_, rfl⟩
  have mA : Measurable A := by rw [eA]; /-> ⊢ Measurable fun x => 2 * g * (pot (fun y => ↑u y * ↑u y) x - (Dc (fun y => ↑u y * ↑u y) fun y => ↑u y * ↑u y) / 2) -/ fun_prop
  have bA : ∀ᵐ x, |-A x| ≤ 2 * g * H := .of_forall fun x => by
    --> x : Space  ⊢ |(-A x)| ≤ 2 * g * H
    rw [abs_neg, eA, abs_le]; /-> ⊢ -(2 * g * H) ≤ (fun x => 2 * g * (pot (fun y => ↑u y * ↑u y) x - (Dc (fun y => ↑u y * ↑u y) fun y => ↑u y * ↑u y) / 2)) x ∧ (fun x => 2 * g * (pot (fun y => ↑u y * ↑u y) x - (Dc (fun y => ↑u y * ↑u y) fun y => ↑u y * ↑u y) / 2)) x ≤ 2 * g * H -/ exact ⟨by linear_combination g * (2 * pot_sq_nonneg u x + D.2 + H0.le), by linear_combination g * (2 * h.pot_le x + D.1)⟩
  have n1 := h.nle.mul mA.neg (by positivity) bA
  --> n1 : Nle volume (fun x => (-A) x * ↑u x) (2 * g * H * 1)
  have n2 : Nle volume (fun x => 2 * v x + -A x * u x) (16 * (g * H * δ)) := (((hv.mul (g := fun _ => 2) measurable_const zero_le_two (by simp)).add
    (d.mul mA.neg (by positivity) bA)).add (j.nle.mul (b := 8 * (g * H * δ))
      (g := fun x => 2 * g * (pot (fun y => w y * w y) x - Dc (fun y => w y * w y) (fun y => w y * w y) / 2) - A x) (by fun_prop) (by positivity) (.of_forall fun x => by
        --> x : Space
        --> ⊢ |2 * g * (pot (fun y => w y * w y) x - (Dc (fun y => w y * w y) fun y => w y * w y) / 2) - A x| ≤ 8 * (g * H * δ)
        obtain ⟨c1, c2⟩ := abs_le.1 (pot_near h j d x)
        --> c1 : -(2 * (H * δ)) ≤ pot (fun y => ↑u y * ↑u y) x - pot (fun y => w y * w y) x
        --> c2 : pot (fun y => ↑u y * ↑u y) x - pot (fun y => w y * w y) x ≤ 2 * (H * δ)
        rw [eA, abs_le]; exact ⟨by linear_combination g * (2 * c2 + a1.1 + a2.1), by linear_combination g * (2 * c1 + a1.2 + a2.2)⟩))).mono
    (.of_forall fun _ => by simp only [Pi.neg_apply]; ring) (le_of_eq (by ring))
  have b := h.bm.sub j.bm
  --> b : BM fun x => ↑u x - w x
  have dg := d.mul (g := fun _ => g) measurable_const hg.le (.of_forall fun _ => (abs_of_pos hg).le)
  --> dg : Nle volume (fun x => g * (↑u x - w x)) (g * δ)
  have bg := (Bdm.const g).bm b
  --> bg : BM fun x => g * (↑u x - w x)
  refine ((((Slight.exch bg dg (by positivity) h).add (.exch bg dg (by positivity) j)).add (.rank d n1 (by positivity))).add
    (.rank j.nle n2 (by positivity))).mono (fun e => ?_) (by linarith [show 0 < g * H * δ by positivity])
  --> e : TF
  --> ⊢ ((Dc (fun x => g * (↑u x - w x) * ↑e x) fun x => ↑u x * ↑e x) + Dc (fun x => g * (↑u x - w x) * ↑e x) fun x => w x * ↑e x) + ovl (fun x => ↑u x - w x) e * ovl (fun x => (-A) x * ↑u x) e + ovl w e * ovl (fun x => 2 * v x + -A x * ↑u x) e = …
  have ue := h.bm.mul e.bm
  --> ue : BM fun x => ↑u x * ↑e x
  have we := j.bm.mul e.bm
  --> we : BM fun x => w x * ↑e x
  have x1 : ∀ {k}, BM k → Dc (fun x => g * (u x - w x) * e x) k = g * (Dc (fun x => u x * e x) k - Dc (fun x => w x * e x) k) := fun hk =>
    ((bg.mul e.bm).DcI hk).eq (((ue.DcI hk).sub (we.DcI hk)).cmul g) fun _ => by ring
  have x2 := (ovlI d.1 e).eq ((u.ip e).sub (ovlI j.nle.1 e)) fun _ => sub_mul _ _ _
  --> x2 : ovl (fun x => ↑u x - w x) e = ⟪u, e⟫ - ovl w e
  have x3 := (ovlI n1.1 e).eq (((u.ip e).cmul (g * D4 u u u u)).sub ((ue.DcI r).cmul (2 * g))) fun _ => by simp only [Pi.neg_apply, eA, D4_eq]; /-> x✝ : Space  ⊢ -(2 * g * (pot (fun y => ↑u y * ↑u y) x✝ - (Dc (fun y => ↑u y * ↑u y) fun y => ↑u y * ↑u y) / 2)) * ↑u x✝ * ↑e x✝ = (g * Dc (fun y => ↑u y * ↑u y) fun y => ↑u y * ↑u y) * (↑u x✝ * ↑e x✝) - 2 * g * (pot (fun y => ↑u y * ↑u y) x✝ * (↑u x✝ * ↑e x✝)) -/ ring
  --> x3 : ovl (fun x => (-A) x * ↑u x) e = g * D4 u u u u * ⟪u, e⟫ - 2 * g * Dc (fun x => ↑u x * ↑e x) fun x => ↑u x * ↑u x
  have x4 : ovl v e = _ := ((((ovlI n2.1 e).sub (ovlI n1.1 e)).cmul (1 / 2)).congr (fun _ => by simp only [Pi.neg_apply]; ring) rfl).2
  --> x4 : ovl v e = 1 / 2 * (ovl (fun x => 2 * v x + -A x * ↑u x) e - ovl (fun x => (-A) x * ↑u x) e)
  rw [x1 ue, x1 we, x2, x4, x3, Dc_symm we ue]
  simp only [LinearMap.map_sub, LinearMap.map_smul, LinearMap.sub_apply, LinearMap.smul_apply, smul_eq_mul, Kx_apply, D4_s u u u e, ← D4_eq]; ring

end

/-! # Wave -/
section
open MeasureTheory Finset Filter Topology
open scoped RealInnerProductSpace

/-! Bounds on the Bogoliubov energy of one partial wave, in terms of integrals of kernels. -/

/-- `lo` is below the energy of every finite set of squeezed modes. `κ` is a margin for the error in the orbital. -/
def WaveLo (z : ℝ) (P U : ℝ → ℝ) (l : ℕ) (K : H1 →L[ℝ] H1) (c κ lo : ℝ) : Prop :=
  ∀ (α : Type) [Fintype α] (f : α → ℝ → ℝ) (σ : α → ℝ), (∀ a, Rad (f a)) → Bessel (fun a => toH (f a)) → (∀ a, 0 ≤ σ a ∧ σ a < 1 / 2) →
    lo ≤ ∑ a, mode (σ a) (Bf z P l (f a) (f a) + 2 * c * ipR U (f a) ^ 2 - 2 * κ * ipR (f a) (f a)) ⟪toH (f a), K (toH (f a))⟫
def WaveHi (z : ℝ) (P : ℝ → ℝ) (l : ℕ) (K : H1 →L[ℝ] H1) (κ hi : ℝ) : Prop :=
  ∀ E > hi, ∃ (α : Type) (_ : Fintype α) (f : α → ℝ → ℝ) (σ : α → ℝ), (∀ a, Smo (f a)) ∧
    (∀ x : α → ℝ, ∑ a, ∑ b, ipR (f a) (f b) * x a * x b ≤ ∑ a, x a ^ 2) ∧ (∀ a, σ a < 1 / 2) ∧
    ∑ a, (mode (σ a) (Bf z P l (f a) (f a) + κ * ipR (f a) (f a)) ⟪toH (f a), K (toH (f a))⟫ + κ * (σ a ^ 2 * ipR (f a) (f a))) < E
/-- `G` maps into the form domain, and `W = hG`. -/
def Dom (z : ℝ) (P : ℝ → ℝ) (l : ℕ) (G W : H1 →L[ℝ] H1) : Prop :=
  ∀ u, ∃ k, Rad k ∧ (∀ r > 1, k r = 0) ∧ toH k = G u ∧ ∀ f, Rad f → Bf z P l f k = ⟪toH f, W u⟫
structure Gapped (z : ℝ) (P U : ℝ → ℝ) (l : ℕ) (γ c κ : ℝ) : Prop where
  bdm : Bdm P
  rad : Rad U
  far : ∀ r > 1, U r = 0
  c0 : 0 ≤ c
  k0 : 0 ≤ κ
  k1 : 4 * κ < γ
  gap : ∀ f, Rad f → (γ - 2 * κ) * ‖toH f‖ ^ 2 + 2 * κ * ipR f f ≤ Bf z P l f f + c * ipR U f ^ 2

variable {z γ c κ : ℝ} {P U : ℝ → ℝ} {l : ℕ} {G W K : H1 →L[ℝ] H1}

lemma WaveLo.mono {a b} (h : WaveLo z P U l K c κ a) (le : b ≤ a) : WaveLo z P U l K c κ b := fun α _ f σ p q r => le.trans (h α f σ p q r)
lemma WaveHi.mono {a b} (h : WaveHi z P l K κ a) (le : a ≤ b) : WaveHi z P l K κ b := fun E hE => h E (le.trans_lt hE)
lemma Dom.symm (D : Dom z P l G W) (x y) : ⟪G x, W y⟫ = ⟪G y, W x⟫ := by
  obtain ⟨f, f1, -, f2, f3⟩ := D x; obtain ⟨k, k1, -, k2, k3⟩ := D y
  --> f : ℝ → ℝ;  f1 : Rad f;  f2 : toH f = G x
  --> f3 : ∀ (f_1 : ℝ → ℝ), Rad f_1 → Bf z P l f_1 f = ⟪toH f_1, W x⟫;  k : ℝ → ℝ;  k1 : Rad k
  --> k2 : toH k = G y;  k3 : ∀ (f : ℝ → ℝ), Rad f → Bf z P l f k = ⟪toH f, W y⟫
  rw [← f2, ← k2, ← f3 k k1, ← k3 f f1, Bf_symm]

lemma wave_of_cert (Γ : Gapped z P U l γ c κ) (D : Dom z P l G W) {ι} {b : HilbertBasis ι ℝ H1} {g : ι → ℝ} (hg : ∀ i, G (b i) = g i • b i)
    {R S e0 rs nG nR nD} (C : Cert b G W K R S e0 rs nG nR nD) :
    WaveLo z P U l K c κ (rs - e0 - nR / (1 - 2 * nG) * nD - 4 * κ * nG ^ 2 - (nR / (1 - 2 * nG)) ^ 2 / (4 * (γ - 4 * κ)) - 3 * c * ‖G (toH U)‖ ^ 2) ∧
    WaveHi z P l K κ (rs - e0 + nR / (1 - 2 * nG) * nD + 4 * κ * (nG / (1 - 2 * nG)) ^ 2) := by
  choose k k1 k2 k3 k4 using D
  --> k : H1 → ℝ → ℝ;  k1 : ∀ (u : H1), Rad (k u);  k2 : ∀ (u : H1), ∀ r > 1, k u r = 0
  --> k3 : ∀ (u : H1), toH (k u) = G u
  --> k4 : ∀ (u : H1) (f : ℝ → ℝ), Rad f → Bf z P l f (k u) = ⟪toH f, W u⟫
  constructor
  --> ⊢ WaveLo z P U l K c κ (rs - e0 - nR / (1 - 2 * nG) * nD - 4 * κ * nG ^ 2 - (nR / (1 - 2 * nG)) ^ 2 / (4 * (γ - 4 * κ)) - 3 * c * ‖G (toH U)‖ ^ 2)
  · intro α _ f σ hf he hσ
    --> α : Type;  f : α → ℝ → ℝ;  σ : α → ℝ;  hf : ∀ (a : α), Rad (f a);  he : Bessel fun a => toH (f a)
    --> hσ : ∀ (a : α), 0 ≤ σ a ∧ σ a < 1 / 2
    --> ⊢ … - 3 * c * ‖G (toH U)‖ ^ 2 ≤ ∑ a, mode (σ a) (Bf z P l (f a) (f a) + 2 * c * ipR U (f a) ^ 2 - 2 * κ * ipR (f a) (f a)) ⟪toH (f a), K (toH (f a))⟫
    refine (C.lower Γ.k0 Γ.k1 Γ.c0 (toH U) (fun u => ?_) he σ (fun a => Bf z P l (f a) (f a) - 2 * κ * (ipR (f a) (f a) - ‖toH (f a)‖ ^ 2)) hσ fun a t u => ?_).trans
      (le_of_eq (sum_congr rfl fun a _ => by rw [Γ.rad.inner (hf a) Γ.far]; congr 1; /-> a : α;  x✝ : a ∈ univ  ⊢ Bf z P l (f a) (f a) - 2 * κ * (ipR (f a) (f a) - ‖toH (f a)‖ ^ 2) + 2 * c * ipR U (f a) ^ 2 - 2 * κ * ‖toH (f a)‖ ^ 2 = … - 2 * κ * ipR (f a) (f a) -/ ring))
    --> u : H1  ⊢ γ * ‖G u‖ ^ 2 ≤ ⟪G u, W u⟫ + c * ⟪toH U, G u⟫ ^ 2
    · have := Γ.gap _ (k1 u)
      --> this : (γ - 2 * κ) * ‖toH (k u)‖ ^ 2 + 2 * κ * ipR (k u) (k u) ≤ Bf z P l (k u) (k u) + c * ipR U (k u) ^ 2
      rw [← (k1 u).inner (k1 u) (k2 u), real_inner_self_eq_norm_sq] at this
      --> this : (γ - 2 * κ) * ‖toH (k u)‖ ^ 2 + 2 * κ * ‖toH (k u)‖ ^ 2 ≤ Bf z P l (k u) (k u) + c * ipR U (k u) ^ 2
      rw [← k3, ← k4 _ _ (k1 u), Γ.rad.inner (k1 u) Γ.far]; /-> ⊢ γ * ‖toH (k u)‖ ^ 2 ≤ Bf z P l (k u) (k u) + c * ipR U (k u) ^ 2 -/ linarith only [this]
    --> a : α;  t : ℝ;  u : H1
    --> ⊢ γ * ‖t • toH (f a) - G u‖ ^ 2 ≤ t ^ 2 * (Bf z P l (f a) (f a) - 2 * κ * (ipR (f a) (f a) - ‖toH (f a)‖ ^ 2)) - 2 * t * ⟪toH (f a), W u⟫ + ⟪G u, W u⟫ + c * ⟪toH U, t • toH (f a) - G u⟫ ^ 2
    have r := (hf a).comb (k1 u) t (-1)
    --> r : Rad fun r => t * f a r + -1 * k u r
    have := Γ.gap _ r
    --> this : ((γ - 2 * κ) * ‖toH fun r => t * f a r + -1 * k u r‖ ^ 2 + 2 * κ * ipR (fun r => t * f a r + -1 * k u r) fun r => t * f a r + -1 * k u r) ≤ (Bf z P l (fun r => t * f a r + -1 * k u r) fun r => t * f a r + -1 * k u r) + c * (ipR U fun r => t * f a r + -1 * k u r) ^ 2
    rw [← Γ.rad.inner r Γ.far, (hf a).toH_comb (k1 u), (hf a).Bf_comb (k1 u) z Γ.bdm, (hf a).ip_comb (k1 u), k4 _ _ (hf a), k4 _ _ (k1 u),
      ipR_symm (f a) (k u), ← (k1 u).inner (hf a) (k2 u), ← (k1 u).inner (k1 u) (k2 u), k3, neg_one_smul, ← sub_eq_add_neg, real_inner_self_eq_norm_sq] at this
    --> this : (γ - 2 * κ) * ‖t • toH (f a) - G u‖ ^ 2 + 2 * κ * (t ^ 2 * ipR (f a) (f a) + 2 * t * -1 * ⟪G u, toH (f a)⟫ + (-1) ^ 2 * ‖G u‖ ^ 2) ≤ t ^ 2 * Bf z P l (f a) (f a) + 2 * t * -1 * ⟪toH (f a), W u⟫ + (-1) ^ 2 * ⟪G u, W u⟫ + c * ⟪toH U, t • toH (f a) - G u⟫ ^ 2
    rw [norm_sub_sq_real, norm_smul, mul_pow, Real.norm_eq_abs, sq_abs, real_inner_smul_left, real_inner_comm (G u) (toH (f a))] at this ⊢
    --> this : (γ - 2 * κ) * (t ^ 2 * ‖toH (f a)‖ ^ 2 - 2 * (t * ⟪G u, toH (f a)⟫) + ‖G u‖ ^ 2) + … ≤ …
    --> ⊢ γ * (t ^ 2 * ‖toH (f a)‖ ^ 2 - 2 * (t * ⟪G u, toH (f a)⟫) + ‖G u‖ ^ 2) ≤ …
    linear_combination this
  --> ⊢ WaveHi z P l K κ (rs - e0 + nR / (1 - 2 * nG) * nD + 4 * κ * (nG / (1 - 2 * nG)) ^ 2)
  intro E hE
  --> E : ℝ;  hE : E > rs - e0 + nR / (1 - 2 * nG) * nD + 4 * κ * (nG / (1 - 2 * nG)) ^ 2
  --> ⊢ ∃ α x f σ, (∀ (a : α), Smo (f a)) ∧ (∀ (x_1 : α → ℝ), ∑ a, ∑ b, ipR (f a) (f b) * x_1 a * x_1 b ≤ ∑ a, x_1 a ^ 2) ∧ (∀ (a : α), σ a < 1 / 2) ∧ ∑ a, (mode (σ a) (Bf z P l (f a) (f a) + κ * ipR (f a) (f a)) ⟪toH (f a), K (toH (f a))⟫ + κ * (σ a ^ 2 * ipR (f a) (f a))) < E
  classical
  obtain ⟨α, _, u, σ, on, hσ, lt⟩ := C.upper hg Γ.k0 hE
  --> α : Type;  w✝ : Fintype α;  u : α → H1;  σ : α → ℝ;  on : Orthonormal ℝ fun a => G (u a)
  --> hσ : ∀ (a : α), σ a < 1 / 2
  --> lt : ∑ a, (mode (σ a) (⟪G (u a), W (u a)⟫ + κ) ⟪G (u a), K (G (u a))⟫ + κ * σ a ^ 2) < E
  obtain ⟨t, ht, t1⟩ := ((tendsto_nhdsWithin_of_tendsto_nhds (Continuous.tendsto (f := fun t : ℝ => ∑ a, (mode (σ a) (t ^ 2 * ⟪G (u a), W (u a)⟫ + κ * t ^ 2)
    ⟪t • G (u a), K (t • G (u a))⟫ + κ * (σ a ^ 2 * t ^ 2))) (by unfold mode; fun_prop) 1)).eventually_lt_const (u := E) (by simpa using lt) |>.and
    (Ioo_mem_nhdsLT (zero_lt_one' ℝ))).exists
  --> t : ℝ
  --> ht : ∑ a, (mode (σ a) (t ^ 2 * ⟪G (u a), W (u a)⟫ + κ * t ^ 2) ⟪t • G (u a), K (t • G (u a))⟫ + κ * (σ a ^ 2 * t ^ 2)) < E
  --> t1 : 0 < t ∧ t < 1
  have r := fun a => (k1 (u a)).comb (k1 (u a)) t 0
  --> r : ∀ (a : α), Rad fun r => t * k (u a) r + 0 * k (u a) r
  have far : ∀ a, ∀ r > 1, t * k (u a) r + 0 * k (u a) r = 0 := fun a r hr => by simp [k2 _ r hr]
  have th : ∀ a, toH (fun r => t * k (u a) r + 0 * k (u a) r) = t • G (u a) := fun a => by rw [(k1 _).toH_comb (k1 _), k3]; /-> a : α  ⊢ t • G (u a) + 0 • G (u a) = t • G (u a) -/ simp
  choose φ cv sm using fun a => (r a).dense (far a)
  --> φ : α → ℕ → ℝ → ℝ;  cv : ∀ (a : α), Conv (φ a) fun r => t * k (u a) r + 0 * k (u a) r
  --> sm : ∀ (a : α) (n : ℕ), Smo (φ a n)
  have ip : ∀ a b, Tendsto (fun n => ipR (φ a n) (φ b n)) atTop (𝓝 (if a = b then t ^ 2 else 0)) := fun a b => by
    --> hg : ∀ (i : ι), G (b✝ i) = g i • b✝ i;  C : Cert b✝ G W K R S e0 rs nG nR nD;  a b : α
    --> ⊢ Tendsto (fun n => ipR (φ a n) (φ b n)) atTop (𝓝 (if a = b then t ^ 2 else 0))
    have := (cv a).ip (cv b)
    --> this : Tendsto (fun n => ipR (φ a n) (φ b n)) atTop (𝓝 (ipR (fun r => t * k (u a) r + 0 * k (u a) r) fun r => t * k (u b) r + 0 * k (u b) r))
    rw [← (r a).inner (r b) (far a), th, th, real_inner_smul_left, real_inner_smul_right, orthonormal_iff_ite.1 on] at this
    --> this : Tendsto (fun n => ipR (φ a n) (φ b n)) atTop (𝓝 (t * (t * if a = b then 1 else 0)))
    simpa [sq] using this
  have T := tendsto_finset_sum univ fun a _ => (((((cv a).form Γ.bdm z l).add ((ip a a).const_mul κ)).const_mul (σ a ^ 2 / (1 - 2 * σ a))).sub
    ((((cv a).toH (r a) (far a)).inner (𝕜 := ℝ) ((K.continuous.tendsto _).comp ((cv a).toH (r a) (far a)))).const_mul (σ a))).add (((ip a a).const_mul (σ a ^ 2)).const_mul κ)
  have T' := tendsto_finset_sum univ fun a _ => tendsto_finset_sum univ fun b _ => (tendsto_sub_nhds_zero_iff.2 (ip a b)).abs
  --> T' : Tendsto (fun b => ∑ c, ∑ c_1, |ipR (φ c b) (φ c_1 b) - if c = c_1 then t ^ 2 else 0|) atTop (𝓝 (∑ c, ∑ c, |0|))
  obtain ⟨n, n1, n2⟩ := ((T.eventually_lt_const (u := E) (lt_of_eq_of_lt (sum_congr rfl fun a _ => by
    --> a : α;  x✝ : a ∈ univ
    --> ⊢ σ a ^ 2 / (1 - 2 * σ a) * ((Bf z P l (fun r => t * k (u a) r + 0 * k (u a) r) fun r => t * k (u a) r + 0 * k (u a) r) + κ * if a = a then t ^ 2 else 0) - σ a * ⟪toH fun r => t * k (u a) r + 0 * k (u a) r, K (toH fun r => t * k (u a) r + 0 * k (u a) r)⟫ + κ * (σ a ^ 2 * if a = a then t ^ 2 else 0) = mode (σ a) (t ^ 2 * ⟪G (u a), W (u a)⟫ + κ * t ^ 2) ⟪t • G (u a), K (t • G (u a))⟫ + κ * (σ a ^ 2 * t ^ 2)
    rw [th, (k1 _).Bf_comb (k1 _) z Γ.bdm, k4 _ _ (k1 _), k3, if_pos rfl, mode]; ring) ht)).and
    (T'.eventually_lt_const (u := 1 - t ^ 2) (by simpa using abs_lt.2 ⟨by linarith [t1.1], t1.2⟩))).exists
  --> n : ℕ
  --> n1 : ∑ c, (σ c ^ 2 / (1 - 2 * σ c) * (Bf z P l (φ c n) (φ c n) + κ * ipR (φ c n) (φ c n)) - σ c * ⟪toH (φ c n), (⇑K ∘ fun n => toH (φ c n)) n⟫ + κ * (σ c ^ 2 * ipR (φ c n) (φ c n))) < E
  --> n2 : ∑ c, ∑ c_1, |ipR (φ c n) (φ c_1 n) - if c = c_1 then t ^ 2 else 0| < 1 - t ^ 2
  refine ⟨α, inferInstance, fun a => φ a n, σ, fun a => sm a n, fun x => ?_, hσ, n1⟩
  --> x : α → ℝ  ⊢ ∑ a, ∑ b, ipR ((fun a => φ a n) a) ((fun a => φ a n) b) * x a * x b ≤ ∑ a, x a ^ 2
  have s : ∀ a, x a ^ 2 ≤ ∑ a, x a ^ 2 := fun a => single_le_sum (f := fun a => x a ^ 2) (fun _ _ => sq_nonneg _) (mem_univ a)
  have : ∑ a, ∑ b, (ipR (φ a n) (φ b n) - if a = b then t ^ 2 else 0) * (x a * x b) ≤ (1 - t ^ 2) * ∑ a, x a ^ 2 := by
    refine le_trans ?_ (mul_le_mul_of_nonneg_right n2.le (by positivity))
    --> ⊢ … ≤ (∑ c, ∑ c_1, |ipR (φ c n) (φ c_1 n) - if c = c_1 then t ^ 2 else 0|) * ∑ a, x a ^ 2
    simp only [sum_mul]
    --> ⊢ … ≤ ∑ x_1, ∑ i, |ipR (φ x_1 n) (φ i n) - if x_1 = i then t ^ 2 else 0| * ∑ a, x a ^ 2
    exact sum_le_sum fun a _ => sum_le_sum fun b _ => (le_abs_self _).trans (norm_mul_le_of_le (α := ℝ) le_rfl (abs_le.2
      ⟨by linarith only [s a, s b, sq_nonneg (x a + x b)], by linarith only [s a, s b, sq_nonneg (x a - x b)]⟩))
  simpa [sub_mul, mul_assoc, ← sq, mul_sum] using this

/-- A bound on the Hilbert-Schmidt norm, and the value of the Hilbert-Schmidt inner product. -/
def HN (T : H1 →L[ℝ] H1) (c : ℝ) : Prop := ∀ (ι : Type) (b : HilbertBasis ι ℝ H1), HSle (fun i => T (b i)) c
def HI (T S : H1 →L[ℝ] H1) (c : ℝ) : Prop := ∀ (ι : Type) (b : HilbertBasis ι ℝ H1), HasSum (fun i => ⟪T (b i), S (b i)⟫) c

section
variable {T S X : H1 →L[ℝ] H1} {a d : ℝ} {F F' E E' : F2}
lemma HN.nonneg (h : HN T a) : 0 ≤ a := by obtain ⟨w, b, -⟩ := exists_hilbertBasis ℝ H1; /-> w : Set H1;  b : HilbertBasis ↑w ℝ H1 -/ exact (h w b).1
lemma HN.add (h : HN T a) (k : HN S d) : HN (T + S) (a + d) := fun ι b => (h ι b).add (k ι b)
lemma HN.smul (h : HN T a) (t : ℝ) : HN (t • T) (|t| * a) := fun ι b => (h ι b).mono (abs_nonneg t) fun i => (norm_smul t (T (b i))).le
lemma HN.to (h : HN T a) (e : ∀ x, T x = S x) (e' : a = d) : HN S d := e' ▸ ContinuousLinearMap.ext e ▸ h
lemma HN.le (h : HN T a) (m : a ≤ d) : HN T d := fun ι b => ⟨h.nonneg.trans m, fun s => ((h ι b).2 s).trans (pow_le_pow_left₀ h.nonneg m 2)⟩
lemma HN.sum (h : HN T a) {ι : Type} (b : HilbertBasis ι ℝ H1) {f : ι → ℝ} {t : ℝ} (s : HasSum f t) (d0 : 0 ≤ d) (le : ∀ i, f i ≤ ‖T (b i)‖ ^ 2 * d) : t ≤ a ^ 2 * d :=
  hasSum_le_of_sum_le s fun s => (sum_le_sum fun i _ => le i).trans (by rw [← sum_mul]; /-> ⊢ (∑ i ∈ s, ‖T (b i)‖ ^ 2) * d ≤ a ^ 2 * d -/ exact mul_le_mul_of_nonneg_right ((h _ b).2 s) d0)
lemma HN.adj (h : HN T a) : HN T.adjoint a := fun ι b => ⟨h.nonneg, fun s => by
  --> ⊢ ∑ i ∈ s, ‖(fun i => (ContinuousLinearMap.adjoint T) (b i)) i‖ ^ 2 ≤ a ^ 2
  simpa using h.sum b (hasSum_sum (s := s) fun i _ => b.hasSum_inner_mul_inner (T.adjoint (b i)) (T.adjoint (b i))) zero_le_one fun j => by
    --> j : ι  ⊢ ∑ i ∈ s, ⟪…, b j⟫ * ⟪b j, (ContinuousLinearMap.adjoint T) (b i)⟫ ≤ ‖T (b j)‖ ^ 2 * 1
    simpa [T.adjoint_inner_left, T.adjoint_inner_right, real_inner_comm _ (T (b j)), sq] using b.orthonormal.sum_inner_products_le (s := s) (T (b j))⟩
lemma HN.comp (h : HN T a) (k : HN S d) : HN (T ∘L S) (a * d) := fun ι b => (k ι b).mono h.nonneg fun i => by
  --> ⊢ ‖(T ∘SL S) (b i)‖ ≤ a * ‖S (b i)‖
  refine le_of_sq_le_sq ?_ (mul_nonneg h.nonneg (norm_nonneg _))
  --> ⊢ ‖(T ∘SL S) (b i)‖ ^ 2 ≤ (a * ‖S (b i)‖) ^ 2
  rw [mul_pow, ← real_inner_self_eq_norm_sq]
  --> ⊢ ⟪(T ∘SL S) (b i), (T ∘SL S) (b i)⟫ ≤ a ^ 2 * ‖S (b i)‖ ^ 2
  refine h.adj.sum b (b.hasSum_inner_mul_inner _ _) (sq_nonneg _) fun j => ?_
  --> j : ι
  --> ⊢ ⟪(T ∘SL S) (b i), b j⟫ * ⟪b j, (T ∘SL S) (b i)⟫ ≤ ‖(ContinuousLinearMap.adjoint T) (b j)‖ ^ 2 * ‖S (b i)‖ ^ 2
  rw [real_inner_comm (b j), ContinuousLinearMap.comp_apply, ← T.adjoint_inner_left, ← real_inner_self_eq_norm_sq, ← real_inner_self_eq_norm_sq]
  --> ⊢ ⟪…, S (b i)⟫ * ⟪(ContinuousLinearMap.adjoint T) (b j), S (b i)⟫ ≤ ⟪(ContinuousLinearMap.adjoint T) (b j), (ContinuousLinearMap.adjoint T) (b j)⟫ * ⟪S (b i), S (b i)⟫
  exact real_inner_mul_inner_self_le _ _
lemma HI.abs {t} (s : HI T S t) (h : HN T a) (k : HN S d) : |t| ≤ a * d := by
  obtain ⟨w, b, -⟩ := exists_hilbertBasis ℝ H1; exact (h w b).abs (k w b) (s w b)
lemma IsT.hi (h : IsT T F F') (k : IsT S E E') : HI T S (tri F E + tri F' E') := fun _ b => h.hasSum k b
lemma IsT.hn (h : IsT T F F') : HN T √(tri F F + tri F' F') := fun _ b => .of (h.hasSum h b)
lemma IsT.sub (h : IsT T F F') (k : IsT S E E') : IsT (T - S) (fun x y => F x y - E x y) fun x y => F' x y - E' x y := by
  have := (h.add k (-1)).congr (G := fun x y => F x y - E x y) (G' := fun x y => F' x y - E' x y) fun _ _ _ _ _ => ⟨by ring, by ring⟩
  --> this : IsT (T + -1 • S) (fun x y => F x y - E x y) fun x y => F' x y - E' x y
  rwa [show T + (-1 : ℝ) • S = T - S from ContinuousLinearMap.ext fun x => by simp [sub_eq_add_neg]] at this
lemma IsT.two (h : IsT T F F') : IsT ((2 : ℝ) • T) (fun x y => 2 * F x y) fun x y => 2 * F' x y := by
  have := (h.add h 1).congr (G := fun x y => 2 * F x y) (G' := fun x y => 2 * F' x y) fun _ _ _ _ _ => ⟨by ring, by ring⟩
  --> this : IsT (T + 1 • T) (fun x y => 2 * F x y) fun x y => 2 * F' x y
  rwa [show T + (1 : ℝ) • T = (2 : ℝ) • T from ContinuousLinearMap.ext fun x => by simp [two_smul]] at this
lemma IsT.upper (h : IsT T F F') : ∃ S, IsT S F fun _ _ => 0 := by
  obtain ⟨B, k, a⟩ := h
  --> B : F2;  k : IsK T B;  a : ∀ (x y : ℝ), 0 < x → x < y → y < 1 → B x y = F x y ∧ B y x = F' x y
  obtain ⟨S', k'⟩ := Bd2.exists (A := fun x y => (if x < y then 1 else 0) * B x y)
    (Bdm.mul ⟨Measurable.ite ms_lt measurable_const measurable_const, 1, fun p => by dsimp only; split_ifs <;> simp⟩ k.1)
  --> S' : H1 →L[ℝ] H1;  k' : IsK S' fun x y => (if x < y then 1 else 0) * B x y
  exact ⟨S', _, k', fun x y p q r => by simp [q, q.not_gt, a x y p q r]⟩

/-- For a symmetric operator it is enough to know an approximation on one triangle. -/
lemma IsT.hn_half (h : IsT T F F') (k : IsT S E E') (n : HN S d) (sy : ∀ f g, ⟪(T - S) f, g⟫ = ⟪f, (T - S) g⟫) : HN (T - S) (√(2 * tri F F) + √2 * d) := by
  obtain ⟨T', t⟩ := h.upper; obtain ⟨S', s⟩ := k.upper
  --> T' : H1 →L[ℝ] H1;  t : IsT T' F fun x x_1 => 0;  S' : H1 →L[ℝ] H1;  s : IsT S' E fun x x_1 => 0
  have z : tri (fun _ _ => 0) (fun _ _ => 0) = 0 := by simp [tri]
  --> z : (tri (fun x x_1 => 0) fun x x_1 => 0) = 0
  have le : ∀ {T F F' c}, IsT T F F' → HN T c → √(tri F F) ≤ c := fun {T F F' c} h n => by
    --> h✝ : IsT T✝ F✝ F'✝;  sy : ∀ (f g : H1), ⟪(T✝ - S) f, g⟫ = ⟪f, (T✝ - S) g⟫
    --> t : IsT T' F✝ fun x x_1 => 0;  c : ℝ;  n : HN T c  ⊢ √(tri F F) ≤ c
    obtain ⟨w, b, -⟩ := exists_hilbertBasis ℝ H1
    --> w : Set H1;  b : HilbertBasis ↑w ℝ H1
    exact Real.sqrt_le_iff.2 ⟨n.nonneg, by linarith [n.sum b (h.hasSum h b) zero_le_one (by simp), show 0 ≤ tri F' F' from integral_nonneg fun _ => mul_self_nonneg _]⟩
  have := le (t.sub s) ((t.hn.add (s.hn.smul (-1))).to (fun x => by simp [sub_eq_add_neg]) rfl)
  --> this : √(tri (fun x y => F x y - E x y) fun x y => F x y - E x y) ≤ √(tri F F + tri (fun x x_1 => 0) fun x x_1 => 0) + |(-1)| * √(tri E E + tri (fun x x_1 => 0) fun x x_1 => 0)
  simp only [z, add_zero, abs_neg, abs_one] at this
  --> this : √(tri (fun x y => F x y - E x y) fun x y => F x y - E x y) ≤ √(tri F F) + 1 * √(tri E E)
  have m : √(2 * tri (fun x y => F x y - E x y) fun x y => F x y - E x y) ≤ √(2 * tri F F) + √2 * d := by
    simp only [Real.sqrt_mul zero_le_two]; /-> ⊢ √2 * √(tri (fun x y => F x y - E x y) fun x y => F x y - E x y) ≤ √2 * √(tri F F) + √2 * d -/ linear_combination √2 * (this + le k n)
  exact HN.le (fun _ b => .of ((h.sub k).hasSum_symm sy b)) m
end

/-- The linear part of the residual of Riccati's equation. -/
noncomputable def linRes (W K : H1 →L[ℝ] H1) : H1 →L[ℝ] H1 := W + (1 : ℝ) • W.adjoint - K
lemma linRes_inner (x y : H1) : ⟪x, linRes W K y⟫ = ⟪x, W y⟫ + ⟪y, W x⟫ - ⟪x, K y⟫ := by
  simp [linRes, inner_add_right, inner_sub_right, ContinuousLinearMap.adjoint_inner_right, real_inner_comm y]
lemma linRes_near {W' K' : H1 →L[ℝ] H1} {a d} (h : HN (W' - W) a) (k : HN (K' - K) d) : HN (linRes W K - linRes W' K') (2 * a + d) :=
  (((h.add h.adj).smul (-1)).add k).to (fun x => by simp [linRes]; abel) (by simp; /-> ⊢ a + a = 2 * a -/ ring)

variable {g s wS wL k : F2}

lemma IsT.linRes (hW : IsT W wS wL) (hK : IsT K k k) {r : F2} (e : ∀ x y, 0 < x → x < y → y < 1 → r x y = wS x y + wL x y - k x y) : IsT (linRes W K) r r :=
  ((hW.add (hW.adj (S := W.adjoint) fun f g => W.adjoint_inner_left g f) 1).sub hK).congr fun x y p q t => by rw [e x y p q t]; /-> ⊢ wS x y + 1 * wL x y - k x y = wS x y + wL x y - k x y ∧ wL x y + 1 * wS x y - k x y = wS x y + wL x y - k x y -/ constructor <;> ring
lemma Dom.quad (D : Dom z P l G W) (hG : IsT G g g) (x y) : ⟪((2 : ℝ) • G ∘L W) x, y⟫ = ⟪x, ((2 : ℝ) • G ∘L W) y⟫ := by
  rw [real_inner_comm]; /-> ⊢ ⟪y, (2 • G ∘SL W) x⟫ = ⟪x, (2 • G ∘SL W) y⟫ -/ simp [real_inner_smul_right, ← hG.selfadj, D.symm x]
lemma Dom.residual (D : Dom z P l G W) (hG : IsT G g g) (hW : IsT W wS wL) (hK : IsT K k k) {r : F2}
    (e : ∀ x y, 0 < x → x < y → y < 1 → r x y = wS x y + wL x y + 2 * cmp3 g g wS wL x y - k x y) :
    HN (linRes W K + (2 : ℝ) • G ∘L W) √(2 * tri r r) ∧ ∀ S s, IsT S s s → HI S (linRes W K + (2 : ℝ) • G ∘L W) (2 * tri s r) := by
  have hL := hW.linRes hK fun _ _ _ _ _ => rfl
  --> hL : IsT (linRes W K) (fun x x_1 => wS x x_1 + wL x x_1 - k x x_1) fun x x_1 => wS x x_1 + wL x x_1 - k x x_1
  have hR := (hL.add (hG.comp hW) 2).congr (G := r) fun x y p q t => ⟨by rw [e x y p q t]; ring, rfl⟩
  --> hR : IsT (linRes W K + 2 • G ∘SL W) r fun x y => wS x y + wL x y - k x y + 2 * cmp3 wL wS g g x y
  have Rs : ∀ x y, ⟪(linRes W K + (2 : ℝ) • G ∘L W) x, y⟫ = ⟪x, (linRes W K + (2 : ℝ) • G ∘L W) y⟫ := fun x y => by
    --> x y : H1  ⊢ ⟪(linRes W K + 2 • G ∘SL W) x, y⟫ = ⟪x, (linRes W K + 2 • G ∘SL W) y⟫
    simp only [ContinuousLinearMap.add_apply, inner_add_left, inner_add_right, hL.selfadj, D.quad hG]
  refine ⟨fun _ b => .of (hR.hasSum_symm Rs b), fun S s hS => ?_⟩
  --> S : H1 →L[ℝ] H1;  s : F2;  hS : IsT S s s
  have := hS.hi hR
  --> this : HI S (linRes W K + 2 • G ∘SL W) (tri s r + tri s fun x y => wS x y + wL x y - k x y + 2 * cmp3 wL wS g g x y)
  rwa [add_comm (tri s r), tri_comm s, hR.symm_tri Rs hS, tri_comm r, ← two_mul] at this

theorem wave_all (Γ : Gapped z P U l γ c κ) (D : Dom z P l G W) (hG : IsT G g g) {S e0 rs nG nR nD} (h0 : HI G W e0) (e2 : nG = √(2 * tri g g))
    (h1 : HI S (linRes W K + (2 : ℝ) • G ∘L W) rs) (hR : HN (linRes W K + (2 : ℝ) • G ∘L W) nR) (hD : HN (S + (2 : ℝ) • G ∘L S - G) nD) (small : 2 * nG < 1) :
    WaveLo z P U l K c κ (rs - e0 - nR / (1 - 2 * nG) * nD - 4 * κ * nG ^ 2 - (nR / (1 - 2 * nG)) ^ 2 / (4 * (γ - 4 * κ)) - 3 * c * ‖G (toH U)‖ ^ 2) ∧
    WaveHi z P l K κ (rs - e0 + nR / (1 - 2 * nG) * nD + 4 * κ * (nG / (1 - 2 * nG)) ^ 2) := by
  obtain ⟨ι, b, ev, hb⟩ := exists_eigenbasis hG.selfadj (hG.hi hG)
  --> ι : Type;  b : HilbertBasis ι ℝ H1;  ev : ι → ℝ;  hb : ∀ (i : ι), G (b i) = ev i • b i
  exact wave_of_cert (R := linRes W K + (2 : ℝ) • G ∘L W) (S := S) Γ D hb ⟨hG.selfadj, D.symm, fun x => by
    --> x : H1  ⊢ ⟪x, (linRes W K + 2 • G ∘SL W) x⟫ = 2 * ⟪x, W x⟫ + 2 * ⟪G x, W x⟫ - ⟪x, K x⟫
    simp [inner_add_right, linRes_inner, real_inner_smul_right, hG.selfadj]; ring, h0 ι b, h1 ι b,
    by have := hG.hasSum_symm hG.selfadj b; rwa [e2, Real.sq_sqrt (this.nonneg fun _ => real_inner_self_nonneg)], e2 ▸ Real.sqrt_nonneg _, small, hR ι b, hD ι b⟩

lemma leak_eq (u : Rad U) (bU : Bdm U) (hG : IsT G g g) {uu gg : F2}
    (e : ∀ x y, 0 < x → x < y → y < 1 → uu x y = U x * U y ∧ gg x y = 2 * cmp3 g g g g x y) : tri uu gg = ‖G (toH U)‖ ^ 2 := by
  obtain ⟨w, b, -⟩ := exists_hilbertBasis ℝ H1
  --> w : Set H1;  b : HilbertBasis ↑w ℝ H1
  have hU := (rank_one bU bU u.toH u.toH).congr (G := uu) (G' := uu) fun x y p q t => by simp [(e x y p q t).1, mul_comm]
  --> hU : IsT (((innerSL ℝ) (toH U)).smulRight (toH U)) uu uu
  have h2 := (hG.comp hG).two.congr (G := gg) (G' := gg) fun x y p q t => by simp [(e x y p q t).2]
  --> h2 : IsT (2 • G ∘SL G) gg gg
  have := (hU.hasSum h2 b).unique (((b.hasSum_inner_mul_inner (toH U) (G (G (toH U)))).mul_left 2).congr_fun fun i => by
    --> i : ↑w
    --> ⊢ ⟪(((innerSL ℝ) (toH U)).smulRight (toH U)) (b i), (2 • G ∘SL G) (b i)⟫ = 2 * (⟪toH U, b i⟫ * ⟪b i, G (G (toH U))⟫)
    simp [real_inner_smul_right, real_inner_smul_left, real_inner_comm _ (b i), hG.selfadj])
  --> this : tri uu gg + tri uu gg = 2 * ⟪toH U, G (G (toH U))⟫
  rw [← hG.selfadj, real_inner_self_eq_norm_sq] at this; /-> this : tri uu gg + tri uu gg = 2 * ‖G (toH U)‖ ^ 2 -/ linarith only [this]

/-- Sketches of `G` and `hG` give the quadratic term and the energy of third order. -/
lemma sketch_bounds {G' W' : H1 →L[ℝ] H1} {g' a' b' gg : F2} (hG : IsT G g g) (hW : IsT W wS wL) (hG' : IsT G' g' g') (hW' : IsT W' a' b')
    (e : ∀ x y, 0 < x → x < y → y < 1 → gg x y = 2 * cmp3 g' g' g' g' x y) {nG nG' nW' dG dW t : ℝ} (n1 : HN G nG) (n2 : HN G' nG') (n3 : HN W' nW')
    (d1 : HN (G' - G) dG) (d2 : HN (W' - W) dW) (ht : HI G ((2 : ℝ) • G ∘L W) t) :
    HN ((2 : ℝ) • G' ∘L W' - (2 : ℝ) • G ∘L W) (2 * (dG * nW' + nG * dW)) ∧
      |t - (tri a' gg + tri b' gg)| ≤ nG * (2 * (dG * nW' + nG * dW)) + 2 * (dG * nW') * nG' := by
  have s : HN ((2 : ℝ) • G' ∘L W' - (2 : ℝ) • G ∘L W) (2 * (dG * nW' + nG * dW)) := (((d1.comp n3).add (n1.comp d2)).smul 2).to (fun x => by simp; module) (by simp)
  refine ⟨s, ?_⟩
  --> ⊢ |t - (tri a' gg + tri b' gg)| ≤ nG * (2 * (dG * nW' + nG * dW)) + 2 * (dG * nW') * nG'
  have i1 := hG.hi ((hG'.comp hW').two.sub (hG.comp hW).two)
  --> i1 : HI G (2 • G' ∘SL W' - 2 • G ∘SL W) ((tri g fun x y => 2 * cmp3 g' g' a' b' x y - 2 * cmp3 g g wS wL x y) + tri g fun x y => 2 * cmp3 b' a' g' g' x y - 2 * cmp3 wL wS g g x y)
  have i2 := (hG'.sub hG).hi (hG'.comp hW').two
  --> i2 : HI (G' - G) (2 • G' ∘SL W') ((tri (fun x y => g' x y - g x y) fun x y => 2 * cmp3 g' g' a' b' x y) + tri (fun x y => g' x y - g x y) fun x y => 2 * cmp3 b' a' g' g' x y)
  have h2 := (hG'.comp hG').two.congr (G := gg) (G' := gg) fun x y p q t => by simp [e x y p q t]
  --> h2 : IsT (2 • G' ∘SL G') gg gg
  obtain ⟨w, b, -⟩ := exists_hilbertBasis ℝ H1
  --> w : Set H1;  b : HilbertBasis ↑w ℝ H1
  rw [(hW'.hasSum h2 b).unique (((ht w b).add ((i1 w b).add (i2 w b))).congr_fun fun i => by
    --> i : ↑w
    --> ⊢ ⟪W' (b i), (2 • G' ∘SL G') (b i)⟫ = ⟪G (b i), (2 • G ∘SL W) (b i)⟫ + (⟪G (b i), (2 • G' ∘SL W' - 2 • G ∘SL W) (b i)⟫ + ⟪(G' - G) (b i), (2 • G' ∘SL W') (b i)⟫)
    rw [real_inner_comm]; simp [inner_sub_left, inner_sub_right, real_inner_smul_right, real_inner_smul_left, hG'.selfadj (G' _)]), sub_add_cancel_left, abs_neg]
  --> ⊢ |((tri g fun x y => 2 * cmp3 g' g' a' b' x y - 2 * cmp3 g g wS wL x y) + tri g fun x y => 2 * cmp3 b' a' g' g' x y - 2 * cmp3 wL wS g g x y) + ((tri (fun x y => g' x y - g x y) fun x y => 2 * cmp3 g' g' a' b' x y) + tri (fun x y => g' x y - g x y) fun x y => 2 * cmp3 b' a' g' g' x y)| ≤ …
  exact (abs_add_le _ _).trans (add_le_add (i1.abs n1 s) ((i2.abs d1 ((n2.comp n3).smul 2)).trans (le_of_eq (by rw [abs_two]; /-> ⊢ dG * (2 * (nG' * nW')) = 2 * (dG * nW') * nG' -/ ring))))

/-- In the highest partial waves the centrifugal barrier alone controls the pairing. -/
theorem wave_tail (hK : IsT K k k) {m a : ℝ} (m0 : 0 < m) {t : F2} (it : Integrable (fun p => t p.1 p.2 * t p.1 p.2) μt)
    (le : ∀ x y, 0 < x → x < y → y < 1 → (y * k x y) ^ 2 ≤ a * (t x y * t x y))
    (gap : ∀ f, Rad f → m * ipR (fun r => f r / r) (fun r => f r / r) ≤ Bf z P l f f - 2 * κ * ipR f f) :
    WaveLo z P U l K 0 κ (-(a * (2 * tri t t)) / (4 * m)) := by
  intro α _ f σ hf he hσ
  --> α : Type;  f : α → ℝ → ℝ;  σ : α → ℝ;  hf : ∀ (a : α), Rad (f a);  he : Bessel fun a => toH (f a)
  --> hσ : ∀ (a : α), 0 ≤ σ a ∧ σ a < 1 / 2
  --> ⊢ -(a * (2 * tri t t)) / (4 * m) ≤ ∑ a, mode (σ a) (Bf z P l (f a) (f a) + 2 * 0 * ipR U (f a) ^ 2 - 2 * κ * ipR (f a) (f a)) ⟪toH (f a), K (toH (f a))⟫
  obtain ⟨A, hA, eA⟩ := hK
  --> A : F2;  hA : IsK K A;  eA : ∀ (x y : ℝ), 0 < x → x < y → y < 1 → A x y = k x y ∧ A y x = k x y
  obtain ⟨T, hT⟩ := Bd2.exists (A := fun x y => min |x| 1 * A x y) (Bdm.mul ⟨by fun_prop, 1, fun p => by
    --> p : ℝ × ℝ  ⊢ |(fun p => min |p.1| 1) p| ≤ 1
    rw [abs_of_nonneg (by positivity)]; exact min_le_right _ _⟩ hA.1)
  --> T : H1 →L[ℝ] H1;  hT : IsK T fun x y => min |x| 1 * A x y
  have cl : ∀ x : ℝ, 0 < x → x < 1 → min |x| 1 = x := fun x a b => by rw [abs_of_pos a, min_eq_left b.le]
  have tT : IsT T (fun x y => x * k x y) fun x y => y * k x y :=
    ⟨_, hT, fun x y p q r => by simp only [eA x y p q r, cl x p (q.trans r), cl y (p.trans q) r, and_self]⟩
  obtain ⟨w, b, -⟩ := exists_hilbertBasis ℝ H1
  --> w : Set H1;  b : HilbertBasis ↑w ℝ H1
  obtain ⟨u, u1, u2⟩ := trace_bessel b 1 T (fun x y => real_inner_comm y x) (fun x => real_inner_self_nonneg (x := x)) (tT.hasSum tT b) he fun a => T (toH (f a))
  --> u : ℝ
  --> u1 : u ≤ ∑ a, ⟪T (toH (f a)), 1 (T (toH (f a)))⟫ - 2 * ∑ a, ⟪T (toH (f a)), 1 (T (toH (f a)))⟫ + ((tri (fun x y => x * k x y) fun x y => x * k x y) + tri (fun x y => y * k x y) fun x y => y * k x y)
  --> u2 : HasSum (fun i => ⟪∑ a, ⟪b i, toH (f a)⟫ • T (toH (f a)) - T (b i), 1 (∑ a, ⟪b i, toH (f a)⟫ • T (toH (f a)) - T (b i))⟫) u
  replace u1 := (u2.nonneg fun _ => real_inner_self_nonneg).trans u1
  --> u1 : 0 ≤ ∑ a, ⟪T (toH (f a)), 1 (T (toH (f a)))⟫ - 2 * ∑ a, ⟪T (toH (f a)), 1 (T (toH (f a)))⟫ + ((tri (fun x y => x * k x y) fun x y => x * k x y) + tri (fun x y => y * k x y) fun x y => y * k x y)
  simp only [ContinuousLinearMap.one_apply] at u1
  --> u1 : 0 ≤ ∑ x, ⟪T (toH (f x)), T (toH (f x))⟫ - 2 * ∑ x, ⟪T (toH (f x)), T (toH (f x))⟫ + …
  have cmp : ∀ F : F2, (∀ x y, 0 < x → x < y → y < 1 → F x y ^ 2 ≤ (y * k x y) ^ 2) → tri F F ≤ a * tri t t := fun F h =>
    (integral_mono_of_nonneg (.of_forall fun _ => mul_self_nonneg _) (it.const_mul a)
      (ae_tri.mono fun p ⟨x, y, z⟩ => (sq _).ge.trans ((h _ _ x y z).trans (le _ _ x y z)))).trans (integral_const_mul _ _).le
  have c1 := cmp (fun x y => x * k x y) fun x y p q _ => by simp only [mul_pow]; /-> x y : ℝ;  p : 0 < x;  q : x < y;  x✝ : y < 1  ⊢ x ^ 2 * k x y ^ 2 ≤ y ^ 2 * k x y ^ 2 -/ gcongr
  --> c1 : (tri (fun x y => x * k x y) fun x y => x * k x y) ≤ a * tri t t
  have c2 := cmp (fun x y => y * k x y) fun _ _ _ _ _ => le_rfl
  --> c2 : (tri (fun x y => y * k x y) fun x y => y * k x y) ≤ a * tri t t
  refine le_trans (b := ∑ a, -⟪T (toH (f a)), T (toH (f a))⟫ / (4 * m)) ?_ (sum_le_sum fun a _ => ?_)
  --> ⊢ -(a * (2 * tri t t)) / (4 * m) ≤ ∑ a, -⟪T (toH (f a)), T (toH (f a))⟫ / (4 * m)
  · rw [← sum_div, sum_neg_distrib]; gcongr; /-> ⊢ ∑ x, ⟪T (toH (f x)), T (toH (f x))⟫ ≤ a * (2 * tri t t) -/ linarith only [u1, c1, c2]
  --> le : ∀ (x y : ℝ), 0 < x → x < y → y < 1 → (y * k x y) ^ 2 ≤ a✝ * (t x y * t x y)
  --> cmp : ∀ (F : F2), (∀ (x y : ℝ), 0 < x → x < y → y < 1 → F x y ^ 2 ≤ (y * k x y) ^ 2) → tri F F ≤ a✝ * tri t t
  --> c1 : (tri (fun x y => x * k x y) fun x y => x * k x y) ≤ a✝ * tri t t
  --> c2 : (tri (fun x y => y * k x y) fun x y => y * k x y) ≤ a✝ * tri t t;  a : α;  x✝ : a ∈ univ
  --> ⊢ -⟪T (toH (f a)), T (toH (f a))⟫ / (4 * m) ≤ …
  obtain ⟨v, ev⟩ : ∃ v : H1, v =ᵐ[μ1] fun r => f a r / r := ⟨_, ((hf a).memLp.2.1.mono_measure μ1_le).coeFn_toLp⟩
  have e : ⟪toH (f a), K (toH (f a))⟫ = ⟪v, T (toH (f a))⟫ := by
    rw [inner_ae (hf a).toH (hA.2 _), inner_ae ev (hT.2 _)]
    --> ⊢ ∫ (x : ℝ), f a x * kap A (↑↑(toH (f a))) x ∂μ1 = ∫ (x : ℝ), f a x / x * kap (fun x y => min |x| 1 * A x y) (↑↑(toH (f a))) x ∂μ1
    refine setIntegral_congr_fun measurableSet_Ioo fun x hx => ?_
    --> x : ℝ;  hx : x ∈ Set.Ioo 0 1
    --> ⊢ f a x * kap A (↑↑(toH (f a))) x = f a x / x * kap (fun x y => min |x| 1 * A x y) (↑↑(toH (f a))) x
    simp only [kap, mul_assoc, integral_const_mul, cl x hx.1 hx.2]; /-> ⊢ f a x * ∫ (y : ℝ), A x y * ↑↑(toH (f a)) y ∂μ1 = f a x / x * (x * ∫ (a_1 : ℝ), A x a_1 * ↑↑(toH (f a)) a_1 ∂μ1) -/ rw [← mul_assoc, div_mul_cancel₀ _ hx.1.ne']
  have n : ⟪v, v⟫ ≤ ipR (fun r => f a r / r) fun r => f a r / r :=
    (inner_ae ev ev).le.trans (integral_mono_measure μ1_le (.of_forall fun _ => mul_self_nonneg _) ((hf a).divI (hf a)).1)
  have v0 : 0 ≤ ⟪v, v⟫ := real_inner_self_nonneg
  have am := amgm (x := σ a * ⟪v, T (toH (f a))⟫ / 2) (a := σ a ^ 2 * ⟪v, v⟫ / 4) (s := 4 * m)
    (by linear_combination σ a ^ 2 / 4 * real_inner_mul_inner_self_le v (T (toH (f a)))) (by positivity) (real_inner_self_nonneg (x := T (toH (f a)))) (by positivity)
  --> am : 2 * (σ a * ⟪v, T (toH (f a))⟫ / 2) ≤ 4 * m * (σ a ^ 2 * ⟪v, v⟫ / 4) + ⟪T (toH (f a)), T (toH (f a))⟫ / (4 * m)
  have X : 0 < 1 - 2 * σ a := by linarith only [(hσ a).2]
  have := mul_le_mul (le_div_self (sq_nonneg (σ a)) X (by linarith only [(hσ a).1])) ((mul_le_mul_of_nonneg_left n m0.le).trans (gap _ (hf a))) (by positivity) (by positivity)
  --> this : σ a ^ 2 * (m * ⟪v, v⟫) ≤ σ a ^ 2 / (1 - 2 * σ a) * (Bf z P l (f a) (f a) - 2 * κ * ipR (f a) (f a))
  rw [mode, e]; /-> ⊢ … ≤ σ a ^ 2 / (1 - 2 * σ a) * … - σ a * ⟪v, T (toH (f a))⟫ -/ linear_combination this + am

end

/-! # Glue -/
section
open MeasureTheory Finset Filter Topology
open scoped RealInnerProductSpace

/-! The partial waves add up to bounds in three dimensions. -/

/-- The potential of a spherical charge, by Newton's theorem. -/
noncomputable def newton (U : ℝ → ℝ) (r : ℝ) : ℝ := ∫ s, U s * U s / max r s ∂μp

variable {U Φ v f hU : ℝ → ℝ} {z g μ γ η ηr δ θ : ℝ}

lemma newton_le (U : ℝ → ℝ) (r) : ∀ᵐ s ∂μp, ‖U s * U s / max r s‖ ≤ U s * (U s / s) :=
  ae_restrict_of_forall_mem measurableSet_Ioi fun s (hs : 0 < s) => by
    --> ⊢ ‖U s * U s / max r s‖ ≤ U s * (U s / s)
    have := mul_self_nonneg (U s)
    --> this : 0 ≤ U s * U s
    rw [Real.norm_of_nonneg (by positivity), ← mul_div_assoc]; gcongr; /-> ⊢ s ≤ max r s -/ exact le_max_right _ _
lemma Rad.newtonI (h : Rad U) (r) : HasInt μp (fun s => U s * U s / max r s) (newton U r) :=
  ((h.memLp.1.ip h.memLp.2.1).1.mono' (Measurable.aestronglyMeasurable (by have := h.meas; fun_prop)) (newton_le U r)).hasInt
lemma Rad.newtonB (h : Rad U) : Bdm (newton U) :=
  ⟨(StronglyMeasurable.integral_prod_right' (ν := μp) (f := fun p : ℝ × ℝ => U p.2 * U p.2 / max p.1 p.2)
    (Measurable.stronglyMeasurable (by have := h.meas; fun_prop))).measurable, _, fun r => norm_integral_le_of_norm_le (h.memLp.1.ip h.memLp.2.1).1 (newton_le U r)⟩

def j0 : Jx := ⟨0, 0⟩
lemma eq_j0 (j : Jx) : j = j0 ↔ j.1 = 0 := ⟨fun h => h ▸ rfl, by
  --> ⊢ j.fst = 0 → j = j0
  obtain ⟨l, m⟩ := j; rintro (rfl : l = 0); /-> m : Fin (2 * 0 + 1)  ⊢ ⟨0, m⟩ = j0 -/ exact congrArg (Sigma.mk 0) (Fin.ext (by omega))⟩
noncomputable def y0 : ℝ := pev (Yp j0) 0
lemma y0_eq (x) : pev (Yp j0) x = y0 := by simpa [y0] using (pev_smul (l := 0) (Yp_harm j0).1 0 x).symm
lemma y0_sq : area * (y0 * y0) = 1 := by simpa only [y0_eq, integral_const, if_true] using! (Yp_on j0 j0).2

/-- The spherical function with radial function `f`. -/
noncomputable def rl (f : ℝ → ℝ) (x : Space) : ℝ := f ‖x‖ / ‖x‖ * y0
lemma radial_int {c} (h : HasInt μp f c) : HasInt volume (fun x : Space => f ‖x‖ * (y0 / ‖x‖) ^ 2) c := by
  have := (h.cmul (y0 * y0)).on (g := fun r => r ^ (Module.finrank ℝ Space - 1) • (f r * (y0 / r) ^ 2)) measurableSet_Ioi (fun r (hr : 0 < r) => by simp; field_simp) rfl
  --> this : HasInt (volume.restrict (Set.Ioi 0)) (fun r => r ^ (Module.finrank ℝ Space - 1) • (f r * (y0 / r) ^ 2)) (y0 * y0 * c)
  refine ⟨(integrable_fun_norm_addHaar volume (f := fun r => f r * (y0 / r) ^ 2)).2 this.1, ?_⟩
  --> ⊢ ∫ (x : Space), (fun x => f ‖x‖ * (y0 / ‖x‖) ^ 2) x = c
  rw [integral_fun_norm_addHaar volume fun r => f r * (y0 / r) ^ 2, this.2, nsmul_eq_mul, smul_eq_mul, ← mul_assoc, ← Measure.toSphere_real_apply_univ,
    ← mul_assoc, ← area, y0_sq, one_mul]
lemma Nle.rl {a} (h : Nle μp f a) (m : Measurable f) : Nle volume (rl f) a := by
  have := (radial_int (h.1.ip h.1)).congr (g := fun x => _root_.rl f x * _root_.rl f x) (fun _ => by unfold _root_.rl; ring) rfl
  --> this : HasInt volume (fun x => _root_.rl f x * _root_.rl f x) (∫ (x : ℝ), f x * f x ∂μp)
  exact ⟨(memLp_two_iff_integrable_sq (Measurable.aestronglyMeasurable (by unfold _root_.rl; fun_prop))).2 (by simpa only [sq] using this.1), h.2.1, this.2.le.trans h.2.2⟩
lemma ovl_rl (h : Bdm f) (e : TF) : ovl (rl f) e = ipR f (pw j0 e) := by
  have b : Bdm fun x : Space => f ‖x‖ * y0 := (h.comp measurable_norm).mul (.const _)
  have p : ∀ j, ∀ r > 0, pw j (fun x => f ‖x‖ * y0) r = if j = j0 then r * f r else 0 := fun j r hr => pw_single (fun ω => by rw [S2_smul _ hr, y0_eq, mul_assoc]) j
  refine (pw_sum b e.bm.1 e.supp (.const 0) (z := -1) (c := ovl (rl f) e) (HasInt.congr (f := fun x => rl f x * e x)
    ⟨((b.bm e.bm).potI 0).1.congr (.of_forall fun x => by simp [rl]; ring), rfl⟩ (fun x => by unfold rl; ring) rfl)).unique
    ((hasSum_ite_eq j0 _).congr_fun fun j => ?_)
  --> j : Jx
  --> ⊢ ∫ (r : ℝ), (0 - -1 / r) * (pw j (fun x => f ‖x‖ * y0) r * pw j (↑e) r) ∂μp = if j = j0 then ipR f (pw j0 ↑e) else 0
  split_ifs with c
  --> c : j = j0
  --> ⊢ ∫ (r : ℝ), (0 - -1 / r) * (pw j (fun x => f ‖x‖ * y0) r * pw j (↑e) r) ∂μp = ipR f (pw j0 ↑e)
  · exact setIntegral_congr_fun measurableSet_Ioi fun r (hr : 0 < r) => by simp only [p _ r hr, c, if_true]; field_simp; /-> r : ℝ;  hr : 0 < r  ⊢ (0 * r - -1) * f r * pw j0 (↑e) r = f r * pw j0 (↑e) r -/ ring
  --> c : ¬j = j0  ⊢ ∫ (r : ℝ), (0 - -1 / r) * (pw j (fun x => f ‖x‖ * y0) r * pw j (↑e) r) ∂μp = 0
  · exact setIntegral_eq_zero_of_forall_eq_zero fun r hr => by simp [p j r hr, c]

lemma Rad.bm (h : Rad U) : BM (rl U) := by
  obtain ⟨C, c⟩ := h.bd; obtain ⟨B, b⟩ := h.far
  --> C : ℝ;  c : ∀ r > 0, |U r / r| ≤ C ∧ |deriv U r| ≤ C;  B : ℝ;  b : ∀ r ≥ B, U r = 0
  have := h.meas
  --> this : Measurable U
  have bd : Bdm (rl U) := Bdm.mul ⟨by fun_prop, C, fun x => by
    --> x : Space  ⊢ |(fun x => U ‖x‖ / ‖x‖) x| ≤ C
    rcases (norm_nonneg x).eq_or_lt with e | e
    --> e : 0 = ‖x‖
    · simpa [← e] using (abs_nonneg _).trans (c 1 one_pos).1
    --> e : 0 < ‖x‖
    · exact (c _ e).1⟩ (.const _)
  have : IsFiniteMeasure (volume.restrict (Metric.ball (0 : Space) B)) := isFiniteMeasure_restrict.2 measure_ball_lt_top.ne
  exact ⟨bd, IntegrableOn.integrable_of_forall_notMem_eq_zero (s := Metric.ball 0 B) bd.int fun x hx => by simp [rl, b ‖x‖ (by simpa using hx)]⟩

lemma Rad.pot (h : Rad U) : ∀ᵐ x : Space, pot (fun y => rl U y * rl U y) x = newton U ‖x‖ := by
  filter_upwards [ae_ne_pt 0] with x hx
  --> x : Space;  hx : 0 ≠ x
  have r0 := norm_pos_iff.2 hx.symm
  --> r0 : 0 < ‖x‖
  refine (((h.bm.mul h.bm).potI x).polar.inner_fst.ae ?_ rfl).2.symm
  --> ⊢ ∀ᵐ (x_1 : ℝ) ∂μp, ∫ (x_2 : ↑S2), (x_2, x_1).2 ^ 2 * (rl U ((x_2, x_1).2 • ↑(x_2, x_1).1) * rl U ((x_2, x_1).2 • ↑(x_2, x_1).1) / ‖x - (x_2, x_1).2 • ↑(x_2, x_1).1‖) ∂sph = U x_1 * U x_1 / max ‖x‖ x_1
  filter_upwards [ae_restrict_mem measurableSet_Ioi, ae_restrict_of_ae (show ∀ᵐ s : ℝ, ‖x‖ ≠ s by simp [ae_iff])] with s (hs : 0 < s) ne
  --> s : ℝ;  hs : 0 < s;  ne : ‖x‖ ≠ s
  --> ⊢ ∫ (x_1 : ↑S2), s ^ 2 * (rl U (s • ↑x_1) * rl U (s • ↑x_1) / ‖x - s • ↑x_1‖) ∂sph = U s * U s / max ‖x‖ s
  have := multipole (l := 0) (Yp_harm j0) r0 hs ne ⟨‖x‖⁻¹ • x, by simp [norm_smul, r0.ne']⟩
  --> this : ∫ (ω : ↑S2), pev (Yp j0) ↑ω / ‖‖x‖ • ↑⟨‖x‖⁻¹ • x, ⋯⟩ - s • ↑ω‖ ∂sph = area * Kc 0 ‖x‖ s * pev (Yp j0) ↑⟨‖x‖⁻¹ • x, ⋯⟩
  simp only [y0_eq, smul_inv_smul₀ r0.ne'] at this
  --> this : ∫ (ω : ↑S2), y0 / ‖x - s • ↑ω‖ ∂sph = area * Kc 0 ‖x‖ s * y0
  simp only [rl, S2_smul _ hs, mul_div_assoc, integral_const_mul, this, Kc]
  --> ⊢ s ^ 2 * (U s / s * y0 * (U s / s * (area * ((min ‖x‖ s / max ‖x‖ s) ^ 0 / max ‖x‖ s / (2 * ↑0 + 1)) * y0))) = U s * (U s / max ‖x‖ s)
  rw [show s ^ 2 * (U s / s * y0 * (U s / s * (area * ((min ‖x‖ s / max ‖x‖ s) ^ 0 / max ‖x‖ s / (2 * (0 : ℕ) + 1)) * y0))) =
    area * (y0 * y0) * (U s * (U s / max ‖x‖ s)) by simp; field_simp, y0_sq, one_mul]

structure Ref (z g μ γ η ηr δ θ : ℝ) (U Φ v hU : ℝ → ℝ) : Prop where
  z0 : 0 < z
  g0 : 0 < g
  r0 : 0 < ηr
  r1 : 100 * ηr ≤ γ
  hμ : μ + γ ≤ 0
  eδ : δ = 8 * ηr / γ
  eθ : θ = g * (4 * z) * δ
  h1 : η ≤ 4 * z * δ
  h2 : 2 * ηr ≤ θ
  h3 : 2 * γ * δ ^ 2 ≤ θ
  h4 : 100 * θ ≤ γ
  rad : Rad U
  far : ∀ r > 1, U r = 0
  one : ipR U U = 1
  bU : Bdm U
  bΦ : Bdm Φ
  bv : Bdm v
  vfar : ∀ r > 1, v r = 0
  close : ∀ r > 0, |Φ r - newton U r| ≤ η
  res : Nle μp hU (ηr - g * η)
  weak : ∀ f, Rad f → Bf z (fun r => g * Φ r - μ) 0 f U = ipR f hU
  ev : ∃ D, |D - ∫ r, Φ r * (U r * U r) ∂μp| ≤ 4 * z * δ ∧ ∀ r, v r = g * (Φ r - D / 2) * U r - hU r
  gap : ∃ t, ∀ P, Bdm P → (∀ r > 0, g * newton U r - g * η - μ ≤ P r) → ∀ f, Rad f → ∀ l < 2, (l = 0 → f t = 0) → 0 ≤ Bf z (fun r => P r - γ) l f f

/-- The exchange kernel, projected away from the condensate. -/
noncomputable def Kfun (g : ℝ) (U v : ℝ → ℝ) (l : ℕ) : F2 := fun x y => g * U x * U y * Kc l x y - if l = 0 then U x * v y + v x * U y else 0

namespace Ref
variable (R : Ref z g μ γ η ηr δ θ U Φ v hU)
include R

lemma γ0 : 0 < γ := by linarith [R.r0, R.r1]
lemma δ0 : 0 < δ := by have := R.γ0; have := R.r0; rw [R.eδ]; /-> this✝ : 0 < γ;  this : 0 < ηr  ⊢ 0 < 8 * ηr / γ -/ positivity
lemma θ0 : 0 < θ := by linarith [R.r0, R.h2]
lemma η0 : 0 ≤ g * η := mul_nonneg R.g0.le ((abs_nonneg _).trans (R.close 1 one_pos))
lemma η1 : g * η ≤ θ := by linarith [R.res.2.1, R.h2, R.r0]
lemma P0 : Bdm fun r => g * newton U r - μ := (R.rad.newtonB.cmul g).sub (.const μ)
lemma P1 : Bdm fun r => g * Φ r - μ := (R.bΦ.cmul g).sub (.const μ)
lemma close' : ∀ r > 0, |g * (newton U r - Φ r)| ≤ g * η := fun r hr => norm_mul_le_of_le (α := ℝ) (abs_of_pos R.g0).le ((abs_sub_comm _ _).le.trans (R.close r hr))
lemma w1 : HasInt volume (fun x => rl U x * rl U x) 1 := (radial_int (R.rad.ipI R.rad)).congr (fun _ => by unfold rl; ring) R.one
lemma qw_eq (e) : qw z g μ (rl U) e = qP z (fun r => g * newton U r - μ) e := by
  rw [qw, qP, add_sub_assoc]; congr 1
  --> ⊢ (g * Dc (fun x => ↑e x * ↑e x) fun x => rl U x * rl U x) - μ * ⟪e, e⟫ = ∫ (x : Space), (g * newton U ‖x‖ - μ) * (↑e x * ↑e x)
  exact (((((e.bm.mul e.bm).DcI (R.rad.bm.mul R.rad.bm)).cmul g).sub ((e.ip e).cmul μ)).ae (R.rad.pot.mono fun x hx => by rw [hx]; ring) rfl).2.symm
lemma qw_near (e) : |qw z g μ (rl U) e - qP z (fun r => g * Φ r - μ) e| ≤ θ * ⟪e, e⟫ := by
  rw [R.qw_eq, qP, qP, add_sub_add_left_eq_sub, ← integral_sub ((R.P0.comp measurable_norm).mulInt (e.ip e).1) ((R.P1.comp measurable_norm).mulInt (e.ip e).1), ← ((e.ip e).cmul θ).2]
  --> ⊢ |∫ (a : Space), (g * newton U ‖a‖ - μ) * (↑e a * ↑e a) - (g * Φ ‖a‖ - μ) * (↑e a * ↑e a)| ≤ ∫ (x : Space), (fun x => θ * (↑e x * ↑e x)) x
  refine norm_integral_le_of_norm_le (G := ℝ) ((e.ip e).cmul θ).1 ((ae_ne_pt 0).mono fun x hx => ?_)
  --> x : Space;  hx : 0 ≠ x
  --> ⊢ ‖(g * newton U ‖x‖ - μ) * (↑e x * ↑e x) - (g * Φ ‖x‖ - μ) * (↑e x * ↑e x)‖ ≤ θ * (↑e x * ↑e x)
  rw [← sub_mul, sub_sub_sub_cancel_right, ← mul_sub]
  --> ⊢ ‖g * (newton U ‖x‖ - Φ ‖x‖) * (↑e x * ↑e x)‖ ≤ θ * (↑e x * ↑e x)
  exact norm_mul_le_of_le ((R.close' _ (norm_pos_iff.2 hx.symm)).trans R.η1) (abs_mul_self _).le

lemma gap_high {P} (hP : Bdm P) (le : ∀ r > 0, g * newton U r - g * η - μ ≤ P r) (h : Rad f) {l : ℕ} (hl : l ≠ 0) :
    γ * ipR f f + (l * (l + 1) - 2 : ℕ) * ipR (fun r => f r / r) (fun r => f r / r) ≤ Bf z P l f f := by
  obtain ⟨t, G⟩ := R.gap
  --> t : ℝ
  --> G : ∀ (P : ℝ → ℝ), Bdm P → (∀ r > 0, g * newton U r - g * η - μ ≤ P r) → ∀ (f : ℝ → ℝ), Rad f → ∀ l < 2, (l = 0 → f t = 0) → 0 ≤ Bf z (fun r => P r - γ) l f f
  rw [h.Bf_shift hP z γ l 1, Nat.cast_sub (by nlinarith [Nat.pos_of_ne_zero hl])]; push_cast
  --> ⊢ (γ * ipR f f + (↑l * (↑l + 1) - 2) * …) ≤ Bf z (fun r => P r - γ) 1 f f + γ * ipR f f + (↑l * (↑l + 1) - 1 * (1 + 1)) * ipR (fun r => f r / r) fun r => f r / r
  linarith [G P hP le f h 1 one_lt_two (by simp)]
lemma P1_ge : ∀ r > 0, g * newton U r - g * η - μ ≤ g * Φ r - μ := fun r hr => by linarith [le_of_abs_le (R.close' r hr)]

lemma gap_low (h : Rad f) : |Bf z (fun r => g * newton U r - μ) 0 U U| ≤ ηr ∧ (Bf z (fun r => g * newton U r - μ) 0 U U - 25 * ηr ^ 2 / γ) * ipR f f +
    9 / 10 * γ * (ipR f f - ipR U f ^ 2) ≤ Bf z (fun r => g * newton U r - μ) 0 f f := by
  obtain ⟨t, G⟩ := R.gap
  --> t : ℝ
  --> G : ∀ (P : ℝ → ℝ), Bdm P → (∀ r > 0, g * newton U r - g * η - μ ≤ P r) → ∀ (f : ℝ → ℝ), Rad f → ∀ l < 2, (l = 0 → f t = 0) → 0 ≤ Bf z (fun r => P r - γ) l f f
  have N := R.res.add (Nle.mul (a := 1) ⟨R.rad.memLp.1, zero_le_one, by rw [one_pow]; exact R.one.le⟩ ((R.rad.newtonB.sub R.bΦ).cmul g).1 R.η0
    (ae_restrict_of_forall_mem measurableSet_Ioi R.close'))
  --> N : Nle μp (fun x => hU x + g * (newton U x - Φ x) * U x) (ηr - g * η + g * η * 1)
  refine gap_orth (t := t) R.P0 R.rad R.one R.r0 R.r1 (fun f h e => ?_) (fun f h => ?_) h
  --> h✝ : Rad f✝;  e : f t = 0  ⊢ γ * ipR f f ≤ Bf z (fun r => g * newton U r - μ) 0 f f
  · rw [h.Bf_shift R.P0 z γ 0 0]; /-> ⊢ γ * ipR f f ≤ Bf z (fun r => g * newton U r - μ - γ) 0 f f + γ * ipR f f + (↑0 * (↑0 + 1) - ↑0 * (↑0 + 1)) * ipR (fun r => f r / r) fun r => f r / r -/ linarith [G _ R.P0 (fun _ _ => by linarith [R.η0]) f h 0 two_pos fun _ => e]
  --> h✝ : Rad f✝  ⊢ Bf z (fun r => g * newton U r - μ) 0 f U ^ 2 ≤ ηr ^ 2 * ipR f f
  rw [(h.BfI R.rad z R.P0 0).eq (((h.BfI R.rad z R.P1 0).sub (h.memLp.1.ip R.res.1)).add (N.1.ip h.memLp.1)) fun _ => by unfold veff; ring, R.weak f h]
  --> ⊢ (ipR f hU - ∫ (x : ℝ), f x * hU x ∂μp + ∫ (x : ℝ), (hU x + g * (newton U x - Φ x) * U x) * f x ∂μp) ^ 2 ≤ ηr ^ 2 * ipR f f
  simpa only [ipR, sub_self, zero_add, mul_one, sub_add_cancel] using N.cs h.memLp.1

lemma gap3 (e : TF) : (Bf z (fun r => g * newton U r - μ) 0 U U - 25 * ηr ^ 2 / γ) * ⟪e, e⟫ + 9 / 10 * γ * (⟪e, e⟫ - ovl (rl U) e ^ 2) ≤ qw z g μ (rl U) e := by
  obtain ⟨t, t1, t2⟩ := pw_energy z R.P0 e
  --> t : ℝ;  t1 : t ≤ qP z (fun r => g * newton U r - μ) e
  --> t2 : HasSum (fun j => Bf z (fun r => g * newton U r - μ) j.fst (pw j ↑e) (pw j ↑e)) t
  rw [R.qw_eq, ovl_rl R.bU]
  --> ⊢ … + 9 / 10 * γ * (⟪e, e⟫ - ipR U (pw j0 ↑e) ^ 2) ≤ qP z (fun r => g * newton U r - μ) e
  refine (hasSum_le (fun j => ?_) (((pw_norm e e).mul_left _).add (((pw_norm e e).sub (hasSum_ite_eq j0 _)).mul_left _)) t2).trans t1
  --> j : Jx
  --> ⊢ … * ipR (pw j ↑e) (pw j ↑e) + 9 / 10 * γ * (ipR (pw j ↑e) (pw j ↑e) - if j = j0 then ipR U (pw j0 ↑e) ^ 2 else 0) ≤ Bf z (fun r => g * newton U r - μ) j.fst (pw j ↑e) (pw j ↑e)
  split_ifs with c
  --> c : j = j0  ⊢ … + 9 / 10 * γ * (ipR (pw j ↑e) (pw j ↑e) - ipR U (pw j0 ↑e) ^ 2) ≤ …
  · subst c; /-> ⊢ … * ipR (pw j0 ↑e) (pw j0 ↑e) + 9 / 10 * γ * (ipR (pw j0 ↑e) (pw j0 ↑e) - ipR U (pw j0 ↑e) ^ 2) ≤ Bf z (fun r => g * newton U r - μ) j0.fst (pw j0 ↑e) (pw j0 ↑e) -/ exact (R.gap_low (pw_rad j0 e)).2
  --> c : ¬j = j0  ⊢ … + 9 / 10 * γ * (ipR (pw j ↑e) (pw j ↑e) - 0) ≤ …
  have := R.gap_high R.P0 (fun _ _ => by linarith [R.η0]) (pw_rad j e) (mt (eq_j0 j).2 c)
  --> this : (γ * ipR (pw j ↑e) (pw j ↑e) + ↑(j.fst * (j.fst + 1) - 2) * ipR (fun r => pw j (↑e) r / r) fun r => pw j (↑e) r / r) ≤ Bf z (fun r => g * newton U r - μ) j.fst (pw j ↑e) (pw j ↑e)
  have n := ipR_nonneg (pw j e)
  --> n : 0 ≤ ipR (pw j ↑e) (pw j ↑e)
  have := R.γ0
  --> this : 0 < γ
  linear_combination ‹_ ≤ Bf _ _ _ _ _› + ((j.1 * (j.1 + 1) - 2 : ℕ) : ℝ) * ipR_nonneg (fun r => pw j e r / r) +
    ipR (pw j e) (pw j e) * (le_of_abs_le (R.gap_low R.rad).1 + R.r1 / 100 + 9 / 100 * R.γ0.le + 25 * div_nonneg (sq_nonneg ηr) R.γ0.le)

lemma gapped (l : ℕ) : Gapped z (fun r => g * Φ r - μ) U l (4 / 5 * γ + (l * (l + 1) - 2 : ℕ)) (if l = 0 then γ else 0) (12 * θ) := by
  have := R.θ0; have := R.h4
  --> this✝ : 0 < θ;  this : 100 * θ ≤ γ
  refine ⟨R.P1, R.rad, R.far, by split_ifs <;> linarith, by linarith, by linarith [Nat.cast_nonneg (α := ℝ) (l * (l + 1) - 2)], fun f h => ?_⟩
  --> f : ℝ → ℝ;  h : Rad f
  --> ⊢ (4 / 5 * γ + ↑(l * (l + 1) - 2) - 2 * (12 * θ)) * ‖toH f‖ ^ 2 + 2 * (12 * θ) * ipR f f ≤ Bf z (fun r => g * Φ r - μ) l f f + (if l = 0 then γ else 0) * ipR U f ^ 2
  have n := ipR_nonneg f
  --> n : 0 ≤ ipR f f
  have m := mul_le_mul_of_nonneg_left h.norm_le (show 0 ≤ 4 / 5 * γ - 24 * θ by linarith)
  --> m : (4 / 5 * γ - 24 * θ) * ‖toH f‖ ^ 2 ≤ (4 / 5 * γ - 24 * θ) * ipR f f
  split_ifs with c
  --> c : l = 0  ⊢ … ≤ Bf z (fun r => g * Φ r - μ) l f f + γ * ipR U f ^ 2
  · subst c
    --> ⊢ (4 / 5 * γ + ↑(0 * (0 + 1) - 2) - 2 * (12 * θ)) * ‖toH f‖ ^ 2 + 2 * (12 * θ) * ipR f f ≤ Bf z (fun r => g * Φ r - μ) 0 f f + γ * ipR U f ^ 2
    obtain ⟨a, b⟩ := R.gap_low h
    --> a : |Bf z (fun r => g * newton U r - μ) 0 U U| ≤ ηr
    --> b : (Bf z (fun r => g * newton U r - μ) 0 U U - 25 * ηr ^ 2 / γ) * ipR f f + 9 / 10 * γ * (ipR f f - ipR U f ^ 2) ≤ Bf z (fun r => g * newton U r - μ) 0 f f
    have d := (h.BfI h z R.P0 0).le_ae ((h.BfI h z R.P1 0).add ((h.ipI h).cmul θ)) (ae_restrict_of_forall_mem measurableSet_Ioi fun r hr => by
      --> r : ℝ;  hr : r ∈ Set.Ioi 0
      --> ⊢ deriv f r * deriv f r + veff z (fun r => g * newton U r - μ) 0 r * (f r * f r) ≤ deriv f r * deriv f r + veff z (fun r => g * Φ r - μ) 0 r * (f r * f r) + θ * (f r * f r)
      unfold veff; /-> ⊢ deriv f r * deriv f r + (↑0 * (↑0 + 1) / r ^ 2 - z / r + (fun r => g * newton U r - μ) r) * (f r * f r) ≤ deriv f r * deriv f r + (↑0 * (↑0 + 1) / r ^ 2 - z / r + (fun r => g * Φ r - μ) r) * (f r * f r) + θ * (f r * f r) -/ linear_combination f r ^ 2 * (le_of_abs_le (R.close' r hr)).trans R.η1)
    --> d : Bf z (fun r => g * newton U r - μ) 0 f f ≤ Bf z (fun r => g * Φ r - μ) 0 f f + θ * ipR f f
    have e : ηr ^ 2 / γ ≤ ηr / 100 := by rw [div_le_iff₀ R.γ0]; /-> ⊢ ηr ^ 2 ≤ ηr / 100 * γ -/ nlinarith only [R.r0, R.r1]
    rw [show ((0 * (0 + 1) - 2 : ℕ) : ℝ) = 0 by simp]
    --> ⊢ (4 / 5 * γ + 0 - 2 * (12 * θ)) * ‖toH f‖ ^ 2 + 2 * (12 * θ) * ipR f f ≤ …
    linear_combination m + b + d + ipR f f * ((abs_le.1 a).1 + 25 * e + R.h2 + 3 / 4 * R.r0.le + R.h4 / 10 + 8 * R.θ0.le) + ipR U f ^ 2 / 10 * R.γ0.le
  --> c : ¬l = 0  ⊢ … ≤ Bf z (fun r => g * Φ r - μ) l f f + 0 * ipR U f ^ 2
  have k : ‖toH f‖ ^ 2 ≤ ipR (fun r => f r / r) fun r => f r / r := by
    rw [← real_inner_self_eq_norm_sq, inner_ae h.toH h.toH]
    --> ⊢ ∫ (x : ℝ), f x * f x ∂μ1 ≤ ipR (fun r => f r / r) fun r => f r / r
    refine le_trans (setIntegral_mono_on ((h.ipI h).1.mono_measure μ1_le) ((h.divI h).1.mono_measure μ1_le) measurableSet_Ioo fun r hr => ?_)
      (integral_mono_measure μ1_le (.of_forall fun _ => mul_self_nonneg _) (h.divI h).1)
    --> r : ℝ;  hr : r ∈ Set.Ioo 0 1  ⊢ f r * f r ≤ f r / r * (f r / r)
    rw [div_mul_div_comm]; /-> ⊢ f r * f r ≤ f r * f r / (r * r) -/ exact le_div_self (mul_self_nonneg _) (mul_pos hr.1 hr.1) (by nlinarith only [hr.1, hr.2])
  linear_combination m + R.gap_high R.P1 R.P1_ge h c + ((l * (l + 1) - 2 : ℕ) : ℝ) * k + ipR f f / 5 * R.γ0.le

lemma v_near : Nle volume (fun x => rl v x - g * (pot (fun y => rl U y * rl U y) x -
    Dc (fun y => rl U y * rl U y) (fun y => rl U y * rl U y) / 2) * rl U x) (3 * θ) := by
  obtain ⟨D, d1, ev⟩ := R.ev
  --> D : ℝ;  d1 : |D - ∫ (r : ℝ), Φ r * (U r * U r) ∂μp| ≤ 4 * z * δ
  --> ev : ∀ (r : ℝ), v r = g * (Φ r - D / 2) * U r - hU r
  have I := (R.rad.newtonB.mulInt (R.rad.ipI R.rad).1).hasInt
  --> I : HasInt μp (fun x => newton U x * (U x * U x)) (∫ (x : ℝ), newton U x * (U x * U x) ∂μp)
  have d2 : |∫ r, Φ r * (U r * U r) ∂μp - Dc (fun y => rl U y * rl U y) fun y => rl U y * rl U y| ≤ η := by
    rw [show Dc _ _ = _ from ((radial_int I).ae (R.rad.pot.mono fun x hx => by rw [hx]; unfold rl; ring) rfl).2,
      ← integral_sub (R.bΦ.mulInt (R.rad.ipI R.rad).1) I.1, ← mul_one η, ← R.one, ← ((R.rad.ipI R.rad).cmul η).2]
    --> ⊢ |∫ (a : ℝ), Φ a * (U a * U a) - newton U a * (U a * U a) ∂μp| ≤ ∫ (x : ℝ), (fun x => η * (U x * U x)) x ∂μp
    refine norm_integral_le_of_norm_le (G := ℝ) ((R.rad.ipI R.rad).cmul η).1 (ae_restrict_of_forall_mem measurableSet_Ioi fun r hr => ?_)
    --> r : ℝ;  hr : r ∈ Set.Ioi 0  ⊢ ‖Φ r * (U r * U r) - newton U r * (U r * U r)‖ ≤ η * (U r * U r)
    rw [← sub_mul]; /-> ⊢ ‖(Φ r - newton U r) * (U r * U r)‖ ≤ η * (U r * U r) -/ exact norm_mul_le_of_le (R.close r hr) (abs_mul_self _).le
  generalize Dc _ _ = D' at d2
  --> D' : ℝ;  d2 : |∫ (r : ℝ), Φ r * (U r * U r) ∂μp - D'| ≤ η
  --> ⊢ Nle volume (fun x => rl v x - g * (pot (fun y => rl U y * rl U y) x - D' / 2) * rl U x) (3 * θ)
  have N := (Nle.mul (a := 1) (b := 2 * θ) (g := fun r => g * (Φ r - newton U r - (D - D') / 2)) ⟨R.rad.memLp.1, zero_le_one, by rw [one_pow]; /-> ⊢ ∫ (x : ℝ), U x * U x ∂μp ≤ 1 -/ exact R.one.le⟩
    (((R.bΦ.sub R.rad.newtonB).sub (.const _)).cmul g).1 (by linarith [R.θ0]) (ae_restrict_of_forall_mem measurableSet_Ioi fun r hr =>
      (norm_mul_le_of_le (α := ℝ) (r₂ := 8 * z * δ) (abs_of_pos R.g0).le (by
        --> r : ℝ;  hr : r ∈ Set.Ioi 0  ⊢ ‖Φ r - newton U r - (D - D') / 2‖ ≤ 8 * z * δ
        have := R.close r hr; have := R.h1; rw [Real.norm_eq_abs]; rw [abs_le] at *; constructor <;> linarith)).trans (by linarith [R.eθ]))).add
    (R.res.mul (g := fun _ => -1) measurable_const zero_le_one (by simp))
  --> N : Nle μp (fun x => g * (Φ x - newton U x - (D - D') / 2) * U x + -1 * hU x) (2 * θ * 1 + 1 * (ηr - g * η))
  refine ((N.mono (g := fun r => v r - g * (newton U r - D' / 2) * U r) (.of_forall fun r => by rw [ev]; ring) le_rfl).rl
    (R.bv.sub (((R.rad.newtonB.sub (.const _)).cmul g).mul R.bU)).1).mono (R.rad.pot.mono fun x hx => by rw [hx]; unfold rl; ring) (by linarith [R.η0, R.h2, R.r0])

lemma exists_K : ∃ K : ℕ → H1 →L[ℝ] H1, (∀ l, IsT (K l) (Kfun g U v l) (Kfun g U v l)) ∧ ∀ e : TF,
    HasSum (fun j : Jx => ⟪toH (pw j e), K j.1 (toH (pw j e))⟫)
      (g * Dc (fun x => rl U x * e x) (fun x => rl U x * e x) - 2 * (ovl (rl U) e * ovl (rl v) e)) := by
  obtain ⟨C, c⟩ := R.rad.bd; obtain ⟨m, B, b⟩ := R.bU
  --> C : ℝ;  c : ∀ r > 0, |U r / r| ≤ C ∧ |deriv U r| ≤ C;  m : Measurable U;  B : ℝ
  --> b : ∀ (x : ℝ), |U x| ≤ B
  have bd : ∀ l, Bd2 fun x y => g * if 0 < x ∧ 0 < y then U x * U y * Kc l x y else 0 := fun l => Bdm.cmul
    ⟨Measurable.ite (by measurability) (by unfold Kc; fun_prop) measurable_const, |B * C * 1 * ‖(2 * l + 1 : ℝ)⁻¹‖|, fun ⟨x, y⟩ => by
      --> l : ℕ;  x✝ : ℝ × ℝ;  x y : ℝ
      --> ⊢ |if 0 < (x, y).1 ∧ 0 < (x, y).2 then U (x, y).1 * U (x, y).2 * Kc l (x, y).1 (x, y).2 else 0| ≤ |B * C * 1 * ‖(2 * ↑l + 1)⁻¹‖|
      dsimp only; split_ifs with h
      swap; /-> h : ¬(0 < x ∧ 0 < y)  ⊢ |0| ≤ |B * C * 1 * ‖(2 * ↑l + 1)⁻¹‖| -/ exact abs_zero.le.trans (abs_nonneg _)
      --> h : 0 < x ∧ 0 < y  ⊢ |U x * U y * Kc l x y| ≤ |B * C * 1 * ‖(2 * ↑l + 1)⁻¹‖|
      wlog le : x ≤ y generalizing x y
      --> this : ∀ (x y : ℝ), 0 < x ∧ 0 < y → x ≤ y → |U x * U y * Kc l x y| ≤ |B * C * 1 * ‖(2 * ↑l + 1)⁻¹‖|
      --> le : ¬x ≤ y
      · rw [Kc_symm, mul_comm (U x)]; /-> ⊢ |U y * U x * Kc l y x| ≤ |B * C * 1 * ‖(2 * ↑l + 1)⁻¹‖| -/ exact this y x h.symm (le_of_not_ge le)
      --> le : x ≤ y
      rw [Kc, min_eq_left le, max_eq_right le, show U x * U y * ((x / y) ^ l / y / (2 * l + 1)) = U x * (U y / y) * (x / y) ^ l * (2 * l + 1 : ℝ)⁻¹ by ring]
      --> ⊢ |U x * (U y / y) * (x / y) ^ l * (2 * ↑l + 1)⁻¹| ≤ |B * C * 1 * ‖(2 * ↑l + 1)⁻¹‖|
      refine (norm_mul_le_of_le (α := ℝ) (norm_mul_le_of_le (norm_mul_le_of_le (b x) (c y h.2).1) ?_) le_rfl).trans (le_abs_self _)
      --> ⊢ ‖(x / y) ^ l‖ ≤ 1
      rw [norm_pow]; exact pow_le_one₀ (norm_nonneg _) ((abs_of_pos (div_pos h.1 h.2)).le.trans ((div_le_one h.2).2 le))⟩ g
  choose T hT using fun l => (bd l).exists
  --> T : ℕ → H1 →L[ℝ] H1
  --> hT : ∀ (l : ℕ), IsK (T l) fun x y => g * if 0 < x ∧ 0 < y then U x * U y * Kc l x y else 0
  obtain ⟨V, hV⟩ : ∃ V : H1, V =ᵐ[μ1] v := ⟨_, R.bv.memLp.coeFn_toLp⟩
  refine ⟨fun l => T l + (if l = 0 then -1 else 0 : ℝ) • (innerSL ℝ V).smulRight (toH U) + (if l = 0 then -1 else 0 : ℝ) • (innerSL ℝ (toH U)).smulRight V,
    fun l => ((IsT.add ⟨_, hT l, fun _ _ _ _ _ => ⟨rfl, rfl⟩⟩ (rank_one R.bU R.bv R.rad.toH hV) _).add (rank_one R.bv R.bU hV R.rad.toH) _).congr fun x y p q _ => by
      --> l : ℕ;  x y : ℝ;  p : 0 < x;  q : x < y;  x✝ : y < 1
      --> ⊢ (g * if 0 < x ∧ 0 < y then U x * U y * Kc l x y else 0) + (if l = 0 then -1 else 0) * (U x * v y) + (if l = 0 then -1 else 0) * (v x * U y) = Kfun g U v l x y ∧ (g * if 0 < y ∧ 0 < x then U y * U x * Kc l y x else 0) + (if l = 0 then -1 else 0) * (U y * v x) + (if l = 0 then -1 else 0) * (v y * U x) = Kfun g U v l x y
      simp only [p, p.trans q, and_self, if_true, Kfun, Kc_symm l y x]; split_ifs <;> constructor <;> ring, fun e => ?_⟩
  --> e : TF
  --> ⊢ HasSum (fun j => ⟪toH (pw j ↑e), ((fun l => T l + (if l = 0 then -1 else 0) • ((innerSL ℝ) V).smulRight (toH U) + (if l = 0 then -1 else 0) • ((innerSL ℝ) (toH U)).smulRight V) j.fst) (toH (pw j ↑e))⟫) …
  have we := R.rad.bm.mul e.bm
  --> we : BM fun x => rl U x * ↑e x
  refine (((pw_ip we.potB we e.supp.mul_left).mul_left g).sub (hasSum_ite_eq j0 _)).congr_fun fun j => ?_
  --> j : Jx
  --> ⊢ … = g * ipR (pw j (pot fun x => rl U x * ↑e x)) (pw j fun x => rl U x * ↑e x) - if j = j0 then 2 * (ovl (rl U) e * ovl (rl v) e) else 0
  have h := pw_rad j e
  --> h : Rad (pw j ↑e)
  have p : ∀ r > 0, pw j (fun x => rl U x * e x) r = U r / r * y0 * pw j e r := fun r => pw_mul j (fun r => U r / r * y0) e
  have e1 : ⟪toH (pw j e), T j.1 (toH (pw j e))⟫ = g * ipR (pw j (pot fun x => rl U x * e x)) (pw j fun x => rl U x * e x) := by
    rw [inner_ae h.toH ((hT _).2 _), ipR, int_cut fun r hr => by simp [p r (one_pos.trans hr), R.far r hr], ← integral_const_mul]
    --> ⊢ ∫ (x : ℝ), pw j (↑e) x * kap (fun x y => g * if 0 < x ∧ 0 < y then U x * U y * Kc j.fst x y else 0) (↑↑(toH (pw j ↑e))) x ∂μ1 = ∫ (a : ℝ), g * (pw j (pot fun x => rl U x * ↑e x) a * pw j (fun x => rl U x * ↑e x) a) ∂μ1
    refine setIntegral_congr_fun measurableSet_Ioo fun r ⟨hr, _⟩ => ?_
    --> r : ℝ;  x✝ : r ∈ Set.Ioo 0 1;  hr : 0 < r;  right✝ : r < 1
    --> ⊢ pw j (↑e) r * kap … (↑↑(toH (pw j ↑e))) r = g * (pw j (pot fun x => rl U x * ↑e x) r * pw j (fun x => rl U x * ↑e x) r)
    simp only [pw_pot j we hr, p r hr]
    --> ⊢ … = g * ((∫ (s : ℝ), area * r * s * Kc j.fst r s * pw j (fun x => rl U x * ↑e x) s ∂μp) * (U r / r * y0 * pw j (↑e) r))
    rw [int_cut fun r hr => by simp [p r (one_pos.trans hr), R.far r hr], kap, ← integral_mul_const, ← integral_const_mul, ← integral_const_mul]
    --> ⊢ ∫ (a : ℝ), pw j (↑e) r * ((g * if 0 < r ∧ 0 < a then U r * U a * Kc j.fst r a else 0) * ↑↑(toH (pw j ↑e)) a) ∂μ1 = ∫ (a : ℝ), g * (area * r * a * Kc j.fst r a * pw j (fun x => rl U x * ↑e x) a * (U r / r * y0 * pw j (↑e) r)) ∂μ1
    refine integral_congr_ae ?_
    --> ⊢ (fun a => …) =ᵐ[μ1] fun a => …
    filter_upwards [ae_restrict_mem measurableSet_Ioo, h.toH] with s ⟨hs, _⟩ es
    --> s : ℝ;  hs : 0 < s;  right✝ : s < 1;  es : ↑↑(toH (pw j ↑e)) s = pw j (↑e) s
    --> ⊢ pw j (↑e) r * ((g * if 0 < r ∧ 0 < s then U r * U s * Kc j.fst r s else 0) * ↑↑(toH (pw j ↑e)) s) = g * (area * r * s * Kc j.fst r s * pw j (fun x => rl U x * ↑e x) s * (U r / r * y0 * pw j (↑e) r))
    rw [if_pos ⟨hr, hs⟩, es, p s hs, ← mul_one (pw j e r * _), ← y0_sq]; /-> ⊢ pw j (↑e) r * (g * (U r * U s * Kc j.fst r s) * pw j (↑e) s) * (area * (y0 * y0)) = g * (area * r * s * Kc j.fst r s * (U s / s * y0 * pw j (↑e) s) * (U r / r * y0 * pw j (↑e) r)) -/ field_simp
  have e2 : ⟪V, toH (pw j e)⟫ = ipR v (pw j e) := by rw [inner_ae hV h.toH, ipR, int_cut fun r hr => by simp [R.vfar r hr]]
  simp only [ContinuousLinearMap.add_apply, ContinuousLinearMap.smul_apply, ContinuousLinearMap.smulRight_apply, innerSL_apply_apply, inner_add_right,
    real_inner_smul_right, e1, real_inner_comm V (toH _), real_inner_comm (toH U) (toH (pw _ _)), e2, R.rad.inner h R.far, ovl_rl R.bU, ovl_rl R.bv, ← eq_j0]
  --> ⊢ … + (if j = j0 then -1 else 0) * (ipR v (pw j ↑e) * ipR U (pw j ↑e)) + (if j = j0 then -1 else 0) * (ipR U (pw j ↑e) * ipR v (pw j ↑e)) = g * ipR (pw j (pot fun x => rl U x * ↑e x)) (pw j fun x => rl U x * ↑e x) - if j = j0 then 2 * (ipR U (pw j0 ↑e) * ipR v (pw j0 ↑e)) else 0
  split_ifs with c
  --> c : j = j0
  --> ⊢ … + -1 * (ipR v (pw j ↑e) * ipR U (pw j ↑e)) + -1 * (ipR U (pw j ↑e) * ipR v (pw j ↑e)) = … - …
  · rw [c]; /-> ⊢ g * ipR (pw j0 (pot fun x => rl U x * ↑e x)) (pw j0 fun x => rl U x * ↑e x) + -1 * (ipR v (pw j0 ↑e) * ipR U (pw j0 ↑e)) + -1 * … = g * ipR (pw j0 (pot fun x => rl U x * ↑e x)) (pw j0 fun x => rl U x * ↑e x) - 2 * (ipR U (pw j0 ↑e) * ipR v (pw j0 ↑e)) -/ ring
  --> c : ¬j = j0
  --> ⊢ … + 0 * (ipR v (pw j ↑e) * ipR U (pw j ↑e)) + 0 * (ipR U (pw j ↑e) * ipR v (pw j ↑e)) = … - 0
  · ring

theorem bog {lo hi : ℕ → ℝ} {LO UP : ℝ} {L : ℕ}
    (low : ∀ l K, IsT K (Kfun g U v l) (Kfun g U v l) → WaveLo z (fun r => g * Φ r - μ) U l K (if l = 0 then γ else 0) (12 * θ) (lo l))
    (up : ∀ l < L, ∀ K, IsT K (Kfun g U v l) (Kfun g U v l) → WaveHi z (fun r => g * Φ r - μ) l K (12 * θ) (hi l))
    (hLO : ∀ᶠ n in atTop, LO + 12 * θ ≤ ∑ l ∈ range n, (2 * l + 1) * lo l) (hHI : ∑ l ∈ range L, (2 * l + 1) * hi l + 12 * θ < UP) :
    ∃ Es, Bog z g Es θ LO UP := by
  classical
  have lift : ∀ (j : Jx) φ, ∃ e : TF, Smo φ → (∀ i, ∀ r > 0, pw i e r = if i = j then φ r else 0) ∧ ∀ z P, Bdm P → qP z P e = Bf z P j.1 φ φ := fun j φ => by
    --> j : Jx;  φ : ℝ → ℝ
    --> ⊢ ∃ e, Smo φ → (∀ (i : Jx), ∀ r > 0, pw i (↑e) r = if i = j then φ r else 0) ∧ ∀ (z : ℝ) (P : ℝ → ℝ), Bdm P → qP z P e = Bf z P j.fst φ φ
    by_cases h : Smo φ
    --> h : Smo φ
    · exact (exists_lift j h.1 h.2).imp fun _ k _ => k
    --> h : ¬Smo φ
    · exact ⟨0, fun c => (h c).elim⟩
  choose E hE using lift
  --> E : Jx → (ℝ → ℝ) → TF
  --> hE : ∀ (j : Jx) (φ : ℝ → ℝ), Smo φ → (∀ (i : Jx), ∀ r > 0, pw i (↑(E j φ)) r = if i = j then φ r else 0) ∧ ∀ (z : ℝ) (P : ℝ → ℝ), Bdm P → qP z P (E j φ) = Bf z P j.fst φ φ
  have Ep : ∀ j {φ}, Smo φ → ∀ r > 0, pw j (E j φ) r = φ r := fun j _ h r hr => ((hE j _ h).1 j r hr).trans (if_pos rfl)
  have Ez : ∀ {i j φ}, Smo φ → i ≠ j → ∀ r > 0, pw i (E j φ) r = 0 := fun h ne r hr => ((hE _ _ h).1 _ r hr).trans (if_neg ne)
  have Ei : ∀ i j {φ ψ}, Smo φ → Smo ψ → ⟪E i φ, E j ψ⟫ = if i = j then ipR φ ψ else 0 := fun i j φ ψ h k => by
    --> i j : Jx;  φ ψ : ℝ → ℝ;  h : Smo φ;  k : Smo ψ  ⊢ ⟪E i φ, E j ψ⟫ = if i = j then ipR φ ψ else 0
    rw [(pw_norm _ _).unique (hasSum_single i fun m ne => by rw [ipR_congr (Ez h ne) fun _ _ => rfl]; simp [ipR]), ipR_congr (Ep i h) ((hE j _ k).1 i)]
    --> ⊢ (ipR φ fun r => if i = j then ψ r else 0) = if i = j then ipR φ ψ else 0
    split_ifs <;> simp [ipR]
  obtain ⟨φ, cv, sm⟩ := R.rad.dense R.far
  --> φ : ℕ → ℝ → ℝ;  cv : Conv φ U;  sm : ∀ (n : ℕ), Smo (φ n)
  have n1 := R.one ▸ cv.ip cv
  --> n1 : Tendsto (fun n => ipR (φ n) (φ n)) atTop (𝓝 1)
  have c1 : Tendsto (fun n => (√(ipR (φ n) (φ n)))⁻¹) atTop (𝓝 1) := by simpa using n1.sqrt.inv₀ (by simp)
  obtain ⟨hw, Es, neg, ex, good⟩ := stability (v := fun n => (√(ipR (φ n) (φ n)))⁻¹ • E j0 (φ n)) R.z0 R.g0 R.r0 R.r1 R.hμ R.rad.bm R.w1 (R.gap_low R.rad).1 R.gap3
    ((n1.eventually_const_lt one_pos).mono fun n h => by
      --> n : ℕ;  h : 0 < ipR (φ n) (φ n)
      --> ⊢ ⟪(√(ipR (φ n) (φ n)))⁻¹ • E j0 (φ n), (√(ipR (φ n) (φ n)))⁻¹ • E j0 (φ n)⟫ = 1
      rw [real_inner_smul_left, real_inner_smul_right, Ei _ _ (sm n) (sm n), if_pos rfl, ← mul_assoc, ← mul_inv, Real.mul_self_sqrt h.le, inv_mul_cancel₀ h.ne'])
    (by
      --> ⊢ Tendsto (fun n => ovl (rl U) ((√(ipR (φ n) (φ n)))⁻¹ • E j0 (φ n))) atTop (𝓝 1)
      have := c1.mul ((R.rad.const_conv R.far).ip cv)
      --> this : Tendsto (fun x => (√(ipR (φ x) (φ x)))⁻¹ * ipR U (φ x)) atTop (𝓝 (1 * ipR U U))
      rw [R.one, one_mul] at this
      --> this : Tendsto (fun x => (√(ipR (φ x) (φ x)))⁻¹ * ipR U (φ x)) atTop (𝓝 1)
      refine this.congr fun n => ?_
      --> n : ℕ  ⊢ (√(ipR (φ n) (φ n)))⁻¹ * ipR U (φ n) = ovl (rl U) ((√(ipR (φ n) (φ n)))⁻¹ • E j0 (φ n))
      rw [← ipR_congr (f := U) (fun _ _ => rfl) (Ep j0 (sm n)), ← ovl_rl R.bU]; /-> ⊢ (√(ipR (φ n) (φ n)))⁻¹ * ovl (rl U) (E j0 (φ n)) = ovl (rl U) ((√(ipR (φ n) (φ n)))⁻¹ • E j0 (φ n)) -/ simp only [ovl, TF.smul_apply, mul_left_comm (rl U _), integral_const_mul])
    (by
      --> ⊢ Tendsto (fun n => qw z g μ (rl U) ((√(ipR (φ n) (φ n)))⁻¹ • E j0 (φ n))) atTop (𝓝 (Bf z (fun r => g * newton U r - μ) 0 U U))
      have := c1.mul (c1.mul (cv.form R.P0 z 0))
      --> this : Tendsto (fun x => (√(ipR (φ x) (φ x)))⁻¹ * ((√(ipR (φ x) (φ x)))⁻¹ * Bf z (fun r => g * newton U r - μ) 0 (φ x) (φ x))) atTop (𝓝 (1 * (1 * Bf z (fun r => g * newton U r - μ) 0 U U)))
      rw [one_mul, one_mul] at this
      --> this : Tendsto … atTop (𝓝 (Bf z (fun r => g * newton U r - μ) 0 U U))
      refine this.congr fun n => ?_
      --> n : ℕ
      --> ⊢ (√(ipR (φ n) (φ n)))⁻¹ * ((√(ipR (φ n) (φ n)))⁻¹ * Bf z (fun r => g * newton U r - μ) 0 (φ n) (φ n)) = …
      have q : ∀ e, qP z (fun r => g * newton U r - μ) e = (hone z + wt (R.P0.comp measurable_norm)) e e := fun _ => rfl
      rw [R.qw_eq, q, LinearMap.BilinForm.smul_left, LinearMap.BilinForm.smul_right, ← q, (hE j0 _ (sm n)).2 _ _ R.P0]; /-> ⊢ … = (√(ipR (φ n) (φ n)))⁻¹ * ((√(ipR (φ n) (φ n)))⁻¹ * Bf z (fun r => g * newton U r - μ) j0.fst (φ n) (φ n)) -/ rfl)
  --> hw : Hardy (4 * z) (rl U);  Es : ℝ;  neg : Es ≤ 0;  ex : ∃ u, ⟪u, u⟫ = 1 ∧ EH z g u < Es
  --> good : ∀ (u : TF), ⟪u, u⟫ = 1 → EH z g u ≤ Es → Hardy (4 * z) ↑u ∧ |qw z g μ (rl U) u| ≤ 2 * ηr ∧ √(2 - 2 * |ovl (rl U) u|) ≤ 8 * ηr / γ
  obtain ⟨K, K1, K2⟩ := R.exists_K
  --> K : ℕ → H1 →L[ℝ] H1;  K1 : ∀ (l : ℕ), IsT (K l) (Kfun g U v l) (Kfun g U v l)
  --> K2 : ∀ (e : TF), HasSum (fun j => ⟪toH (pw j ↑e), (K j.fst) (toH (pw j ↑e))⟫) ((g * Dc (fun x => rl U x * ↑e x) fun x => rl U x * ↑e x) - 2 * (ovl (rl U) e * ovl (rl v) e))
  rw [← R.eδ] at good
  --> good : ∀ (u : TF), ⟪u, u⟫ = 1 → EH z g u ≤ Es → Hardy (4 * z) ↑u ∧ |qw z g μ (rl U) u| ≤ 2 * ηr ∧ √(2 - 2 * |ovl (rl U) u|) ≤ δ
  have pert := fun u u1 h => perturbation (μ := μ) (z := z) R.g0 R.δ0 (good u u1 h).1 hw (good u u1 h).2.2 (R.eθ ▸ (good u u1 h).2.1.trans R.h2) (R.eθ ▸ R.v_near)
  --> pert : ∀ (u : TF), ⟪u, u⟫ = 1 → EH z g u ≤ Es → (∀ (e : TF), |((hmf z g u) e) e - qw z g μ (rl U) e| ≤ 5 * (g * (4 * z) * δ) * ⟪e, e⟫) ∧ Slight (24 * (g * (4 * z) * δ)) fun e => ((Kx g u) (e - ⟪u, e⟫ • u)) (e - ⟪u, e⟫ • u) - ((g * Dc (fun x => rl U x * ↑e x) fun x => rl U x * ↑e x) - 2 * (ovl (rl U) e * ovl (rl v) e))
  simp only [← R.eθ] at pert
  --> pert : ∀ (u : TF), ⟪u, u⟫ = 1 → EH z g u ≤ Es → (∀ (e : TF), … ≤ 5 * θ * ⟪e, e⟫) ∧ Slight (24 * θ) …
  have orth : ∀ u, ⟪u, u⟫ = 1 → EH z g u ≤ Es → ∀ e, ⟪u, e⟫ = 0 → 2 * γ * ovl (rl U) e ^ 2 ≤ θ * ⟪e, e⟫ := fun u u1 h e o => by
    --> u : TF;  u1 : ⟪u, u⟫ = 1;  h : EH z g u ≤ Es;  e : TF;  o : ⟪u, e⟫ = 0
    --> ⊢ 2 * γ * ovl (rl U) e ^ 2 ≤ θ * ⟪e, e⟫
    have a := HasInt.cs (f := fun x => rl U x - ovl (rl U) u * u x) (g := e)
      (((R.w1.sub ((ovlI hw.nle.1 u).cmul (2 * ovl (rl U) u))).add ((u.ip u).cmul (ovl (rl U) u ^ 2))).congr (fun _ => by ring) rfl)
      ((e.ip e).congr (fun _ => by ring) rfl) (((ovlI hw.nle.1 e).sub ((u.ip e).cmul (ovl (rl U) u))).congr (fun _ => by ring) rfl)
    --> a : (ovl (rl U) e - ovl (rl U) u * ⟪u, e⟫) ^ 2 ≤ (1 - 2 * ovl (rl U) u * ovl (rl U) u + ovl (rl U) u ^ 2 * ⟪u, u⟫) * ⟪e, e⟫
    rw [o, u1] at a
    --> a : (ovl (rl U) e - ovl (rl U) u * 0) ^ 2 ≤ (1 - 2 * ovl (rl U) u * ovl (rl U) u + ovl (rl U) u ^ 2 * 1) * ⟪e, e⟫
    have b : 1 - ovl (rl U) u ^ 2 ≤ δ ^ 2 := by
      linarith only [(Real.sqrt_le_iff.1 (good u u1 h).2.2).2, sq_nonneg (|ovl (rl U) u| - 1), sq_abs (ovl (rl U) u)]
    have := R.γ0; have : 0 ≤ ⟪e, e⟫ := real_inner_self_nonneg
    linear_combination 2 * γ * (a + ⟪e, e⟫ * b) + ⟪e, e⟫ * R.h3
  have θ0 := R.θ0
  --> θ0 : 0 < θ
  refine ⟨Es, ex, neg, fun u u1 h e o => ?_, fun u u1 h n e σ on o hσ => ?_, ?_⟩
  --> u : TF;  u1 : ⟪u, u⟫ = 1;  h : EH z g u ≤ Es;  e : TF;  o : ⟪u, e⟫ = 0
  --> ⊢ 2 * θ * ⟪e, e⟫ ≤ ((hmf z g u) e) e
  · have : 0 ≤ ⟪e, e⟫ := real_inner_self_nonneg
    have s : ηr ^ 2 / γ ≤ ηr / 100 := by rw [div_le_iff₀ R.γ0]; nlinarith only [R.r0, R.r1]
    linear_combination (abs_le.1 ((pert u u1 h).1 e)).1 + R.gap3 e + 9 / 20 * orth u u1 h e o +
      ⟪e, e⟫ * ((abs_le.1 (R.gap_low R.rad).1).1 + 25 * s + R.h2 + 3 / 4 * R.r0.le + 9 / 10 * R.h4 + 1631 / 20 * θ0.le)
  --> u : TF;  u1 : ⟪u, u⟫ = 1;  h : EH z g u ≤ Es;  n : ℕ;  e : Fin n → TF;  σ : Fin n → ℝ
  --> on : Orthonormal ℝ e;  o : ∀ (a : Fin n), ⟪u, e a⟫ = 0;  hσ : ∀ (a : Fin n), 0 ≤ σ a ∧ σ a < 1 / 2
  --> ⊢ LO ≤ ∑ a, mode (σ a) (((hmf z g u) (e a)) (e a) - θ) (((Kx g u) (e a)) (e a))
  · have e1 : ∀ a, ⟪e a, e a⟫ = 1 := fun a => (orthonormal_iff_ite.1 on a a).trans (if_pos rfl)
    choose t t1 t2 using fun a => pw_energy z R.P1 (e a)
    --> t : Fin n → ℝ;  t1 : ∀ (a : Fin n), t a ≤ qP z (fun r => g * Φ r - μ) (e a)
    --> t2 : ∀ (a : Fin n), HasSum (fun j => Bf z (fun r => g * Φ r - μ) j.fst (pw j ↑(e a)) (pw j ↑(e a))) (t a)
    have S := hasSum_sum (s := univ) fun a _ => ((((t2 a).add (hasSum_ite_eq j0 (2 * γ * ovl (rl U) (e a) ^ 2))).sub
      ((pw_norm (e a) (e a)).mul_left (2 * (12 * θ)))).mul_left (σ a ^ 2 / (1 - 2 * σ a))).sub ((K2 (e a)).mul_left (σ a))
    have tot := ge_of_tendsto (b := LO + 12 * θ) (S.sigma fun l => hasSum_fintype _).tendsto_sum_nat (hLO.mono fun N hN => hN.trans (sum_le_sum fun l _ => by
      --> N : ℕ;  hN : LO + 12 * θ ≤ ∑ l ∈ range N, (2 * ↑l + 1) * lo l;  l : ℕ;  x✝ : l ∈ range N
      --> ⊢ (2 * ↑l + 1) * lo l ≤ ∑ b, ∑ i, (σ i ^ 2 / (1 - 2 * σ i) * ((Bf z (fun r => g * Φ r - μ) ⟨l, b⟩.fst (pw ⟨l, b⟩ ↑(e i)) (pw ⟨l, b⟩ ↑(e i)) + if ⟨l, b⟩ = j0 then 2 * γ * ovl (rl U) (e i) ^ 2 else 0) - 2 * (12 * θ) * ipR (pw ⟨l, b⟩ ↑(e i)) (pw ⟨l, b⟩ ↑(e i))) - σ i * ⟪toH (pw ⟨l, b⟩ ↑(e i)), (K ⟨l, b⟩.fst) (toH (pw ⟨l, b⟩ ↑(e i)))⟫)
      refine le_trans (by simp) (card_nsmul_le_sum univ _ (lo l) fun m _ => ?_)
      --> m : Fin (2 * l + 1);  x✝ : m ∈ univ
      --> ⊢ lo l ≤ ∑ i, (σ i ^ 2 / (1 - 2 * σ i) * ((Bf z (fun r => g * Φ r - μ) ⟨l, m⟩.fst (pw ⟨l, m⟩ ↑(e i)) (pw ⟨l, m⟩ ↑(e i)) + if ⟨l, m⟩ = j0 then 2 * γ * ovl (rl U) (e i) ^ 2 else 0) - 2 * (12 * θ) * ipR (pw ⟨l, m⟩ ↑(e i)) (pw ⟨l, m⟩ ↑(e i))) - σ i * ⟪toH (pw ⟨l, m⟩ ↑(e i)), (K ⟨l, m⟩.fst) (toH (pw ⟨l, m⟩ ↑(e i)))⟫)
      have r := fun a => pw_rad ⟨l, m⟩ (e a)
      --> r : ∀ (a : Fin n), Rad (pw ⟨l, m⟩ ↑(e a))
      refine (low l _ (K1 l) _ (fun a => pw ⟨l, m⟩ (e a)) σ r (fun x => ?_) hσ).trans (le_of_eq (sum_congr rfl fun a _ => ?_))
      --> x : Fin n → ℝ  ⊢ ‖∑ a, x a • (fun a => toH (pw ⟨l, m⟩ ↑(e a))) a‖ ^ 2 ≤ ∑ a, x a ^ 2
      · have : ∑ a, x a • toH (pw ⟨l, m⟩ (e a)) = toH (pw ⟨l, m⟩ (∑ a, x a • e a : TF)) := by
          refine ext_inner_left ℝ fun k => ?_
          --> k : H1  ⊢ ⟪k, ∑ a, x a • toH (pw ⟨l, m⟩ ↑(e a))⟫ = ⟪k, toH (pw ⟨l, m⟩ ↑(∑ a, x a • e a))⟫
          simp only [inner_sum, real_inner_smul_right, inner_ae .rfl (pw_rad _ _).toH]
          --> ⊢ ∑ x_1, x x_1 * ∫ (x : ℝ), ↑↑k x * pw ⟨l, m⟩ (↑(e x_1)) x ∂μ1 = ∫ (x_1 : ℝ), ↑↑k x_1 * pw ⟨l, m⟩ (↑(∑ a, x a • e a)) x_1 ∂μ1
          refine ((HasInt.sum univ fun a _ => ((Lp.memLp k).ip ((r a).memLp.1.mono_measure μ1_le)).cmul (x a)).congr (fun s => ?_) rfl).2.symm
          --> s : ℝ  ⊢ ∑ i, x i * (↑↑k s * pw ⟨l, m⟩ (↑(e i)) s) = ↑↑k s * pw ⟨l, m⟩ (↑(∑ a, x a • e a)) s
          have := ((HasInt.sum univ fun a _ => (sphI (F := fun ω => pev (Yp ⟨l, m⟩) ω * e a (s • (ω : Space))) (by fun_prop)).cmul (x a)).congr
            (g := fun ω : S2 => pev (Yp ⟨l, m⟩) ω * (∑ a, x a • e a : TF) (s • (ω : Space))) (fun _ => by simp [mul_sum, mul_left_comm]) rfl).2
          --> this : ∫ (x_1 : ↑S2), (fun ω => pev (Yp ⟨l, m⟩) ↑ω * ↑(∑ a, x a • e a) (s • ↑ω)) x_1 ∂sph = ∑ i, x i * ∫ (ω : ↑S2), pev (Yp ⟨l, m⟩) ↑ω * ↑(e i) (s • ↑ω) ∂sph
          simp only [pw, coef]; rw [this]; /-> ⊢ ∑ i, x i * (↑↑k s * (s * ∫ (ω : ↑S2), pev (Yp ⟨l, m⟩) ↑ω * ↑(e i) (s • ↑ω) ∂sph)) = ↑↑k s * (s * ∑ i, x i * ∫ (ω : ↑S2), pev (Yp ⟨l, m⟩) ↑ω * ↑(e i) (s • ↑ω) ∂sph) -/ simp only [mul_sum, mul_left_comm (x _)]
        rw [this, ← on.norm_sum_sq x, ← real_inner_self_eq_norm_sq (∑ a, x a • e a)]
        --> ⊢ ‖toH (pw ⟨l, m⟩ ↑(∑ a, x a • e a))‖ ^ 2 ≤ ⟪∑ a, x a • e a, ∑ a, x a • e a⟫
        exact (pw_rad _ _).norm_le.trans (le_hasSum (pw_norm _ _) ⟨l, m⟩ fun _ _ => ipR_nonneg _)
      --> a : Fin n;  x✝ : a ∈ univ  ⊢ (long)
      by_cases c : (⟨l, m⟩ : Jx) = j0
      --> c : ⟨l, m⟩ = j0  ⊢ (long)
      · rw [if_pos c, if_pos ((eq_j0 _).1 c), ovl_rl R.bU, ← c]; rfl
      --> c : ¬⟨l, m⟩ = j0  ⊢ (long)
      · rw [if_neg c, if_neg (mt (eq_j0 ⟨l, m⟩).2 c), mul_zero, zero_mul]; rfl))
    --> tot : LO + 12 * θ ≤ ∑ i, (σ i ^ 2 / (1 - 2 * σ i) * (t i + 2 * γ * ovl (rl U) (e i) ^ 2 - 2 * (12 * θ) * ⟪e i, e i⟫) - σ i * ((g * Dc (fun x => rl U x * ↑(e i) x) fun x => rl U x * ↑(e i) x) - 2 * (ovl (rl U) (e i) * ovl (rl v) (e i))))
    have sl := (pert u u1 h).2 _ e σ on.bessel
    --> sl : ∑ a, σ a * (fun e => ((Kx g u) (e - ⟪u, e⟫ • u)) (e - ⟪u, e⟫ • u) - ((g * Dc (fun x => rl U x * ↑e x) fun x => rl U x * ↑e x) - 2 * (ovl (rl U) e * ovl (rl v) e))) (e a) ≤ 24 * θ / 2 * (∑ a, σ a ^ 2 * ⟪e a, e a⟫ + 1)
    refine le_of_add_le_add_right (a := 12 * θ) (tot.trans (le_trans (b := ∑ a, (mode (σ a) (hmf z g u (e a) (e a) - θ) (Kx g u (e a) (e a)) +
      σ a * (Kx g u (e a) (e a) - (g * Dc (fun x => rl U x * e a x) (fun x => rl U x * e a x) - 2 * (ovl (rl U) (e a) * ovl (rl v) (e a)))) - 12 * θ * σ a ^ 2))
      (sum_le_sum fun a _ => ?_) ?_))
    --> a : Fin n;  x✝ : a ∈ univ
    --> ⊢ σ a ^ 2 / (1 - 2 * σ a) * (t a + 2 * γ * ovl (rl U) (e a) ^ 2 - 2 * (12 * θ) * ⟪e a, e a⟫) - σ a * ((g * Dc (fun x => rl U x * ↑(e a) x) fun x => rl U x * ↑(e a) x) - 2 * (ovl (rl U) (e a) * ovl (rl v) (e a))) ≤ … + σ a * (((Kx g u) (e a)) (e a) - ((g * Dc (fun x => rl U x * ↑(e a) x) fun x => rl U x * ↑(e a) x) - 2 * (ovl (rl U) (e a) * ovl (rl v) (e a)))) - 12 * θ * σ a ^ 2
    · have X : 0 < 1 - 2 * σ a := by linarith only [(hσ a).2]
      have b1 := le_div_self (sq_nonneg (σ a)) X (by linarith only [(hσ a).1])
      --> b1 : σ a ^ 2 ≤ σ a ^ 2 / (1 - 2 * σ a)
      have b2 := orth u u1 h _ (o a); have b3 := (abs_le.1 ((pert u u1 h).1 (e a))).1; have b4 := (abs_le.1 (R.qw_near (e a))).1
      --> b2 : 2 * γ * ovl (rl U) (e a) ^ 2 ≤ θ * ⟪e a, e a⟫
      --> b3 : -(5 * θ * ⟪e a, e a⟫) ≤ ((hmf z g u) (e a)) (e a) - qw z g μ (rl U) (e a)
      --> b4 : -(θ * ⟪e a, e a⟫) ≤ qw z g μ (rl U) (e a) - qP z (fun r => g * Φ r - μ) (e a)
      rw [e1] at b2 b3 b4 ⊢; unfold mode
      --> b2 : 2 * γ * ovl (rl U) (e a) ^ 2 ≤ θ * 1
      --> b3 : -(5 * θ * 1) ≤ ((hmf z g u) (e a)) (e a) - qw z g μ (rl U) (e a)
      --> b4 : -(θ * 1) ≤ qw z g μ (rl U) (e a) - qP z (fun r => g * Φ r - μ) (e a)
      --> ⊢ σ a ^ 2 / (1 - 2 * σ a) * (t a + 2 * γ * ovl (rl U) (e a) ^ 2 - 2 * (12 * θ) * 1) - … ≤ σ a ^ 2 / (1 - 2 * σ a) * (((hmf z g u) (e a)) (e a) - θ) - σ a * ((Kx g u) (e a)) (e a) + … - 12 * θ * σ a ^ 2
      linear_combination σ a ^ 2 / (1 - 2 * σ a) * (t1 a + b2 + b3 + b4 + 4 * θ0.le) + 12 * θ * b1
    --> ⊢ ∑ a, (… + σ a * (((Kx g u) (e a)) (e a) - ((g * Dc (fun x => rl U x * ↑(e a) x) fun x => rl U x * ↑(e a) x) - 2 * (ovl (rl U) (e a) * ovl (rl v) (e a)))) - 12 * θ * σ a ^ 2) ≤ ∑ a, mode (σ a) (((hmf z g u) (e a)) (e a) - θ) (((Kx g u) (e a)) (e a)) + 12 * θ
    · simp only [o, zero_smul, sub_zero, e1, mul_one] at sl
      --> sl : ∑ x, σ x * (((Kx g u) (e x)) (e x) - ((g * Dc (fun x_1 => rl U x_1 * ↑(e x) x_1) fun x_1 => rl U x_1 * ↑(e x) x_1) - 2 * (ovl (rl U) (e x) * ovl (rl v) (e x)))) ≤ 24 * θ / 2 * (∑ x, σ x ^ 2 + 1)
      rw [sum_sub_distrib, sum_add_distrib, ← mul_sum]; /-> ⊢ ∑ x, mode (σ x) (((hmf z g u) (e x)) (e x) - θ) (((Kx g u) (e x)) (e x)) + ∑ x, σ x * (((Kx g u) (e x)) (e x) - ((g * Dc (fun x_1 => rl U x_1 * ↑(e x) x_1) fun x_1 => rl U x_1 * ↑(e x) x_1) - 2 * (ovl (rl U) (e x) * ovl (rl v) (e x)))) - 12 * θ * ∑ i, σ i ^ 2 ≤ … -/ linarith only [sl]
  --> ⊢ ∃ ι x e σ, Bessel e ∧ (∀ (a : ι), σ a < 1 / 2) ∧ ∀ (u : TF), ⟪u, u⟫ = 1 → EH z g u ≤ Es → ∑ a, mode (σ a) (((hmf z g u) (e a)) (e a) + θ * ⟪e a, e a⟫) (((Kx g u) (e a - ⟪u, e a⟫ • u)) (e a - ⟪u, e a⟫ • u)) ≤ UP
  let s : Finset Jx := (range L).sigma fun _ => univ
  obtain ⟨ε, ε0, ε1⟩ := exists_pos_mul_lt (sub_pos.2 hHI) s.card
  --> ε : ℝ;  ε0 : 0 < ε;  ε1 : ↑(#s) * ε < UP - (∑ l ∈ range L, (2 * ↑l + 1) * hi l + 12 * θ)
  choose α fin f σ f1 f2 f3 f4 using fun j : s => up j.1.1 (mem_range.1 (mem_sigma.1 j.2).1) _ (K1 _) _ (lt_add_of_pos_right _ ε0)
  --> α : ↥s → Type;  fin : (j : ↥s) → Fintype (α j);  f : (j : ↥s) → α j → ℝ → ℝ;  σ : (j : ↥s) → α j → ℝ
  --> f1 : ∀ (j : ↥s) (a : α j), Smo (f j a)
  --> f2 : ∀ (j : ↥s) (x : α j → ℝ), ∑ a, ∑ b, ipR (f j a) (f j b) * x a * x b ≤ ∑ a, x a ^ 2
  --> f3 : ∀ (j : ↥s) (a : α j), σ j a < 1 / 2
  --> f4 : ∀ (j : ↥s), ∑ a, (mode (σ j a) (Bf z (fun r => g * Φ r - μ) (↑j).fst (f j a) (f j a) + 12 * θ * ipR (f j a) (f j a)) ⟪toH (f j a), (K (↑j).fst) (toH (f j a))⟫ + 12 * θ * (σ j a ^ 2 * ipR (f j a) (f j a))) < hi (↑j).fst + ε
  have be : Bessel fun a : (j : s) × α j => E a.1 (f a.1 a.2) := fun x => by
    --> x : (j : ↥s) × α j → ℝ  ⊢ ‖∑ a, x a • (fun a => E (↑a.fst) (f a.fst a.snd)) a‖ ^ 2 ≤ ∑ a, x a ^ 2
    rw [← real_inner_self_eq_norm_sq, ← innerₗ_apply_apply, bilin_sum]; simp only [Fintype.sum_sigma, innerₗ_apply_apply, Ei _ _ (f1 _ _) (f1 _ _)]
    --> ⊢ ∑ x_1, ∑ x_2, ∑ x_3, ∑ x_4, (if ↑x_1 = ↑x_3 then ipR (f x_1 x_2) (f x_3 x_4) else 0) * x ⟨x_1, x_2⟩ * x ⟨x_3, x_4⟩ ≤ ∑ x_1, ∑ y, x ⟨x_1, y⟩ ^ 2
    refine sum_le_sum fun j _ => le_trans (le_of_eq (sum_congr rfl fun a _ => ?_)) (f2 j _)
    --> j : ↥s;  x✝¹ : j ∈ univ;  a : α j;  x✝ : a ∈ univ
    --> ⊢ ∑ x_1, ∑ x_2, (if ↑j = ↑x_1 then ipR (f j a) (f x_1 x_2) else 0) * x ⟨j, a⟩ * x ⟨x_1, x_2⟩ = ∑ b, ipR (f j a) (f j b) * x ⟨j, a⟩ * x ⟨j, b⟩
    rw [Fintype.sum_eq_single j fun i ne => by simp [ne.symm]]; /-> ⊢ ∑ x_1, (if ↑j = ↑j then ipR (f j a) (f j x_1) else 0) * x ⟨j, a⟩ * x ⟨j, x_1⟩ = … -/ simp
  refine ⟨_, inferInstance, _, fun a => σ a.1 a.2, be, fun a => f3 _ _, fun u u1 h => ?_⟩
  --> u : TF;  u1 : ⟪u, u⟫ = 1;  h : EH z g u ≤ Es
  --> ⊢ ∑ a, mode ((fun a => σ a.fst a.snd) a) (((hmf z g u) (E (↑a.fst) (f a.fst a.snd))) (E (↑a.fst) (f a.fst a.snd)) + θ * ⟪E (↑a.fst) (f a.fst a.snd), E (↑a.fst) (f a.fst a.snd)⟫) (((Kx g u) (E (↑a.fst) (f a.fst a.snd) - ⟪u, E (↑a.fst) (f a.fst a.snd)⟫ • u)) (E (↑a.fst) (f a.fst a.snd) - ⟪u, E (↑a.fst) (f a.fst a.snd)⟫ • u)) ≤ UP
  have sl := (pert u u1 h).2 _ _ (fun a => -σ a.1 a.2) be
  --> sl : ∑ a, -σ a.fst a.snd * (fun e => ((Kx g u) (e - ⟪u, e⟫ • u)) (e - ⟪u, e⟫ • u) - ((g * Dc (fun x => rl U x * ↑e x) fun x => rl U x * ↑e x) - 2 * (ovl (rl U) e * ovl (rl v) e))) (E (↑a.fst) (f a.fst a.snd)) ≤ 24 * θ / 2 * (∑ a, (-σ a.fst a.snd) ^ 2 * ⟪E (↑a.fst) (f a.fst a.snd), E (↑a.fst) (f a.fst a.snd)⟫ + 1)
  have tot := sum_le_sum (s := univ) fun j _ => (f4 j).le
  --> tot : ∑ i, ∑ a, (mode (σ i a) (Bf z (fun r => g * Φ r - μ) (↑i).fst (f i a) (f i a) + 12 * θ * ipR (f i a) (f i a)) ⟪toH (f i a), (K (↑i).fst) (toH (f i a))⟫ + 12 * θ * (σ i a ^ 2 * ipR (f i a) (f i a))) ≤ ∑ i, (hi (↑i).fst + ε)
  rw [← Fintype.sum_sigma', sum_coe_sort s fun j => hi j.1 + ε, sum_add_distrib (s := s), sum_const, sum_sigma (range L)] at tot
  --> tot : ∑ x, (mode (σ x.fst x.snd) (Bf z (fun r => g * Φ r - μ) (↑x.fst).fst (f x.fst x.snd) (f x.fst x.snd) + 12 * θ * ipR (f x.fst x.snd) (f x.fst x.snd)) ⟪toH (f x.fst x.snd), (K (↑x.fst).fst) (toH (f x.fst x.snd))⟫ + 12 * θ * (σ x.fst x.snd ^ 2 * ipR (f x.fst x.snd) (f x.fst x.snd))) ≤ ∑ a ∈ range L, ∑ s, hi ⟨a, s⟩.fst + #s • ε
  simp only [sum_const, card_univ, Fintype.card_fin, nsmul_eq_mul, Nat.cast_add, Nat.cast_mul, Nat.cast_one, Nat.cast_ofNat] at tot
  --> tot : … ≤ ∑ x ∈ range L, (2 * ↑x + 1) * hi x + ↑(#s) * ε
  rw [mul_add, ← sub_le_iff_le_add', mul_sum, ← sum_sub_distrib] at sl
  --> sl : ∑ x, (-σ x.fst x.snd * … (E (↑x.fst) (f x.fst x.snd)) - 24 * θ / 2 * ((-σ x.fst x.snd) ^ 2 * ⟪E (↑x.fst) (f x.fst x.snd), E (↑x.fst) (f x.fst x.snd)⟫)) ≤ 24 * θ / 2 * 1
  refine le_trans ?_ ((add_le_add tot sl).trans (by linarith only [ε1]))
  rw [← sum_add_distrib]
  refine sum_le_sum fun ⟨j, a⟩ _ => ?_
  --> x✝¹ : (j : ↥s) × α j;  j : ↥s;  a : α j;  x✝ : ⟨j, a⟩ ∈ univ  ⊢ (long)
  have sm := f1 j a
  --> sm : Smo (f j a)  ⊢ (long)
  have th : ∀ {p q : ℝ → ℝ}, Rad p → (∀ r > 0, p r = q r) → toH p = toH q := fun {p q} hp e => by
    --> p q : ℝ → ℝ;  hp : Rad p;  e : ∀ r > 0, p r = q r  ⊢ toH p = toH q
    have ae : p =ᵐ[μ1] q := ae_restrict_of_forall_mem measurableSet_Ioo fun r hr => e r hr.1
    have m := hp.memLp.1.mono_measure μ1_le
    --> m : MemLp p 2 μ1
    rw [toH, toH, dif_pos m, dif_pos (m.ae_eq ae)]; /-> ⊢ MemLp.toLp p m = MemLp.toLp q ⋯ -/ exact MemLp.toLp_congr _ _ ae
  have k := (K2 (E j (f j a))).unique (hasSum_single j.1 fun i ne => by rw [th (q := 0) (pw_rad _ _) (Ez sm ne)]; /-> i : Jx;  ne : i ≠ ↑j  ⊢ ⟪toH 0, (K i.fst) (toH 0)⟫ = 0 -/ simp [toH])
  --> k : (g * Dc (fun x => rl U x * ↑(E (↑j) (f j a)) x) fun x => rl U x * ↑(E (↑j) (f j a)) x) - 2 * (ovl (rl U) (E (↑j) (f j a)) * ovl (rl v) (E (↑j) (f j a))) = ⟪toH (pw ↑j ↑(E (↑j) (f j a))), (K (↑j).fst) (toH (pw ↑j ↑(E (↑j) (f j a))))⟫
  --> ⊢ (long)
  rw [th (pw_rad _ _) (Ep j sm)] at k
  --> k : … = ⟪toH (f j a), (K (↑j).fst) (toH (f j a))⟫  ⊢ (long)
  have b3 := (abs_le.1 ((pert u u1 h).1 (E j (f j a)))).2; have b4 := (abs_le.1 (R.qw_near (E j (f j a)))).2
  --> b3 : ((hmf z g u) (E (↑j) (f j a))) (E (↑j) (f j a)) - qw z g μ (rl U) (E (↑j) (f j a)) ≤ 5 * θ * ⟪E (↑j) (f j a), E (↑j) (f j a)⟫
  --> b4 : qw z g μ (rl U) (E (↑j) (f j a)) - qP z (fun r => g * Φ r - μ) (E (↑j) (f j a)) ≤ θ * ⟪E (↑j) (f j a), E (↑j) (f j a)⟫
  --> ⊢ (long)
  have X : 0 < 1 - 2 * σ j a := by linarith only [f3 j a]
  dsimp only
  rw [Ei _ _ sm sm, if_pos rfl] at b3 b4 ⊢; rw [(hE j _ sm).2 _ _ R.P1] at b4; rw [k]; unfold mode
  --> b3 : … ≤ 5 * θ * ipR (f j a) (f j a)
  --> b4 : qw z g μ (rl U) (E (↑j) (f j a)) - Bf z (fun r => g * Φ r - μ) (↑j).fst (f j a) (f j a) ≤ θ * ipR (f j a) (f j a)
  --> ⊢ (long)
  linear_combination σ j a ^ 2 / (1 - 2 * σ j a) * (b3 + b4 + 5 * θ * ipR_nonneg (f j a))
end Ref

end

/-! # Poly -/
section
open MeasureTheory Finset Filter Topology
open scoped RealInnerProductSpace
open Numerics (hf nU nP nV zz gg mu U U0 U2 Phi rho dPhi eta V hU PU DD resid theta kappa mass common grid cells node)

/-! The computed orbital and potential, which are polynomials in `√r` on the unit interval. -/

lemma hf_eq (i : ℕ) : hf i = i / 2 := rfl
lemma hf_add (i j : ℕ) : hf (i + j) = hf i + hf j := by simp [hf, add_div]
lemma hf_nonneg (i : ℕ) : 0 ≤ hf i := by unfold hf; /-> ⊢ 0 ≤ ↑i / 2 -/ positivity

lemma sum_put1 {d n N : ℕ} (h : d + n ≤ N) (F G : ℕ → ℝ) :
    ∑ i ∈ range N, (if d ≤ i ∧ i - d < n then F (i - d) else 0) * G i = ∑ i ∈ range n, F i * G (d + i) := by
  simp only [ite_mul, zero_mul, ← sum_filter]
  --> ⊢ ∑ a ∈ range N with d ≤ a ∧ a - d < n, F (a - d) * G a = ∑ i ∈ range n, F i * G (d + i)
  rw [show filter (fun i => d ≤ i ∧ i - d < n) (range N) = Ico d (d + n) by ext; simp; omega, sum_Ico_eq_sum_range]; /-> ⊢ ∑ k ∈ range (d + n - d), F (d + k - d) * G (d + k) = ∑ i ∈ range n, F i * G (d + i) -/ simp
lemma sum_pad {n N : ℕ} (h : n ≤ N) (F G : ℕ → ℝ) : ∑ i ∈ range N, (if i < n then F i else 0) * G i = ∑ i ∈ range n, F i * G i := by
  simpa using sum_put1 (d := 0) (n := n) (N := N) (by omega) F G
lemma sum_conv (n m : ℕ) (F : ℕ → ℕ → ℝ) (G : ℕ → ℝ) :
    ∑ p ∈ range (n + m), (∑ i ∈ range n, if i ≤ p ∧ p - i < m then F i (p - i) else 0) * G p = ∑ i ∈ range n, ∑ j ∈ range m, F i j * G (i + j) := by
  simp only [sum_mul]; rw [sum_comm]
  --> ⊢ ∑ y ∈ range n, ∑ x ∈ range (n + m), (if y ≤ x ∧ x - y < m then F y (x - y) else 0) * G x = …
  exact sum_congr rfl fun i hi => sum_put1 (by have := mem_range.1 hi; omega) _ _

lemma rpow_int {s t e : ℝ} (s0 : 0 ≤ s) (st : s ≤ t) (h : 0 < e ∨ 0 < s ∧ e ≠ 0) :
    HasInt (volume.restrict (Set.Ioo s t)) (fun z => z ^ (e - 1)) ((t ^ e - s ^ e) / e) := by
  have c : -1 < e - 1 ∨ e - 1 ≠ -1 ∧ 0 ∉ Set.uIcc s t := h.imp (fun _ => by linarith) fun h => ⟨by simp [h.2], Set.notMem_uIcc_of_lt h.1 (h.1.trans_le st)⟩
  exact ⟨(intervalIntegrable_iff_integrableOn_Ioo_of_le st).1 (c.elim intervalIntegral.intervalIntegrable_rpow' fun h => intervalIntegral.intervalIntegrable_rpow (.inr h.2)),
    by rw [ioo_int st, integral_rpow c, sub_add_cancel]⟩

/-- `f` up to `y`, then `g` up to 1, and then zero. -/
noncomputable def pieces (y : ℝ) (f g : ℝ → ℝ) (x : ℝ) : ℝ := (if 0 < x ∧ x ≤ y ∧ y < 1 then f x else 0) + if 0 < y ∧ y < x ∧ x < 1 then g x else 0

section
variable {x y : ℝ} {f g f' g' : ℝ → ℝ}
lemma pieces_eq (hy : y ∈ Set.Ioo (0 : ℝ) 1) (m : f y = g y) (e : g 1 = 0) :
    Set.EqOn (pieces y f g) f (Set.Ioc 0 y) ∧ Set.EqOn (pieces y f g) g (Set.Icc y 1) ∧ Set.EqOn (pieces y f g) (fun _ => 0) (Set.Ici 1) := by
  obtain ⟨a, b⟩ := hy
  --> a : 0 < y;  b : y < 1
  refine ⟨fun x ⟨p, q⟩ => ?_, fun x ⟨p, q⟩ => ?_, fun x (p : 1 ≤ x) => ?_⟩ <;> unfold pieces <;> grind

lemma pieces_C1 (hy : y ∈ Set.Ioo (0 : ℝ) 1) (m : f y = g y) (e : g 1 = 0) (m' : f' y = g' y) (e' : g' 1 = 0) (hx : 0 < x)
    (df : HasDerivAt f (f' x) x) (dg : HasDerivAt g (g' x) x) (cf : ContinuousAt f' x) (cg : ContinuousAt g' x) :
    HasDerivAt (pieces y f g) (pieces y f' g' x) x ∧ ContinuousAt (pieces y f' g') x := by
  obtain ⟨a, b, c⟩ := pieces_eq hy m e; obtain ⟨a', b', c'⟩ := pieces_eq hy m' e'
  --> a : Set.EqOn (pieces y f g) f (Set.Ioc 0 y);  b : Set.EqOn (pieces y f g) g (Set.Icc y 1)
  --> c : Set.EqOn (pieces y f g) (fun x => 0) (Set.Ici 1);  a' : Set.EqOn (pieces y f' g') f' (Set.Ioc 0 y)
  --> b' : Set.EqOn (pieces y f' g') g' (Set.Icc y 1)
  --> c' : Set.EqOn (pieces y f' g') (fun x => 0) (Set.Ici 1)
  have key : ∀ {s : Set ℝ} {k k' : ℝ → ℝ}, IsClosed s → Set.EqOn (pieces y f g) k s → Set.EqOn (pieces y f' g') k' s → HasDerivAt k (k' x) x → ContinuousAt k' x →
      HasDerivWithinAt (pieces y f g) (pieces y f' g' x) s x ∧ ContinuousWithinAt (pieces y f' g') s x := fun {s k k'} cl p q d t => by
    --> s : Set ℝ;  k k' : ℝ → ℝ;  cl : IsClosed s;  p : Set.EqOn (pieces y f g) k s
    --> q : Set.EqOn (pieces y f' g') k' s;  d : HasDerivAt k (k' x) x;  t : ContinuousAt k' x
    --> ⊢ HasDerivWithinAt (pieces y f g) (pieces y f' g' x) s x ∧ ContinuousWithinAt (pieces y f' g') s x
    by_cases h : x ∈ s
    --> h : x ∈ s
    · exact ⟨q h ▸ d.hasDerivWithinAt.congr p (p h), t.continuousWithinAt.congr q (q h)⟩
    --> h : x ∉ s
    · rw [← cl.closure_eq] at h; /-> h : x ∉ closure s -/ exact ⟨HasFDerivWithinAt.of_notMem_closure h, continuousWithinAt_of_notMem_closure h⟩
  have sub : Set.Icc (x / 2) y ⊆ Set.Ioc 0 y := fun t ht => ⟨(half_pos hx).trans_le ht.1, ht.2⟩
  have k1 := key isClosed_Icc (a.mono sub) (a'.mono sub) df cf
  --> k1 : HasDerivWithinAt (pieces y f g) (pieces y f' g' x) (Set.Icc (x / 2) y) x ∧ ContinuousWithinAt (pieces y f' g') (Set.Icc (x / 2) y) x
  have k2 := key isClosed_Icc b b' dg cg
  --> k2 : HasDerivWithinAt (pieces y f g) (pieces y f' g' x) (Set.Icc y 1) x ∧ ContinuousWithinAt (pieces y f' g') (Set.Icc y 1) x
  have k3 := key isClosed_Ici c c' (hasDerivAt_const _ _) continuousAt_const
  --> k3 : HasDerivWithinAt (pieces y f g) (pieces y f' g' x) (Set.Ici 1) x ∧ ContinuousWithinAt (pieces y f' g') (Set.Ici 1) x
  have n : Set.Icc (x / 2) y ∪ Set.Icc y 1 ∪ Set.Ici 1 ∈ 𝓝 x := mem_of_superset (Ici_mem_nhds (half_lt_self hx)) fun t ht => by grind
  exact ⟨((k1.1.union k2.1).union k3.1).hasDerivAt n, ((k1.2.union k2.2).union k3.2).continuousAt n⟩

lemma pieces_der (hy : y ∈ Set.Ioo (0 : ℝ) 1) (hx : x ∈ Set.Ioo (0 : ℝ) 1) (ne : x ≠ y) (df : HasDerivAt f (f' x) x) (dg : HasDerivAt g (g' x) x) :
    HasDerivAt (pieces y f g) (pieces y f' g' x) x := by
  rcases ne.lt_or_gt with c | c
  --> c : x < y
  · have e : ∀ f g, pieces y f g =ᶠ[𝓝 x] f := fun f g => eventually_of_mem (Ioo_mem_nhds hx.1 c) fun t ht => by simp [pieces, ht.1, ht.2.le, ht.2.not_gt, hy.2]
    rw [(e _ _).eq_of_nhds]; /-> ⊢ HasDerivAt (pieces y f g) (f' x) x -/ exact df.congr_of_eventuallyEq (e _ _)
  --> c : y < x
  · have e : ∀ f g, pieces y f g =ᶠ[𝓝 x] g := fun f g => eventually_of_mem (Ioo_mem_nhds c hx.2) fun t ht => by simp [pieces, ht.1, ht.2, ht.1.not_ge, hy.1]
    rw [(e _ _).eq_of_nhds]; /-> ⊢ HasDerivAt (pieces y f g) (g' x) x -/ exact dg.congr_of_eventuallyEq (e _ _)
end

noncomputable def pv (n : ℕ) (a : ℝ) (c : ℕ → ℝ) (r : ℝ) : ℝ := ∑ i ∈ range n, c i * r ^ (a + hf i)
noncomputable def cut (f : ℝ → ℝ) : ℝ → ℝ := (Set.Ioo 0 1).indicator f
lemma cut_in (f) {r : ℝ} (h : r ∈ Set.Ioo (0 : ℝ) 1) : cut f r = f r := Set.indicator_of_mem h _
lemma cut_out (f) {r : ℝ} (h : r ∉ Set.Ioo (0 : ℝ) 1) : cut f r = 0 := Set.indicator_of_notMem h _
lemma cut_far (f) {r : ℝ} (h : 1 ≤ r) : cut f r = 0 := cut_out f fun c => c.2.not_ge h
lemma cut_eq (f) : cut f = pieces (1 / 2) f f := by ext r; simp only [cut, pieces, Set.indicator, Set.mem_Ioo]; /-> r : ℝ  ⊢ (if 0 < r ∧ r < 1 then f r else 0) = (if 0 < r ∧ r ≤ 1 / 2 ∧ 1 / 2 < 1 then f r else 0) + if 0 < 1 / 2 ∧ 1 / 2 < r ∧ r < 1 then f r else 0 -/ grind

section
variable {n m : ℕ} {a b r : ℝ} {c d : ℕ → ℝ}
lemma pv_bdm (n) (ha : 0 ≤ a) (c) : Bdm (cut (pv n a c)) :=
  ⟨.indicator (by unfold pv; fun_prop) measurableSet_Ioo, ∑ i ∈ range n, ‖c i‖ * 1, fun r => by
    --> ⊢ |cut (pv n a c) r| ≤ ∑ i ∈ range n, ‖c i‖ * 1
    by_cases h : r ∈ Set.Ioo (0 : ℝ) 1
    --> h : r ∈ Set.Ioo 0 1
    · rw [cut_in _ h]; exact norm_sum_le_of_le (E := ℝ) _ fun i _ => norm_mul_le_of_le le_rfl
        ((abs_of_pos (Real.rpow_pos_of_pos h.1 _)).le.trans (Real.rpow_le_one h.1.le h.2.le (add_nonneg ha (hf_nonneg i))))
    --> h : r ∉ Set.Ioo 0 1
    · rw [cut_out _ h, abs_zero]; /-> ⊢ 0 ≤ ∑ i ∈ range n, ‖c i‖ * 1 -/ positivity⟩
lemma pv_der (n a c) (hr : 0 < r) : HasDerivAt (pv n a c) (pv n (a - 1) (fun i => c i * (a + hf i)) r) r :=
  HasDerivAt.fun_sum fun i _ => ((Real.hasDerivAt_rpow_const (.inl hr.ne')).const_mul _).congr_deriv (by ring_nf)
lemma pv_shift (hr : 0 < r) : pv n a c r = r * pv n (a - 1) c r := by
  simp only [pv, mul_sum, sub_add_eq_add_sub, Real.rpow_sub_one hr.ne']; /-> ⊢ ∑ i ∈ range n, c i * r ^ (a + hf i) = ∑ i ∈ range n, r * (c i * (r ^ (a + hf i) / r)) -/ exact sum_congr rfl fun _ _ => by field_simp
lemma pv_mul (hr : 0 < r) : pv n a c r * pv m b d r = ∑ i ∈ range n, ∑ j ∈ range m, c i * d j * r ^ (a + b + hf (i + j)) := by
  rw [pv, pv, sum_mul_sum]; /-> ⊢ ∑ i ∈ range n, ∑ j ∈ range m, c i * r ^ (a + hf i) * (d j * r ^ (b + hf j)) = … -/ exact sum_congr rfl fun _ _ => sum_congr rfl fun _ _ => by simp only [hf_add, Real.rpow_add hr]; /-> x✝² : x✝³ ∈ range n;  x✝ : x✝¹ ∈ range m  ⊢ c x✝³ * (r ^ a * r ^ hf x✝³) * (d x✝¹ * (r ^ b * r ^ hf x✝¹)) = c x✝³ * d x✝¹ * (r ^ a * r ^ b * (r ^ hf x✝³ * r ^ hf x✝¹)) -/ ring
lemma pv_ip {e : ℝ} (he : e = a + b + 1) (e0 : 0 < e) :
    ipR (cut (pv n a c)) (cut (pv m b d)) = ∑ i ∈ range n, ∑ j ∈ range m, c i * d j / (e + hf (i + j)) := by
  have p := fun i => add_pos_of_pos_of_nonneg e0 (hf_nonneg i)
  --> p : ∀ (i : ℕ), 0 < e + hf i
  rw [ipR, int_cut fun r hr => by rw [cut_far _ hr.le, zero_mul]]
  --> ⊢ ∫ (r : ℝ), cut (pv n a c) r * cut (pv m b d) r ∂μ1 = …
  refine ((HasInt.sum (range n) fun i _ => HasInt.sum (range m) fun j _ => (rpow_int le_rfl zero_le_one (.inl (p (i + j)))).cmul (c i * d j)).on
    measurableSet_Ioo (fun r hr => ?_) ?_).2
  --> r : ℝ;  hr : r ∈ Set.Ioo 0 1
  --> ⊢ ∑ i ∈ range n, ∑ i_1 ∈ range m, c i * d i_1 * r ^ (e + hf (i + i_1) - 1) = cut (pv n a c) r * cut (pv m b d) r
  · rw [cut_in _ hr, cut_in _ hr, pv_mul hr.1]; /-> ⊢ … = ∑ i ∈ range n, ∑ j ∈ range m, c i * d j * r ^ (a + b + hf (i + j)) -/ simp only [he, add_right_comm _ (1 : ℝ), add_sub_cancel_right]
  --> ⊢ ∑ i ∈ range n, ∑ i_1 ∈ range m, c i * d i_1 * ((1 ^ (e + hf (i + i_1)) - 0 ^ (e + hf (i + i_1))) / (e + hf (i + i_1))) = …
  · simp only [Real.one_rpow, Real.zero_rpow (p _).ne', sub_zero, mul_one_div]
lemma pv_sqrt (hr : 0 ≤ r) : pv n 0 c r = ∑ i ∈ range n, c i * √r ^ i :=
  sum_congr rfl fun i _ => by rw [Real.sqrt_eq_rpow, ← Real.rpow_natCast, ← Real.rpow_mul hr, hf_eq]; /-> ⊢ c i * r ^ (0 + ↑i / 2) = c i * r ^ (1 / 2 * ↑i) -/ ring_nf

lemma poly_sup (c : ℕ → ℝ) (n : ℕ) {x : ℝ} (x0 : 0 ≤ x) (x1 : x ≤ 1) : |∑ i ∈ range (n + 1), c i * x ^ i| ≤
    |c 0| + √(∑ i ∈ range n, ∑ j ∈ range n, (i + 1) * c (i + 1) * ((j + 1) * c (j + 1)) / ((i + j : ℕ) + 1)) := by
  have P : ∀ {x : ℝ}, 0 ≤ x → ∀ k : ℕ, HasInt (volume.restrict (Set.Ioo 0 x)) (fun t => t ^ k) (x ^ (k + 1) / (k + 1)) := fun h k =>
    ⟨(intervalIntegrable_iff_integrableOn_Ioo_of_le h).1 (intervalIntegral.intervalIntegrable_pow k), by simp [ioo_int h]⟩
  have S := fun {x} (h : 0 ≤ x) => (HasInt.sum (range n) fun i _ => HasInt.sum (range n) fun j _ => (P h (i + j)).cmul ((i + 1) * c (i + 1) * ((j + 1) * c (j + 1)))).congr
    (g := fun t => (∑ i ∈ range n, (i + 1) * c (i + 1) * t ^ i) ^ 2) (fun t => by
      --> x0 : 0 ≤ x✝;  x1 : x✝ ≤ 1;  h : 0 ≤ x;  t : ℝ
      --> ⊢ ∑ i ∈ range n, ∑ i_1 ∈ range n, (↑i + 1) * c (i + 1) * ((↑i_1 + 1) * c (i_1 + 1)) * t ^ (i + i_1) = (∑ i ∈ range n, (↑i + 1) * c (i + 1) * t ^ i) ^ 2
      rw [sq, sum_mul_sum]; exact sum_congr rfl fun _ _ => sum_congr rfl fun _ _ => by ring) rfl
  --> S : ∀ {x : ℝ}, 0 ≤ x → HasInt (volume.restrict (Set.Ioo 0 x)) (fun t => (∑ i ∈ range n, (↑i + 1) * c (i + 1) * t ^ i) ^ 2) (∑ i ∈ range n, ∑ i_1 ∈ range n, (↑i + 1) * c (i + 1) * ((↑i_1 + 1) * c (i_1 + 1)) * (x ^ (i + i_1 + 1) / (↑(i + i_1) + 1)))
  have cs := (S x0).cs (g := fun _ => 1) ((P x0 0).congr (b := x) (by simp) (by simp))
    ((HasInt.sum (range n) fun i _ => (P x0 i).cmul ((i + 1) * c (i + 1))).congr (b := ∑ i ∈ range n, c (i + 1) * x ^ (i + 1)) (by simp)
      (sum_congr rfl fun _ _ => by field_simp))
  --> cs : (∑ i ∈ range n, c (i + 1) * x ^ (i + 1)) ^ 2 ≤ (∑ i ∈ range n, ∑ i_1 ∈ range n, (↑i + 1) * c (i + 1) * ((↑i_1 + 1) * c (i_1 + 1)) * (x ^ (i + i_1 + 1) / (↑(i + i_1) + 1))) * x
  rw [sum_range_succ', pow_zero, mul_one, add_comm]
  --> ⊢ |c 0 + ∑ k ∈ range n, c (k + 1) * x ^ (k + 1)| ≤ …
  refine (abs_add_le _ _).trans (add_le_add_right (Real.abs_le_sqrt (cs.trans ((mul_le_of_le_one_right ((S x0).nonneg fun _ => sq_nonneg _) x1).trans ?_))) _)
  --> ⊢ ∑ i ∈ range n, ∑ i_1 ∈ range n, (↑i + 1) * c (i + 1) * ((↑i_1 + 1) * c (i_1 + 1)) * (x ^ (i + i_1 + 1) / (↑(i + i_1) + 1)) ≤ ∑ i ∈ range n, …
  rw [← (S x0).2]
  --> ⊢ ∫ (x : ℝ) in Set.Ioo 0 x, (fun t => (∑ i ∈ range n, (↑i + 1) * c (i + 1) * t ^ i) ^ 2) x ≤ …
  refine (integral_mono_measure (Measure.restrict_mono (Set.Ioo_subset_Ioo_right x1) le_rfl) (.of_forall fun _ => sq_nonneg _) (S zero_le_one).1).trans ?_
  --> ⊢ ∫ (a : ℝ) in Set.Ioo 0 1, (∑ i ∈ range n, (↑i + 1) * c (i + 1) * a ^ i) ^ 2 ≤ …
  rw [(S zero_le_one).2]; /-> ⊢ ∑ i ∈ range n, ∑ i_1 ∈ range n, (↑i + 1) * c (i + 1) * ((↑i_1 + 1) * c (i_1 + 1)) * (1 ^ (i + i_1 + 1) / (↑(i + i_1) + 1)) ≤ … -/ simp only [one_pow, mul_one_div, le_rfl]

lemma sum_drop_two (n : ℕ) (F : ℕ → ℝ) (h0 : F 0 = 0) (h1 : F 1 = 0) : ∑ i ∈ range n, F i = ∑ i ∈ range (n - 2), F (i + 2) := by
  rcases n with _ | _ | n <;> simp [sum_range_succ', h0, h1]
end

noncomputable def Uf : ℝ → ℝ := cut (pv nU 1 U)
noncomputable def Φf (r : ℝ) : ℝ := cut (pv nP 0 Phi) r + if 1 ≤ r then 1 / r else 0
noncomputable def vf : ℝ → ℝ := cut (pv (nU + 2) 0 PU)
noncomputable def Pf (r : ℝ) : ℝ := gg * Φf r - mu
lemma Φf_in {r : ℝ} (h : r ∈ Set.Ioo (0 : ℝ) 1) : Φf r = pv nP 0 Phi r := by simp [Φf, cut_in _ h, h.2.not_ge]
lemma Φf_bdm : Bdm Φf := (pv_bdm _ le_rfl _).add ⟨Measurable.ite measurableSet_Ici (by fun_prop) measurable_const, 1, fun r => by
  --> ⊢ |(fun x => if 1 ≤ x then 1 / x else 0) r| ≤ 1
  dsimp only; split_ifs with h
  --> h : 1 ≤ r  ⊢ |1 / r| ≤ 1
  · rw [abs_of_pos (by positivity)]; /-> ⊢ 1 / r ≤ 1 -/ exact div_le_self zero_le_one h
  --> h : ¬1 ≤ r  ⊢ |0| ≤ 1
  · simp⟩
lemma Pf_bdm : Bdm Pf := (Φf_bdm.cmul _).sub (.const _)
/-- The coefficients of the whole potential, from those of the electrons' potential. -/
noncomputable def Vof (φ : ℕ → ℝ) (j : ℕ) : ℝ := if j = 0 then -zz else if j = 1 then 0 else gg * φ (j - 2) - if j = 2 then mu else 0
lemma Vof_eq {n : ℕ} (n0 : 1 ≤ n) (φ) (r : ℝ) : pv (n + 2) (-1) (Vof φ) r = gg * pv n 0 φ r - mu - zz / r := by
  have e : ∀ k, -1 + hf (k + 1 + 1) = hf k := fun k => by simp [hf]; /-> k : ℕ  ⊢ -1 + (↑k + 1 + 1) / 2 = ↑k / 2 -/ ring
  rw [pv, pv, sum_range_succ', sum_range_succ']
  --> ⊢ ∑ k ∈ range n, Vof φ (k + 1 + 1) * r ^ (-1 + hf (k + 1 + 1)) + Vof φ (0 + 1) * r ^ (-1 + hf (0 + 1)) + Vof φ 0 * r ^ (-1 + hf 0) = gg * ∑ i ∈ range n, φ i * r ^ (0 + hf i) - mu - zz / r
  simp [Vof, e, sub_mul, mul_sum, mul_assoc, show hf 0 = 0 by simp [hf], Real.rpow_neg_one, show 0 < n from n0]; /-> ⊢ ∑ x ∈ range n, gg * (φ x * r ^ hf x) - mu + -(zz * r⁻¹) = ∑ i ∈ range n, gg * (φ i * r ^ hf i) - mu - zz / r -/ ring
lemma V_eq (n0 : 1 ≤ nP) {r : ℝ} (h : r ∈ Set.Ioo (0 : ℝ) 1) : pv nV (-1) V r = Pf r - zz / r := by
  rw [Pf, Φf_in h]; /-> ⊢ pv nV (-1) V r = gg * pv nP 0 Phi r - mu - zz / r -/ exact Vof_eq n0 Phi r

theorem ref (F : Facts) : Ref zz gg mu Numerics.gap eta resid Numerics.dist theta Uf Φf vf (cut (pv (nV + nU) 0 hU)) := by
  obtain ⟨⟨c0, hD⟩, ⟨z0, g0, m0, n2, p1, p2, r0, r1, h1, h2, h3, h4⟩, ⟨u1, u2, u3⟩, ⟨a1, a2, a3, a4, a5⟩, mono, ends, cell, -⟩ := F
  --> c0 : 0 < common
  --> hD : |DD - ∑ i ∈ range nP, ∑ j ∈ range (nU + nU), Phi i * rho j / (3 + hf (i + j))| ≤ 4 * zz * Numerics.dist
  --> z0 : 0 < zz;  g0 : 0 < gg;  m0 : 0 < mass;  n2 : 2 ≤ nU;  p1 : 1 ≤ nP;  p2 : nP ≤ nU + nU
  --> r0 : 0 < resid;  r1 : 100 * resid ≤ Numerics.gap;  h1 : eta ≤ 4 * zz * Numerics.dist
  --> h2 : 2 * resid ≤ theta;  h3 : 2 * Numerics.gap * Numerics.dist ^ 2 ≤ theta
  --> h4 : 100 * theta ≤ Numerics.gap;  u1 : U0 1 = 0;  u2 : ∑ i ∈ range nU, U0 i = 0
  --> u3 : ∑ i ∈ range nU, U0 i * hf i = 0;  a1 : 0 < grid 0;  a2 : 4 * zz * grid 0 ≤ 1
  --> a3 : grid cells = 1;  a4 : mu + Numerics.gap + gg * eta ≤ 0
  --> a5 : mu + Numerics.gap + gg * eta + zz - gg ≤ 0
  --> mono : ∀ i < cells, grid i < grid (i + 1) ∧ grid (i + 1) ≤ 1
  --> ends : ∀ c < 2, -1 / (2 * grid 0) ≤ Numerics.slope c 1 0 ∧ Numerics.slope c 1 cells ≤ 0
  --> cell : ∀ c < 2, ∀ i < cells, (Numerics.slope c 1 i ≤ Numerics.slope c 0 i ∨ c = 0 ∧ i = node) ∧ max (Numerics.slope c 0 i ^ 2) (Numerics.slope c 1 (i + 1) ^ 2) ≤ Numerics.floor i + 2 * ↑c / grid (i + 1) ^ 2 + (Numerics.slope c 1 (i + 1) - Numerics.slope c 0 i) / (grid (i + 1) - grid i)
  have Ve := fun {r} h => V_eq (r := r) p1 h
  --> Ve : ∀ {r : ℝ}, r ∈ Set.Ioo 0 1 → pv nV (-1) V r = Pf r - zz / r
  have ρe : ∀ r > 0, pv nU 1 U r * pv nU 1 U r = pv (nU + nU) 2 rho r := fun r hr => by
    --> r : ℝ;  hr : r > 0  ⊢ pv nU 1 U r * pv nU 1 U r = pv (nU + nU) 2 rho r
    rw [pv_mul hr, one_add_one_eq_two]; /-> ⊢ ∑ i ∈ range nU, ∑ j ∈ range nU, U i * U j * r ^ (2 + hf (i + j)) = pv (nU + nU) 2 rho r -/ exact (sum_conv _ _ (fun i j => U i * U j) fun p => r ^ (2 + hf p)).symm
  have U2e : ∀ r, ∀ N ≥ nU, pv N 0 U2 r = pv nU (1 - 1 - 1) (fun i => U i * (1 + hf i) * (1 - 1 + hf i)) r := fun r N hN => by
    --> r : ℝ;  N : ℕ;  hN : N ≥ nU
    --> ⊢ pv N 0 U2 r = pv nU (1 - 1 - 1) (fun i => U i * (1 + hf i) * (1 - 1 + hf i)) r
    rw [pv, pv, sum_drop_two nU _ (by simp [hf]) (by simp [U, u1])]
    --> ⊢ ∑ i ∈ range N, U2 i * r ^ (0 + hf i) = ∑ i ∈ range (nU - 2), U (i + 2) * (1 + hf (i + 2)) * (1 - 1 + hf (i + 2)) * r ^ (1 - 1 - 1 + hf (i + 2))
    simp only [U2, ← Nat.lt_sub_iff_add_lt]
    --> ⊢ ∑ x ∈ range N, (if x < nU - 2 then (1 + hf (x + 2)) * hf (x + 2) * U (x + 2) else 0) * r ^ (0 + hf x) = …
    rw [sum_pad (by omega)]; /-> ⊢ ∑ i ∈ range (nU - 2), (1 + hf (i + 2)) * hf (i + 2) * U (i + 2) * r ^ (0 + hf i) = … -/ exact sum_congr rfl fun i _ => by simp only [hf]; push_cast; /-> i : ℕ;  x✝ : i ∈ range (nU - 2)  ⊢ (1 + (↑i + 2) / 2) * ((↑i + 2) / 2) * U (i + 2) * r ^ (0 + ↑i / 2) = U (i + 2) * (1 + (↑i + 2) / 2) * (1 - 1 + (↑i + 2) / 2) * r ^ (1 - 1 - 1 + (↑i + 2) / 2) -/ ring_nf
  have hUe : ∀ r > 0, pv (nV + nU) 0 hU r = pv nV (-1) V r * pv nU 1 U r - pv nU (1 - 1 - 1) (fun i => U i * (1 + hf i) * (1 - 1 + hf i)) r := fun r hr => by
    --> r : ℝ;  hr : r > 0
    --> ⊢ pv (nV + nU) 0 hU r = pv nV (-1) V r * pv nU 1 U r - pv nU (1 - 1 - 1) (fun i => U i * (1 + hf i) * (1 - 1 + hf i)) r
    rw [← U2e r (nV + nU) (by omega), pv_mul hr, neg_add_cancel, ← sum_conv _ _ (fun i j => V i * U j) fun p => r ^ (0 + hf p)]
    --> ⊢ pv (nV + nU) 0 hU r = ∑ p ∈ range (nV + nU), (∑ i ∈ range nV, if i ≤ p ∧ p - i < nU then V i * U (p - i) else 0) * r ^ (0 + hf p) - pv (nV + nU) 0 U2 r
    simp only [pv, hU, sub_mul, sum_sub_distrib]
  obtain ⟨one, e1⟩ : ∃ u : H1, u =ᵐ[μ1] fun _ => 1 := ⟨_, (Bdm.const 1).memLp.coeFn_toLp⟩
  --> one : H1;  e1 : ↑↑one =ᵐ[μ1] fun x => 1
  have k1 : ∀ f : ℝ → ℝ, kap (fun x _ => f x) one = f := fun f => by ext x; /-> f : ℝ → ℝ;  x : ℝ  ⊢ kap (fun x x_1 => f x) (↑↑one) x = f x -/ simp [kap, integral_const_mul, integral_congr_ae e1]
  --> k1 : ∀ (f : ℝ → ℝ), kap (fun x x_1 => f x) ↑↑one = f
  have b2 := fun n {a} (h : 0 ≤ a) c => show Bd2 fun x _ => cut (pv n a c) x from (pv_bdm n h c).comp measurable_fst
  --> b2 : ∀ (n : ℕ) {a : ℝ}, 0 ≤ a → ∀ (c : ℕ → ℝ), Bd2 fun x x_1 => cut (pv n a c) x
  obtain ⟨rad, far, weak⟩ := kernel_form (z := zz) (l := 0) Pf_bdm (b2 nU zero_le_one U) (b2 nU (sub_self 1).ge fun i => U i * (1 + hf i)) (b2 nU (sub_self 1).ge U)
    (b2 (nV + nU) le_rfl hU) (fun x _ => by
      --> x x✝ : ℝ  ⊢ cut (pv nU 1 U) x = x * cut (pv nU (1 - 1) U) x
      by_cases h : x ∈ Set.Ioo (0 : ℝ) 1
      --> h : x ∈ Set.Ioo 0 1
      · rw [cut_in _ h, cut_in _ h, pv_shift h.1]
      --> h : x ∉ Set.Ioo 0 1
      · simp [cut_out _ h]) (fun x h _ => ⟨cut_far _ h, cut_far _ h⟩)
    (fun _ _ x hx => by
      --> x✝¹ : ℝ;  x✝ : x✝¹ ∈ Set.Ioo 0 1;  x : ℝ;  hx : x > 0
      --> ⊢ HasDerivAt (fun x => cut (pv nU 1 U) x) (cut (pv nU (1 - 1) fun i => U i * (1 + hf i)) x) x ∧ ContinuousAt (fun x => cut (pv nU (1 - 1) fun i => U i * (1 + hf i)) x) x
      simp only [cut_eq]
      --> ⊢ HasDerivAt (fun x => pieces (1 / 2) (pv nU 1 U) (pv nU 1 U) x) (pieces (1 / 2) … … x) x ∧ ContinuousAt (fun x => pieces (1 / 2) (pv nU (1 - 1) fun i => U i * (1 + hf i)) (pv nU (1 - 1) fun i => U i * (1 + hf i)) x) x
      exact pieces_C1 (by norm_num) rfl (by simp [pv, U, ← sum_div, u2]) rfl (by simp [pv, U, div_mul_eq_mul_div, ← sum_div, mul_add, sum_add_distrib, u2, u3]) hx
        (pv_der _ _ _ hx) (pv_der _ _ _ hx) (pv_der _ _ _ hx).continuousAt (pv_der _ _ _ hx).continuousAt)
    (fun _ _ x hx _ => ((pv_der _ _ _ hx.1).congr_of_eventuallyEq (eventually_of_mem (Ioo_mem_nhds hx.1 hx.2) fun _ => cut_in _)).congr_deriv (by
      --> x✝² : ℝ;  x✝¹ : x✝² ∈ Set.Ioo 0 1;  x : ℝ;  hx : x ∈ Set.Ioo 0 1;  x✝ : x ≠ x✝²
      --> ⊢ pv nU (1 - 1 - 1) (fun i => U i * (1 + hf i) * (1 - 1 + hf i)) x = veff zz Pf 0 x * cut (pv nU 1 U) x - cut (pv (nV + nU) 0 hU) x
      rw [cut_in _ hx, cut_in _ hx, hUe x hx.1, Ve hx, veff]; push_cast; ring)) one
  --> rad : Rad (kap (fun x x_1 => cut (pv nU 1 U) x) ↑↑one)
  --> far : ∀ r > 1, kap (fun x x_1 => cut (pv nU 1 U) x) (↑↑one) r = 0
  --> weak : ∀ (f : ℝ → ℝ), Rad f → Bf zz Pf 0 f (kap (fun x x_1 => cut (pv nU 1 U) x) ↑↑one) = ∫ (x : ℝ), f x * kap (fun x x_1 => cut (pv (nV + nU) 0 hU) x) (↑↑one) x ∂μ1
  simp only [k1] at rad far weak
  --> rad : Rad (cut (pv nU 1 U));  far : ∀ r > 1, cut (pv nU 1 U) r = 0
  --> weak : ∀ (f : ℝ → ℝ), Rad f → Bf zz Pf 0 f (cut (pv nU 1 U)) = ∫ (x : ℝ), f x * cut (pv (nV + nU) 0 hU) x ∂μ1
  change Rad Uf at rad
  have nm : ipR Uf Uf = 1 := by
    rw [Uf, pv_ip (e := 3) (by norm_num) three_pos, ← div_self m0.ne']
    --> ⊢ ∑ i ∈ range nU, ∑ j ∈ range nU, U i * U j / (3 + hf (i + j)) = mass / mass
    conv_rhs => enter [1]; rw [mass]
    --> ⊢ … = (∑ i ∈ range nU, ∑ j ∈ range nU, U0 i * U0 j * (common / (3 + hf (i + j)))) / common / mass
    simp only [sum_div, U, div_mul_div_comm, Real.mul_self_sqrt m0.le]
    --> ⊢ ∑ x ∈ range nU, ∑ x_1 ∈ range nU, U0 x * U0 x_1 / mass / (3 + hf (x + x_1)) = ∑ x ∈ range nU, ∑ i ∈ range nU, U0 x * U0 i * (common / (3 + hf (x + i))) / common / mass
    exact sum_congr rfl fun _ _ => sum_congr rfl fun _ _ => by field_simp
  have out : ∀ r ≥ 1, newton Uf r = 1 / r := fun r hr => (((rad.ipI rad).cmul (1 / r)).congr (fun s => by
    --> r : ℝ;  hr : r ≥ 1;  s : ℝ  ⊢ 1 / r * (Uf s * Uf s) = Uf s * Uf s / max r s
    rcases le_total s r with c | c
    --> c : s ≤ r
    · rw [max_eq_left c]; /-> ⊢ 1 / r * (Uf s * Uf s) = Uf s * Uf s / r -/ ring
    --> c : r ≤ s
    · simp [Uf, cut_far _ (hr.trans c)]) (by rw [nm, mul_one])).2
  have η0 : 0 ≤ eta := by unfold eta; /-> ⊢ 0 ≤ |dPhi 0| + √(∑ i ∈ range (nU + nU + 3), ∑ j ∈ range (nU + nU + 3), (↑i + 1) * dPhi (i + 1) * ((↑j + 1) * dPhi (j + 1)) / (↑(i + j) + 1)) -/ positivity
  have close : ∀ r > 0, |Φf r - newton Uf r| ≤ eta := fun r hr => by
    --> r : ℝ;  hr : r > 0  ⊢ |Φf r - newton Uf r| ≤ eta
    rcases le_or_gt 1 r with c | c
    --> c : 1 ≤ r
    · simpa [Φf, out r c, cut_far _ c, c] using η0
    --> c : r < 1
    refine le_trans (le_of_eq (congrArg _ ?_)) (poly_sup dPhi (nU + nU + 3) (Real.sqrt_nonneg r) (Real.sqrt_le_one.2 c.le))
    --> ⊢ Φf r - newton Uf r = ∑ i ∈ range (nU + nU + 3 + 1), dPhi i * √r ^ i
    have p := fun (e : ℝ) (h : 0 < e) i => add_pos_of_pos_of_nonneg h (hf_nonneg i)
    --> p : ∀ (e : ℝ), 0 < e → ∀ (i : ℕ), 0 < e + hf i
    have I1 := (HasInt.sum (range (nU + nU)) fun j _ => (rpow_int le_rfl hr.le (.inl (p 3 three_pos j))).cmul (rho j / r)).on (g := fun s => Uf s * Uf s / max r s)
      measurableSet_Ioo (fun s hs => by
        --> s : ℝ;  hs : s ∈ Set.Ioo 0 r
        --> ⊢ ∑ i ∈ range (nU + nU), rho i / r * s ^ (3 + hf i - 1) = Uf s * Uf s / max r s
        rw [Uf, cut_in _ ⟨hs.1, hs.2.trans c⟩, ρe s hs.1, max_eq_left hs.2.le, pv, sum_div]; exact sum_congr rfl fun _ _ => by ring_nf) rfl
    --> I1 : HasInt (volume.restrict (Set.Ioo 0 r)) (fun s => Uf s * Uf s / max r s) (∑ i ∈ range (nU + nU), rho i / r * ((r ^ (3 + hf i) - 0 ^ (3 + hf i)) / (3 + hf i)))
    have I2 := (HasInt.sum (range (nU + nU)) fun j _ => (rpow_int hr.le c.le (.inl (p 2 two_pos j))).cmul (rho j)).on (g := fun s => Uf s * Uf s / max r s)
      measurableSet_Ioo (fun s hs => by
        --> s : ℝ;  hs : s ∈ Set.Ioo r 1
        --> ⊢ ∑ i ∈ range (nU + nU), rho i * s ^ (2 + hf i - 1) = Uf s * Uf s / max r s
        rw [Uf, cut_in _ ⟨hr.trans hs.1, hs.2⟩, ρe s (hr.trans hs.1), max_eq_right hs.1.le, pv, sum_div]
        --> ⊢ ∑ i ∈ range (nU + nU), rho i * s ^ (2 + hf i - 1) = ∑ i ∈ range (nU + nU), rho i * s ^ (2 + hf i) / s
        simp only [Real.rpow_sub_one (hr.trans hs.1).ne', mul_div_assoc]) rfl
    --> I2 : HasInt (volume.restrict (Set.Ioo r 1)) (fun s => Uf s * Uf s / max r s) (∑ i ∈ range (nU + nU), rho i * ((1 ^ (2 + hf i) - r ^ (2 + hf i)) / (2 + hf i)))
    rw [← pv_sqrt hr.le, newton, int_cut fun s hs => by simp [Uf, far s hs], ioo_int zero_le_one, ← intervalIntegral.integral_add_adjacent_intervals
      ((intervalIntegrable_iff_integrableOn_Ioo_of_le hr.le).2 I1.1) ((intervalIntegrable_iff_integrableOn_Ioo_of_le c.le).2 I2.1), ← ioo_int hr.le, ← ioo_int c.le,
      I1.2, I2.2, Φf_in ⟨hr, c⟩]
    --> ⊢ pv nP 0 Phi r - (∑ i ∈ range (nU + nU), rho i / r * ((r ^ (3 + hf i) - 0 ^ (3 + hf i)) / (3 + hf i)) + ∑ i ∈ range (nU + nU), rho i * ((1 ^ (2 + hf i) - r ^ (2 + hf i)) / (2 + hf i))) = pv (nU + nU + 3 + 1) 0 dPhi r
    simp only [pv, dPhi, add_mul _ _ (r ^ (0 + hf _)), sub_mul _ _ (r ^ (0 + hf _)), sum_add_distrib, sum_sub_distrib]
    --> ⊢ ∑ i ∈ range nP, Phi i * r ^ (0 + hf i) - … = ∑ x ∈ range (nU + nU + 3 + 1), (if x < nP then Phi x else 0) * r ^ (0 + hf x) - ∑ x ∈ range (nU + nU + 3 + 1), (if x = 0 then ∑ j ∈ range (nU + nU), rho j / (2 + hf j) else 0) * r ^ (0 + hf x) + ∑ x ∈ range (nU + nU + 3 + 1), (if 4 ≤ x ∧ x - 4 < nU + nU then rho (x - 4) / ((2 + hf (x - 4)) * (3 + hf (x - 4))) else 0) * r ^ (0 + hf x)
    rw [sum_pad (by omega), sum_put1 (by omega) fun j => rho j / ((2 + hf j) * (3 + hf j)), sub_add]; congr 1
    --> ⊢ … + … = … - ∑ i ∈ range (nU + nU), rho i / ((2 + hf i) * (3 + hf i)) * r ^ (0 + hf (4 + i))
    simp only [ite_mul, zero_mul, sum_ite_eq', mem_range, Nat.succ_pos, if_true, sum_mul, ← sum_add_distrib, ← sum_sub_distrib]
    --> ⊢ ∑ x ∈ range (nU + nU), (rho x / r * ((r ^ (3 + hf x) - 0 ^ (3 + hf x)) / (3 + hf x)) + rho x * ((1 ^ (2 + hf x) - r ^ (2 + hf x)) / (2 + hf x))) = ∑ x ∈ range (nU + nU), (rho x / (2 + hf x) * r ^ (0 + hf 0) - rho x / ((2 + hf x) * (3 + hf x)) * r ^ (0 + hf (4 + x)))
    refine sum_congr rfl fun j _ => ?_
    --> j : ℕ;  x✝ : j ∈ range (nU + nU)
    --> ⊢ rho j / r * ((r ^ (3 + hf j) - 0 ^ (3 + hf j)) / (3 + hf j)) + rho j * ((1 ^ (2 + hf j) - r ^ (2 + hf j)) / (2 + hf j)) = rho j / (2 + hf j) * r ^ (0 + hf 0) - rho j / ((2 + hf j) * (3 + hf j)) * r ^ (0 + hf (4 + j))
    have := hf_nonneg j
    --> this : 0 ≤ hf j
    rw [Real.zero_rpow (by positivity), Real.one_rpow, show 0 + hf (4 + j) = 2 + hf j by simp [hf]; ring, show 0 + hf 0 = 0 by simp [hf], Real.rpow_zero,
      show 3 + hf j = 2 + hf j + 1 by ring, Real.rpow_add_one hr.ne']
    --> ⊢ rho j / r * ((r ^ (2 + hf j) * r - 0) / (2 + hf j + 1)) + rho j * ((1 - r ^ (2 + hf j)) / (2 + hf j)) = rho j / (2 + hf j) * 1 - rho j / ((2 + hf j) * (2 + hf j + 1)) * r ^ (2 + hf j)
    field_simp; /-> ⊢ rho j * ((2 + hf j) * (r * r ^ (2 + hf j) - 0) + r * (2 + hf j + 1) * (1 - r ^ (2 + hf j))) = rho j * r * (2 + hf j + 1 - r ^ (2 + hf j)) -/ ring
  have bh := pv_bdm (nV + nU) le_rfl hU
  --> bh : Bdm (cut (pv (nV + nU) 0 hU))
  refine ⟨z0, g0, r0, r1, by linarith [mul_nonneg g0.le η0], rfl, rfl, h1, h2, h3, h4, rad, far, nm, pv_bdm _ zero_le_one _, Φf_bdm, pv_bdm _ le_rfl _,
    fun r hr => cut_far _ hr.le, close, ?_, fun f h => (weak f h).trans (int_cut fun r hr => by simp [cut_far _ hr.le]).symm, ⟨DD, ?_, fun r => ?_⟩,
    grid node, fun P hP le f h l hl nd => ?_⟩
  --> ⊢ Nle μp (cut (pv (nV + nU) 0 hU)) (resid - gg * eta)
  · rw [resid, add_sub_cancel_right, ← pv_ip (a := 0) (b := 0) (by simp) one_pos]
    --> ⊢ Nle μp (cut (pv (nV + nU) 0 hU)) √(ipR (cut (pv (nV + nU) 0 hU)) (cut (pv (nV + nU) 0 hU)))
    refine ⟨?_, Real.sqrt_nonneg _, (Real.sq_sqrt (ipR_nonneg _)).ge⟩
    --> ⊢ MemLp (cut (pv (nV + nU) 0 hU)) 2 μp
    have := ((memLp_indicator_iff_restrict (μ := volume) (measurableSet_Ioo (a := (0 : ℝ)) (b := 1))).2 bh.memLp).restrict (Set.Ioi 0)
    --> this : MemLp ((Set.Ioo 0 1).indicator (cut (pv (nV + nU) 0 hU))) 2 (volume.restrict (Set.Ioi 0))
    rwa [cut, Set.indicator_indicator, Set.inter_self] at this
  --> ⊢ |DD - ∫ (r : ℝ), Φf r * (Uf r * Uf r) ∂μp| ≤ 4 * zz * Numerics.dist
  · rw [← pv_ip (a := 0) (b := 2) (by norm_num) three_pos] at hD
    --> hD : |DD - ipR (cut (pv nP 0 Phi)) (cut (pv (nU + nU) 2 rho))| ≤ 4 * zz * Numerics.dist
    refine le_trans (le_of_eq ?_) hD; congr 2
    --> ⊢ ∫ (r : ℝ), Φf r * (Uf r * Uf r) ∂μp = ipR (cut (pv nP 0 Phi)) (cut (pv (nU + nU) 2 rho))
    refine integral_congr_ae (.of_forall fun r => ?_)
    --> r : ℝ
    --> ⊢ (fun r => Φf r * (Uf r * Uf r)) r = (fun r => cut (pv nP 0 Phi) r * cut (pv (nU + nU) 2 rho) r) r
    by_cases h : r ∈ Set.Ioo (0 : ℝ) 1
    --> h : r ∈ Set.Ioo 0 1
    · simp only [Φf_in h, Uf, cut_in _ h, ρe r h.1]
    --> h : r ∉ Set.Ioo 0 1
    · simp [Uf, cut_out _ h]
  --> r : ℝ  ⊢ vf r = gg * (Φf r - DD / 2) * Uf r - cut (pv (nV + nU) 0 hU) r
  · by_cases h : r ∈ Set.Ioo (0 : ℝ) 1
    swap; /-> h : r ∉ Set.Ioo 0 1 -/ simp [vf, Uf, cut_out _ h]
    --> h : r ∈ Set.Ioo 0 1
    have : pv (nU + 2) 0 PU r = pv (nU + 2) 0 U2 r + zz * pv nU (1 - 1) U r + (mu - gg * DD / 2) * pv nU 1 U r := by
      simp only [pv, PU, add_mul, sum_add_distrib, mul_assoc, ← mul_sum]
      --> ⊢ ∑ x ∈ range (nU + 2), U2 x * r ^ (0 + hf x) + zz * ∑ i ∈ range (nU + 2), (if i < nU then U i else 0) * r ^ (0 + hf i) + (mu - gg * DD / 2) * ∑ i ∈ range (nU + 2), (if 2 ≤ i ∧ i - 2 < nU then U (i - 2) else 0) * r ^ (0 + hf i) = ∑ x ∈ range (nU + 2), U2 x * r ^ (0 + hf x) + zz * ∑ i ∈ range nU, U i * r ^ (1 - 1 + hf i) + (mu - gg * DD / 2) * ∑ i ∈ range nU, U i * r ^ (1 + hf i)
      rw [sum_pad (by omega), sum_put1 (by omega) U]; /-> ⊢ … + zz * ∑ i ∈ range nU, U i * r ^ (0 + hf i) + (mu - gg * DD / 2) * ∑ i ∈ range nU, U i * r ^ (0 + hf (2 + i)) = … -/ simp only [sub_self, hf_add, show hf 2 = 1 by simp [hf], zero_add]
    have r0 := h.1
    --> r0 : 0 < r
    simp only [vf, Uf, cut_in _ h]; rw [this, U2e r _ (by omega), hUe r r0, Ve h, Pf, pv_shift (a := 1) r0]; field_simp; /-> ⊢ (pv nU (1 - 1 - 1) (fun i => U i * (1 + hf i) * (1 - 1 + hf i)) r + zz * pv nU (1 - 1) U r) * 2 + pv nU (1 - 1) U r * (mu * 2 - gg * DD) * r = pv nU (1 - 1) U r * gg * r * (2 * Φf r - DD) - 2 * (pv nU (1 - 1) U r * (r * (gg * Φf r - mu) - zz) - pv nU (1 - 1 - 1) (fun i => U i * (1 + hf i) * (1 - 1 + hf i)) r) -/ ring
  --> P : ℝ → ℝ;  hP : Bdm P;  le : ∀ r > 0, gg * newton Uf r - gg * eta - mu ≤ P r;  f : ℝ → ℝ;  h : Rad f
  --> l : ℕ;  hl : l < 2;  nd : l = 0 → f (grid node) = 0  ⊢ 0 ≤ Bf zz (fun r => P r - Numerics.gap) l f f
  have n0 : ∀ r > 0, 0 ≤ newton Uf r := fun r hr => integral_nonneg fun s => div_nonneg (mul_self_nonneg _) (by positivity)
  refine h.positive (hP.sub (.const _)) (L := Numerics.slope l 0) (R := Numerics.slope l 1) a1 a3 (fun i hi => (mono i hi).1) (fun x x0 x1 => ?_) (fun x x1 => ?_)
    (ends l hl).1 (ends l hl).2 (fun i hi => (cell l hl i hi).1.imp_right fun (c : l = 0 ∧ i = node) => by rw [c.2, nd c.1]) fun i hi p x hx => (cell l hl i hi).2.trans (add_le_add_left ?_ _)
  --> x : ℝ;  x0 : x > 0;  x1 : x ≤ grid 0  ⊢ -1 / (4 * x ^ 2) ≤ veff zz (fun r => P r - Numerics.gap) l x
  · have : zz / x ≤ 1 / (4 * x ^ 2) := by rw [div_le_div_iff₀ x0 (by positivity)]; /-> ⊢ zz * (4 * x ^ 2) ≤ 1 * x -/ linear_combination x * a2 + 4 * zz * x * x1
    rw [veff, neg_div]; /-> ⊢ -(1 / (4 * x ^ 2)) ≤ ↑l * (↑l + 1) / x ^ 2 - zz / x + (P x - Numerics.gap) -/ linarith only [this, le x x0, mul_nonneg g0.le (n0 x x0), a4, show 0 ≤ l * (l + 1) / x ^ 2 by positivity]
  --> x : ℝ;  x1 : x > 1  ⊢ 0 ≤ veff zz (fun r => P r - Numerics.gap) l x
  · have x0 := one_pos.trans x1
    --> x0 : 0 < x
    have t : 0 ≤ 1 - 1 / x := sub_nonneg.2 (div_le_self zero_le_one x1.le)
    have := le x x0
    --> this : gg * newton Uf x - gg * eta - mu ≤ P x
    have q : 0 ≤ l * (l + 1) / x ^ 2 := by positivity
    rw [out x x1.le] at this; rw [veff]; /-> this : gg * (1 / x) - gg * eta - mu ≤ P x  ⊢ 0 ≤ ↑l * (↑l + 1) / x ^ 2 - zz / x + (P x - Numerics.gap) -/ linear_combination this + q + (1 - 1 / x) * a4 + 1 / x * a5
  --> i : ℕ;  hi : i < cells;  p : 0 < grid i;  x : ℝ;  hx : x ∈ Set.Icc (grid i) (grid (i + 1))
  --> ⊢ Numerics.floor i + 2 * ↑l / grid (i + 1) ^ 2 ≤ veff zz (fun r => P r - Numerics.gap) l x
  have x0 := p.trans_le hx.1
  --> x0 : 0 < x
  have s0 := x0.trans_le hx.2
  --> s0 : 0 < grid (i + 1)
  have t1 : newton Uf (grid (i + 1)) ≤ newton Uf x := (rad.newtonI _).le (rad.newtonI _) fun s => by
    --> s : ℝ  ⊢ Uf s * Uf s / max (grid (i + 1)) s ≤ Uf s * Uf s / max x s
    have := mul_self_nonneg (Uf s); have := hx.2; /-> this✝ : 0 ≤ Uf s * Uf s;  this : x ≤ grid (i + 1) -/ gcongr
  have t2 : pv nP 0 Phi (grid (i + 1)) ≤ eta + newton Uf (grid (i + 1)) := by
    have c : ContinuousAt (newton Uf) (grid (i + 1)) := continuousAt_of_dominated (.of_forall fun r => (rad.newtonI r).1.1) (.of_forall (newton_le Uf))
      (rad.memLp.1.ip rad.memLp.2.1).1 (.of_forall fun s => continuousAt_const.div (by fun_prop) (by positivity))
    refine le_of_tendsto_of_tendsto (b := 𝓝[<] grid (i + 1)) (pv_der _ _ _ s0).continuousAt.continuousWithinAt (Tendsto.const_add eta c.continuousWithinAt) ?_
    --> ⊢ pv nP 0 Phi ≤ᶠ[𝓝[<] grid (i + 1)] fun x => eta + newton Uf x
    filter_upwards [Ioo_mem_nhdsLT s0] with r hr
    --> r : ℝ;  hr : r ∈ Set.Ioo 0 (grid (i + 1))  ⊢ pv nP 0 Phi r ≤ eta + newton Uf r
    rw [← Φf_in ⟨hr.1, hr.2.trans_le (mono i hi).2⟩]; /-> ⊢ Φf r ≤ eta + newton Uf r -/ linarith only [le_of_abs_le (close r hr.1)]
  have t3 : zz / x ≤ zz / grid i := by have := hx.1; /-> this : grid i ≤ x -/ gcongr
  have t4 : 2 * l / grid (i + 1) ^ 2 ≤ l * (l + 1) / x ^ 2 := by
    rw [show (l : ℝ) * (l + 1) = 2 * l by interval_cases l <;> norm_num]; have := hx.2; /-> this : x ≤ grid (i + 1)  ⊢ 2 * ↑l / grid (i + 1) ^ 2 ≤ 2 * ↑l / x ^ 2 -/ gcongr
  rw [Numerics.floor, ← pv_sqrt s0.le, veff]; /-> ⊢ -zz / grid i + gg * (pv nP 0 Phi (grid (i + 1)) - 2 * eta) - mu - Numerics.gap + 2 * ↑l / grid (i + 1) ^ 2 ≤ ↑l * (↑l + 1) / x ^ 2 - zz / x + (P x - Numerics.gap) -/ linear_combination le x x0 + gg * (t1 + t2) + t3 + t4

end

/-! # Block -/
section
open MeasureTheory Finset Filter Topology
open scoped RealInnerProductSpace
open Numerics (hf nP nV zz V nu ww kinS kinL beta)

/-! Exact algebra of kernels that are sums of powers of `x / y` and `y` on the triangle `0 < x < y < 1`. -/

noncomputable def mon (p q x y : ℝ) : ℝ := x ^ p * y ^ (q - p)
lemma mon_exp {x y : ℝ} (hx : 0 < x) (hy : 0 < y) (p q) : mon p q x y = Real.exp (p * Real.log x + (q - p) * Real.log y) := by
  rw [mon, Real.rpow_def_of_pos hx, Real.rpow_def_of_pos hy, ← Real.exp_add]; /-> ⊢ Real.exp (Real.log x * p + Real.log y * (q - p)) = Real.exp (p * Real.log x + (q - p) * Real.log y) -/ ring_nf
lemma mon_mul {x y : ℝ} (hx : 0 < x) (hy : 0 < y) (p q p' q') : mon p q x y * mon p' q' x y = mon (p + p') (q + q') x y := by
  simp only [mon_exp hx hy, ← Real.exp_add]; /-> ⊢ Real.exp (p * Real.log x + (q - p) * Real.log y + (p' * Real.log x + (q' - p') * Real.log y)) = Real.exp ((p + p') * Real.log x + (q + q' - (p + p')) * Real.log y) -/ ring_nf
lemma mon_le {p q x y : ℝ} (hp : 0 ≤ p) (hq : 0 ≤ q) (a : 0 < x) (b : x ≤ y) (c : y < 1) : ‖mon p q x y‖ ≤ 1 := by
  rw [mon_exp a (a.trans_le b), Real.norm_of_nonneg (Real.exp_nonneg _), Real.exp_le_one_iff]
  --> ⊢ p * Real.log x + (q - p) * Real.log y ≤ 0
  linear_combination p * Real.log_le_log a b + q * Real.log_nonpos (a.le.trans b) c.le

lemma mon_int {p q : ℝ} (hp : 0 ≤ p) (hq : 0 ≤ q) : HasInt μt (fun t => mon p q t.1 t.2) (1 / (p + 1) * (1 / (q + 2))) := by
  have : IsFiniteMeasure μt := by unfold μt; /-> ⊢ IsFiniteMeasure ((μ1.prod μ1).restrict {p | p.1 < p.2}) -/ infer_instance
  have i : Integrable (fun t : ℝ × ℝ => mon p q t.1 t.2) μt := (integrable_const 1).mono' (Measurable.aestronglyMeasurable (by unfold mon; /-> ⊢ Measurable fun t => t.1 ^ p * t.2 ^ (q - p) -/ fun_prop))
    (ae_tri.mono fun t h => mon_le hp hq h.1 h.2.1.le h.2.2)
  refine ⟨i, ?_⟩
  --> ⊢ ∫ (x : ℝ × ℝ), (fun t => mon p q t.1 t.2) x ∂μt = 1 / (p + 1) * (1 / (q + 2))
  rw [μt, ← integral_indicator ms_lt, integral_prod_symm _ (IntegrableOn.integrable_indicator i ms_lt)]
  --> ⊢ ∫ (y : ℝ), ∫ (x : ℝ), {p | p.1 < p.2}.indicator (fun t => mon p q t.1 t.2) (x, y) ∂μ1 ∂μ1 = 1 / (p + 1) * (1 / (q + 2))
  refine (((rpow_int (e := q + 2) le_rfl zero_le_one (.inl (by positivity))).cmul (1 / (p + 1))).on measurableSet_Ioo (fun y hy => ?_)
    (by rw [Real.one_rpow, Real.zero_rpow (by positivity), sub_zero])).2
  --> y : ℝ;  hy : y ∈ Set.Ioo 0 1
  --> ⊢ 1 / (p + 1) * y ^ (q + 2 - 1) = ∫ (x : ℝ), {p | p.1 < p.2}.indicator (fun t => mon p q t.1 t.2) (x, y) ∂μ1
  show _ = ∫ x, (Set.Iio y).indicator (fun x => x ^ p * y ^ (q - p)) x ∂μ1
  --> ⊢ 1 / (p + 1) * y ^ (q + 2 - 1) = ∫ (x : ℝ), (Set.Iio y).indicator (fun x => x ^ p * y ^ (q - p)) x ∂μ1
  rw [setIntegral_indicator measurableSet_Iio, Set.Ioo_inter_Iio, min_eq_right hy.2.le, integral_mul_const, ioo_int hy.1.le, integral_rpow (.inl (by linarith)),
    Real.zero_rpow (by positivity), show q + 2 - 1 = p + 1 + (q - p) by ring, Real.rpow_add hy.1 (p + 1)]; /-> ⊢ 1 / (p + 1) * (y ^ (p + 1) * y ^ (q - p)) = (y ^ (p + 1) - 0) / (p + 1) * y ^ (q - p) -/ ring

/-- A polynomial for the electrons' potential. -/
structure Model where
  n : ℕ
  φ : ℕ → ℝ

structure Blk where
  (n m : ℕ)
  (a b : ℝ)
  c : ℕ → ℕ → ℝ

noncomputable def put (n m : ℕ) (c : ℕ → ℕ → ℝ) (di dk i k : ℕ) : ℝ :=
  if di ≤ i ∧ i - di < n then (if dk ≤ k ∧ k - dk < m then c (i - di) (k - dk) else 0) else 0
lemma sum_put {n m di dk N M : ℕ} (h : di + n ≤ N) (h' : dk + m ≤ M) (c F : ℕ → ℕ → ℝ) :
    ∑ i ∈ range N, ∑ k ∈ range M, put n m c di dk i k * F i k = ∑ i ∈ range n, ∑ k ∈ range m, c i k * F (di + i) (dk + k) := by
  rw [sum_comm]
  --> ⊢ ∑ y ∈ range M, ∑ x ∈ range N, put n m c di dk x y * F x y = …
  refine (sum_congr rfl fun k _ => sum_put1 h (fun i => if dk ≤ k ∧ k - dk < m then c i (k - dk) else 0) (F · k)).trans ?_
  --> ⊢ ∑ k ∈ range M, ∑ i ∈ range n, (if dk ≤ k ∧ k - dk < m then c i (k - dk) else 0) * F (di + i) k = …
  rw [sum_comm]; /-> ⊢ ∑ y ∈ range n, ∑ x ∈ range M, (if dk ≤ x ∧ x - dk < m then c y (x - dk) else 0) * F (di + y) x = … -/ exact sum_congr rfl fun i _ => sum_put1 h' _ _
lemma sum2_congr {s t : Finset ℕ} {F G : ℕ → ℕ → ℝ} (h : ∀ i ∈ s, ∀ k ∈ t, F i k = G i k) : ∑ i ∈ s, ∑ k ∈ t, F i k = ∑ i ∈ s, ∑ k ∈ t, G i k :=
  sum_congr rfl fun i hi => sum_congr rfl (h i hi)
lemma sum_rot (s t u : Finset ℕ) (F : ℕ → ℕ → ℕ → ℝ) : ∑ i ∈ s, ∑ k ∈ t, ∑ j ∈ u, F i k j = ∑ j ∈ u, ∑ i ∈ s, ∑ k ∈ t, F i k j :=
  (sum_congr rfl fun _ _ => sum_comm).trans sum_comm

namespace Blk
variable (A B : Blk)
noncomputable def ev : F2 := fun x y => ∑ i ∈ range A.n, ∑ k ∈ range A.m, A.c i k * mon (A.a + hf i) (A.b + hf k) x y
def Ok : Prop := 0 ≤ A.a ∧ 0 ≤ A.b
noncomputable def ip : ℝ := ∑ i ∈ range A.n, ∑ k ∈ range B.m,
  (∑ j ∈ range A.m, A.c i j / (A.b + B.b + hf (j + k) + 2)) * ∑ j ∈ range B.n, B.c j k / (A.a + B.a + hf (i + j) + 1)
noncomputable def S4 (F : ℕ → ℕ → ℕ → ℕ → ℝ) : ℝ :=
  ∑ i ∈ range A.n, ∑ k ∈ range A.m, ∑ j ∈ range B.n, ∑ m ∈ range B.m, A.c i k * B.c j m * F i k j m
variable {A B}

lemma Ok.tb (h : A.Ok) : TB A.ev := ⟨by unfold ev mon; fun_prop, _, fun x y a b c => norm_sum_le_of_le (E := ℝ) _ fun i _ => norm_sum_le_of_le _ fun k _ =>
  norm_mul_le_of_le le_rfl (mon_le (add_nonneg h.1 (hf_nonneg i)) (add_nonneg h.2 (hf_nonneg k)) a b c)⟩

lemma int_mul {α} [MeasurableSpace α] {μ : Measure α} {x y x' y' : α → ℝ} {F : ℕ → ℕ → ℕ → ℕ → ℝ}
    (h : ∀ i < A.n, ∀ k, ∀ j < B.n, ∀ m, HasInt μ (fun t => mon (A.a + hf i) (A.b + hf k) (x t) (y t) * mon (B.a + hf j) (B.b + hf m) (x' t) (y' t)) (F i k j m)) :
    HasInt μ (fun t => A.ev (x t) (y t) * B.ev (x' t) (y' t)) (S4 A B F) :=
  (HasInt.sum _ fun i hi => HasInt.sum (range A.m) fun k _ => HasInt.sum _ fun j hj => HasInt.sum (range B.m) fun m _ =>
    (h i (mem_range.1 hi) k j (mem_range.1 hj) m).cmul (A.c i k * B.c j m)).congr (fun t => by
      --> ⊢ ∑ i ∈ range A.n, ∑ i_1 ∈ range A.m, ∑ i_2 ∈ range B.n, ∑ i_3 ∈ range B.m, A.c i i_1 * B.c i_2 i_3 * (mon (A.a + hf i) (A.b + hf i_1) (x t) (y t) * mon (B.a + hf i_2) (B.b + hf i_3) (x' t) (y' t)) = A.ev (x t) (y t) * B.ev (x' t) (y' t)
      simp only [ev, sum_mul]; simp only [mul_sum, mul_mul_mul_comm (A.c _ _) (B.c _ _)]) rfl

lemma ipI (h : A.Ok) (k : B.Ok) : HasInt μt (fun t => A.ev t.1 t.2 * B.ev t.1 t.2) (A.ip B) := by
  have p := fun {a : ℝ} (h : 0 ≤ a) i => add_nonneg h (hf_nonneg i)
  --> p : ∀ {a : ℝ}, 0 ≤ a → ∀ (i : ℕ), 0 ≤ a + hf i
  refine (int_mul fun i _ l j _ m => (mon_int (add_nonneg (p h.1 i) (p k.1 j)) (add_nonneg (p h.2 l) (p k.2 m))).ae
    (ae_tri.mono fun t h => (mon_mul h.1 (h.1.trans h.2.1) _ _ _ _).symm) rfl).congr (fun _ => rfl) (sum_congr rfl fun i _ => ?_)
  --> i : ℕ;  x✝ : i ∈ range A.n
  --> ⊢ ∑ k ∈ range A.m, ∑ j ∈ range B.n, ∑ m ∈ range B.m, A.c i k * B.c j m * (fun i l j m => 1 / (A.a + hf i + (B.a + hf j) + 1) * (1 / (A.b + hf l + (B.b + hf m) + 2))) i k j m = ∑ k ∈ range B.m, (∑ j ∈ range A.m, A.c i j / (A.b + B.b + hf (j + k) + 2)) * ∑ j ∈ range B.n, B.c j k / (A.a + B.a + hf (i + j) + 1)
  rw [sum_rot]; refine sum_congr rfl fun m _ => ?_
  --> m : ℕ;  x✝ : m ∈ range B.m
  --> ⊢ ∑ i_1 ∈ range A.m, ∑ k ∈ range B.n, A.c i i_1 * B.c k m * … i i_1 k m = (∑ j ∈ range A.m, A.c i j / (A.b + B.b + hf (j + m) + 2)) * ∑ j ∈ range B.n, B.c j m / (A.a + B.a + hf (i + j) + 1)
  rw [sum_mul_sum]; /-> ⊢ … = ∑ i_1 ∈ range A.m, ∑ j ∈ range B.n, A.c i i_1 / (A.b + B.b + hf (i_1 + m) + 2) * (B.c j m / (A.a + B.a + hf (i + j) + 1)) -/ exact sum2_congr fun _ _ _ _ => by simp only [hf_add, add_add_add_comm _ (hf _) _ (hf _)]; /-> x✝² : x✝³ ∈ range A.m;  x✝ : x✝¹ ∈ range B.n  ⊢ A.c i x✝³ * B.c x✝¹ m * (1 / (A.a + B.a + (hf i + hf x✝¹) + 1) * (1 / (A.b + B.b + (hf x✝³ + hf m) + 2))) = A.c i x✝³ / (A.b + B.b + (hf x✝³ + hf m) + 2) * (B.c x✝¹ m / (A.a + B.a + (hf i + hf x✝¹) + 1)) -/ ring
lemma tri_eq (h : A.Ok) (k : B.Ok) : tri A.ev B.ev = A.ip B := (ipI h k).2
end Blk

noncomputable def lev : List Blk → F2
  | [] => fun _ _ => 0
  | B :: t => fun x y => B.ev x y + lev t x y
noncomputable def ipl (A : Blk) : List Blk → ℝ
  | [] => 0
  | B :: t => A.ip B + ipl A t
noncomputable def nrm : List Blk → ℝ
  | [] => 0
  | A :: t => A.ip A + 2 * ipl A t + nrm t
lemma iplI {A : Blk} (h : A.Ok) : ∀ {t : List Blk}, (∀ B ∈ t, B.Ok) → HasInt μt (fun p => A.ev p.1 p.2 * lev t p.1 p.2) (ipl A t)
  | [], _ => by simp [lev, ipl, HasInt]
  | B :: t, k => ((Blk.ipI h (k B (by simp))).add (iplI h (t := t) fun C c => k C (by simp [c]))).congr (fun _ => (mul_add _ _ _).symm) rfl
lemma nrmI : ∀ {t : List Blk}, (∀ B ∈ t, B.Ok) → HasInt μt (fun p => lev t p.1 p.2 * lev t p.1 p.2) (nrm t)
  | [], _ => by simp [lev, nrm, HasInt]
  | B :: t, k => have b := k B (by simp); have r : ∀ C ∈ t, C.Ok := fun C c => k C (by simp [c])
    (((Blk.ipI b b).add ((iplI b r).cmul 2)).add (nrmI r)).congr (fun _ => by simp only [lev]; ring) rfl

namespace Blk
variable (A S L : Blk)
noncomputable def r0 (p : ℕ) : ℝ := (A.a + S.a + 1 + hf p) / 2
noncomputable def r1 (p : ℕ) : ℝ := (S.a + A.b + 1 - A.a + (hf p - hf A.n)) / 2
noncomputable def r2 (p : ℕ) : ℝ := (A.b + S.b + 1 - A.a - S.a + (hf p - hf (A.n + L.n))) / 2
noncomputable def pc : Blk := ⟨A.n, A.n + L.n, A.a, A.a + S.a, fun i k => if i ≤ k ∧ k - i < L.n then
  ∑ j ∈ range A.m, A.c i j * ∑ m ∈ range S.m, L.c (k - i) m / r2 A S L (j + (A.n - i) + m + (L.n - (k - i))) else 0⟩
noncomputable def t2 (d k : ℕ) : ℝ := ∑ j ∈ range S.n, S.c j k / r1 A S (d + j) - ∑ j ∈ range L.n, L.c j k / r2 A S L (d + k + (L.n - j))
noncomputable def pb : Blk := ⟨A.n, A.m + S.m, A.a, A.b + S.b + 1, fun i k =>
  ∑ j ∈ range A.m, if j ≤ k ∧ k - j < S.m then A.c i j * t2 A S L (j + (A.n - i)) (k - j) else 0⟩
noncomputable def pa : Blk := ⟨A.m + S.n, A.m + S.m, S.a + A.b + 1, A.b + S.b + 1, fun i k => ∑ j ∈ range A.m,
  put S.n S.m (fun i k => (∑ p ∈ range A.n, (A.c p j / r0 A S (p + i) - A.c p j / r1 A S (j + (A.n - p) + i))) * S.c i k) j j i k⟩
/-- Twice the operator product of `A` with the kernel that is `S` above the diagonal and `L` below. -/
noncomputable def product : List Blk := [pc A S L, pb A S L, pa A S]

/-- The powers of `x / y` start at a whole number, and those of `y` just above one, so that no integral gives a logarithm. -/
def Off : Prop := ∃ i k : ℕ, A.a = i ∧ A.b = k + (beta - 2)
variable {A S L}
lemma Off.ok (h : A.Off) : A.Ok := by
  obtain ⟨i, k, a, b⟩ := h; rw [Ok, a, b, beta, add_sub_cancel_left]; /-> i k : ℕ;  a : A.a = ↑i;  b : A.b = ↑k + (beta - 2)  ⊢ 0 ≤ ↑i ∧ 0 ≤ ↑k + 1 / 9007199254740992 -/ constructor <;> positivity
lemma product_ok (h : A.Ok) (k : S.Ok) : ∀ B ∈ product A S L, B.Ok := by
  obtain ⟨_, _⟩ := h; obtain ⟨_, _⟩ := k
  --> left✝¹ : 0 ≤ A.a;  right✝¹ : 0 ≤ A.b;  left✝ : 0 ≤ S.a;  right✝ : 0 ≤ S.b
  simp only [product, List.forall_mem_cons, Ok, pa, pb, pc]; /-> ⊢ (0 ≤ A.a ∧ 0 ≤ A.a + S.a) ∧ (0 ≤ A.a ∧ 0 ≤ A.b + S.b + 1) ∧ (0 ≤ S.a + A.b + 1 ∧ 0 ≤ A.b + S.b + 1) ∧ ∀ x ∈ [], 0 ≤ x.a ∧ 0 ≤ x.b -/ refine ⟨⟨?_, ?_⟩, ⟨?_, ?_⟩, ⟨?_, ?_⟩, by simp⟩ <;> positivity

lemma product_ev (h : A.Off) (h' : S.Off) (e : L.m = S.m ∧ L.a = S.a ∧ L.b = S.b) {x y : ℝ} (hx : 0 < x) (xy : x < y) (y1 : y < 1) :
    lev (product A S L) x y = 2 * cmp3 A.ev A.ev S.ev L.ev x y := by
  have hy := hx.trans xy
  --> hy : 0 < y
  obtain ⟨a1, a2, ea, eb⟩ := h; obtain ⟨s1, s2, es, et⟩ := h'
  --> a1 a2 : ℕ;  ea : A.a = ↑a1;  eb : A.b = ↑a2 + (beta - 2);  s1 s2 : ℕ;  es : S.a = ↑s1
  --> et : S.b = ↑s2 + (beta - 2)
  have nz : ∀ (n : ℤ) (t : ℝ), n < 2 * t → 2 * t < n + 1 → t ≠ 0 := fun n t p q c => by
    --> n : ℤ;  t : ℝ;  p : ↑n < 2 * t;  q : 2 * t < ↑n + 1;  c : t = 0  ⊢ False
    rw [c, mul_zero] at p q; norm_cast at p q; /-> p : n < 0;  q : 0 < n + 1 -/ omega
  let α := fun k j m : ℕ => mon (S.a + A.b + 1 + hf (k + j)) (A.b + S.b + 1 + hf (k + m)) x y
  let β := fun i k m : ℕ => mon (A.a + hf i) (A.b + S.b + 1 + hf (k + m)) x y
  let γ := fun i j : ℕ => mon (A.a + hf i) (A.a + S.a + hf (i + j)) x y
  have piece : ∀ {s t e C u v r : ℝ} {F : ℝ → ℝ}, 0 ≤ s → s ≤ t → (0 < e ∨ 0 < s ∧ e ≠ 0) → (∀ z > 0, C * z ^ (e - 1) = F z) → C * t ^ e = u → C * s ^ e = v →
      r = e / 2 → HasInt (volume.restrict (Set.Ioo s t)) F (r⁻¹ * (u - v) / 2) := fun {s t e C u v r F} a b c d f g k =>
    ((rpow_int a b c).cmul C).on measurableSet_Ioo (fun z hz => d z (a.trans_lt hz.1)) (by rw [← f, ← g, k]; /-> s t e C u v r : ℝ;  F : ℝ → ℝ;  a : 0 ≤ s;  b : s ≤ t;  c : 0 < e ∨ 0 < s ∧ e ≠ 0;  d : ∀ z > 0, C * z ^ (e - 1) = F z;  f : C * t ^ e = u;  g : C * s ^ e = v;  k : r = e / 2  ⊢ C * ((t ^ e - s ^ e) / e) = (e / 2)⁻¹ * (C * t ^ e - C * s ^ e) / 2 -/ ring)
  have I1 := int_mul (A := A) (B := S) (x := id) (y := fun _ => x) (x' := id) (y' := fun _ => y) (μ := volume.restrict (Set.Ioo 0 x))
    (F := fun i k j m => (r0 A S (i + j))⁻¹ * (α k j m - 0) / 2) fun i _ k j _ m => by
      --> i : ℕ;  x✝¹ : i < A.n;  k j : ℕ;  x✝ : j < S.n;  m : ℕ
      --> ⊢ HasInt (volume.restrict (Set.Ioo 0 x)) (fun t => mon (A.a + hf i) (A.b + hf k) (id t) x * mon (S.a + hf j) (S.b + hf m) (id t) y) ((A.r0 S (i + j))⁻¹ * (α k j m - 0) / 2)
      have p : 0 < A.a + S.a + 1 + hf (i + j) := by rw [ea, es, hf]; /-> ⊢ 0 < ↑a1 + ↑s1 + 1 + ↑(i + j) / 2 -/ positivity
      refine piece (C := x ^ (A.b + hf k - (A.a + hf i)) * y ^ (S.b + hf m - (S.a + hf j))) le_rfl hx.le (.inl p) (fun z hz => ?_) ?_ (by rw [Real.zero_rpow p.ne', mul_zero]) rfl
      --> z : ℝ;  hz : z > 0
      --> ⊢ x ^ (A.b + hf k - (A.a + hf i)) * y ^ (S.b + hf m - (S.a + hf j)) * z ^ (A.a + S.a + 1 + hf (i + j) - 1) = mon (A.a + hf i) (A.b + hf k) (id z) x * mon (S.a + hf j) (S.b + hf m) (id z) y
      all_goals simp (disch := assumption) only [α, id, mon, Real.rpow_def_of_pos, ← Real.exp_add, hf_add]; ring_nf
  --> I1 : HasInt (volume.restrict (Set.Ioo 0 x)) (fun t => A.ev (id t) x * S.ev (id t) y) (A.S4 S fun i k j m => (A.r0 S (i + j))⁻¹ * (α k j m - 0) / 2)
  have I2 := int_mul (A := A) (B := S) (x := fun _ => x) (y := id) (x' := id) (y' := fun _ => y) (μ := volume.restrict (Set.Ioo x y))
    (F := fun i k j m => (r1 A S (k + (A.n - i) + j))⁻¹ * (β i k m - α k j m) / 2) fun i hi k j _ m => by
      --> i : ℕ;  hi : i < A.n;  k j : ℕ;  x✝ : j < S.n;  m : ℕ
      --> ⊢ HasInt (volume.restrict (Set.Ioo x y)) (fun t => mon (A.a + hf i) (A.b + hf k) x (id t) * mon (S.a + hf j) (S.b + hf m) (id t) y) ((A.r1 S (k + (A.n - i) + j))⁻¹ * (β i k m - α k j m) / 2)
      refine piece (C := x ^ (A.a + hf i) * y ^ (S.b + hf m - (S.a + hf j))) (e := S.a + A.b + 1 - A.a + hf k + hf j - hf i) hx.le xy.le
        (.inr ⟨hx, by apply nz (2 * (s1 + a2 + 1 - a1) + k + j - i) <;> simp only [ea, eb, es, hf, beta] <;> push_cast <;> linarith only⟩) (fun z hz => ?_) ?_ ?_
        (by simp only [r1, hf]; push_cast [hi.le]; congr 1; /-> ⊢ S.a + A.b + 1 - A.a + ((↑k + (↑A.n - ↑i) + ↑j) / 2 - ↑A.n / 2) = S.a + A.b + 1 - A.a + ↑k / 2 + ↑j / 2 - ↑i / 2 -/ ring)
      --> z : ℝ;  hz : z > 0
      --> ⊢ x ^ (A.a + hf i) * y ^ (S.b + hf m - (S.a + hf j)) * z ^ (S.a + A.b + 1 - A.a + hf k + hf j - hf i - 1) = mon (A.a + hf i) (A.b + hf k) x (id z) * mon (S.a + hf j) (S.b + hf m) (id z) y
      all_goals simp (disch := assumption) only [α, β, id, mon, Real.rpow_def_of_pos, ← Real.exp_add, hf_add]; ring_nf
  --> I2 : HasInt (volume.restrict (Set.Ioo x y)) (fun t => A.ev x (id t) * S.ev (id t) y) (A.S4 S fun i k j m => (A.r1 S (k + (A.n - i) + j))⁻¹ * (β i k m - α k j m) / 2)
  have I3 := int_mul (A := A) (B := L) (x := fun _ => x) (y := id) (x' := fun _ => y) (y' := id) (μ := volume.restrict (Set.Ioo y 1))
    (F := fun i k j m => (r2 A S L (k + (A.n - i) + m + (L.n - j)))⁻¹ * (γ i j - β i k m) / 2) fun i hi k j hj m => by
      --> i : ℕ;  hi : i < A.n;  k j : ℕ;  hj : j < L.n;  m : ℕ
      --> ⊢ HasInt (volume.restrict (Set.Ioo y 1)) (fun t => mon (A.a + hf i) (A.b + hf k) x (id t) * mon (L.a + hf j) (L.b + hf m) y (id t)) ((A.r2 S L (k + (A.n - i) + m + (L.n - j)))⁻¹ * (γ i j - β i k m) / 2)
      refine piece (C := x ^ (A.a + hf i) * y ^ (S.a + hf j)) (e := A.b + S.b + 1 - A.a - S.a + hf k + hf m - hf i - hf j) hy.le y1.le
        (.inr ⟨hy, by apply nz (2 * (a2 + s2 + 1 - a1 - s1) + k + m - i - j) <;> simp only [ea, eb, es, et, hf, beta] <;> push_cast <;> linarith only⟩) (fun z hz => ?_)
        (by rw [Real.one_rpow, mul_one]; simp only [γ, mon, hf_add]; ring_nf) ?_ (by simp only [r2, hf]; push_cast [hi.le, hj.le]; congr 1; /-> ⊢ A.b + S.b + 1 - A.a - S.a + ((↑k + (↑A.n - ↑i) + ↑m + (↑L.n - ↑j)) / 2 - (↑A.n + ↑L.n) / 2) = A.b + S.b + 1 - A.a - S.a + ↑k / 2 + ↑m / 2 - ↑i / 2 - ↑j / 2 -/ ring)
      --> z : ℝ;  hz : z > 0
      --> ⊢ x ^ (A.a + hf i) * y ^ (S.a + hf j) * z ^ (A.b + S.b + 1 - A.a - S.a + hf k + hf m - hf i - hf j - 1) = mon (A.a + hf i) (A.b + hf k) x (id z) * mon (L.a + hf j) (L.b + hf m) y (id z)
      all_goals simp (disch := assumption) only [e, β, id, mon, Real.rpow_def_of_pos, ← Real.exp_add, hf_add]; ring_nf
  --> I3 : HasInt (volume.restrict (Set.Ioo y 1)) (fun t => A.ev x (id t) * L.ev y (id t)) (A.S4 L fun i k j m => (A.r2 S L (k + (A.n - i) + m + (L.n - j)))⁻¹ * (γ i j - β i k m) / 2)
  have qa : (pa A S).ev x y = S4 A S fun i k j m => ((r0 A S (i + j))⁻¹ - (r1 A S (k + (A.n - i) + j))⁻¹) * α k j m := by
    simp only [ev, pa, sum_mul _ _ (mon _ _ _ _)]; rw [sum_rot, S4, sum_comm (s := range A.n)]
    --> ⊢ ∑ j ∈ range A.m, ∑ i ∈ range (A.m + S.n), ∑ k ∈ range (A.m + S.m), put S.n S.m (fun i k => (∑ p ∈ range A.n, (A.c p j / A.r0 S (p + i) - A.c p j / A.r1 S (j + (A.n - p) + i))) * S.c i k) j j i k * mon (S.a + A.b + 1 + hf i) (A.b + S.b + 1 + hf k) x y = ∑ y ∈ range A.m, ∑ x ∈ range A.n, ∑ j ∈ range S.n, ∑ m ∈ range S.m, A.c x y * S.c j m * (((A.r0 S (x + j))⁻¹ - (A.r1 S (y + (A.n - x) + j))⁻¹) * α y j m)
    refine sum_congr rfl fun k hk => ?_
    --> k : ℕ;  hk : k ∈ range A.m
    --> ⊢ ∑ i ∈ range (A.m + S.n), ∑ k_1 ∈ range (A.m + S.m), put S.n S.m (fun i k_2 => (∑ p ∈ range A.n, (A.c p k / A.r0 S (p + i) - A.c p k / A.r1 S (k + (A.n - p) + i))) * S.c i k_2) k k i k_1 * mon (S.a + A.b + 1 + hf i) (A.b + S.b + 1 + hf k_1) x y = ∑ x ∈ range A.n, ∑ j ∈ range S.n, ∑ m ∈ range S.m, A.c x k * S.c j m * (((A.r0 S (x + j))⁻¹ - (A.r1 S (k + (A.n - x) + j))⁻¹) * α k j m)
    have := mem_range.1 hk
    --> this : k < A.m
    rw [sum_put (by omega) (by omega)]; simp only [sum_mul]; rw [sum_rot]
    --> ⊢ ∑ j ∈ range A.n, ∑ i ∈ range S.n, ∑ k_1 ∈ range S.m, (A.c j k / A.r0 S (j + i) - A.c j k / A.r1 S (k + (A.n - j) + i)) * S.c i k_1 * mon (S.a + A.b + 1 + hf (k + i)) (A.b + S.b + 1 + hf (k + k_1)) x y = …
    exact sum_congr rfl fun _ _ => sum2_congr fun _ _ _ _ => by ring
  have qb : (pb A S L).ev x y = (S4 A S fun i k j m => (r1 A S (k + (A.n - i) + j))⁻¹ * β i k m) - S4 A L fun i k j m => (r2 A S L (k + (A.n - i) + m + (L.n - j)))⁻¹ * β i k m := by
    rw [S4, S4, ← sum_sub_distrib]
    --> ⊢ (A.pb S L).ev x y = ∑ x ∈ range A.n, (∑ k ∈ range A.m, ∑ j ∈ range S.n, ∑ m ∈ range S.m, A.c x k * S.c j m * ((A.r1 S (k + (A.n - x) + j))⁻¹ * β x k m) - ∑ k ∈ range A.m, ∑ j ∈ range L.n, ∑ m ∈ range L.m, A.c x k * L.c j m * ((A.r2 S L (k + (A.n - x) + m + (L.n - j)))⁻¹ * β x k m))
    refine sum_congr rfl fun i _ => (sum_conv _ _ (fun j m => A.c i j * t2 A S L (j + (A.n - i)) m) _).trans ?_
    --> i : ℕ;  x✝ : i ∈ range A.n
    --> ⊢ ∑ i_1 ∈ range A.m, ∑ j ∈ range S.m, A.c i i_1 * A.t2 S L (i_1 + (A.n - i)) j * mon ((A.pb S L).a + hf i) ((A.pb S L).b + hf (i_1 + j)) x y = ∑ k ∈ range A.m, ∑ j ∈ range S.n, ∑ m ∈ range S.m, A.c i k * S.c j m * ((A.r1 S (k + (A.n - i) + j))⁻¹ * β i k m) - ∑ k ∈ range A.m, ∑ j ∈ range L.n, ∑ m ∈ range L.m, A.c i k * L.c j m * ((A.r2 S L (k + (A.n - i) + m + (L.n - j)))⁻¹ * β i k m)
    rw [← sum_sub_distrib]; refine sum_congr rfl fun k _ => ?_
    --> k : ℕ;  x✝ : k ∈ range A.m
    --> ⊢ ∑ j ∈ range S.m, A.c i k * A.t2 S L (k + (A.n - i)) j * mon ((A.pb S L).a + hf i) ((A.pb S L).b + hf (k + j)) x y = … - …
    rw [sum_comm (s := range S.n), sum_comm (s := range L.n), e.1, ← sum_sub_distrib]; refine sum_congr rfl fun m _ => ?_
    --> m : ℕ;  x✝ : m ∈ range S.m
    --> ⊢ A.c i k * A.t2 S L (k + (A.n - i)) m * mon ((A.pb S L).a + hf i) ((A.pb S L).b + hf (k + m)) x y = ∑ x ∈ range S.n, A.c i k * S.c x m * ((A.r1 S (k + (A.n - i) + x))⁻¹ * β i k m) - ∑ x ∈ range L.n, A.c i k * L.c x m * ((A.r2 S L (k + (A.n - i) + m + (L.n - x)))⁻¹ * β i k m)
    simp only [t2, div_eq_mul_inv, mul_sub, sub_mul, mul_sum, sum_mul, mul_assoc]; /-> ⊢ ∑ x_1 ∈ range S.n, A.c i k * (S.c x_1 m * ((A.r1 S (k + (A.n - i) + x_1))⁻¹ * …)) - ∑ x_1 ∈ range L.n, A.c i k * (L.c x_1 m * ((A.r2 S L (k + (A.n - i) + m + (L.n - x_1)))⁻¹ * mon ((A.pb S L).a + hf i) ((A.pb S L).b + hf (k + m)) x y)) = ∑ x ∈ range S.n, A.c i k * (S.c x m * …) - ∑ x ∈ range L.n, A.c i k * (L.c x m * …) -/ rfl
  have qc : (pc A S L).ev x y = S4 A L fun i k j m => (r2 A S L (k + (A.n - i) + m + (L.n - j)))⁻¹ * γ i j := by
    refine sum_congr rfl fun i hi => (sum_put1 (Nat.add_le_add_right (mem_range.1 hi).le _)
      (fun q => ∑ j ∈ range A.m, A.c i j * ∑ m ∈ range S.m, L.c q m / r2 A S L (j + (A.n - i) + m + (L.n - q))) _).trans ?_
    --> i : ℕ;  hi : i ∈ range A.n
    --> ⊢ ∑ i_1 ∈ range L.n, (∑ j ∈ range A.m, A.c i j * ∑ m ∈ range S.m, L.c i_1 m / A.r2 S L (j + (A.n - i) + m + (L.n - i_1))) * mon ((A.pc S L).a + hf i) ((A.pc S L).b + hf (i + i_1)) x y = ∑ k ∈ range A.m, ∑ j ∈ range L.n, ∑ m ∈ range L.m, A.c i k * L.c j m * (fun i k j m => …) i k j m
    simp only [div_eq_mul_inv, mul_sum, sum_mul, e.1, mul_assoc]; /-> ⊢ ∑ x_1 ∈ range L.n, ∑ x_2 ∈ range A.m, ∑ x_3 ∈ range S.m, A.c i x_2 * (L.c x_1 x_3 * ((A.r2 S L (x_2 + (A.n - i) + x_3 + (L.n - x_1)))⁻¹ * mon ((A.pc S L).a + hf i) ((A.pc S L).b + hf (i + x_1)) x y)) = ∑ x ∈ range A.m, ∑ x_1 ∈ range L.n, ∑ x_2 ∈ range S.m, A.c i x * (L.c x_1 x_2 * ((A.r2 S L (x + (A.n - i) + x_2 + (L.n - x_1)))⁻¹ * γ i x_1)) -/ exact sum_comm
  simp only [id] at I1 I2 I3
  --> I1 : HasInt (volume.restrict (Set.Ioo 0 x)) (fun t => A.ev t x * S.ev t y) …
  --> I2 : HasInt (volume.restrict (Set.Ioo x y)) (fun t => A.ev x t * S.ev t y) …
  --> I3 : HasInt (volume.restrict (Set.Ioo y 1)) (fun t => A.ev x t * L.ev y t) …
  simp only [lev, product, qa, qb, qc, cmp3, I1.2, I2.2, I3.2]
  simp only [S4, sub_zero, ← mul_div_assoc, ← sum_div, mul_sub, sub_mul, sum_sub_distrib]; ring

variable (M : Model) (v : ℝ) (G : Blk)
noncomputable def dS : Blk := ⟨G.n, G.m, G.a - 1, G.b - 1, fun i k => G.c i k * (G.a + hf i)⟩
noncomputable def dL : Blk := ⟨G.n, G.m, G.a, G.b - 1, fun i k => G.c i k * (G.b + hf k - (G.a + hf i))⟩
lemma derS {x : ℝ} (hx : 0 < x) (y) : HasDerivAt (G.ev · y) (G.dS.ev x y) x :=
  HasDerivAt.fun_sum fun i _ => HasDerivAt.fun_sum fun k _ => (((Real.hasDerivAt_rpow_const (.inl hx.ne')).mul_const _).const_mul _).congr_deriv (by
    --> ⊢ G.c i k * ((G.a + hf i) * x ^ (G.a + hf i - 1) * y ^ (G.b + hf k - (G.a + hf i))) = G.dS.c i k * mon (G.dS.a + hf i) (G.dS.b + hf k) x y
    simp only [dS, mon]; /-> ⊢ … = G.c i k * (G.a + hf i) * (x ^ (G.a - 1 + hf i) * y ^ (G.b - 1 + hf k - (G.a - 1 + hf i))) -/ ring_nf)
lemma derL {y : ℝ} (hy : 0 < y) (x) : HasDerivAt (G.ev x) (G.dL.ev x y) y :=
  HasDerivAt.fun_sum fun i _ => HasDerivAt.fun_sum fun k _ => (((Real.hasDerivAt_rpow_const (.inl hy.ne')).const_mul _).const_mul _).congr_deriv (by
    --> ⊢ G.c i k * (x ^ (G.a + hf i) * ((G.b + hf k - (G.a + hf i)) * y ^ (G.b + hf k - (G.a + hf i) - 1))) = G.dL.c i k * mon (G.dL.a + hf i) (G.dL.b + hf k) x y
    simp only [dL, mon]; /-> ⊢ … = G.c i k * (G.b + hf k - (G.a + hf i)) * (x ^ (G.a + hf i) * y ^ (G.b - 1 + hf k - (G.a + hf i))) -/ ring_nf)

/-- `h` applied to the smaller variable, to the larger one, and their sum, when `v = 2l + 1`. -/
noncomputable def hS : Blk := ⟨G.n + (M.n + 2), G.m + (M.n + 2) + 1, G.a - 1, G.b - 2, fun i k =>
  put (G.n - 2) G.m (fun i k => kinS v (i + 2) * G.c (i + 2) k) 0 0 i k + ∑ j ∈ range (M.n + 2), Vof M.φ j * put G.n G.m G.c j (j + 2) i k⟩
noncomputable def hL : Blk := ⟨G.n + 2, G.m + (M.n + 2) + 1, G.a - 1, G.b - 2, fun i k =>
  put G.n G.m (fun i k => kinL v i k * G.c i k) 2 0 i k + ∑ j ∈ range (M.n + 2), Vof M.φ j * put G.n G.m G.c 2 (j + 2) i k⟩
noncomputable def hW : Blk := ⟨G.n + (M.n + 2), G.m + (M.n + 2) + 1, G.a - 1, G.b - 2, fun i k => (hS M v G).c i k + put (G.n + 2) (G.m + (M.n + 2) + 1) (hL M v G).c 0 0 i k⟩
lemma hW_ev (x y) : (hW M v G).ev x y = (hS M v G).ev x y + (hL M v G).ev x y := by
  simp only [ev, hW, add_mul _ _ (mon _ _ _ _), sum_add_distrib]
  rw [sum_put (by omega) (by omega)]; simp only [zero_add]; rfl

/-- The conditions at the origin, on the diagonal and at the wall. -/
structure BC (l : ℕ) : Prop where
  ea : G.a = l + 1
  eb : G.b = beta
  one : ∀ k < G.m, G.c 1 k = 0
  diag : ∀ k < G.m, ∑ i ∈ range G.n, G.c i k * (nu l + hf i - ww i k) = 0
  wall : ∀ i < G.n, ∑ k ∈ range G.m, G.c i k = 0 ∧ ∑ k ∈ range G.m, G.c i k * hf k = 0
variable {M v G} {l : ℕ}
lemma BC.off (h : G.BC l) : G.Off := ⟨l + 1, 2, by simp [h.ea], by simp [h.eb]⟩
lemma BC.offS (h : G.BC l) : (hS M v G).Off := ⟨l, 0, by simp [hS, h.ea], by simp [hS, h.eb]⟩
lemma BC.split (h : G.BC l) (k : A.Ok) : A.ip (hW M v G) = tri A.ev (hS M v G).ev + tri A.ev (hL M v G).ev := by
  have o := (h.offS (M := M) (v := v)).ok
  --> o : (hS M v G).Ok
  rw [tri_eq k o, tri_eq (B := hL M v G) k o]; /-> ⊢ A.ip (hW M v G) = A.ip (hS M v G) + A.ip (hL M v G) -/ exact (ipI (B := hW M v G) k o).eq ((ipI k o).add (ipI (B := hL M v G) k o)) fun _ => by rw [hW_ev, mul_add]

lemma BC.dom (h : G.BC l) {P : ℝ → ℝ} (hP : Bdm P) (eP : ∀ {r}, r ∈ Set.Ioo (0 : ℝ) 1 → pv (M.n + 2) (-1) (Vof M.φ) r = P r - zz / r)
    {T} (hT : IsK T (glue G.ev G.ev)) : ∃ W, IsT W (hS M (nu l) G).ev (hL M (nu l) G).ev ∧ Dom zz P l T W ∧
    ∀ x ∈ Set.Ioo (0 : ℝ) 1, ∀ y ∈ Set.Ioo (0 : ℝ) 1, (hS M (nu l) G).ev x y = veff zz P l x * G.ev x y - G.dS.dS.ev x y ∧
      (hL M (nu l) G).ev x y = veff zz P l y * G.ev x y - G.dL.dL.ev x y := by
  have o := h.off.ok
  --> o : G.Ok
  have o1 := (h.offS (M := M) (v := nu l)).ok
  --> o1 : (hS M (nu l) G).Ok
  have b1 : 0 ≤ G.b - 1 := by linarith [show 0 ≤ G.b - 2 from o1.2]
  obtain ⟨W, hW⟩ := (o1.tb.glue (Ok.tb (A := hL M (nu l) G) o1)).exists
  --> W : H1 →L[ℝ] H1;  hW : IsK W (glue (hS M (nu l) G).ev (hL M (nu l) G).ev)
  have eS : ∀ x ∈ Set.Ioo (0 : ℝ) 1, ∀ y > 0, (hS M (nu l) G).ev x y = veff zz P l x * G.ev x y - G.dS.dS.ev x y := fun x hx y hy => by
    --> x : ℝ;  hx : x ∈ Set.Ioo 0 1;  y : ℝ;  hy : y > 0
    --> ⊢ (hS M (nu l) G).ev x y = veff zz P l x * G.ev x y - G.dS.dS.ev x y
    have x0 := hx.1
    --> x0 : 0 < x
    rw [veff, sub_add_eq_add_sub, add_sub_assoc, ← eP hx, add_mul, add_sub_right_comm]
    --> ⊢ (hS M (nu l) G).ev x y = ↑l * (↑l + 1) / x ^ 2 * G.ev x y - G.dS.dS.ev x y + pv (M.n + 2) (-1) (Vof M.φ) x * G.ev x y
    simp only [ev, hS, dS, add_mul _ _ (mon _ _ _ _), sum_add_distrib, sum_mul, pv]; congr 1
    · rw [sum_put (by omega) (by omega)]; simp only [mul_sum, ← sum_sub_distrib, zero_add]
      --> ⊢ ∑ x_1 ∈ range (G.n - 2), ∑ x_2 ∈ range G.m, kinS (nu l) (x_1 + 2) * G.c (x_1 + 2) x_2 * mon (G.a - 1 + hf x_1) (G.b - 2 + hf x_2) x y = ∑ x_1 ∈ range G.n, ∑ x_2 ∈ range G.m, (↑l * (↑l + 1) / x ^ 2 * (G.c x_1 x_2 * mon (G.a + hf x_1) (G.b + hf x_2) x y) - G.c x_1 x_2 * (G.a + hf x_1) * (G.a - 1 + hf x_1) * mon (G.a - 1 - 1 + hf x_1) (G.b - 1 - 1 + hf x_2) x y)
      have t : ∀ i k, l * (l + 1) / x ^ 2 * (G.c i k * mon (G.a + hf i) (G.b + hf k) x y) - G.c i k * (G.a + hf i) * (G.a - 1 + hf i) * mon (G.a - 1 - 1 + hf i) (G.b - 1 - 1 + hf k) x y =
          kinS (nu l) i * G.c i k * mon (G.a - 1 - 1 + hf i) (G.b - 1 - 1 + hf k) x y := fun i k => by
        --> i k : ℕ
        --> ⊢ ↑l * (↑l + 1) / x ^ 2 * (G.c i k * mon (G.a + hf i) (G.b + hf k) x y) - G.c i k * (G.a + hf i) * (G.a - 1 + hf i) * mon (G.a - 1 - 1 + hf i) (G.b - 1 - 1 + hf k) x y = kinS (nu l) i * G.c i k * mon (G.a - 1 - 1 + hf i) (G.b - 1 - 1 + hf k) x y
        rw [show mon (G.a + hf i) (G.b + hf k) x y = x ^ 2 * mon (G.a - 1 - 1 + hf i) (G.b - 1 - 1 + hf k) x y by
          rw [mon, mon, ← mul_assoc, ← Real.rpow_two, ← Real.rpow_add x0]; /-> ⊢ x ^ (G.a + hf i) * y ^ (G.b + hf k - (G.a + hf i)) = x ^ (2 + (G.a - 1 - 1 + hf i)) * y ^ (G.b - 1 - 1 + hf k - (G.a - 1 - 1 + hf i)) -/ ring_nf]
        --> ⊢ ↑l * (↑l + 1) / x ^ 2 * (G.c i k * (x ^ 2 * …)) - G.c i k * (G.a + hf i) * (G.a - 1 + hf i) * … = kinS (nu l) i * G.c i k * mon (G.a - 1 - 1 + hf i) (G.b - 1 - 1 + hf k) x y
        generalize mon _ _ x y = M; rw [kinS, nu, h.ea]; field_simp; /-> eP : ∀ {r : ℝ}, r ∈ Set.Ioo 0 1 → pv (M✝.n + 2) (-1) (Vof M✝.φ) r = P r - zz / r;  o1 : (hS M✝ (nu l) G).Ok;  hW : IsK W (glue (hS M✝ (nu l) G).ev (hL M✝ (nu l) G).ev);  M : ℝ  ⊢ G.c i k * M * (↑l * (↑l + 1) - (↑l + 1 + hf i) * (↑l + 1 - 1 + hf i)) = -(G.c i k * M * hf i * (↑l * 2 + 1 + hf i)) -/ ring
      simp only [t]
      --> ⊢ … = ∑ x_1 ∈ range G.n, ∑ x_2 ∈ range G.m, kinS (nu l) x_1 * G.c x_1 x_2 * …
      rw [sum_drop_two G.n _ (by simp [kinS, hf]) (sum_eq_zero fun k hk => by simp [h.one k (mem_range.1 hk)])]
      --> ⊢ … = ∑ i ∈ range (G.n - 2), ∑ x_1 ∈ range G.m, kinS (nu l) (i + 2) * G.c (i + 2) x_1 * mon (G.a - 1 - 1 + hf (i + 2)) (G.b - 1 - 1 + hf x_1) x y
      exact sum2_congr fun i _ k _ => by congr 2 <;> [simp [hf]; skip] <;> ring
    --> ⊢ ∑ x_1 ∈ range (G.n + (M.n + 2)), ∑ x_2 ∈ range (G.m + (M.n + 2) + 1), ∑ i ∈ range (M.n + 2), Vof M.φ i * put G.n G.m G.c i (i + 2) x_1 x_2 * mon (G.a - 1 + hf x_1) (G.b - 2 + hf x_2) x y = ∑ i ∈ range (M.n + 2), Vof M.φ i * x ^ (-1 + hf i) * ∑ i ∈ range G.n, ∑ k ∈ range G.m, G.c i k * mon (G.a + hf i) (G.b + hf k) x y
    rw [sum_rot]; refine sum_congr rfl fun j hj => ?_
    --> j : ℕ;  hj : j ∈ range (M.n + 2)
    --> ⊢ ∑ i ∈ range (G.n + (M.n + 2)), ∑ k ∈ range (G.m + (M.n + 2) + 1), Vof M.φ j * put G.n G.m G.c j (j + 2) i k * mon (G.a - 1 + hf i) (G.b - 2 + hf k) x y = Vof M.φ j * x ^ (-1 + hf j) * …
    have := mem_range.1 hj
    --> this : j < M.n + 2
    simp only [mul_assoc, ← mul_sum]; rw [sum_put (by omega) (by omega)]; congr 1
    --> ⊢ ∑ i ∈ range G.n, ∑ k ∈ range G.m, G.c i k * mon (G.a - 1 + hf (j + i)) (G.b - 2 + hf (j + 2 + k)) x y = x ^ (-1 + hf j) * …
    simp only [mul_sum]; refine sum2_congr fun i _ k _ => ?_
    --> i : ℕ;  x✝¹ : i ∈ range G.n;  k : ℕ;  x✝ : k ∈ range G.m
    --> ⊢ … = x ^ (-1 + hf j) * (G.c i k * mon (G.a + hf i) (G.b + hf k) x y)
    rw [mul_left_comm]; congr 1; rw [mon, mon, ← mul_assoc, ← Real.rpow_add x0]; simp only [hf]; push_cast; /-> ⊢ x ^ (G.a - 1 + (↑j + ↑i) / 2) * y ^ (G.b - 2 + (↑j + 2 + ↑k) / 2 - (G.a - 1 + (↑j + ↑i) / 2)) = x ^ (-1 + ↑j / 2 + (G.a + ↑i / 2)) * y ^ (G.b + ↑k / 2 - (G.a + ↑i / 2)) -/ ring_nf
  have eL : ∀ y ∈ Set.Ioo (0 : ℝ) 1, ∀ x, (hL M (nu l) G).ev x y = veff zz P l y * G.ev x y - G.dL.dL.ev x y := fun y hy x => by
    --> y : ℝ;  hy : y ∈ Set.Ioo 0 1;  x : ℝ
    --> ⊢ (hL M (nu l) G).ev x y = veff zz P l y * G.ev x y - G.dL.dL.ev x y
    have y0 := hy.1
    --> y0 : 0 < y
    rw [veff, sub_add_eq_add_sub, add_sub_assoc, ← eP hy, add_mul, add_sub_right_comm]
    --> ⊢ (hL M (nu l) G).ev x y = ↑l * (↑l + 1) / y ^ 2 * G.ev x y - G.dL.dL.ev x y + pv (M.n + 2) (-1) (Vof M.φ) y * G.ev x y
    simp only [ev, hL, dL, add_mul _ _ (mon _ _ _ _), sum_add_distrib, sum_mul, pv]; congr 1
    · rw [sum_put (by omega) (by omega)]; simp only [mul_sum, ← sum_sub_distrib, zero_add]
      --> ⊢ ∑ x_1 ∈ range G.n, ∑ x_2 ∈ range G.m, kinL (nu l) x_1 x_2 * G.c x_1 x_2 * mon (G.a - 1 + hf (2 + x_1)) (G.b - 2 + hf x_2) x y = ∑ x_1 ∈ range G.n, ∑ x_2 ∈ range G.m, (↑l * (↑l + 1) / y ^ 2 * (G.c x_1 x_2 * mon (G.a + hf x_1) (G.b + hf x_2) x y) - G.c x_1 x_2 * (G.b + hf x_2 - (G.a + hf x_1)) * (G.b - 1 + hf x_2 - (G.a + hf x_1)) * mon (G.a + hf x_1) (G.b - 1 - 1 + hf x_2) x y)
      refine sum2_congr fun i _ k _ => ?_
      --> i : ℕ;  x✝¹ : i ∈ range G.n;  k : ℕ;  x✝ : k ∈ range G.m
      --> ⊢ kinL (nu l) i k * G.c i k * mon (G.a - 1 + hf (2 + i)) (G.b - 2 + hf k) x y = ↑l * (↑l + 1) / y ^ 2 * (G.c i k * mon (G.a + hf i) (G.b + hf k) x y) - G.c i k * (G.b + hf k - (G.a + hf i)) * (G.b - 1 + hf k - (G.a + hf i)) * mon (G.a + hf i) (G.b - 1 - 1 + hf k) x y
      rw [show G.a - 1 + hf (2 + i) = G.a + hf i by simp [hf]; ring, show G.b - 1 - 1 = G.b - 2 by ring,
        show mon (G.a + hf i) (G.b + hf k) x y = y ^ 2 * mon (G.a + hf i) (G.b - 2 + hf k) x y by
          rw [mon, mon, mul_left_comm, ← Real.rpow_two, ← Real.rpow_add y0]; /-> ⊢ x ^ (G.a + hf i) * y ^ (G.b + hf k - (G.a + hf i)) = x ^ (G.a + hf i) * y ^ (2 + (G.b - 2 + hf k - (G.a + hf i))) -/ ring_nf]
      --> ⊢ kinL (nu l) i k * G.c i k * mon (G.a + hf i) (G.b - 2 + hf k) x y = ↑l * (↑l + 1) / y ^ 2 * (G.c i k * (y ^ 2 * mon (G.a + hf i) (G.b - 2 + hf k) x y)) - … * mon (G.a + hf i) (G.b - 2 + hf k) x y
      generalize mon _ _ x y = M; rw [kinL, ww, nu, h.ea, h.eb]; field_simp; ring
    --> ⊢ ∑ x_1 ∈ range (G.n + 2), ∑ x_2 ∈ range (G.m + (M.n + 2) + 1), ∑ i ∈ range (M.n + 2), Vof M.φ i * put G.n G.m G.c 2 (i + 2) x_1 x_2 * mon (G.a - 1 + hf x_1) (G.b - 2 + hf x_2) x y = ∑ i ∈ range (M.n + 2), Vof M.φ i * y ^ (-1 + hf i) * ∑ i ∈ range G.n, ∑ k ∈ range G.m, G.c i k * mon (G.a + hf i) (G.b + hf k) x y
    rw [sum_rot]; refine sum_congr rfl fun j hj => ?_
    --> j : ℕ;  hj : j ∈ range (M.n + 2)
    --> ⊢ ∑ i ∈ range (G.n + 2), ∑ k ∈ range (G.m + (M.n + 2) + 1), Vof M.φ j * put G.n G.m G.c 2 (j + 2) i k * mon (G.a - 1 + hf i) (G.b - 2 + hf k) x y = Vof M.φ j * y ^ (-1 + hf j) * …
    have := mem_range.1 hj
    --> this : j < M.n + 2
    simp only [mul_assoc, ← mul_sum]; rw [sum_put (by omega) (by omega)]; congr 1
    --> ⊢ ∑ i ∈ range G.n, ∑ k ∈ range G.m, G.c i k * mon (G.a - 1 + hf (2 + i)) (G.b - 2 + hf (j + 2 + k)) x y = y ^ (-1 + hf j) * …
    simp only [mul_sum]; refine sum2_congr fun i _ k _ => ?_
    --> i : ℕ;  x✝¹ : i ∈ range G.n;  k : ℕ;  x✝ : k ∈ range G.m
    --> ⊢ … = y ^ (-1 + hf j) * (G.c i k * mon (G.a + hf i) (G.b + hf k) x y)
    rw [mul_left_comm]; congr 1; rw [mon, mon, mul_left_comm, ← Real.rpow_add y0]; simp only [hf]; push_cast; /-> ⊢ x ^ (G.a - 1 + (2 + ↑i) / 2) * y ^ (G.b - 2 + (↑j + 2 + ↑k) / 2 - (G.a - 1 + (2 + ↑i) / 2)) = x ^ (G.a + ↑i / 2) * y ^ (-1 + ↑j / 2 + (G.b + ↑k / 2 - (G.a + ↑i / 2))) -/ ring_nf
  refine ⟨W, hW.isT, fun u => ?_, fun x hx y hy => ⟨eS x hx y hy.1, eL y hy x⟩⟩
  --> u : H1
  --> ⊢ ∃ k, Rad k ∧ (∀ r > 1, k r = 0) ∧ toH k = T u ∧ ∀ (f : ℝ → ℝ), Rad f → Bf zz P l f k = ⟪toH f, W u⟫
  obtain ⟨rad, far, weak⟩ := kernel_form (z := zz) (l := l) hP hT.1 ((Ok.tb (A := G.dS) ⟨o1.1, b1⟩).glue (Ok.tb (A := G.dL) ⟨o.1, b1⟩))
    ((Ok.tb (A := ⟨G.n, G.m, G.a - 1, G.b - 1, G.c⟩) ⟨o1.1, b1⟩).glue (Ok.tb (A := ⟨G.n, G.m, G.a, G.b - 1, G.c⟩) ⟨o.1, b1⟩)) hW.1
    (fun x y => by
      --> x y : ℝ
      --> ⊢ glue G.ev G.ev x y = x * glue { n := G.n, m := G.m, a := G.a - 1, b := G.b - 1, c := G.c }.ev { n := G.n, m := G.m, a := G.a, b := G.b - 1, c := G.c }.ev x y
      simp only [glue, mul_add, mul_ite, mul_zero, ev, mul_sum]
      congr 1 <;> refine ite_congr rfl (fun c => sum2_congr fun i _ k _ => ?_) fun _ => rfl
      --> c : 0 < x ∧ x ≤ y ∧ y < 1;  i : ℕ;  x✝¹ : i ∈ range G.n;  k : ℕ;  x✝ : k ∈ range G.m
      --> ⊢ G.c i k * mon (G.a + hf i) (G.b + hf k) x y = x * (G.c i k * mon (G.a - 1 + hf i) (G.b - 1 + hf k) x y)
      · simp only [mon, sub_add_eq_add_sub, sub_sub_sub_cancel_right, Real.rpow_sub_one c.1.ne']; have := c.1; /-> this : 0 < x  ⊢ G.c i k * (x ^ (G.a + hf i) * y ^ (G.b + hf k - (G.a + hf i))) = x * (G.c i k * (x ^ (G.a + hf i) / x * y ^ (G.b + hf k - (G.a + hf i)))) -/ field_simp
      --> c : 0 < y ∧ y < x ∧ x < 1;  i : ℕ;  x✝¹ : i ∈ range G.n;  k : ℕ;  x✝ : k ∈ range G.m
      --> ⊢ G.c i k * mon (G.a + hf i) (G.b + hf k) y x = x * (G.c i k * mon (G.a + hf i) (G.b - 1 + hf k) y x)
      · have x0 := c.1.trans c.2.1
        --> x0 : 0 < x
        simp only [mon, sub_add_eq_add_sub, sub_right_comm _ (1 : ℝ), Real.rpow_sub_one x0.ne']; /-> ⊢ G.c i k * (y ^ (G.a + hf i) * x ^ (G.b + hf k - (G.a + hf i))) = x * (G.c i k * (y ^ (G.a + hf i) * (x ^ (G.b + hf k - (G.a + hf i)) / x))) -/ field_simp)
    (fun x hx y => by unfold glue; /-> x : ℝ;  hx : x ≥ 1;  y : ℝ  ⊢ ((if 0 < x ∧ x ≤ y ∧ y < 1 then { n := G.n, m := G.m, a := G.a - 1, b := G.b - 1, c := G.c }.ev x y else 0) + if 0 < y ∧ y < x ∧ x < 1 then { n := G.n, m := G.m, a := G.a, b := G.b - 1, c := G.c }.ev y x else 0) = 0 ∧ ((if 0 < x ∧ x ≤ y ∧ y < 1 then G.dS.ev x y else 0) + if 0 < y ∧ y < x ∧ x < 1 then G.dL.ev y x else 0) = 0 -/ grind)
    (fun y hy x hx => pieces_C1 (f := (G.ev · y)) (g := G.ev y) (f' := (G.dS.ev · y)) (g' := G.dL.ev y) hy rfl
      (sum_eq_zero fun i hi => by simp [mon, ← sum_mul, (h.wall i (mem_range.1 hi)).1])
      (by
        --> y : ℝ;  hy : y ∈ Set.Ioo 0 1;  x : ℝ;  hx : x > 0  ⊢ G.dS.ev y y = G.dL.ev y y
        rw [← sub_eq_zero]; simp only [ev, dS, dL, ← sum_sub_distrib, mon, ← Real.rpow_add hy.1, add_sub_cancel]; rw [sum_comm]
        --> ⊢ ∑ y_1 ∈ range G.m, ∑ x ∈ range G.n, (G.c x y_1 * (G.a + hf x) * y ^ (G.b - 1 + hf y_1) - G.c x y_1 * (G.b + hf y_1 - (G.a + hf x)) * y ^ (G.b - 1 + hf y_1)) = 0
        refine sum_eq_zero fun k hk => ?_
        --> k : ℕ;  hk : k ∈ range G.m
        --> ⊢ ∑ x ∈ range G.n, (G.c x k * (G.a + hf x) * y ^ (G.b - 1 + hf k) - G.c x k * (G.b + hf k - (G.a + hf x)) * y ^ (G.b - 1 + hf k)) = 0
        rw [← zero_mul (y ^ (G.b - 1 + hf k)), ← h.diag k (mem_range.1 hk), sum_mul]
        --> ⊢ … = ∑ i ∈ range G.n, G.c i k * (nu l + hf i - ww i k) * y ^ (G.b - 1 + hf k)
        exact sum_congr rfl fun i _ => by rw [nu, ww, h.ea, h.eb]; /-> i : ℕ;  x✝ : i ∈ range G.n  ⊢ G.c i k * (↑l + 1 + hf i) * y ^ (beta - 1 + hf k) - G.c i k * (beta + hf k - (↑l + 1 + hf i)) * y ^ (beta - 1 + hf k) = G.c i k * (2 * ↑l + 1 + hf i - (beta - 1 + hf k - hf i)) * y ^ (beta - 1 + hf k) -/ ring)
      (sum_eq_zero fun i hi => by
        --> y : ℝ;  hy : y ∈ Set.Ioo 0 1;  x : ℝ;  hx : x > 0;  i : ℕ;  hi : i ∈ range G.dL.n
        --> ⊢ ∑ k ∈ range G.dL.m, G.dL.c i k * mon (G.dL.a + hf i) (G.dL.b + hf k) y 1 = 0
        obtain ⟨p, q⟩ := h.wall i (mem_range.1 hi)
        --> p : ∑ k ∈ range G.m, G.c i k = 0;  q : ∑ k ∈ range G.m, G.c i k * hf k = 0
        simp only [mon, dL, Real.one_rpow, ← sum_mul, mul_sub, mul_add, sum_add_distrib, sum_sub_distrib, p, q]; /-> ⊢ (0 * G.b + 0 - (0 * G.a + 0 * hf i)) * (y ^ (G.a + hf i) * 1) = 0 -/ ring)
      hx (G.derS hx y) (G.derL hx y) (G.dS.derS hx y).continuousAt (G.dL.derL hx y).continuousAt)
    (fun y hy x hx ne => (pieces_der (f := (G.dS.ev · y)) (g := G.dL.ev y) (f' := (G.dS.dS.ev · y)) (g' := G.dL.dL.ev y) hy hx ne
      (G.dS.derS hx.1 y) (G.dL.derL hx.1 y)).congr_deriv (by simp only [pieces, glue, eS x hx y hy.1, eL x hx y]; split_ifs <;> ring)) u
  --> rad : Rad (kap (glue G.ev G.ev) ↑↑u);  far : ∀ r > 1, kap (glue G.ev G.ev) (↑↑u) r = 0
  --> weak : ∀ (f : ℝ → ℝ), Rad f → Bf zz P l f (kap (glue G.ev G.ev) ↑↑u) = ∫ (x : ℝ), f x * kap (glue (hS M (nu l) G).ev (hL M (nu l) G).ev) (↑↑u) x ∂μ1
  exact ⟨_, rad, far, Lp.ext (rad.toH.trans (hT.2 u).symm), fun f hf => (weak f hf).trans (inner_ae hf.toH (hW.2 u)).symm⟩
end Blk

noncomputable def tens (n m : ℕ) (a b : ℝ) (c d : ℕ → ℝ) : Blk := ⟨n, n + m, a, b, fun i k => if i ≤ k ∧ k - i < m then c i * d (k - i) else 0⟩
lemma tens_ev {x y : ℝ} (hx : 0 < x) (hy : 0 < y) (n m a b c d) (p q : ℝ) :
    (tens n m a b c d).ev x y = pv n p c x * pv m q d y * mon (a - p) (b - p - q) x y := by
  rw [pv, pv, sum_mul_sum, sum_mul]
  --> ⊢ (tens n m a b c d).ev x y = ∑ i ∈ range n, (∑ j ∈ range m, c i * x ^ (p + hf i) * (d j * y ^ (q + hf j))) * mon (a - p) (b - p - q) x y
  refine sum_congr rfl fun i hi => (sum_put1 (Nat.add_le_add_right (mem_range.1 hi).le _) (fun k => c i * d k) _).trans ?_
  --> i : ℕ;  hi : i ∈ range n
  --> ⊢ ∑ i_1 ∈ range m, c i * d i_1 * mon ((tens n m a b c d).a + hf i) ((tens n m a b c d).b + hf (i + i_1)) x y = …
  rw [sum_mul]; refine sum_congr rfl fun k _ => ?_
  --> k : ℕ;  x✝ : k ∈ range m
  --> ⊢ c i * d k * mon ((tens n m a b c d).a + hf i) ((tens n m a b c d).b + hf (i + k)) x y = c i * x ^ (p + hf i) * (d k * y ^ (q + hf k)) * mon (a - p) (b - p - q) x y
  rw [mul_mul_mul_comm, mul_assoc (c i * d k)]; congr 1
  --> ⊢ … = x ^ (p + hf i) * y ^ (q + hf k) * mon (a - p) (b - p - q) x y
  simp (disch := assumption) only [tens, mon, Real.rpow_def_of_pos, ← Real.exp_add, hf_add]; /-> ⊢ Real.exp (Real.log x * (a + hf i) + Real.log y * (b + (hf i + hf k) - (a + hf i))) = Real.exp (Real.log x * (p + hf i) + Real.log y * (q + hf k) + (Real.log x * (a - p) + Real.log y * (b - p - q - (a - p)))) -/ ring_nf

/-- A block that depends on `l` through a polynomial in `2l + 1`. -/
structure Fam where
  (M P n m : ℕ)
  (a b : ℝ)
  c : ℕ → ℕ → ℕ → ℝ
noncomputable def Fam.at (A : Fam) (l : ℕ) : Blk := ⟨A.n, A.m, l + A.a, A.b, fun i k => (∑ f ∈ range A.M, nu l ^ f * A.c f i k) / nu l ^ A.P⟩
noncomputable def Fam.core (A B : Fam) (i j f e : ℕ) : ℝ :=
  ∑ k ∈ range B.m, (∑ j ∈ range A.m, A.c f i j / (A.b + B.b + hf (j + k) + 2)) * B.c e j k
noncomputable def Fam.ip (A B : Fam) (l : ℕ) : ℝ := (∑ p ∈ range (A.n + B.n), (∑ d ∈ range (A.M + B.M), nu l ^ d *
  ∑ i ∈ range A.n, if i ≤ p ∧ p - i < B.n then ∑ f ∈ range A.M, (if f ≤ d ∧ d - f < B.M then A.core B i (p - i) f (d - f) else 0) else 0) /
    (l + A.a + (l + B.a) + 1 + hf p)) / nu l ^ (A.P + B.P)

lemma Fam.ip_eq (A B : Fam) (l : ℕ) : A.ip B l = (A.at l).ip (B.at l) := by
  have e : ∀ i j, ∑ d ∈ range (A.M + B.M), (∑ f ∈ range A.M, if f ≤ d ∧ d - f < B.M then A.core B i j f (d - f) else 0) * nu l ^ d =
      ∑ k ∈ range B.m, ∑ q ∈ range A.m, (∑ f ∈ range A.M, nu l ^ f * A.c f i q) * (∑ f ∈ range B.M, nu l ^ f * B.c f j k) * (1 / (A.b + B.b + hf (q + k) + 2)) := fun i j => by
    --> i j : ℕ
    --> ⊢ ∑ d ∈ range (A.M + B.M), (∑ f ∈ range A.M, if f ≤ d ∧ d - f < B.M then A.core B i j f (d - f) else 0) * nu l ^ d = ∑ k ∈ range B.m, ∑ q ∈ range A.m, ((∑ f ∈ range A.M, nu l ^ f * A.c f i q) * ∑ f ∈ range B.M, nu l ^ f * B.c f j k) * (1 / (A.b + B.b + hf (q + k) + 2))
    rw [sum_conv]; simp only [sum_mul_sum]; simp only [Fam.core, sum_mul]; rw [sum_rot]
    --> ⊢ ∑ j_1 ∈ range B.m, ∑ i_1 ∈ range A.M, ∑ k ∈ range B.M, ∑ i_2 ∈ range A.m, A.c i_1 i i_2 / (A.b + B.b + hf (i_2 + j_1) + 2) * B.c k j j_1 * nu l ^ (i_1 + k) = ∑ x ∈ range B.m, ∑ x_1 ∈ range A.m, ∑ x_2 ∈ range A.M, ∑ i_1 ∈ range B.M, nu l ^ x_2 * A.c x_2 i x_1 * (nu l ^ i_1 * B.c i_1 j x) * (1 / (A.b + B.b + hf (x_1 + x) + 2))
    refine sum_congr rfl fun k _ => ?_
    --> k : ℕ;  x✝ : k ∈ range B.m
    --> ⊢ ∑ i_1 ∈ range A.M, ∑ k_1 ∈ range B.M, ∑ i_2 ∈ range A.m, A.c i_1 i i_2 / (A.b + B.b + hf (i_2 + k) + 2) * B.c k_1 j k * nu l ^ (i_1 + k_1) = ∑ x ∈ range A.m, ∑ x_1 ∈ range A.M, ∑ i_1 ∈ range B.M, nu l ^ x_1 * A.c x_1 i x * (nu l ^ i_1 * B.c i_1 j k) * (1 / (A.b + B.b + hf (x + k) + 2))
    rw [sum_rot]; /-> ⊢ ∑ j_1 ∈ range A.m, ∑ i_1 ∈ range A.M, ∑ k_1 ∈ range B.M, A.c i_1 i j_1 / (A.b + B.b + hf (j_1 + k) + 2) * B.c k_1 j k * nu l ^ (i_1 + k_1) = … -/ exact sum_congr rfl fun _ _ => sum2_congr fun _ _ _ _ => by ring
  trans (∑ i ∈ range A.n, ∑ j ∈ range B.n, (∑ d ∈ range (A.M + B.M), (∑ f ∈ range A.M, if f ≤ d ∧ d - f < B.M then A.core B i j f (d - f) else 0) * nu l ^ d) *
    (1 / (l + A.a + (l + B.a) + hf (i + j) + 1))) / nu l ^ (A.P + B.P)
  --> ⊢ A.ip B l = (∑ i ∈ range A.n, ∑ j ∈ range B.n, (∑ d ∈ range (A.M + B.M), (∑ f ∈ range A.M, if f ≤ d ∧ d - f < B.M then A.core B i j f (d - f) else 0) * nu l ^ d) * (1 / (↑l + A.a + (↑l + B.a) + hf (i + j) + 1))) / nu l ^ (A.P + B.P)
  · rw [← sum_conv _ _ _ fun p => 1 / (l + A.a + (l + B.a) + hf p + 1), Fam.ip]; congr 1
    refine sum_congr rfl fun p _ => ?_
    --> p : ℕ;  x✝ : p ∈ range (A.n + B.n)  ⊢ (long)
    rw [mul_one_div, add_right_comm _ (1 : ℝ)]; congr 1
    --> ⊢ (∑ d ∈ range (A.M + B.M), nu l ^ d * ∑ i ∈ range A.n, if i ≤ p ∧ p - i < B.n then ∑ f ∈ range A.M, if f ≤ d ∧ d - f < B.M then A.core B i (p - i) f (d - f) else 0 else 0) = ∑ i ∈ range A.n, if i ≤ p ∧ p - i < B.n then ∑ d ∈ range (A.M + B.M), (∑ f ∈ range A.M, if f ≤ d ∧ d - f < B.M then A.core B i (p - i) f (d - f) else 0) * nu l ^ d else 0
    simp only [mul_sum]; rw [sum_comm]; /-> ⊢ (∑ y ∈ range A.n, ∑ x ∈ range (A.M + B.M), nu l ^ x * if y ≤ p ∧ p - y < B.n then ∑ f ∈ range A.M, if f ≤ x ∧ x - f < B.M then A.core B y (p - y) f (x - f) else 0 else 0) = … -/ exact sum_congr rfl fun i _ => by split_ifs <;> simp [mul_comm (nu l ^ _)]
  --> ⊢ (∑ i ∈ range A.n, ∑ j ∈ range B.n, (∑ d ∈ range (A.M + B.M), (∑ f ∈ range A.M, if f ≤ d ∧ d - f < B.M then A.core B i j f (d - f) else 0) * nu l ^ d) * (1 / (↑l + A.a + (↑l + B.a) + hf (i + j) + 1))) / nu l ^ (A.P + B.P) = (A.at l).ip (B.at l)
  simp only [e]; rw [sum_div]; refine sum_congr rfl fun i _ => ?_
  --> i : ℕ;  x✝ : i ∈ range (A.at l).n  ⊢ (long)
  simp only [Fam.at, sum_mul_sum (range A.m) (range B.n)]; rw [sum_rot, sum_div]
  refine sum_congr rfl fun j _ => ?_
  --> j : ℕ;  x✝ : j ∈ range B.n
  --> ⊢ (∑ k ∈ range B.m, ∑ q ∈ range A.m, ((∑ f ∈ range A.M, nu l ^ f * A.c f i q) * ∑ f ∈ range B.M, nu l ^ f * B.c f j k) * (1 / (A.b + B.b + hf (q + k) + 2))) * … / nu l ^ (A.P + B.P) = ∑ i_1 ∈ range B.m, ∑ k ∈ range A.m, (∑ f ∈ range A.M, nu l ^ f * A.c f i k) / nu l ^ A.P / (A.b + B.b + hf (k + i_1) + 2) * ((∑ f ∈ range B.M, nu l ^ f * B.c f j i_1) / nu l ^ B.P / (↑l + A.a + (↑l + B.a) + hf (i + j) + 1))
  rw [sum_mul, sum_div]; refine sum_congr rfl fun k _ => ?_
  --> k : ℕ;  x✝ : k ∈ range B.m
  --> ⊢ (∑ q ∈ range A.m, …) * … / nu l ^ (A.P + B.P) = ∑ k_1 ∈ range A.m, (∑ f ∈ range A.M, nu l ^ f * A.c f i k_1) / nu l ^ A.P / (A.b + B.b + hf (k_1 + k) + 2) * ((∑ f ∈ range B.M, nu l ^ f * B.c f j k) / nu l ^ B.P / …)
  rw [sum_mul, sum_div]; /-> ⊢ ∑ i_1 ∈ range A.m, ((∑ f ∈ range A.M, nu l ^ f * A.c f i i_1) * …) * (1 / (A.b + B.b + hf (i_1 + k) + 2)) * … / nu l ^ (A.P + B.P) = … -/ exact sum_congr rfl fun q _ => by ring

end

/-! # Series -/
section
open Finset
open Numerics (hf nu JJ terms portion)

/-! Sums over very many partial waves, by way of series in `1 / (2l + 1)`. -/

lemma nu_one (l) : 1 ≤ nu l := by unfold nu; /-> ⊢ 1 ≤ 2 * ↑l + 1 -/ simp
lemma nu_pos (l) : 0 < nu l := one_pos.trans_le (nu_one l)
lemma nu_mono {a l} (h : a ≤ l) : nu a ≤ nu l := by unfold nu; /-> ⊢ 2 * ↑a + 1 ≤ 2 * ↑l + 1 -/ gcongr

/-- `f` has the coefficients `c`, with a remainder bounded by `r`. -/
def Ser (f c : ℕ → ℝ) (r : ℝ) : Prop := 0 ≤ r ∧ ∀ l, |f l - ∑ k ∈ range terms, c k / nu l ^ k| ≤ r / nu l ^ JJ

section
variable {f g c d : ℕ → ℝ} {r s : ℝ}
lemma Ser.add (h : Ser f c r) (k : Ser g d s) : Ser (fun l => f l + g l) (fun k => c k + d k) (r + s) :=
  ⟨add_nonneg h.1 k.1, fun l => by simp only [add_div, sum_add_distrib, add_sub_add_comm]; /-> ⊢ |f l - ∑ x ∈ range terms, c x / nu l ^ x + (g l - ∑ x ∈ range terms, d x / nu l ^ x)| ≤ r / nu l ^ JJ + s / nu l ^ JJ -/ exact (abs_add_le _ _).trans (add_le_add (h.2 l) (k.2 l))⟩
lemma Ser.sub (h : Ser f c r) (k : Ser g d s) : Ser (fun l => f l - g l) (fun k => c k - d k) (r + s) :=
  ⟨add_nonneg h.1 k.1, fun l => by simp only [add_div, sub_div, sum_sub_distrib]; rw [sub_sub_sub_comm]; /-> ⊢ |f l - ∑ x ∈ range terms, c x / nu l ^ x - (g l - ∑ x ∈ range terms, d x / nu l ^ x)| ≤ r / nu l ^ JJ + s / nu l ^ JJ -/ exact (abs_sub _ _).trans (add_le_add (h.2 l) (k.2 l))⟩
lemma Ser.two (h : Ser f c r) : Ser (fun l => 2 * f l) (fun k => 2 * c k) (2 * r) := by simpa only [two_mul] using h.add h
lemma Ser.near (h : Ser f c r) {n a l : ℕ} (hn : n ≤ terms) (le : a ≤ l) :
    |f l - ∑ k ∈ range n, c k / nu l ^ k| ≤ ∑ k ∈ range terms, (if k < n then 0 else |c k|) / nu a ^ k + r / nu a ^ JJ := by
  have := nu_pos a; have := nu_pos l; have := nu_mono le; have := h.1
  --> this✝² : 0 < nu a;  this✝¹ : 0 < nu l;  this✝ : nu a ≤ nu l;  this : 0 ≤ r
  rw [add_comm]
  --> ⊢ … ≤ r / nu a ^ JJ + …
  refine (abs_sub_le _ _ _).trans (add_le_add ((h.2 l).trans (by gcongr)) ?_)
  --> ⊢ |∑ k ∈ range terms, c k / nu l ^ k - ∑ k ∈ range n, c k / nu l ^ k| ≤ …
  simp only [div_eq_mul_inv]; rw [← sum_pad hn, ← sum_sub_distrib]
  --> ⊢ |∑ x ∈ range terms, (c x * (nu l ^ x)⁻¹ - (if x < n then c x else 0) * (nu l ^ x)⁻¹)| ≤ ∑ x ∈ range terms, (if x < n then 0 else |c x|) * (nu a ^ x)⁻¹
  refine (abs_sum_le_sum_abs _ _).trans (sum_le_sum fun k _ => ?_)
  --> k : ℕ;  x✝ : k ∈ range terms
  --> ⊢ |c k * (nu l ^ k)⁻¹ - (if k < n then c k else 0) * (nu l ^ k)⁻¹| ≤ (if k < n then 0 else |c k|) * (nu a ^ k)⁻¹
  split_ifs
  --> h✝ : k < n  ⊢ |c k * (nu l ^ k)⁻¹ - c k * (nu l ^ k)⁻¹| ≤ 0 * (nu a ^ k)⁻¹
  · simp
  --> h✝ : ¬k < n  ⊢ |c k * (nu l ^ k)⁻¹ - 0 * (nu l ^ k)⁻¹| ≤ |c k| * (nu a ^ k)⁻¹
  · rw [zero_mul, sub_zero, abs_mul, abs_of_pos (a := (nu l ^ k)⁻¹) (by positivity)]; /-> ⊢ |c k| * (nu l ^ k)⁻¹ ≤ |c k| * (nu a ^ k)⁻¹ -/ gcongr
lemma Ser.most (h : Ser f c r) {a l : ℕ} (le : a ≤ l) : f l ≤ ∑ k ∈ range terms, (if k < 0 then 0 else |c k|) / nu a ^ k + r / nu a ^ JJ :=
  le_of_abs_le (by simpa only [range_zero, sum_empty, sub_zero] using h.near (Nat.zero_le _) le)
end

noncomputable def Fam.gram (A B : Fam) (p d : ℕ) : ℝ :=
  ∑ i ∈ range A.n, if i ≤ p ∧ p - i < B.n then ∑ f ∈ range A.M, (if f ≤ d ∧ d - f < B.M then A.core B i (p - i) f (d - f) else 0) else 0

lemma Fam.ser (A B : Fam) (hA : 0 ≤ A.a ∧ A.M ≤ A.P ∧ A.P ≤ Numerics.fM + 1) (hB : 0 ≤ B.a ∧ B.M ≤ B.P ∧ B.P ≤ Numerics.fM + 1) : Ser (A.ip B)
    (fun k => ∑ d ∈ range (A.M + B.M), if A.P + B.P - d + 1 ≤ k ∧ k - (A.P + B.P - d + 1) < JJ then
      ∑ p ∈ range (A.n + B.n), A.gram B p d * (-(A.a + B.a + hf p)) ^ (k - (A.P + B.P - d + 1)) else 0)
    (∑ p ∈ range (A.n + B.n), ∑ d ∈ range (A.M + B.M), |A.gram B p d| * (A.a + B.a + hf p) ^ JJ) := by
  have q0 := fun p => add_nonneg (add_nonneg hA.1 hB.1) (hf_nonneg p)
  --> q0 : ∀ (p : ℕ), 0 ≤ A.a + B.a + hf p
  refine ⟨sum_nonneg fun p _ => by have := q0 p; positivity, fun l => ?_⟩
  --> l : ℕ  ⊢ |A.ip B l - ∑ k ∈ range terms, … k / nu l ^ k| ≤ … / nu l ^ JJ
  rw [show A.ip B l = (∑ p ∈ range (A.n + B.n), (∑ d ∈ range (A.M + B.M), nu l ^ d * A.gram B p d) / (l + A.a + (l + B.a) + 1 + hf p)) / nu l ^ (A.P + B.P) from rfl]
  --> ⊢ |(∑ p ∈ range (A.n + B.n), (∑ d ∈ range (A.M + B.M), nu l ^ d * A.gram B p d) / (↑l + A.a + (↑l + B.a) + 1 + hf p)) / nu l ^ (A.P + B.P) - …| ≤ …
  simp only [div_eq_mul_inv, sum_mul]
  rw [sum_comm (s := range terms), sum_congr (s₁ := range (A.M + B.M)) rfl fun d _ => sum_put1 (d := A.P + B.P - d + 1) (n := JJ) (N := terms) (by unfold terms; /-> d : ℕ;  x✝ : d ∈ range (A.M + B.M)  ⊢ A.P + B.P - d + 1 + JJ ≤ JJ + 2 * Numerics.fM + 9 -/ omega)
    (fun j => ∑ p ∈ range (A.n + B.n), A.gram B p d * (-(A.a + B.a + hf p)) ^ j) fun k => (nu l ^ k)⁻¹]
  --> ⊢ |∑ x ∈ range (A.n + B.n), ∑ i ∈ range (A.M + B.M), nu l ^ i * A.gram B x i * (↑l + A.a + (↑l + B.a) + 1 + hf x)⁻¹ * (nu l ^ (A.P + B.P))⁻¹ - ∑ d ∈ range (A.M + B.M), ∑ i ∈ range JJ, (∑ p ∈ range (A.n + B.n), A.gram B p d * (-(A.a + B.a + hf p)) ^ i) * (nu l ^ (A.P + B.P - d + 1 + i))⁻¹| ≤ ∑ x ∈ range (A.n + B.n), ∑ i ∈ range (A.M + B.M), |A.gram B x i| * (A.a + B.a + hf x) ^ JJ * (nu l ^ JJ)⁻¹
  simp only [sum_mul]; rw [sum_rot, ← sum_sub_distrib]
  --> ⊢ |∑ x ∈ range (A.n + B.n), (… - ∑ i ∈ range (A.M + B.M), ∑ k ∈ range JJ, A.gram B x i * (-(A.a + B.a + hf x)) ^ k * (nu l ^ (A.P + B.P - i + 1 + k))⁻¹)| ≤ …
  refine (abs_sum_le_sum_abs _ _).trans (sum_le_sum fun p _ => ?_)
  --> p : ℕ;  x✝ : p ∈ range (A.n + B.n)
  --> ⊢ |∑ i ∈ range (A.M + B.M), nu l ^ i * A.gram B p i * (↑l + A.a + (↑l + B.a) + 1 + hf p)⁻¹ * (nu l ^ (A.P + B.P))⁻¹ - ∑ i ∈ range (A.M + B.M), ∑ k ∈ range JJ, A.gram B p i * (-(A.a + B.a + hf p)) ^ k * (nu l ^ (A.P + B.P - i + 1 + k))⁻¹| ≤ ∑ i ∈ range (A.M + B.M), |A.gram B p i| * (A.a + B.a + hf p) ^ JJ * (nu l ^ JJ)⁻¹
  rw [← sum_sub_distrib]; refine (abs_sum_le_sum_abs _ _).trans (sum_le_sum fun d hd => ?_)
  --> d : ℕ;  hd : d ∈ range (A.M + B.M)
  --> ⊢ |nu l ^ d * A.gram B p d * … * (nu l ^ (A.P + B.P))⁻¹ - ∑ k ∈ range JJ, A.gram B p d * (-(A.a + B.a + hf p)) ^ k * (nu l ^ (A.P + B.P - d + 1 + k))⁻¹| ≤ |A.gram B p d| * (A.a + B.a + hf p) ^ JJ * (nu l ^ JJ)⁻¹
  obtain ⟨e, he⟩ := Nat.exists_eq_add_of_le (show d ≤ A.P + B.P by have := mem_range.1 hd; /-> this : d < A.M + B.M -/ omega)
  --> e : ℕ;  he : A.P + B.P = d + e
  rw [he, Nat.add_sub_cancel_left, show l + A.a + (l + B.a) + 1 + hf p = nu l + (A.a + B.a + hf p) by unfold nu; /-> ⊢ ↑l + A.a + (↑l + B.a) + 1 + hf p = 2 * ↑l + 1 + (A.a + B.a + hf p) -/ ring]
  --> ⊢ |nu l ^ d * A.gram B p d * (nu l + (A.a + B.a + hf p))⁻¹ * (nu l ^ (d + e))⁻¹ - ∑ k ∈ range JJ, … * (nu l ^ (e + 1 + k))⁻¹| ≤ …
  have v1 := nu_one l; have v0 := nu_pos l; have q := q0 p
  --> v1 : 1 ≤ nu l;  v0 : 0 < nu l;  q : 0 ≤ A.a + B.a + hf p
  generalize nu l = v at v0 v1; generalize A.a + B.a + hf p = t at q; generalize A.gram B p d = g; generalize JJ = J
  --> v : ℝ;  v0 : 0 < v;  v1 : 1 ≤ v;  t : ℝ;  q : 0 ≤ t;  g : ℝ;  J : ℕ
  --> ⊢ |v ^ d * g * (v + t)⁻¹ * (v ^ (d + e))⁻¹ - ∑ k ∈ range J, g * (-t) ^ k * (v ^ (e + 1 + k))⁻¹| ≤ |g| * t ^ J * (v ^ J)⁻¹
  have : v ^ d * g * (v + t)⁻¹ * (v ^ (d + e))⁻¹ - ∑ j ∈ range J, g * (-t) ^ j * (v ^ (e + 1 + j))⁻¹ = g * (-t) ^ J * (v ^ J * ((v + t) * v ^ e))⁻¹ := by
    induction J with
    --> ⊢ … - ∑ j ∈ range 0, g * (-t) ^ j * (v ^ (e + 1 + j))⁻¹ = g * (-t) ^ 0 * (v ^ 0 * ((v + t) * v ^ e))⁻¹
    | zero => simp only [range_zero, sum_empty, pow_add]; field_simp; /-> ⊢ g - (v + t) * v ^ e * 0 = g -/ ring
    --> ih : v ^ d * g * (v + t)⁻¹ * (v ^ (d + e))⁻¹ - ∑ j ∈ range J, g * (-t) ^ j * (v ^ (e + 1 + j))⁻¹ = g * (-t) ^ J * (v ^ J * ((v + t) * v ^ e))⁻¹
    --> ⊢ … - ∑ j ∈ range (J + 1), g * (-t) ^ j * (v ^ (e + 1 + j))⁻¹ = g * (-t) ^ (J + 1) * (v ^ (J + 1) * ((v + t) * v ^ e))⁻¹
    | succ J ih => rw [sum_range_succ, ← sub_sub, ih]; simp only [pow_add]; field_simp; /-> ⊢ g * (-t) ^ J * (v - (v + t)) = -(g * t * (-t) ^ J) -/ ring
  rw [this, abs_mul, abs_mul, abs_pow, abs_neg, abs_of_nonneg q, abs_inv, abs_of_pos (a := _ * _) (by positivity)]
  --> ⊢ |g| * t ^ J * (v ^ J * ((v + t) * v ^ e))⁻¹ ≤ |g| * t ^ J * (v ^ J)⁻¹
  gcongr; /-> ⊢ v ^ J ≤ v ^ J * ((v + t) * v ^ e) -/ exact le_mul_of_one_le_right (by positivity) (one_le_mul_of_one_le_of_one_le (by linarith) (one_le_pow₀ v1))

lemma sum_blocks {B : ℕ → ℕ} {n : ℕ} (mono : ∀ j < n, B j ≤ B (j + 1)) {f g : ℕ → ℝ} (h : ∀ j < n, ∀ l, B j ≤ l → l < B (j + 1) → f l ≤ g j) :
    B 0 ≤ B n ∧ ∑ l ∈ Ico (B 0) (B n), nu l * f l ≤ ∑ j ∈ range n, ((B (j + 1) : ℝ) ^ 2 - (B j : ℝ) ^ 2) * g j := by
  induction n with
  --> mono : ∀ j < 0, B j ≤ B (j + 1);  h : ∀ j < 0, ∀ (l : ℕ), B j ≤ l → l < B (j + 1) → f l ≤ g j
  --> ⊢ B 0 ≤ B 0 ∧ ∑ l ∈ Ico (B 0) (B 0), nu l * f l ≤ ∑ j ∈ range 0, (↑(B (j + 1)) ^ 2 - ↑(B j) ^ 2) * g j
  | zero => simp
  | succ n ih =>
    --> ih : (∀ j < n, B j ≤ B (j + 1)) → (∀ j < n, ∀ (l : ℕ), B j ≤ l → l < B (j + 1) → f l ≤ g j) → B 0 ≤ B n ∧ ∑ l ∈ Ico (B 0) (B n), nu l * f l ≤ ∑ j ∈ range n, (↑(B (j + 1)) ^ 2 - ↑(B j) ^ 2) * g j
    --> mono : ∀ j < n + 1, B j ≤ B (j + 1);  h : ∀ j < n + 1, ∀ (l : ℕ), B j ≤ l → l < B (j + 1) → f l ≤ g j
    --> ⊢ B 0 ≤ B (n + 1) ∧ ∑ l ∈ Ico (B 0) (B (n + 1)), nu l * f l ≤ ∑ j ∈ range (n + 1), …
    obtain ⟨a, b⟩ := ih (fun j hj => mono j (by omega)) fun j hj => h j (by omega)
    --> a : B 0 ≤ B n
    --> b : ∑ l ∈ Ico (B 0) (B n), nu l * f l ≤ ∑ j ∈ range n, (↑(B (j + 1)) ^ 2 - ↑(B j) ^ 2) * g j
    have m := mono n n.lt_succ_self
    --> m : B n ≤ B (n + 1)
    rw [← sum_Ico_consecutive _ a m, sum_range_succ, ← sum_Ico_sub (fun l : ℕ => (l : ℝ) ^ 2) m, sum_mul]
    --> ⊢ B 0 ≤ B (n + 1) ∧ ∑ i ∈ Ico (B 0) (B n), nu i * f i + ∑ i ∈ Ico (B n) (B (n + 1)), nu i * f i ≤ ∑ x ∈ range n, (↑(B (x + 1)) ^ 2 - ↑(B x) ^ 2) * g x + ∑ i ∈ Ico (B n) (B (n + 1)), (↑(i + 1) ^ 2 - ↑i ^ 2) * g n
    refine ⟨a.trans m, add_le_add b (sum_le_sum fun l hl => ?_)⟩
    --> l : ℕ;  hl : l ∈ Ico (B n) (B (n + 1))  ⊢ nu l * f l ≤ (↑(l + 1) ^ 2 - ↑l ^ 2) * g n
    rw [nu]; push_cast; /-> ⊢ (2 * ↑l + 1) * f l ≤ ((↑l + 1) ^ 2 - ↑l ^ 2) * g n -/ linear_combination (2 * l + 1) * h n n.lt_succ_self l (mem_Ico.1 hl).1 (mem_Ico.1 hl).2

lemma sum_powers {B : ℕ → ℕ} {n : ℕ} (mono : ∀ j < n, B j ≤ B (j + 1)) (k : ℕ) (c : ℝ) : ∑ l ∈ Ico (B 0) (B n), nu l * (c / nu l ^ k) ∈
    Set.uIcc (c * ∑ j ∈ range n, portion (B j) (B (j + 1)) k 0) (c * ∑ j ∈ range n, portion (B j) (B (j + 1)) k 1) := by
  have anti : ∀ {a l}, a ≤ l → (nu l ^ k)⁻¹ ≤ (nu a ^ k)⁻¹ := fun {a l} h => by have := nu_pos a; have := nu_mono h; /-> a l : ℕ;  h : a ≤ l;  this✝ : 0 < nu a;  this : nu a ≤ nu l  ⊢ (nu l ^ k)⁻¹ ≤ (nu a ^ k)⁻¹ -/ gcongr
  simp only [div_eq_mul_inv, mul_left_comm _ c, ← mul_sum]
  --> ⊢ c * ∑ i ∈ Ico (B 0) (B n), nu i * (nu i ^ k)⁻¹ ∈ …
  rw [← Set.image_const_mul_uIcc]
  --> ⊢ … ∈ (fun x => c * x) '' Set.uIcc (∑ j ∈ range n, portion (B j) (B (j + 1)) k 0) (∑ j ∈ range n, portion (B j) (B (j + 1)) k 1)
  refine Set.mem_image_of_mem _ (Set.mem_uIcc_of_le ?_ ?_)
  --> ⊢ ∑ j ∈ range n, portion (B j) (B (j + 1)) k 0 ≤ ∑ i ∈ Ico (B 0) (B n), nu i * (nu i ^ k)⁻¹
  · simpa [portion, div_eq_mul_inv] using (sum_blocks mono (f := fun l => -(nu l ^ k)⁻¹) (g := fun j => -(nu (B (j + 1) - 1) ^ k)⁻¹) fun j _ l _ h => neg_le_neg (anti (by omega))).2
  --> ⊢ ∑ i ∈ Ico (B 0) (B n), nu i * (nu i ^ k)⁻¹ ≤ ∑ j ∈ range n, portion (B j) (B (j + 1)) k 1
  · simpa [portion, div_eq_mul_inv] using (sum_blocks mono (f := fun l => (nu l ^ k)⁻¹) (g := fun j => (nu (B j) ^ k)⁻¹) fun j _ l h _ => anti h).2

end

/-! # Final -/
section
open MeasureTheory Finset Filter Topology
open scoped RealInnerProductSpace
open Numerics (hf nU nS nP zz gg mu U US PU Phi PhiS nu ww kinS kinL beta kappa theta rows cols GS FG fM fn fm L1 L2 L3 L4 LN normG normD normR middle
  errV errK shortSize famG famE famR famC third wobble low high tailNorm lowest highest shape knot knots fine steps farLow farHigh)

/-! The quantities in `numerics.py` are the ones that the argument needs. -/

noncomputable def fullM : Model := ⟨nP, Phi⟩
noncomputable def shortM (l : ℕ) : Model := ⟨shortSize l, PhiS l⟩
noncomputable def own (l c : ℕ) : Blk := ⟨rows l, cols l, l + 1, beta, GS l c⟩
noncomputable def bK (n : ℕ) (u : ℕ → ℝ) (l : ℕ) : Blk := ⟨n, n + n, l + 1, 1, fun i k => -(gg / nu l) * (tens n n 1 2 u u).c i k⟩
noncomputable def onlyS (l : ℕ) (B : Blk) : Blk := ⟨if l = 0 then B.n else 0, B.m, B.a, B.b, B.c⟩
noncomputable def bD (l : ℕ) : Blk := ⟨rows l, cols l, l + 1, beta, fun i k => GS l 1 i k - GS l 0 i k⟩
noncomputable def bR (M : Model) (K : Blk) (l : ℕ) : List Blk := (own l 0).product ((own l 0).hS M (nu l)) ((own l 0).hL M (nu l)) ++
  [onlyS l (tens nU (nU + 2) 1 1 U PU), onlyS l (tens (nU + 2) nU 0 1 PU U), K, (own l 0).hW M (nu l)]
noncomputable def fG : Fam := ⟨fM, fM + 1, fn, fm, 1, beta, FG⟩
noncomputable def layer (f : ℕ) : Blk := ⟨fn, fm, 1, beta, FG f⟩
noncomputable def stepS (f i k : ℕ) : ℝ := put (fn - 2) fm (fun i k => -hf (i + 2) * FG f (i + 2) k) 0 0 i k
noncomputable def stepL (f i k : ℕ) : ℝ := put fn fm (fun i k => ww i k * FG f i k) 2 0 i k
noncomputable def applied (h : Blk → Blk) (step : ℕ → ℕ → ℕ → ℝ) : Fam := ⟨fM + 1, fM + 1, (h (layer 0)).n, (h (layer 0)).m, 1 - 1, beta - 2,
  fun f i k => (if f < fM then (h (layer f)).c i k else 0) + if f = 0 then 0 else step (f - 1) i k⟩
noncomputable def fL (M : Model) : Fam := applied (Blk.hW M 0) fun f i k => stepS f i k + stepL f i k
noncomputable def fA : Fam := applied (Blk.hS (shortM L1) 0) stepS
noncomputable def fB : Fam := applied (Blk.hL (shortM L1) 0) stepL
noncomputable def fK (n : ℕ) (u : ℕ → ℝ) : Fam := ⟨1, 1, n, n + n, 1, 1, fun _ i k => -gg * (tens n n 1 2 u u).c i k⟩
noncomputable def skG (s : ℕ) (c : ℕ → ℕ → ℕ → ℝ) : Fam := ⟨shape s 0, shape s 1, shape s 2, shape s 3, 1, beta, c⟩
noncomputable def skW (s : ℕ) (c : ℕ → ℕ → ℕ → ℝ) : Fam := ⟨shape s 0, shape s 1, shape s 2, shape s 3, 1 - 1, beta - 2, c⟩
noncomputable def apart (A B : Fam) (l : ℕ) : ℝ := A.ip A l - 2 * A.ip B l + B.ip B l
noncomputable def linSq (l : ℕ) : ℝ := (fK nS US).ip (fK nS US) l + 2 * (fK nS US).ip (fL (shortM L1)) l + (fL (shortM L1)).ip (fL (shortM L1)) l
noncomputable def dGof (g a b : Fam) (l : ℕ) : ℝ := √(2 * apart g fG l) * √(a.ip a l + b.ip b l)
noncomputable def slackOf (g a b : Fam) (l : ℕ) : ℝ := 2 * (dGof g a b l + famG l * (√(apart a fA l + apart b fB l) + errV L1 * famG l))
noncomputable def wobbleOf (g a b : Fam) (l : ℕ) : ℝ := famG l * slackOf g a b l + 2 * dGof g a b l * √(2 * g.ip g l)
noncomputable def cubicOf (g a b : Fam) (l : ℕ) : ℝ :=
  ipl (a.at l) ((g.at l).product (g.at l) (g.at l)) + ipl (b.at l) ((g.at l).product (g.at l) (g.at l))
noncomputable def fN : Fam := skW 0 Numerics.FS0

section
open Numerics (FS1 FS2 FS3 FS4 FS5 FS6 FS7 FS8 FS9 FS10 FS11 FS12)
lemma normG_eq (l) : normG l = √(2 * (own l 0).ip (own l 0)) := rfl
lemma normD_eq (l) : normD l = √(nrm (bD l :: (own l 0).product (own l 1) (own l 1)) + nrm (bD l :: (own l 1).product (own l 0) (own l 0))) := rfl
lemma middle_eq (l) : middle l = 2 * ipl (own l 1) (bR fullM (bK nU U l) l) - (own l 0).ip ((own l 0).hW fullM (nu l)) := rfl
lemma normR_eq (l) : normR l = √(2 * nrm (bR (shortM l) (bK nS US l) l)) + (3 * (errV l * normG l) + errK l) := rfl
lemma overlap_eq (l) : Numerics.overlap l = ipl (tens nU nU 1 2 U U) ((own l 0).product (own l 0) (own l 0)) := rfl
lemma errK_eq (l) : errK l = √(2 * apart (fK nS US) (fK nU U) l) := rfl
lemma famG_eq (l) : famG l = √(2 * fG.ip fG l) := rfl
lemma famE_eq (l) : famE l = fG.ip (fL fullM) l := rfl
lemma famC_eq (l) : famC l = 2 * fG.ip (fK nU U) l + famE l := rfl
lemma tier0 (l) : Numerics.cubic0 l = cubicOf fG fA fB l ∧ Numerics.wobble0 l = wobbleOf fG fA fB l := ⟨rfl, rfl⟩
lemma tier1 (l) : Numerics.cubic1 l = cubicOf (skG 1 FS1) (skW 2 FS2) (skW 3 FS3) l ∧ Numerics.wobble1 l = wobbleOf (skG 1 FS1) (skW 2 FS2) (skW 3 FS3) l := ⟨rfl, rfl⟩
lemma tier2 (l) : Numerics.cubic2 l = cubicOf (skG 4 FS4) (skW 5 FS5) (skW 6 FS6) l ∧ Numerics.wobble2 l = wobbleOf (skG 4 FS4) (skW 5 FS5) (skW 6 FS6) l := ⟨rfl, rfl⟩
lemma tier3 (l) : Numerics.cubic3 l = cubicOf (skG 7 FS7) (skW 8 FS8) (skW 9 FS9) l ∧ Numerics.wobble3 l = wobbleOf (skG 7 FS7) (skW 8 FS8) (skW 9 FS9) l := ⟨rfl, rfl⟩
lemma misfit_eq (l) : Numerics.misfit l = √(2 * nrm (fN.at l :: ((skG 10 FS10).at l).product ((skW 11 FS11).at l) ((skW 12 FS12).at l))) := rfl
lemma slack_eq (l) : Numerics.slack4 l = slackOf (skG 10 FS10) (skW 11 FS11) (skW 12 FS12) l := rfl
lemma famR_eq (l) : famR l = if L1 ≤ l then 2 * (errV L1 * famG l) + errK l + if l < LN then
  √(2 * (fN.ip fN l - 2 * (fN.ip (fK nS US) l + fN.ip (fL (shortM L1)) l) + linSq l)) + (Numerics.misfit l + √2 * Numerics.slack4 l)
  else √(2 * linSq l) + 2 * famE l else 0 := rfl
lemma tailNorm_eq (l : ℕ) : tailNorm l = 2 * (tens nU nU (l + 1) 2 U U).ip (tens nU nU (l + 1) 2 U U) := rfl
end

lemma bK_ok (n u l) : (bK n u l).Ok := ⟨by dsimp only [bK]; positivity, zero_le_one⟩
lemma tens_UU {x y : ℝ} (p : 0 < x) (q : x < y) (r : y < 1) (l : ℕ) (b : ℝ) : (tens nU nU (l + 1) b U U).ev x y = Uf x * Uf y * ((x / y) ^ l * y ^ (b - 2)) := by
  rw [tens_ev p (p.trans q) _ _ _ _ _ _ 1 1, Uf, cut_in _ ⟨p, q.trans r⟩, cut_in _ ⟨p.trans q, r⟩, mon, add_sub_cancel_right, Real.rpow_sub (p.trans q),
    Real.rpow_natCast, Real.rpow_natCast, div_pow]; /-> ⊢ pv nU 1 U x * pv nU 1 U y * (x ^ l * (y ^ (b - 1 - 1) / y ^ l)) = pv nU 1 U x * pv nU 1 U y * (x ^ l / y ^ l * y ^ (b - 2)) -/ ring_nf
lemma bK_ev {x y : ℝ} (p : 0 < x) (q : x < y) (r : y < 1) (l) : (bK nU U l).ev x y = -(gg * Uf x * Uf y * Kc l x y) := by
  have : (bK nU U l).ev x y = -(gg / nu l) * (tens nU nU (l + 1) 1 U U).ev x y := by simp only [Blk.ev, bK, tens, mul_sum, mul_assoc]
  rw [this, tens_UU p q r, Kc, min_eq_left q.le, max_eq_right q.le, nu, show (1 - 2 : ℝ) = -1 by norm_num, Real.rpow_neg_one]; /-> ⊢ -(gg / (2 * ↑l + 1)) * (Uf x * Uf y * ((x / y) ^ l * y⁻¹)) = -(gg * Uf x * Uf y * ((x / y) ^ l / y / (2 * ↑l + 1))) -/ ring

lemma put_eq (n m c di dk i k) : put n m c di dk i k = put n m (fun _ _ => 1) di dk i k * c (i - di) (k - dk) := by unfold put; /-> ⊢ (if di ≤ i ∧ i - di < n then if dk ≤ k ∧ k - dk < m then c (i - di) (k - dk) else 0 else 0) = (if di ≤ i ∧ i - di < n then if dk ≤ k ∧ k - dk < m then (fun x x_1 => 1) (i - di) (k - dk) else 0 else 0) * c (i - di) (k - dk) -/ split_ifs <;> simp
lemma fK_at (n u l) : (fK n u).at l = bK n u l := by
  unfold Fam.at bK; congr 1; ext i k; simp [fK]; /-> i k : ℕ  ⊢ -(gg * (tens n n 1 2 u u).c i k) / nu l = -(gg / nu l * (tens n n 1 2 u u).c i k) -/ ring
lemma applied_c (h step l i k) : ((applied h step).at l).c i k = ∑ f ∈ range fM, nu l ^ f * ((h (layer f)).c i k + nu l * step f i k) / nu l ^ (fM + 1) := by
  simp only [Fam.at, applied, mul_add (nu l ^ _), sum_add_distrib, ← sum_div]
  --> ⊢ ((∑ x ∈ range (fM + 1), nu l ^ x * if x < fM then (h (layer x)).c i k else 0) + ∑ x ∈ range (fM + 1), nu l ^ x * if x = 0 then 0 else step (x - 1) i k) / nu l ^ (fM + 1) = (∑ x ∈ range fM, nu l ^ x * (h (layer x)).c i k + ∑ x ∈ range fM, nu l ^ x * (nu l * step x i k)) / nu l ^ (fM + 1)
  rw [sum_range_succ, sum_range_succ' _ fM, sum_congr rfl fun f hf => by rw [if_pos (mem_range.1 hf)]]; /-> ⊢ ((∑ f ∈ range fM, nu l ^ f * (h (layer f)).c i k + nu l ^ fM * if fM < fM then (h (layer fM)).c i k else 0) + ((∑ k_1 ∈ range fM, nu l ^ (k_1 + 1) * if k_1 + 1 = 0 then 0 else step (k_1 + 1 - 1) i k) + nu l ^ 0 * if 0 = 0 then 0 else step (0 - 1) i k)) / nu l ^ (fM + 1) = … -/ simp [pow_succ, mul_assoc]
lemma applied_at (M l) : (applied (Blk.hS M 0) stepS).at l = (fG.at l).hS M (nu l) ∧ (applied (Blk.hL M 0) stepL).at l = (fG.at l).hL M (nu l) ∧
    (fL M).at l = (fG.at l).hW M (nu l) := by
  have ext : ∀ {A B : Blk}, A.n = B.n → A.m = B.m → A.a = B.a → A.b = B.b → (∀ i k, A.c i k = B.c i k) → A = B := by
    rintro ⟨⟩ ⟨⟩ a b c d e; congr; exact funext₂ e
  have pp : ∀ i k, put (fn + 2) (fm + (M.n + 2) + 1) (put fn fm (fun _ _ => 1) 2 0) 0 0 i k = put fn fm (fun _ _ => 1) 2 0 i k := fun i k => by
    --> i k : ℕ
    --> ⊢ put (fn + 2) (fm + (M.n + 2) + 1) (put fn fm (fun x x_1 => 1) 2 0) 0 0 i k = put fn fm (fun x x_1 => 1) 2 0 i k
    simp only [put, Nat.sub_zero]; /-> ⊢ (if 0 ≤ i ∧ i < fn + 2 then if 0 ≤ k ∧ k < fm + (M.n + 2) + 1 then if 2 ≤ i ∧ i - 2 < fn then if 0 ≤ k ∧ k < fm then 1 else 0 else 0 else 0 else 0) = if 2 ≤ i ∧ i - 2 < fn then if 0 ≤ k ∧ k < fm then 1 else 0 else 0 -/ split_ifs <;> first | rfl | omega
  --> pp : ∀ (i k : ℕ), put (fn + 2) (fm + (M.n + 2) + 1) (put fn fm (fun x x_1 => 1) 2 0) 0 0 i k = put fn fm (fun x x_1 => 1) 2 0 i k
  obtain ⟨χ, hχ⟩ : ∃ χ : ℕ → ℕ → ℕ → ℕ → ℕ → ℕ → ℝ, ∀ n m c di dk i k, put n m c di dk i k = χ n m di dk i k * c (i - di) (k - dk) := ⟨_, put_eq⟩
  simp only [hχ, Nat.sub_zero] at pp
  --> pp : ∀ (i k : ℕ), χ (fn + 2) (fm + (M.n + 2) + 1) 0 0 i k * (χ fn fm 2 0 i k * 1) = χ fn fm 2 0 i k * 1
  have sw : ∀ (a : ℕ → ℝ) (b : ℕ → ℕ → ℝ), ∑ j ∈ range (M.n + 2), Vof M.φ j * (a j * ((∑ f ∈ range fM, nu l ^ f * b f j) / nu l ^ (fM + 1))) =
      (∑ f ∈ range fM, nu l ^ f * ∑ j ∈ range (M.n + 2), Vof M.φ j * (a j * b f j)) / nu l ^ (fM + 1) := fun a b => by
    --> a : ℕ → ℝ;  b : ℕ → ℕ → ℝ
    --> ⊢ ∑ j ∈ range (M.n + 2), Vof M.φ j * (a j * ((∑ f ∈ range fM, nu l ^ f * b f j) / nu l ^ (fM + 1))) = (∑ f ∈ range fM, nu l ^ f * ∑ j ∈ range (M.n + 2), Vof M.φ j * (a j * b f j)) / nu l ^ (fM + 1)
    simp only [sum_div, mul_sum]; rw [sum_comm]; /-> ⊢ ∑ y ∈ range fM, ∑ x ∈ range (M.n + 2), Vof M.φ x * (a x * (nu l ^ y * b y x / nu l ^ (fM + 1))) = ∑ x ∈ range fM, ∑ i ∈ range (M.n + 2), nu l ^ x * (Vof M.φ i * (a i * b x i)) / nu l ^ (fM + 1) -/ exact sum2_congr fun _ _ _ _ => by ring
  unfold fL
  --> ⊢ … ∧ … ∧ (applied (Blk.hW M 0) fun f i k => stepS f i k + stepL f i k).at l = Blk.hW M (nu l) (fG.at l)
  refine ⟨?_, ?_, ?_⟩ <;> refine ext rfl rfl (add_sub_assoc (l : ℝ) 1 1).symm rfl fun i k => ?_
  --> i k : ℕ  ⊢ ((applied (Blk.hS M 0) stepS).at l).c i k = (Blk.hS M (nu l) (fG.at l)).c i k
  all_goals
    rw [applied_c]; simp only [Blk.hW, Blk.hS, Blk.hL, Fam.at, fG, layer, stepS, stepL, hχ, Nat.sub_zero]
    simp only [sw]; simp only [sum_div (range fM), mul_sum (range fM), ← sum_add_distrib (s := range fM)]
    refine sum_congr rfl fun f _ => ?_
    simp only [kinS, kinL]
  --> f : ℕ;  x✝ : f ∈ range fM  ⊢ (long)
  · ring
  --> f : ℕ;  x✝ : f ∈ range fM  ⊢ (long)
  · ring
  --> f : ℕ;  x✝ : f ∈ range fM  ⊢ (long)
  · linear_combination -(nu l ^ (f + 1) * ww (i - 2) k * FG f (i - 2) k / nu l ^ (fM + 1)) * pp i k

lemma tri_apart {A B : Blk} (a : A.Ok) (b : B.Ok) : tri (fun x y => A.ev x y - B.ev x y) (fun x y => A.ev x y - B.ev x y) = A.ip A - 2 * A.ip B + B.ip B :=
  ((((Blk.ipI a a).sub ((Blk.ipI a b).cmul 2)).add (Blk.ipI b b)).congr (fun _ => by ring) rfl).2

lemma short_K {K k} (hK : IsT K k k) (l) : ∃ K', HN (K' - K) (errK l) ∧
    IsT K' (fun x y => k x y - ((bK nS US l).ev x y - (bK nU U l).ev x y)) fun x y => k x y - ((bK nS US l).ev x y - (bK nU U l).ev x y) := by
  obtain ⟨A, a⟩ := (bK_ok nS US l).tb.exists (bK_ok nS US l).tb
  --> A : H1 →L[ℝ] H1;  a : IsT A (bK nS US l).ev (bK nS US l).ev
  obtain ⟨B, b⟩ := (bK_ok nU U l).tb.exists (bK_ok nU U l).tb
  --> B : H1 →L[ℝ] H1;  b : IsT B (bK nU U l).ev (bK nU U l).ev
  exact ⟨_, ((a.sub b).hn.smul (-1)).to (fun x => by simp) (by
    --> ⊢ |(-1)| * √((tri (fun x y => (bK nS US l).ev x y - (bK nU U l).ev x y) fun x y => (bK nS US l).ev x y - (bK nU U l).ev x y) + tri (fun x y => (bK nS US l).ev x y - (bK nU U l).ev x y) fun x y => (bK nS US l).ev x y - (bK nU U l).ev x y) = errK l
    simp only [tri_apart (bK_ok _ _ l) (bK_ok _ _ l), errK_eq, apart, Fam.ip_eq, fK_at, abs_neg, abs_one, one_mul, ← two_mul]), hK.sub (a.sub b)⟩

/-- The operators `G` and `hG`, and `hG` for the shorter potential number `j`. -/
lemma operators (F : Facts) {G : Blk} {l j : ℕ} (B : G.BC l) (hj : j < L1 + 1) : ∃ T W W' P, IsT T G.ev G.ev ∧ IsT W (G.hS fullM (nu l)).ev (G.hL fullM (nu l)).ev ∧
    IsT W' (G.hS (shortM j) (nu l)).ev (G.hL (shortM j) (nu l)).ev ∧ Dom zz Pf l T W ∧ Dom zz P l T W' ∧ HN (W' - W) (errV j * √(2 * G.ip G)) := by
  obtain ⟨-, ⟨-, g0, -, -, p1, -⟩, -, -, -, -, -, -, -, -, sz, -⟩ := F
  --> g0 : 0 < gg;  p1 : 1 ≤ nP;  sz : ∀ l < L1 + 1, 1 ≤ shortSize l ∧ shortSize l ≤ nP
  have o := B.off.ok
  --> o : G.Ok
  obtain ⟨T, hT⟩ := (o.tb.glue o.tb).exists
  --> T : H1 →L[ℝ] H1;  hT : IsK T (glue G.ev G.ev)
  obtain ⟨W, hW, D, e⟩ := B.dom (M := fullM) Pf_bdm (V_eq p1) hT
  --> W : H1 →L[ℝ] H1;  hW : IsT W (Blk.hS fullM (nu l) G).ev (Blk.hL fullM (nu l) G).ev
  --> D : Dom zz Pf l T W
  --> e : ∀ x ∈ Set.Ioo 0 1, ∀ y ∈ Set.Ioo 0 1, (Blk.hS fullM (nu l) G).ev x y = veff zz Pf l x * G.ev x y - G.dS.dS.ev x y ∧ (Blk.hL fullM (nu l) G).ev x y = veff zz Pf l y * G.ev x y - G.dL.dL.ev x y
  obtain ⟨W', hW', D', e'⟩ := B.dom (M := shortM j) (((pv_bdm (shortSize j) le_rfl (PhiS j)).cmul gg).sub (.const mu)) (fun h => by rw [cut_in _ h]; exact Vof_eq (sz j hj).1 _ _) hT
  --> W' : H1 →L[ℝ] H1;  hW' : IsT W' (Blk.hS (shortM j) (nu l) G).ev (Blk.hL (shortM j) (nu l) G).ev
  --> D' : Dom zz (fun x => gg * cut (pv (shortSize j) 0 (PhiS j)) x - mu) l T W'
  --> e' : ∀ x ∈ Set.Ioo 0 1, ∀ y ∈ Set.Ioo 0 1, (Blk.hS (shortM j) (nu l) G).ev x y = veff zz (fun x => gg * cut (pv (shortSize j) 0 (PhiS j)) x - mu) l x * G.ev x y - G.dS.dS.ev x y ∧ (Blk.hL (shortM j) (nu l) G).ev x y = veff zz (fun x => gg * cut (pv (shortSize j) 0 (PhiS j)) x - mu) l y * G.ev x y - G.dL.dL.ev x y
  refine ⟨T, W, W', _, hT.isT, hW, hW', D, D', fun ι b => ?_⟩
  --> ι : Type;  b : HilbertBasis ι ℝ H1  ⊢ HSle (fun i => (W' - W) (b i)) (errV j * √(2 * G.ip G))
  have d : ∀ r ∈ Set.Ioo (0 : ℝ) 1, |gg * cut (pv (shortSize j) 0 (PhiS j)) r - mu - Pf r| ≤ errV j := fun r h => by
    --> r : ℝ;  h : r ∈ Set.Ioo 0 1  ⊢ |gg * cut (pv (shortSize j) 0 (PhiS j)) r - mu - Pf r| ≤ errV j
    rw [Pf, Φf_in h, cut_in _ h, sub_sub_sub_cancel_right, ← mul_sub, abs_mul, abs_of_pos g0, abs_sub_comm, pv_sqrt h.1.le, pv_sqrt h.1.le]
    --> ⊢ gg * |∑ i ∈ range nP, Phi i * √r ^ i - ∑ i ∈ range (shortSize j), PhiS j i * √r ^ i| ≤ errV j
    refine mul_le_mul_of_nonneg_left (le_trans (le_of_eq ?_) (poly_sup (Numerics.dS j) nP (Real.sqrt_nonneg r) (Real.sqrt_le_one.2 h.2.le))) g0.le
    --> ⊢ … = |∑ i ∈ range (nP + 1), Numerics.dS j i * √r ^ i|
    simp only [Numerics.dS, sub_mul, sum_sub_distrib]; /-> ⊢ … = |∑ x ∈ range (nP + 1), (if x < nP then Phi x else 0) * √r ^ x - ∑ x ∈ range (nP + 1), (if x < shortSize j then PhiS j x else 0) * √r ^ x| -/ rw [sum_pad (by omega), sum_pad ((sz j hj).2.trans (by omega))]
  have v0 := (abs_nonneg _).trans (d (1 / 2) (by norm_num))
  --> v0 : 0 ≤ errV j
  have cmp : ∀ F : F2, (∀ x y, x ∈ Set.Ioo (0 : ℝ) 1 → y ∈ Set.Ioo (0 : ℝ) 1 → ∃ t, |t| ≤ errV j ∧ F x y = t * G.ev x y) → tri F F ≤ errV j ^ 2 * G.ip G := fun F h =>
    (integral_mono_of_nonneg (.of_forall fun _ => mul_self_nonneg _) ((Blk.ipI o o).cmul (errV j ^ 2)).1 (ae_tri.mono fun p ⟨x, y, z⟩ => by
      --> F : F2;  h : ∀ (x y : ℝ), x ∈ Set.Ioo 0 1 → y ∈ Set.Ioo 0 1 → ∃ t, |t| ≤ errV j ∧ F x y = t * G.ev x y
      --> p : ℝ × ℝ;  x✝ : 0 < p.1 ∧ p.1 < p.2 ∧ p.2 < 1;  x : 0 < p.1;  y : p.1 < p.2;  z : p.2 < 1
      --> ⊢ F p.1 p.2 * F p.1 p.2 ≤ (fun x => errV j ^ 2 * (G.ev x.1 x.2 * G.ev x.1 x.2)) p
      obtain ⟨t, a, b⟩ := h p.1 p.2 ⟨x, y.trans z⟩ ⟨x.trans y, z⟩
      --> t : ℝ;  a : |t| ≤ errV j;  b : F p.1 p.2 = t * G.ev p.1 p.2
      dsimp only; rw [b]; linear_combination G.ev p.1 p.2 ^ 2 * sq_le_sq' (abs_le.1 a).1 (abs_le.1 a).2)).trans ((Blk.ipI o o).cmul _).2.le
  refine ⟨by positivity, fun s => ?_⟩
  --> s : Finset ι  ⊢ ∑ i ∈ s, ‖(fun i => (W' - W) (b i)) i‖ ^ 2 ≤ (errV j * √(2 * G.ip G)) ^ 2
  rw [mul_pow, Real.sq_sqrt (mul_nonneg zero_le_two ((Blk.ipI o o).nonneg fun _ => mul_self_nonneg _)), two_mul, mul_add]
  --> ⊢ ∑ i ∈ s, ‖(fun i => (W' - W) (b i)) i‖ ^ 2 ≤ errV j ^ 2 * G.ip G + errV j ^ 2 * G.ip G
  simp only [← real_inner_self_eq_norm_sq]
  --> ⊢ ∑ x ∈ s, ⟪(W' - W) (b x), (W' - W) (b x)⟫ ≤ errV j ^ 2 * G.ip G + errV j ^ 2 * G.ip G
  exact (sum_le_hasSum s (fun _ _ => real_inner_self_nonneg) ((hW'.sub hW).hasSum (hW'.sub hW) b)).trans (add_le_add
    (cmp _ fun x y hx hy => ⟨_, d x hx, by rw [(e x hx y hy).1, (e' x hx y hy).1]; unfold veff; /-> x y : ℝ;  hx : x ∈ Set.Ioo 0 1;  hy : y ∈ Set.Ioo 0 1  ⊢ (↑l * (↑l + 1) / x ^ 2 - zz / x + (fun x => gg * cut (pv (shortSize j) 0 (PhiS j)) x - mu) x) * G.ev x y - G.dS.dS.ev x y - ((↑l * (↑l + 1) / x ^ 2 - zz / x + Pf x) * G.ev x y - G.dS.dS.ev x y) = (gg * cut (pv (shortSize j) 0 (PhiS j)) x - mu - Pf x) * G.ev x y -/ ring⟩)
    (cmp _ fun x y hx hy => ⟨_, d y hy, by rw [(e x hx y hy).2, (e' x hx y hy).2]; unfold veff; /-> x y : ℝ;  hx : x ∈ Set.Ioo 0 1;  hy : y ∈ Set.Ioo 0 1  ⊢ (↑l * (↑l + 1) / y ^ 2 - zz / y + (fun x => gg * cut (pv (shortSize j) 0 (PhiS j)) x - mu) y) * G.ev x y - G.dL.dL.ev x y - ((↑l * (↑l + 1) / y ^ 2 - zz / y + Pf y) * G.ev x y - G.dL.dL.ev x y) = (gg * cut (pv (shortSize j) 0 (PhiS j)) y - mu - Pf y) * G.ev x y -/ ring⟩))

/-- The bounds for the partial wave `l` hold. -/
def Good (l : ℕ) : Prop := ∀ K, IsT K (Kfun gg Uf vf l) (Kfun gg Uf vf l) →
  WaveLo zz Pf Uf l K (if l = 0 then Numerics.gap else 0) kappa (low l) ∧ WaveHi zz Pf l K kappa (high l)

theorem good_own (F : Facts) {l : ℕ} (c : l < L1) (small : 2 * normG l < 1) : Good l := fun K hK => by
  --> ⊢ WaveLo zz Pf Uf l K (if l = 0 then Numerics.gap else 0) kappa (low l) ∧ WaveHi zz Pf l K kappa (high l)
  have R := ref F
  --> R : Ref zz gg mu Numerics.gap Numerics.eta Numerics.resid Numerics.dist theta Uf Φf vf (cut (pv (Numerics.nV + nU) 0 Numerics.hU))
  have Γ : Gapped zz Pf Uf l _ _ kappa := R.gapped l
  --> Γ : Gapped zz Pf Uf l (4 / 5 * Numerics.gap + ↑(l * (l + 1) - 2)) (if l = 0 then Numerics.gap else 0) kappa
  obtain ⟨-, b1, b2⟩ := F.2.2.2.2.2.2.2.1 l c
  --> b1 : ∀ k < cols l, GS l 0 1 k = 0 ∧ ∑ i ∈ range (rows l), GS l 0 i k * (nu l + hf i - ww i k) = 0
  --> b2 : ∀ i < rows l, ∑ k ∈ range (cols l), GS l 0 i k = 0 ∧ ∑ k ∈ range (cols l), GS l 0 i k * hf k = 0
  have B : (own l 0).BC l := ⟨rfl, rfl, fun k hk => (b1 k hk).1, fun k hk => (b1 k hk).2, b2⟩
  obtain ⟨T, W, W', P, hT, hW, hW', D, D', dW⟩ := operators F B (Nat.lt_succ_of_lt c)
  --> T W W' : H1 →L[ℝ] H1;  P : ℝ → ℝ;  hT : IsT T (own l 0).ev (own l 0).ev
  --> hW : IsT W (Blk.hS fullM (nu l) (own l 0)).ev (Blk.hL fullM (nu l) (own l 0)).ev
  --> hW' : IsT W' (Blk.hS (shortM l) (nu l) (own l 0)).ev (Blk.hL (shortM l) (nu l) (own l 0)).ev
  --> D : Dom zz Pf l T W;  D' : Dom zz P l T W';  dW : HN (W' - W) (errV l * √(2 * (own l 0).ip (own l 0)))
  obtain ⟨K', dK, hK'⟩ := short_K hK l
  --> K' : H1 →L[ℝ] H1;  dK : HN (K' - K) (errK l)
  --> hK' : IsT K' (fun x y => Kfun gg Uf vf l x y - ((bK nS US l).ev x y - (bK nU U l).ev x y)) fun x y => Kfun gg Uf vf l x y - ((bK nS US l).ev x y - (bK nU U l).ev x y)
  have o := B.off.ok
  --> o : (own l 0).Ok
  have oS : (own l 1).Off := B.off
  obtain ⟨S, hS⟩ := oS.ok.tb.exists oS.ok.tb
  --> S : H1 →L[ℝ] H1;  hS : IsT S (own l 1).ev (own l 1).ev
  have oR : ∀ M n u, ∀ A ∈ bR M (bK n u l) l, A.Ok := fun M n u => List.forall_mem_append.2 ⟨Blk.product_ok o B.offS.ok, by
    --> M : Model;  n : ℕ;  u : ℕ → ℝ
    --> ⊢ ∀ x ∈ [onlyS l (tens nU (nU + 2) 1 1 U PU), onlyS l (tens (nU + 2) nU 0 1 PU U), bK n u l, Blk.hW M (nu l) (own l 0)], x.Ok
    simp only [List.forall_mem_cons]; /-> ⊢ (onlyS l (tens nU (nU + 2) 1 1 U PU)).Ok ∧ (onlyS l (tens (nU + 2) nU 0 1 PU U)).Ok ∧ (bK n u l).Ok ∧ (Blk.hW M (nu l) (own l 0)).Ok ∧ ∀ x ∈ [], x.Ok -/ exact ⟨⟨zero_le_one, zero_le_one⟩, ⟨le_rfl, zero_le_one⟩, bK_ok n u l, (B.offS (M := M) (v := 0)).ok, by simp⟩⟩
  have eR : ∀ M A x y, 0 < x → x < y → y < 1 → lev (bR M A l) x y = ((own l 0).hS M (nu l)).ev x y + ((own l 0).hL M (nu l)).ev x y +
      2 * cmp3 (own l 0).ev (own l 0).ev ((own l 0).hS M (nu l)).ev ((own l 0).hL M (nu l)).ev x y - (Kfun gg Uf vf l x y - (A.ev x y - (bK nU U l).ev x y)) := fun M A x y p q r => by
    --> M : Model;  A : Blk;  x y : ℝ;  p : 0 < x;  q : x < y;  r : y < 1
    --> ⊢ lev (bR M A l) x y = (Blk.hS M (nu l) (own l 0)).ev x y + (Blk.hL M (nu l) (own l 0)).ev x y + 2 * cmp3 (own l 0).ev (own l 0).ev (Blk.hS M (nu l) (own l 0)).ev (Blk.hL M (nu l) (own l 0)).ev x y - (Kfun gg Uf vf l x y - (A.ev x y - (bK nU U l).ev x y))
    have hy := p.trans q
    --> hy : 0 < y
    have s : ∀ A, (onlyS l A).ev x y = if l = 0 then A.ev x y else 0 := fun A => by by_cases z : l = 0 <;> simp [onlyS, Blk.ev, z]
    rw [← Blk.product_ev (L := (own l 0).hL M (nu l)) B.off (B.offS (M := M)) ⟨rfl, rfl, rfl⟩ p q r]
    --> ⊢ lev (bR M A l) x y = … + lev ((own l 0).product (Blk.hS M (nu l) (own l 0)) (Blk.hL M (nu l) (own l 0))) x y - …
    simp only [bR, Blk.product, List.cons_append, List.nil_append, lev, s, bK_ev p q r, Blk.hW_ev, Kfun]
    rw [tens_ev p hy _ _ _ _ U PU 1 0, tens_ev p hy _ _ _ _ PU U 0 1]
    simp only [Uf, vf, cut_in _ ⟨p, q.trans r⟩, cut_in _ ⟨hy, r⟩, sub_self, sub_zero, mon, Real.rpow_zero]; split_ifs <;> ring
  have eD : ∀ x y, (bD l).ev x y = (own l 1).ev x y - (own l 0).ev x y := fun x y => by simp only [Blk.ev, bD, own, sub_mul, sum_sub_distrib]
  have nG := hT.hn
  --> nG : HN T √(tri (own l 0).ev (own l 0).ev + tri (own l 0).ev (own l 0).ev)
  rw [← two_mul, Blk.tri_eq o o, ← normG_eq] at nG; rw [← normG_eq] at dW
  --> dW : HN (W' - W) (errV l * normG l);  nG : HN T (normG l)
  have nR := (((D'.residual hT hW' hK' (eR _ _)).1.add (linRes_near dW dK)).add ((nG.comp dW).smul (-2))).to
    (S := linRes W K + (2 : ℝ) • T ∘L W) (fun x => by simp; module) rfl
  --> nR : HN (linRes W K + 2 • T ∘SL W) (√(2 * tri (lev (bR (shortM l) (bK nS US l) l)) (lev (bR (shortM l) (bK nS US l) l))) + (2 * (errV l * normG l) + errK l) + |(-2)| * (normG l * (errV l * normG l)))
  obtain ⟨lo, hi⟩ := wave_all (nG := normG l) (nR := normR l) (nD := normD l) Γ D hT (hT.hi hW) (by rw [normG_eq, Blk.tri_eq o o])
    ((D.residual hT hW hK (r := lev (bR fullM (bK nU U l) l)) fun x y p q r => by rw [eR _ _ x y p q r, sub_self, sub_zero]).2 S _ hS)
    (nR.le (by rw [normR_eq, tri, (nrmI (oR _ _ _)).2, abs_neg, abs_two]; /-> ⊢ √(2 * nrm (bR (shortM l) (bK nS US l) l)) + (2 * (errV l * normG l) + errK l) + 2 * (normG l * (errV l * normG l)) ≤ √(2 * nrm (bR (shortM l) (bK nS US l) l)) + (3 * (errV l * normG l) + errK l) -/ linarith only [mul_le_mul_of_nonneg_right small.le dW.nonneg]))
    ((((hS.add (hT.comp hS) 2).sub hT).congr (G := lev (bD l :: (own l 0).product (own l 1) (own l 1))) (G' := lev (bD l :: (own l 1).product (own l 0) (own l 0)))
      fun x y p q r => ⟨by rw [lev]; dsimp only; rw [eD, Blk.product_ev B.off oS ⟨rfl, rfl, rfl⟩ p q r]; /-> x y : ℝ;  p : 0 < x;  q : x < y;  r : y < 1  ⊢ (own l 1).ev x y + 2 * cmp3 (own l 0).ev (own l 0).ev (own l 1).ev (own l 1).ev x y - (own l 0).ev x y = (own l 1).ev x y - (own l 0).ev x y + 2 * cmp3 (own l 0).ev (own l 0).ev (own l 1).ev (own l 1).ev x y -/ ring,
        by rw [lev]; dsimp only; rw [eD, Blk.product_ev oS B.off ⟨rfl, rfl, rfl⟩ p q r]; ring⟩).hn.le (by
      --> ⊢ √(tri (lev (bD l :: (own l 0).product (own l 1) (own l 1))) (lev (bD l :: (own l 0).product (own l 1) (own l 1))) + tri (lev (bD l :: (own l 1).product (own l 0) (own l 0))) (lev (bD l :: (own l 1).product (own l 0) (own l 0)))) ≤ normD l
      rw [normD_eq, ← (nrmI (List.forall_mem_cons.2 ⟨show (bD l).Ok from o, Blk.product_ok o oS.ok⟩)).2,
        ← (nrmI (List.forall_mem_cons.2 ⟨show (bD l).Ok from o, Blk.product_ok oS.ok o⟩)).2, tri, tri])) small
  --> hi : WaveHi zz Pf l K kappa (2 * tri (own l 1).ev (lev (bR fullM (bK nU U l) l)) - (tri (own l 0).ev (Blk.hS fullM (nu l) (own l 0)).ev + tri (own l 0).ev (Blk.hL fullM (nu l) (own l 0)).ev) + normR l / (1 - 2 * normG l) * normD l + 4 * kappa * (normG l / (1 - 2 * normG l)) ^ 2)
  rw [← B.split o, tri, (iplI oS.ok (oR _ _ _)).2, ← middle_eq] at lo hi
  --> lo : WaveLo zz Pf Uf l K (if l = 0 then Numerics.gap else 0) kappa (middle l - normR l / (1 - 2 * normG l) * normD l - 4 * kappa * normG l ^ 2 - (normR l / (1 - 2 * normG l)) ^ 2 / (4 * (4 / 5 * Numerics.gap + ↑(l * (l + 1) - 2) - 4 * kappa)) - (3 * if l = 0 then Numerics.gap else 0) * ‖T (toH Uf)‖ ^ 2)
  --> hi : WaveHi zz Pf l K kappa (middle l + … + …)
  rw [low, high, if_pos c, if_pos c]; simp only [Numerics.owned, reduceIte, one_ne_zero, OfNat.ofNat_ne_zero, OfNat.ofNat_ne_one]
  --> ⊢ WaveLo zz Pf Uf l K (if l = 0 then Numerics.gap else 0) kappa (Numerics.lower l (middle l) (normG l) (normR l) (normD l) - if l = 0 then 3 * Numerics.gap * Numerics.leak else 0) ∧ WaveHi zz Pf l K kappa (Numerics.upper (middle l) (normG l) (normR l) (normD l))
  refine ⟨lo.mono (le_of_eq ?_), hi⟩
  --> ⊢ … = middle l - normR l / (1 - 2 * normG l) * normD l - 4 * kappa * normG l ^ 2 - (normR l / (1 - 2 * normG l)) ^ 2 / (4 * (4 / 5 * Numerics.gap + ↑(l * (l + 1) - 2) - 4 * kappa)) - (3 * if l = 0 then Numerics.gap else 0) * ‖T (toH Uf)‖ ^ 2
  rw [Numerics.lower, ← leak_eq R.rad R.bU hT (uu := (tens nU nU 1 2 U U).ev) fun x y p q r => ⟨by simpa using tens_UU p q r 0 2, Blk.product_ev B.off B.off ⟨rfl, rfl, rfl⟩ p q r⟩,
    tri, (iplI (A := tens nU nU 1 2 U U) ⟨zero_le_one, zero_le_two⟩ (Blk.product_ok o o)).2, ← overlap_eq]
  --> ⊢ (… - if l = 0 then 3 * Numerics.gap * Numerics.leak else 0) = middle l - normR l / (1 - 2 * normG l) * normD l - 4 * kappa * normG l ^ 2 - (normR l / (1 - 2 * normG l)) ^ 2 / (4 * (4 / 5 * Numerics.gap + ↑(l * (l + 1) - 2) - 4 * kappa)) - … * Numerics.overlap l
  split_ifs with z
  --> z : l = 0  ⊢ … - 3 * Numerics.gap * Numerics.leak = … - 3 * Numerics.gap * Numerics.overlap l
  · rw [z, Numerics.leak]
  --> z : ¬l = 0  ⊢ … - 0 = … - 3 * 0 * Numerics.overlap l
  · ring

lemma fam_BC (F : Facts) (l : ℕ) : (fG.at l).BC l := by
  obtain ⟨-, -, -, -, -, -, -, -, ⟨-, f1, f2⟩, f3, -⟩ := F
  --> f1 : ∀ f < fM, ∀ k < fm, FG f 1 k = 0
  --> f2 : ∀ f < fM, ∀ i < fn, ∑ k ∈ range fm, FG f i k = 0 ∧ ∑ k ∈ range fm, FG f i k * hf k = 0
  --> f3 : ∀ f < fM + 1, ∀ k < fm, ((if f < fM then ∑ i ∈ range fn, FG f i k * (hf i - ww i k) else 0) + if f = 0 then 0 else ∑ i ∈ range fn, FG (f - 1) i k) = 0
  refine ⟨rfl, rfl, fun k hk => div_eq_zero_iff.2 (.inl (sum_eq_zero fun f h => mul_eq_zero_of_right _ (f1 f (mem_range.1 h) k hk))), fun k hk => ?_, fun i hi => ?_⟩
  --> k : ℕ;  hk : k < (fG.at l).m  ⊢ ∑ i ∈ range (fG.at l).n, (fG.at l).c i k * (nu l + hf i - ww i k) = 0
  · have := sum_eq_zero (s := range (fM + 1)) fun f h => mul_eq_zero_of_right (nu l ^ f) (f3 f (mem_range.1 h) k hk)
    --> this : ∑ x ∈ range (fM + 1), nu l ^ x * ((if x < fM then ∑ i ∈ range fn, FG x i k * (hf i - ww i k) else 0) + if x = 0 then 0 else ∑ i ∈ range fn, FG (x - 1) i k) = 0
    simp only [mul_add (nu l ^ _), sum_add_distrib] at this
    --> this : ((∑ x ∈ range (fM + 1), nu l ^ x * if x < fM then … else 0) + ∑ x ∈ range (fM + 1), nu l ^ x * …) = 0
    rw [sum_range_succ, sum_range_succ' _ fM, sum_congr rfl fun f hf => by rw [if_pos (mem_range.1 hf)]] at this
    --> this : (∑ f ∈ range fM, nu l ^ f * ∑ i ∈ range fn, FG f i k * (hf i - ww i k) + nu l ^ fM * if fM < fM then ∑ i ∈ range fn, FG fM i k * (hf i - ww i k) else 0) + ((∑ k_1 ∈ range fM, nu l ^ (k_1 + 1) * if k_1 + 1 = 0 then 0 else ∑ i ∈ range fn, FG (k_1 + 1 - 1) i k) + nu l ^ 0 * if 0 = 0 then 0 else ∑ i ∈ range fn, FG (0 - 1) i k) = 0
    simp only [lt_irrefl, if_false, if_true, mul_zero, add_zero, Nat.succ_ne_zero, Nat.add_sub_cancel, mul_sum, ← sum_add_distrib] at this
    --> this : ∑ x ∈ range fM, ∑ x_1 ∈ range fn, (nu l ^ x * (FG x x_1 k * (hf x_1 - ww x_1 k)) + nu l ^ (x + 1) * FG x x_1 k) = 0
    simp only [Fam.at, fG, div_mul_eq_mul_div, ← sum_div, sum_mul]; rw [sum_comm]
    --> ⊢ (∑ y ∈ range fM, ∑ x ∈ range fn, nu l ^ y * FG y x k * (nu l + hf x - ww x k)) / nu l ^ (fM + 1) = 0
    exact div_eq_zero_iff.2 (.inl (Eq.trans (sum2_congr fun _ _ _ _ => by ring) this))
  --> i : ℕ;  hi : i < (fG.at l).n
  --> ⊢ ∑ k ∈ range (fG.at l).m, (fG.at l).c i k = 0 ∧ ∑ k ∈ range (fG.at l).m, (fG.at l).c i k * hf k = 0
  simp only [Fam.at, fG, div_mul_eq_mul_div, ← sum_div, sum_mul, mul_assoc, sum_comm (s := range fm), ← mul_sum]
  --> ⊢ (∑ x ∈ range fM, nu l ^ x * ∑ i_1 ∈ range fm, FG x i i_1) / nu l ^ (fM + 1) = 0 ∧ (∑ x ∈ range fM, nu l ^ x * ∑ i_1 ∈ range fm, FG x i i_1 * hf i_1) / nu l ^ (fM + 1) = 0
  constructor <;> refine div_eq_zero_iff.2 (.inl (sum_eq_zero fun f h => mul_eq_zero_of_right _ ?_))
  --> f : ℕ;  h : f ∈ range fM  ⊢ ∑ i_1 ∈ range fm, FG f i i_1 = 0
  exacts [(f2 f (mem_range.1 h) i hi).1, (f2 f (mem_range.1 h) i hi).2]

lemma offG {A : Fam} (a : A.a = 1) (b : A.b = beta) (l) : (A.at l).Off := ⟨l + 1, 2, by simp [Fam.at, a], by simp [Fam.at, b]⟩
lemma offW {A : Fam} (a : A.a = 1 - 1) (b : A.b = beta - 2) (l) : (A.at l).Off := ⟨l, 0, by simp [Fam.at, a], by simp [Fam.at, b]⟩

theorem good_fam (F : Facts) {l : ℕ} (c : L1 ≤ l) (small : 2 * famG l < 1) : Good l ∧ 0 ≤ famE l ∧ 0 ≤ famR l := by
  have R := ref F
  --> R : Ref zz gg mu Numerics.gap Numerics.eta Numerics.resid Numerics.dist theta Uf Φf vf (cut (pv (Numerics.nV + nU) 0 Numerics.hU))
  obtain ⟨l1, -, same, -⟩ := F.2.2.2.2.2.2.2.2.2.2.2.1
  --> l1 : 1 ≤ L1;  same : shape 12 3 = shape 11 3
  have l0 : l ≠ 0 := by omega
  suffices ∀ K, IsT K (Kfun gg Uf vf l) (Kfun gg Uf vf l) → (WaveLo zz Pf Uf l K (if l = 0 then Numerics.gap else 0) kappa (low l) ∧ WaveHi zz Pf l K kappa (high l)) ∧
    0 ≤ famE l ∧ 0 ≤ famR l from ⟨fun K h => (this K h).1, (this _ (R.exists_K.choose_spec.1 l)).2⟩
  --> ⊢ ∀ (K : H1 →L[ℝ] H1), IsT K (Kfun gg Uf vf l) (Kfun gg Uf vf l) → (WaveLo zz Pf Uf l K (if l = 0 then Numerics.gap else 0) kappa (low l) ∧ WaveHi zz Pf l K kappa (high l)) ∧ 0 ≤ famE l ∧ 0 ≤ famR l
  intro K hK
  --> K : H1 →L[ℝ] H1;  hK : IsT K (Kfun gg Uf vf l) (Kfun gg Uf vf l)
  have Γ : Gapped zz Pf Uf l _ _ kappa := R.gapped l
  --> Γ : Gapped zz Pf Uf l (4 / 5 * Numerics.gap + ↑(l * (l + 1) - 2)) (if l = 0 then Numerics.gap else 0) kappa
  have B := fam_BC F l
  --> B : (fG.at l).BC l
  obtain ⟨T, W, W', P, hT, hW, hW', D, -, dW⟩ := operators F B (Nat.lt_succ_self L1)
  --> T W W' : H1 →L[ℝ] H1;  P : ℝ → ℝ;  hT : IsT T (fG.at l).ev (fG.at l).ev
  --> hW : IsT W (Blk.hS fullM (nu l) (fG.at l)).ev (Blk.hL fullM (nu l) (fG.at l)).ev
  --> hW' : IsT W' (Blk.hS (shortM L1) (nu l) (fG.at l)).ev (Blk.hL (shortM L1) (nu l) (fG.at l)).ev
  --> D : Dom zz Pf l T W;  dW : HN (W' - W) (errV L1 * √(2 * (fG.at l).ip (fG.at l)))
  obtain ⟨K', dK, hK'⟩ := short_K hK l
  --> K' : H1 →L[ℝ] H1;  dK : HN (K' - K) (errK l)
  --> hK' : IsT K' (fun x y => Kfun gg Uf vf l x y - ((bK nS US l).ev x y - (bK nU U l).ev x y)) fun x y => Kfun gg Uf vf l x y - ((bK nS US l).ev x y - (bK nU U l).ev x y)
  have o := B.off.ok
  --> o : (fG.at l).Ok
  have oL : ∀ M, ((fG.at l).hW M (nu l)).Ok := fun M => (B.offS (M := M) (v := 0)).ok
  have oR : ∀ M n u, ∀ A ∈ [bK n u l, (fG.at l).hW M (nu l)], A.Ok := by simp [oL, bK_ok]
  have nG := hT.hn
  --> nG : HN T √(tri (fG.at l).ev (fG.at l).ev + tri (fG.at l).ev (fG.at l).ev)
  rw [← two_mul, Blk.tri_eq o o] at nG; rw [← Fam.ip_eq, ← famG_eq] at nG dW
  --> dW : HN (W' - W) (errV L1 * famG l);  nG : HN T (famG l)
  have h0 := hT.hi hW
  --> h0 : HI T W (tri (fG.at l).ev (Blk.hS fullM (nu l) (fG.at l)).ev + tri (fG.at l).ev (Blk.hL fullM (nu l) (fG.at l)).ev)
  rw [← B.split o, ← (applied_at _ l).2.2, ← Fam.ip_eq, ← famE_eq] at h0
  --> h0 : HI T W (famE l)
  have nQ : HN (T ∘L W) (famE l) := fun ι b => hs_trace hT.selfadj D.symm (fun x => by
    --> ι : Type;  b : HilbertBasis ι ℝ H1;  x : H1  ⊢ 0 ≤ ⟪T x, W x⟫
    obtain ⟨f, f1, -, f2, f3⟩ := D x
    --> f : ℝ → ℝ;  f1 : Rad f;  f2 : toH f = T x
    --> f3 : ∀ (f_1 : ℝ → ℝ), Rad f_1 → Bf zz Pf l f_1 f = ⟪toH f_1, W x⟫
    have := R.gap_high R.P1 R.P1_ge f1 l0
    --> this : (Numerics.gap * ipR f f + ↑(l * (l + 1) - 2) * ipR (fun r => f r / r) fun r => f r / r) ≤ Bf zz (fun r => gg * Φf r - mu) l f f
    rw [← f2, ← f3 f f1]; exact le_trans (add_nonneg (mul_nonneg R.γ0.le (ipR_nonneg _)) (mul_nonneg (Nat.cast_nonneg _) (ipR_nonneg _))) this) (h0 ι b)
  have n2 := nQ.smul 2
  --> n2 : HN (2 • T ∘SL W) (|2| * famE l)
  rw [abs_two] at n2
  --> n2 : HN (2 • T ∘SL W) (2 * famE l)
  obtain ⟨t, ht⟩ : ∃ t, HI T ((2 : ℝ) • T ∘L W) t := ⟨_, hT.hi (hT.comp hW).two⟩
  have sk : ∀ g a b : Fam, g.a = 1 ∧ g.b = beta ∧ a.a = 1 - 1 ∧ a.b = beta - 2 ∧ b.a = 1 - 1 ∧ b.b = beta - 2 → |t - cubicOf g a b l| ≤ wobbleOf g a b l ∧
      ∃ G₁ W₁, IsT G₁ (g.at l).ev (g.at l).ev ∧ IsT W₁ (a.at l).ev (b.at l).ev ∧ HN ((2 : ℝ) • G₁ ∘L W₁ - (2 : ℝ) • T ∘L W) (slackOf g a b l) := by
    rintro g a b ⟨g1, g2, a1, a2, b1, b2⟩
    --> g a b : Fam;  g1 : g.a = 1;  g2 : g.b = beta;  a1 : a.a = 1 - 1;  a2 : a.b = beta - 2
    --> b1 : b.a = 1 - 1;  b2 : b.b = beta - 2
    have og := offG g1 g2 l; have oa := (offW a1 a2 l).ok; have ob := (offW b1 b2 l).ok
    --> og : (g.at l).Off;  oa : (a.at l).Ok;  ob : (b.at l).Ok
    obtain ⟨G₁, h1⟩ := og.ok.tb.exists og.ok.tb
    --> G₁ : H1 →L[ℝ] H1;  h1 : IsT G₁ (g.at l).ev (g.at l).ev
    obtain ⟨W₁, h2⟩ := oa.tb.exists ob.tb
    --> W₁ : H1 →L[ℝ] H1;  h2 : IsT W₁ (a.at l).ev (b.at l).ev
    rw [← (applied_at _ l).1, ← (applied_at _ l).2.1, ← fA, ← fB] at hW'
    --> hW' : IsT W' (fA.at l).ev (fB.at l).ev
    have := sketch_bounds hT hW h1 h2 (fun x y p q r => Blk.product_ev og og ⟨rfl, rfl, rfl⟩ p q r) nG h1.hn h2.hn (h1.sub hT).hn
      (((h2.sub hW').hn.add dW).to (fun x => by simp) rfl) ht
    rw [tri_apart og.ok o, tri_apart oa (offW (A := fA) rfl rfl l).ok, tri_apart ob (offW (A := fB) rfl rfl l).ok, Blk.tri_eq og.ok og.ok, Blk.tri_eq oa oa, Blk.tri_eq ob ob,
      tri, tri, (iplI oa (Blk.product_ok og.ok og.ok)).2, (iplI ob (Blk.product_ok og.ok og.ok)).2] at this
    simp only [← two_mul, ← Fam.ip_eq] at this
    exact ⟨this.2, G₁, W₁, h1, h2, this.1⟩
  have cub : |t - third l| ≤ wobble l := by
    rw [third, wobble, if_pos c, if_pos c]; split_ifs
    --> h✝¹ : l < L2;  h✝ : l < Numerics.size 15  ⊢ |t - Numerics.cubic0 l| ≤ Numerics.wobble0 l
    · rw [(tier0 l).1, (tier0 l).2]; /-> ⊢ |t - cubicOf fG fA fB l| ≤ wobbleOf fG fA fB l -/ exact (sk _ _ _ ⟨rfl, rfl, rfl, rfl, rfl, rfl⟩).1
    --> h✝² : l < L2;  h✝¹ : ¬l < Numerics.size 15;  h✝ : l < Numerics.size 16
    --> ⊢ |t - Numerics.cubic1 l| ≤ Numerics.wobble1 l
    · rw [(tier1 l).1, (tier1 l).2]; /-> ⊢ |t - cubicOf (skG 1 Numerics.FS1) (skW 2 Numerics.FS2) (skW 3 Numerics.FS3) l| ≤ wobbleOf (skG 1 Numerics.FS1) (skW 2 Numerics.FS2) (skW 3 Numerics.FS3) l -/ exact (sk _ _ _ ⟨rfl, rfl, rfl, rfl, rfl, rfl⟩).1
    --> h✝³ : l < L2;  h✝² : ¬l < Numerics.size 15;  h✝¹ : ¬l < Numerics.size 16;  h✝ : l < Numerics.size 17
    --> ⊢ |t - Numerics.cubic2 l| ≤ Numerics.wobble2 l
    · rw [(tier2 l).1, (tier2 l).2]; /-> ⊢ |t - cubicOf (skG 4 Numerics.FS4) (skW 5 Numerics.FS5) (skW 6 Numerics.FS6) l| ≤ wobbleOf (skG 4 Numerics.FS4) (skW 5 Numerics.FS5) (skW 6 Numerics.FS6) l -/ exact (sk _ _ _ ⟨rfl, rfl, rfl, rfl, rfl, rfl⟩).1
    --> h✝³ : l < L2;  h✝² : ¬l < Numerics.size 15;  h✝¹ : ¬l < Numerics.size 16;  h✝ : ¬l < Numerics.size 17
    --> ⊢ |t - Numerics.cubic3 l| ≤ Numerics.wobble3 l
    · rw [(tier3 l).1, (tier3 l).2]; /-> ⊢ |t - cubicOf (skG 7 Numerics.FS7) (skW 8 Numerics.FS8) (skW 9 Numerics.FS9) l| ≤ wobbleOf (skG 7 Numerics.FS7) (skW 8 Numerics.FS8) (skW 9 Numerics.FS9) l -/ exact (sk _ _ _ ⟨rfl, rfl, rfl, rfl, rfl, rfl⟩).1
    --> h✝ : ¬l < L2  ⊢ |t - 0| ≤ 2 * famE l * famG l
    · rw [sub_zero, mul_comm]; /-> ⊢ |t| ≤ famG l * (2 * famE l) -/ exact ht.abs nG n2
  have hL := hW.linRes hK (r := lev [bK nU U l, (fG.at l).hW fullM (nu l)]) fun x y p q r => by simp only [lev, bK_ev p q r, Blk.hW_ev, Kfun, if_neg l0]; /-> x y : ℝ;  p : 0 < x;  q : x < y;  r : y < 1  ⊢ -(gg * Uf x * Uf y * Kc l x y) + ((Blk.hS fullM (nu l) (fG.at l)).ev x y + (Blk.hL fullM (nu l) (fG.at l)).ev x y + 0) = (Blk.hS fullM (nu l) (fG.at l)).ev x y + (Blk.hL fullM (nu l) (fG.at l)).ev x y - (gg * Uf x * Uf y * Kc l x y - 0) -/ ring
  --> hL : IsT (linRes W K) (lev [bK nU U l, Blk.hW fullM (nu l) (fG.at l)]) (lev [bK nU U l, Blk.hW fullM (nu l) (fG.at l)])
  have hL' := hW'.linRes hK' (r := lev [bK nS US l, (fG.at l).hW (shortM L1) (nu l)]) fun x y p q r => by simp only [lev, bK_ev p q r, Blk.hW_ev, Kfun, if_neg l0]; /-> x y : ℝ;  p : 0 < x;  q : x < y;  r : y < 1  ⊢ (bK nS US l).ev x y + ((Blk.hS (shortM L1) (nu l) (fG.at l)).ev x y + (Blk.hL (shortM L1) (nu l) (fG.at l)).ev x y + 0) = (Blk.hS (shortM L1) (nu l) (fG.at l)).ev x y + (Blk.hL (shortM L1) (nu l) (fG.at l)).ev x y - (gg * Uf x * Uf y * Kc l x y - 0 - ((bK nS US l).ev x y - -(gg * Uf x * Uf y * Kc l x y))) -/ ring
  --> hL' : IsT (linRes W' K') (lev [bK nS US l, Blk.hW (shortM L1) (nu l) (fG.at l)]) (lev [bK nS US l, Blk.hW (shortM L1) (nu l) (fG.at l)])
  have iL := (nrmI (oR (shortM L1) nS US)).congr (b := linSq l) (fun _ => rfl) (by simp only [linSq, Fam.ip_eq, fK_at, (applied_at _ l).2.2, nrm, ipl, add_zero, mul_zero])
  --> iL : HasInt μt (fun x => lev [bK nS US l, Blk.hW (shortM L1) (nu l) (fG.at l)] x.1 x.2 * lev [bK nS US l, Blk.hW (shortM L1) (nu l) (fG.at l)] x.1 x.2) (linSq l)
  have nR : HN (linRes W K + (2 : ℝ) • T ∘L W) (famR l) := by
    rw [famR_eq, if_pos c]; split_ifs
    swap; /-> h✝ : ¬l < LN  ⊢ HN (linRes W K + 2 • T ∘SL W) (2 * (errV L1 * famG l) + errK l + (√(2 * linSq l) + 2 * famE l)) -/ exact ((linRes_near dW dK).add (hL'.hn.add n2)).to (fun x => by simp; abel) (by rw [← two_mul (tri _ _), tri, iL.2])
    --> h✝ : l < LN
    --> ⊢ HN (linRes W K + 2 • T ∘SL W) (2 * (errV L1 * famG l) + errK l + (√(2 * (fN.ip fN l - 2 * (fN.ip (fK nS US) l + fN.ip (fL (shortM L1)) l) + linSq l)) + (Numerics.misfit l + √2 * Numerics.slack4 l)))
    obtain ⟨G₁, W₁, h1, h2, s⟩ := (sk (skG 10 Numerics.FS10) (skW 11 Numerics.FS11) (skW 12 Numerics.FS12) ⟨rfl, rfl, rfl, rfl, rfl, rfl⟩).2
    --> G₁ W₁ : H1 →L[ℝ] H1;  h1 : IsT G₁ ((skG 10 Numerics.FS10).at l).ev ((skG 10 Numerics.FS10).at l).ev
    --> h2 : IsT W₁ ((skW 11 Numerics.FS11).at l).ev ((skW 12 Numerics.FS12).at l).ev
    --> s : HN (2 • G₁ ∘SL W₁ - 2 • T ∘SL W) (slackOf (skG 10 Numerics.FS10) (skW 11 Numerics.FS11) (skW 12 Numerics.FS12) l)
    have og := offG (A := skG 10 Numerics.FS10) rfl rfl l; have oa := offW (A := skW 11 Numerics.FS11) rfl rfl l; have oN := (offW (A := fN) rfl rfl l).ok
    --> og : ((skG 10 Numerics.FS10).at l).Off;  oa : ((skW 11 Numerics.FS11).at l).Off;  oN : (fN.at l).Ok
    obtain ⟨N, hN⟩ := oN.tb.exists oN.tb
    --> N : H1 →L[ℝ] H1;  hN : IsT N (fN.at l).ev (fN.at l).ev
    have m := ((hN.add (h1.comp h2) 2).congr (G := lev (fN.at l :: ((skG 10 Numerics.FS10).at l).product ((skW 11 Numerics.FS11).at l) ((skW 12 Numerics.FS12).at l)))
      fun x y p q r => ⟨by rw [lev]; dsimp only; rw [Blk.product_ev (L := (skW 12 Numerics.FS12).at l) og oa ⟨same, rfl, rfl⟩ p q r], rfl⟩).hn_half ((h1.comp h2).two.sub (hT.comp hW).two) s fun f g => by
        --> f g : H1
        --> ⊢ ⟪(N + 2 • G₁ ∘SL W₁ - (2 • G₁ ∘SL W₁ - 2 • T ∘SL W)) f, g⟫ = ⟪f, (N + 2 • G₁ ∘SL W₁ - (2 • G₁ ∘SL W₁ - 2 • T ∘SL W)) g⟫
        simp only [ContinuousLinearMap.add_apply, ContinuousLinearMap.sub_apply, inner_sub_left, inner_sub_right, inner_add_left, inner_add_right, hN.selfadj, D.quad hT]; /-> ⊢ ⟪f, N g⟫ + ⟪(2 • G₁ ∘SL W₁) f, g⟫ - (⟪(2 • G₁ ∘SL W₁) f, g⟫ - ⟪f, (2 • T ∘SL W) g⟫) = ⟪f, N g⟫ + ⟪f, (2 • G₁ ∘SL W₁) g⟫ - (⟪f, (2 • G₁ ∘SL W₁) g⟫ - ⟪f, (2 • T ∘SL W) g⟫) -/ ring
    --> m : HN (N + 2 • G₁ ∘SL W₁ - (2 • G₁ ∘SL W₁ - 2 • T ∘SL W)) (√(2 * tri (lev (fN.at l :: ((skG 10 Numerics.FS10).at l).product ((skW 11 Numerics.FS11).at l) ((skW 12 Numerics.FS12).at l))) (lev (fN.at l :: ((skG 10 Numerics.FS10).at l).product ((skW 11 Numerics.FS11).at l) ((skW 12 Numerics.FS12).at l)))) + √2 * slackOf (skG 10 Numerics.FS10) (skW 11 Numerics.FS11) (skW 12 Numerics.FS12) l)
    rw [tri, (nrmI (List.forall_mem_cons.2 ⟨oN, Blk.product_ok og.ok oa.ok⟩)).2, ← misfit_eq, ← slack_eq] at m
    --> m : HN (N + 2 • G₁ ∘SL W₁ - (2 • G₁ ∘SL W₁ - 2 • T ∘SL W)) (Numerics.misfit l + √2 * Numerics.slack4 l)
    refine ((linRes_near dW dK).add ((hL'.sub hN).hn.add m)).to (fun x => by simp; abel) ?_
    rw [← two_mul (tri _ _)]; congr 4
    --> ⊢ (tri (fun x y => lev [bK nS US l, Blk.hW (shortM L1) (nu l) (fG.at l)] x y - (fN.at l).ev x y) fun x y => lev [bK nS US l, Blk.hW (shortM L1) (nu l) (fG.at l)] x y - (fN.at l).ev x y) = … + linSq l
    exact ((((Blk.ipI oN oN).sub ((iplI oN (oR (shortM L1) nS US)).cmul 2)).add iL).congr (fun _ => by ring) (by
      --> ⊢ (fN.at l).ip (fN.at l) - 2 * ipl (fN.at l) … + linSq l = …
      simp only [Fam.ip_eq, fK_at, (applied_at _ l).2.2, ipl, add_zero])).2
  obtain ⟨lo, hi⟩ := wave_all (S := T) (nD := 2 * famG l ^ 2) Γ D hT h0 (by rw [famG_eq, Fam.ip_eq, Blk.tri_eq o o])
    (fun ι b => ((hT.hasSum hL b).add (ht ι b)).congr_fun fun i => inner_add_right _ _ _) nR (((nG.comp nG).smul 2).to (fun x => by simp) (by rw [abs_two, sq])) small
  --> hi : WaveHi zz Pf l K kappa (tri (fG.at l).ev (lev [bK nU U l, Blk.hW fullM (nu l) (fG.at l)]) + tri (fG.at l).ev (lev [bK nU U l, Blk.hW fullM (nu l) (fG.at l)]) + t - famE l + famR l / (1 - 2 * famG l) * (2 * famG l ^ 2) + 4 * kappa * (famG l / (1 - 2 * famG l)) ^ 2)
  have e2 : tri (fG.at l).ev (lev [bK nU U l, (fG.at l).hW fullM (nu l)]) = (famC l + famE l) / 2 := by
    rw [tri, (iplI o (oR _ _ _)).2, famC_eq, famE_eq]; simp only [Fam.ip_eq, fK_at, (applied_at _ l).2.2, ipl]; /-> ⊢ (fG.at l).ip (bK nU U l) + ((fG.at l).ip (Blk.hW fullM (nu l) (fG.at l)) + 0) = (2 * (fG.at l).ip (bK nU U l) + (fG.at l).ip (Blk.hW fullM (nu l) (fG.at l)) + (fG.at l).ip (Blk.hW fullM (nu l) (fG.at l))) / 2 -/ ring
  rw [e2] at lo hi
  --> lo : WaveLo zz Pf Uf l K (if l = 0 then Numerics.gap else 0) kappa ((famC l + famE l) / 2 + (famC l + famE l) / 2 + t - famE l - famR l / (1 - 2 * famG l) * (2 * famG l ^ 2) - 4 * kappa * famG l ^ 2 - (famR l / (1 - 2 * famG l)) ^ 2 / (4 * (4 / 5 * Numerics.gap + ↑(l * (l + 1) - 2) - 4 * kappa)) - (3 * if l = 0 then Numerics.gap else 0) * ‖T (toH Uf)‖ ^ 2)
  --> hi : WaveHi zz Pf l K kappa ((famC l + famE l) / 2 + (famC l + famE l) / 2 + t - famE l + … + …)
  simp only [low, high, if_neg c.not_gt, Numerics.lower, Numerics.upper]
  exact ⟨⟨lo.mono (by rw [if_neg l0]; linarith only [(abs_le.1 cub).1]), hi.mono (by linarith only [(abs_le.1 cub).2])⟩, nQ.nonneg, nR.nonneg⟩

section
open Numerics (mostG mostE mostC mostR mostK ser_G_K ser_G_L error errors powers)
lemma good_far (F : Facts) {a l : ℕ} (le : a ≤ l) (c1 : L1 ≤ l) (c2 : L2 ≤ l) (c3 : LN ≤ l) (small : 2 * √(2 * mostG a) < 1) : Good l ∧
    ∑ k ∈ range 8, (2 * ser_G_K k + ser_G_L k) / nu l ^ k - low l ≤ error a ∧ high l - ∑ k ∈ range 8, (2 * ser_G_K k + ser_G_L k) / nu l ^ k ≤ error a := by
  have R := ref F
  --> R : Ref zz gg mu Numerics.gap Numerics.eta Numerics.resid Numerics.dist theta Uf Φf vf (cut (pv (Numerics.nV + nU) 0 Numerics.hU))
  have g : 0 ≤ fG.a ∧ fG.M ≤ fG.P ∧ fG.P ≤ fM + 1 := by simp [fG]
  have h : ∀ M, 0 ≤ (fL M).a ∧ (fL M).M ≤ (fL M).P ∧ (fL M).P ≤ fM + 1 := by simp [fL, applied]
  have k : ∀ n u, 0 ≤ (fK n u).a ∧ (fK n u).M ≤ (fK n u).P ∧ (fK n u).P ≤ fM + 1 := by simp [fK]
  have bG : fG.ip fG l ≤ mostG a := (Fam.ser _ _ g g).most le
  have bE : famE l ≤ mostE a := famE_eq l ▸ (Fam.ser _ _ g (h fullM)).most le
  have bC : |2 * fG.ip (fK nU U) l + fG.ip (fL fullM) l - ∑ k ∈ range 8, (2 * ser_G_K k + ser_G_L k) / nu l ^ k| ≤ mostC a :=
    ((Fam.ser _ _ g (k nU U)).two.add (Fam.ser _ _ g (h fullM))).near (n := 8) (by unfold Numerics.terms; omega) le
  have bR : linSq l ≤ mostR a :=
    (((Fam.ser _ _ (k nS US) (k nS US)).add (Fam.ser _ _ (k nS US) (h (shortM L1))).two).add (Fam.ser _ _ (h (shortM L1)) (h (shortM L1)))).most le
  have bK : apart (fK nS US) (fK nU U) l ≤ mostK a :=
    (((Fam.ser _ _ (k nS US) (k nS US)).sub (Fam.ser _ _ (k nS US) (k nU U)).two).add (Fam.ser _ _ (k nU U) (k nU U))).most le
  rw [← famE_eq, ← famC_eq, abs_le] at bC
  --> bC : -mostC a ≤ famC l - … ∧ famC l - ∑ k ∈ range 8, (2 * ser_G_K k + ser_G_L k) / nu l ^ k ≤ mostC a
  replace bG : famG l ≤ √(2 * mostG a) := by rw [famG_eq]; /-> ⊢ √(2 * fG.ip fG l) ≤ √(2 * mostG a) -/ gcongr
  have G0 : 0 ≤ famG l := Real.sqrt_nonneg _
  obtain ⟨good, E0, R0⟩ := good_fam F c1 (by linarith only [bG, small])
  --> good : Good l;  E0 : 0 ≤ famE l;  R0 : 0 ≤ famR l
  have v0 : 0 ≤ errV L1 := mul_nonneg R.g0.le (by positivity)
  replace bR : famR l ≤ 2 * (errV L1 * √(2 * mostG a)) + √(2 * mostK a) + (√(2 * mostR a) + 2 * mostE a) := by
    rw [famR_eq, if_pos c1, if_neg c3.not_gt, errK_eq]; /-> ⊢ 2 * (errV L1 * famG l) + √(2 * apart (fK nS US) (fK nU U) l) + (√(2 * linSq l) + 2 * famE l) ≤ … -/ gcongr
  simp only [low, high, third, wobble, if_neg c1.not_gt, if_pos c1, if_neg c2.not_gt, Numerics.lower, Numerics.upper, error, Numerics.spread]
  generalize √(2 * mostG a) = G at *
  --> G : ℝ;  small : 2 * G < 1;  bG : famG l ≤ G
  --> bR : famR l ≤ 2 * (errV L1 * G) + √(2 * mostK a) + (√(2 * mostR a) + 2 * mostE a)  ⊢ (long)
  generalize 2 * (errV L1 * G) + _ + _ = N at *
  --> N : ℝ;  bR : famR l ≤ N  ⊢ (long)
  have X : 0 < 1 - 2 * G := by linarith only [small]
  have Y : 0 < 1 - 2 * famG l := by linarith only [small, bG]
  have := R0.trans bR; have := G0.trans bG; have := E0.trans bE
  --> this✝¹ : 0 ≤ N;  this✝ : 0 ≤ G;  this : 0 ≤ mostE a  ⊢ (long)
  have k0 : 0 ≤ kappa := (R.gapped a).k0
  have k1 : 0 < 4 / 5 * Numerics.gap + (a * (a + 1) - 2 : ℕ) - 4 * kappa := sub_pos.2 (R.gapped a).k1
  have t1 : famR l / (1 - 2 * famG l) * (2 * famG l ^ 2) ≤ N / (1 - 2 * G) * (2 * G ^ 2) := by gcongr
  have t2 : 4 * kappa * (famG l / (1 - 2 * famG l)) ^ 2 ≤ 4 * kappa * (G / (1 - 2 * G)) ^ 2 := by gcongr
  have t3 : 4 * kappa * famG l ^ 2 ≤ 4 * kappa * (famG l / (1 - 2 * famG l)) ^ 2 := by gcongr; /-> ⊢ famG l ≤ famG l / (1 - 2 * famG l) -/ exact le_div_self G0 Y (by linarith only [G0])
  have t4 : (famR l / (1 - 2 * famG l)) ^ 2 / (4 * (4 / 5 * Numerics.gap + (l * (l + 1) - 2 : ℕ) - 4 * kappa)) ≤
    (N / (1 - 2 * G)) ^ 2 / (4 * (4 / 5 * Numerics.gap + (a * (a + 1) - 2 : ℕ) - 4 * kappa)) := by gcongr
  have t5 : 2 * famE l * famG l ≤ 2 * mostE a * G := by gcongr
  have t6 : 0 ≤ (N / (1 - 2 * G)) ^ 2 / (4 * (4 / 5 * Numerics.gap + (a * (a + 1) - 2 : ℕ) - 4 * kappa)) := by positivity
  exact ⟨good, by linarith only [t1, t2, t3, t4, t5, bC.1], by linarith only [t1, t2, t5, t6, bC.2]⟩

lemma good_all (F : Facts) : 2 ≤ L4 ∧ (∀ l < L4, Good l) ∧ ∑ l ∈ range L3, nu l * low l + farLow ≤ ∑ l ∈ range L4, nu l * low l ∧
    ∑ l ∈ range L4, nu l * high l ≤ ∑ l ∈ range L3, nu l * high l + farHigh := by
  obtain ⟨⟨-, l3, -, small⟩, ⟨c1, c2, c3, k0, k1, f0, fm, km⟩, -⟩ := F.2.2.2.2.2.2.2.2.2.2.2
  --> l3 : 2 ≤ L3;  small : ∀ l < L3, (2 * if l < L1 then normG l else famG l) < 1;  c1 : L1 ≤ L3
  --> c2 : L2 ≤ L3;  c3 : LN ≤ L3;  k0 : knot 0 = L3;  k1 : knot knots = L4;  f0 : fine 0 = L3
  --> fm : ∀ j < steps, fine j ≤ fine (j + 1)
  --> km : ∀ j < knots, knot j ≤ knot (j + 1) ∧ 2 * √(2 * mostG (knot j)) < 1
  have km1 := fun j h => (km j h).1
  --> km1 : ∀ j < knots, knot j ≤ knot (j + 1)
  have ge : ∀ j ≤ knots, L3 ≤ knot j := fun j h => k0 ▸ (sum_blocks (n := j) (fun i hi => km1 i (by omega)) (f := 0) (g := 0) (by simp)).1
  have far := fun j (h : j < knots) l (le : knot j ≤ l) => have m := (ge j h.le).trans le; good_far F le (c1.trans m) (c2.trans m) (c3.trans m) (km j h).2
  --> far : ∀ j < knots, ∀ (l : ℕ), knot j ≤ l → Good l ∧ ∑ k ∈ range 8, (2 * ser_G_K k + ser_G_L k) / nu l ^ k - low l ≤ error (knot j) ∧ high l - ∑ k ∈ range 8, (2 * ser_G_K k + ser_G_L k) / nu l ^ k ≤ error (knot j)
  have l4 := k1 ▸ ge _ le_rfl
  --> l4 : L3 ≤ L4
  have s1 := (sum_blocks km1 fun j h l le _ => (far j h l le).2.1).2
  --> s1 : ∑ l ∈ Ico (knot 0) (knot knots), nu l * (∑ k ∈ range 8, (2 * ser_G_K k + ser_G_L k) / nu l ^ k - low l) ≤ ∑ j ∈ range knots, (↑(knot (j + 1)) ^ 2 - ↑(knot j) ^ 2) * error (knot j)
  have s2 := (sum_blocks km1 fun j h l le _ => (far j h l le).2.2).2
  --> s2 : ∑ l ∈ Ico (knot 0) (knot knots), nu l * (high l - ∑ k ∈ range 8, (2 * ser_G_K k + ser_G_L k) / nu l ^ k) ≤ ∑ j ∈ range knots, (↑(knot (j + 1)) ^ 2 - ↑(knot j) ^ 2) * error (knot j)
  have pw : ∀ k, ∑ l ∈ Ico L3 L4, nu l * ((2 * ser_G_K k + ser_G_L k) / nu l ^ k) ∈ Set.uIcc (powers k 0) (powers k 1) := fun k => by
    --> k : ℕ
    --> ⊢ ∑ l ∈ Ico L3 L4, nu l * ((2 * ser_G_K k + ser_G_L k) / nu l ^ k) ∈ Set.uIcc (powers k 0) (powers k 1)
    unfold powers; split_ifs
    --> h✝ : k = 5 ∨ k = 7
    --> ⊢ … ∈ Set.uIcc ((2 * ser_G_K k + ser_G_L k) * ∑ j ∈ range steps, Numerics.portion (fine j) (fine (j + 1)) k 0) ((2 * ser_G_K k + ser_G_L k) * ∑ j ∈ range steps, Numerics.portion (fine j) (fine (j + 1)) k 1)
    · exact f0 ▸ sum_powers fm k _
    --> h✝ : ¬(k = 5 ∨ k = 7)
    --> ⊢ … ∈ Set.uIcc ((2 * ser_G_K k + ser_G_L k) * ∑ j ∈ range knots, Numerics.portion (knot j) (knot (j + 1)) k 0) ((2 * ser_G_K k + ser_G_L k) * ∑ j ∈ range knots, Numerics.portion (knot j) (knot (j + 1)) k 1)
    · exact k0 ▸ k1 ▸ sum_powers km1 k _
  rw [← errors, k0, k1] at s1 s2
  --> s1 : ∑ l ∈ Ico L3 L4, nu l * (∑ k ∈ range 8, (2 * ser_G_K k + ser_G_L k) / nu l ^ k - low l) ≤ errors
  --> s2 : ∑ l ∈ Ico L3 L4, nu l * (high l - ∑ k ∈ range 8, (2 * ser_G_K k + ser_G_L k) / nu l ^ k) ≤ errors
  simp only [mul_sub, sum_sub_distrib, mul_sum, sum_comm (s := Ico L3 L4)] at s1 s2
  --> s1 : ∑ y ∈ range 8, ∑ x ∈ Ico L3 L4, nu x * ((2 * ser_G_K y + ser_G_L y) / nu x ^ y) - ∑ x ∈ Ico L3 L4, nu x * low x ≤ errors
  --> s2 : ∑ x ∈ Ico L3 L4, nu x * high x - ∑ y ∈ range 8, ∑ x ∈ Ico L3 L4, nu x * ((2 * ser_G_K y + ser_G_L y) / nu x ^ y) ≤ errors
  refine ⟨l3.trans l4, ?_, ?_, ?_⟩
  --> ⊢ ∀ l < L4, Good l
  · suffices ∀ j ≤ knots, ∀ l < knot j, Good l from k1 ▸ this _ le_rfl
    --> ⊢ ∀ j ≤ knots, ∀ l < knot j, Good l
    intro j; induction j with
    | zero =>
      --> ⊢ 0 ≤ knots → ∀ l < knot 0, Good l
      intro _ l hl
      --> a✝ : 0 ≤ knots;  l : ℕ;  hl : l < knot 0
      have := small l (k0 ▸ hl); split_ifs at this with c
      --> c : l < L1;  this : 2 * normG l < 1
      exacts [good_own F c this, (good_fam F (not_lt.1 c) this).1]
    --> j : ℕ;  ih : j ≤ knots → ∀ l < knot j, Good l  ⊢ j + 1 ≤ knots → ∀ l < knot (j + 1), Good l
    | succ j ih => exact fun h l _ => (lt_or_ge l (knot j)).elim (ih (by omega) l) fun c => (far j h l c).1
  --> ⊢ ∑ l ∈ range L3, nu l * low l + farLow ≤ ∑ l ∈ range L4, nu l * low l
  · rw [← sum_range_add_sum_Ico _ l4, farLow]; /-> ⊢ ∑ l ∈ range L3, nu l * low l + (∑ k ∈ range 8, min (powers k 0) (powers k 1) - errors) ≤ ∑ k ∈ range L3, nu k * low k + ∑ k ∈ Ico L3 L4, nu k * low k -/ linarith only [s1, sum_le_sum (s := range 8) fun k _ => (pw k).1]
  --> ⊢ ∑ l ∈ range L4, nu l * high l ≤ ∑ l ∈ range L3, nu l * high l + farHigh
  · rw [← sum_range_add_sum_Ico _ l4, farHigh]; /-> ⊢ ∑ k ∈ range L3, nu k * high k + ∑ k ∈ Ico L3 L4, nu k * high k ≤ ∑ l ∈ range L3, nu l * high l + (∑ k ∈ range 8, max (powers k 0) (powers k 1) + errors) -/ linarith only [s2, sum_le_sum (s := range 8) fun k _ => (pw k).2]
end

theorem bounds (F : Facts) (hg : gg = filling * zz) {a b : ℝ} (ha : a < lowest) (hb : highest < b) : Claim a ∧ ¬Claim b := by
  have R := ref F
  --> R : Ref zz gg mu Numerics.gap Numerics.eta Numerics.resid Numerics.dist theta Uf Φf vf (cut (pv (Numerics.nV + nU) 0 Numerics.hU))
  obtain ⟨l3, good, s1, s2⟩ := good_all F
  --> l3 : 2 ≤ L4;  good : ∀ l < L4, Good l
  --> s1 : ∑ l ∈ range L3, nu l * low l + farLow ≤ ∑ l ∈ range L4, nu l * low l
  --> s2 : ∑ l ∈ range L4, nu l * high l ≤ ∑ l ∈ range L3, nu l * high l + farHigh
  have l3' : (2 : ℝ) ≤ L4 := by exact_mod_cast l3
  have z0 := R.z0
  --> z0 : 0 < zz
  have oT : (tens nU nU (L4 + 1) 2 U U).Ok := ⟨by dsimp only [tens]; positivity, zero_le_two⟩
  have t0 : 0 ≤ tailNorm L4 := by rw [tailNorm_eq]; /-> ⊢ 0 ≤ 2 * (tens nU nU (↑L4 + 1) 2 U U).ip (tens nU nU (↑L4 + 1) 2 U U) -/ exact mul_nonneg zero_le_two ((Blk.ipI oT oT).nonneg fun _ => mul_self_nonneg _)
  obtain ⟨UP, h1, h2⟩ := exists_between ((lt_div_iff₀' (by positivity)).2 (show 2 / zz ^ 2 * _ < b from hb))
  --> UP : ℝ;  h1 : ∑ l ∈ range L3, nu l * high l + farHigh + kappa < UP;  h2 : UP < b / (2 / zz ^ 2)
  obtain ⟨Es, B⟩ := R.bog (L := L4) (UP := UP) (hi := high) (LO := ∑ l ∈ range L4, nu l * low l - Numerics.tail - kappa)
    (lo := fun l => if l < L4 then low l else -((gg / nu l) ^ 2 * tailNorm L4) / (4 * (l * (l + 1) - 2)))
    (fun l K hK => by
      --> l : ℕ;  K : H1 →L[ℝ] H1;  hK : IsT K (Kfun gg Uf vf l) (Kfun gg Uf vf l)
      --> ⊢ WaveLo zz (fun r => gg * Φf r - mu) Uf l K (if l = 0 then Numerics.gap else 0) (12 * theta) (if l < L4 then low l else -((gg / nu l) ^ 2 * tailNorm L4) / (4 * (↑l * (↑l + 1) - 2)))
      by_cases c : l < L4
      --> c : l < L4
      · rw [if_pos c]; /-> ⊢ WaveLo zz (fun r => gg * Φf r - mu) Uf l K (if l = 0 then Numerics.gap else 0) (12 * theta) (low l) -/ exact (good l c K hK).1
      --> c : ¬l < L4
      have l0 : l ≠ 0 := by omega
      have l2 : (2 : ℝ) ≤ l := by exact_mod_cast (by omega : 2 ≤ l)
      rw [if_neg c, if_neg l0, tailNorm_eq, ← Blk.tri_eq oT oT]
      --> ⊢ WaveLo zz (fun r => gg * Φf r - mu) Uf l K 0 (12 * theta) (-((gg / nu l) ^ 2 * (2 * tri (tens nU nU (↑L4 + 1) 2 U U).ev (tens nU nU (↑L4 + 1) 2 U U).ev)) / (4 * (↑l * (↑l + 1) - 2)))
      refine wave_tail hK (by nlinarith only [l2]) (Blk.ipI oT oT).1 (fun x y p q r => ?_) fun f h => ?_
      --> x y : ℝ;  p : 0 < x;  q : x < y;  r : y < 1
      --> ⊢ (y * Kfun gg Uf vf l x y) ^ 2 ≤ (gg / nu l) ^ 2 * ((tens nU nU (↑L4 + 1) 2 U U).ev x y * (tens nU nU (↑L4 + 1) 2 U U).ev x y)
      · have hy := p.trans q
        --> hy : 0 < y
        rw [tens_UU p q r, Kfun, if_neg l0, Kc, min_eq_left q.le, max_eq_right q.le, sub_self, Real.rpow_zero, ← nu,
          show y * (gg * Uf x * Uf y * ((x / y) ^ l / y / nu l) - 0) = gg / nu l * Uf x * Uf y * (x / y) ^ l by rw [sub_zero]; /-> ⊢ y * (gg * Uf x * Uf y * ((x / y) ^ l / y / nu l)) = gg / nu l * Uf x * Uf y * (x / y) ^ l -/ field_simp]
        --> ⊢ (gg / nu l * Uf x * Uf y * (x / y) ^ l) ^ 2 ≤ (gg / nu l) ^ 2 * (Uf x * Uf y * ((x / y) ^ L4 * 1) * (Uf x * Uf y * ((x / y) ^ L4 * 1)))
        linear_combination (gg / nu l * Uf x * Uf y) ^ 2 * pow_le_pow_left₀ (by positivity)
          (pow_le_pow_of_le_one (div_pos p hy).le ((div_le_one hy).2 q.le) (not_lt.1 c)) 2
      --> f : ℝ → ℝ;  h : Rad f
      --> ⊢ ((↑l * (↑l + 1) - 2) * ipR (fun r => f r / r) fun r => f r / r) ≤ Bf zz (fun r => gg * Φf r - mu) l f f - 2 * (12 * theta) * ipR f f
      have := R.gap_high R.P1 R.P1_ge h l0
      --> this : (Numerics.gap * ipR f f + ↑(l * (l + 1) - 2) * ipR (fun r => f r / r) fun r => f r / r) ≤ Bf zz (fun r => gg * Φf r - mu) l f f
      rw [Nat.cast_sub (by nlinarith only [Nat.pos_of_ne_zero l0])] at this; push_cast at this
      --> this : (Numerics.gap * ipR f f + (↑l * (↑l + 1) - 2) * …) ≤ …
      linear_combination this + mul_le_mul_of_nonneg_right (show 24 * theta ≤ Numerics.gap by linarith only [R.h4, R.θ0]) (ipR_nonneg f))
    (fun l c K hK => (good l c K hK).2) (by
      --> ⊢ ∀ᶠ (n : ℕ) in atTop, ∑ l ∈ range L4, nu l * low l - Numerics.tail - kappa + 12 * theta ≤ ∑ l ∈ range n, (2 * ↑l + 1) * if l < L4 then low l else -((gg / nu l) ^ 2 * tailNorm L4) / (4 * (↑l * (↑l + 1) - 2))
      filter_upwards [eventually_ge_atTop L4] with n hn
      --> n : ℕ;  hn : L4 ≤ n
      have n2 : (2 : ℝ) ≤ n := by exact_mod_cast l3.trans hn
      refine le_trans (b := ∑ l ∈ range L4, nu l * low l - Numerics.tail + gg ^ 2 * tailNorm L4 / (16 * n * (n - 1))) ?_ ?_
      --> ⊢ … ≤ ∑ l ∈ range L4, nu l * low l - Numerics.tail + gg ^ 2 * tailNorm L4 / (16 * ↑n * (↑n - 1))
      · have : (0 : ℝ) < n - 1 := by linarith only [n2]
        rw [kappa, sub_add_cancel]; /-> ⊢ ∑ l ∈ range L4, nu l * low l - Numerics.tail ≤ ∑ l ∈ range L4, nu l * low l - Numerics.tail + gg ^ 2 * tailNorm L4 / (16 * ↑n * (↑n - 1)) -/ exact le_add_of_nonneg_right (by positivity)
      --> ⊢ … + gg ^ 2 * tailNorm L4 / (16 * ↑n * (↑n - 1)) ≤ …
      clear n2
      induction n, hn using Nat.le_induction with
      --> ⊢ … + gg ^ 2 * tailNorm L4 / (16 * ↑L4 * (↑L4 - 1)) ≤ ∑ l ∈ range L4, …
      | base => rw [Numerics.tail, sub_add_cancel]; /-> ⊢ ∑ l ∈ range L4, nu l * low l ≤ … -/ exact (sum_congr rfl fun l h => by rw [if_pos (mem_range.1 h), nu]).le
      | succ n hn ih =>
        --> ih : ∑ l ∈ range L4, nu l * low l - Numerics.tail + gg ^ 2 * tailNorm L4 / (16 * ↑n * (↑n - 1)) ≤ ∑ l ∈ range n, (2 * ↑l + 1) * if l < L4 then low l else -((gg / nu l) ^ 2 * tailNorm L4) / (4 * (↑l * (↑l + 1) - 2))
        --> ⊢ … + gg ^ 2 * tailNorm L4 / (16 * ↑(n + 1) * (↑(n + 1) - 1)) ≤ ∑ l ∈ range (n + 1), …
        obtain ⟨s, s0, es⟩ : ∃ s > (0 : ℝ), (n : ℝ) = s + 1 := ⟨n - 1, by linarith only [show (2 : ℝ) ≤ n by exact_mod_cast l3.trans hn], by ring⟩
        have : 1 / (16 * (s + 2) * (s + 1)) + (2 * s + 3) / (2 * s + 3) ^ 2 / (4 * (s * (s + 3))) ≤ 1 / (16 * (s + 1) * s) := by
          field_simp; /-> ⊢ s * (s * 2 + 3) * 4 * (s + 3) + 16 * (s + 2) * (s + 1) ≤ (s + 2) * (s * 2 + 3) * 4 * (s + 3) -/ nlinarith only [s0]
        rw [sum_range_succ, if_neg hn.not_gt]; push_cast
        --> ⊢ … + gg ^ 2 * tailNorm L4 / (16 * (↑n + 1) * (↑n + 1 - 1)) ≤ (∑ x ∈ range n, (2 * ↑x + 1) * if x < L4 then low x else -((gg / nu x) ^ 2 * tailNorm L4) / (4 * (↑x * (↑x + 1) - 2))) + (2 * ↑n + 1) * (-((gg / nu n) ^ 2 * tailNorm L4) / (4 * (↑n * (↑n + 1) - 2)))
        rw [show nu n = 2 * s + 3 by rw [nu, es]; ring, es, show (s + 1) * (s + 1 + 1) - 2 = s * (s + 3) by ring, add_sub_cancel_right, add_assoc s, one_add_one_eq_two, div_pow]
        --> ⊢ … + gg ^ 2 * tailNorm L4 / (16 * (s + 2) * (s + 1)) ≤ … + (2 * (s + 1) + 1) * (-(gg ^ 2 / (2 * s + 3) ^ 2 * tailNorm L4) / (4 * (s * (s + 3))))
        rw [es, add_sub_cancel_right] at ih
        --> ih : … + gg ^ 2 * tailNorm L4 / (16 * (s + 1) * s) ≤ …
        linear_combination ih + gg ^ 2 * tailNorm L4 * this) ((add_le_add_left s2 _).trans_lt h1)
  --> Es : ℝ;  B : Bog zz gg Es theta (∑ l ∈ range L4, nu l * low l - Numerics.tail - kappa) UP
  exact B.claims z0 R.g0 R.θ0 hg (ha.trans_le (mul_le_mul_of_nonneg_left (by linarith only [s1]) (by positivity))) ((lt_div_iff₀' (by positivity)).1 h2)

end

theorem main : Facts → Claim (-0.02169365245973732899518108192) ∧ ¬Claim (-0.02169365245973732899518105097) := fun F =>
  have h := F.2.2.2.2.2.2.2.2.2.2.2.2.2.1
  bounds F (by unfold Numerics.gg filling; exact congrArg (· * _) (by norm_num)) h.1 h.2
```
